# HeNH⁺: Rydberg level: bounds proved in Lean

## Problem

I want rigorous lower and upper bounds on the binding energy, in hartree, of a Rydberg level of the cluster HeNH⁺. It is the ground-state energy with one electron fewer, minus the 100th lowest level among states with total spin 1/2. Levels are counted with their spatial degeneracy, and each spin multiplet counts once. The Hamiltonian is the nonrelativistic Coulomb one, with fixed point nuclei, and the energy includes their repulsion. The Lean file below gives their positions in bohr.

## Result

The exact value is between -0.2468 and 1.0974.

## The claim in Lean 4

```lean
import Mathlib

open MeasureTheory

abbrev Space := EuclideanSpace ℝ (Fin 3)

/-- `N` quantum particles: their masses, their potential energy, and a condition on their wave function. -/
structure Particles (N : ℕ) where
  mass : Fin N → ℝ
  potential : (Fin N → Space) → ℝ
  Allowed : ((Fin N → Space) → ℝ) → Prop

def Particles.IsState {N : ℕ} (S : Particles N) (ψ : (Fin N → Space) → ℝ) : Prop :=
  ContDiff ℝ (⊤ : ℕ∞) ψ ∧ HasCompactSupport ψ ∧ S.Allowed ψ ∧ ∫ x, ψ x ^ 2 = 1

noncomputable def kinetic {N : ℕ} (mass : Fin N → ℝ) (ψ : (Fin N → Space) → ℝ)
    (x : Fin N → Space) : ℝ :=
  ∑ i, ∑ k, fderiv ℝ ψ x (Pi.single i (EuclideanSpace.single k 1)) ^ 2 / (2 * mass i)

noncomputable def Particles.energy {N : ℕ} (S : Particles N) (ψ : (Fin N → Space) → ℝ) : ℝ :=
  ∫ x, (kinetic S.mass ψ x + S.potential x * ψ x ^ 2)

noncomputable def Particles.groundEnergy {N : ℕ} (S : Particles N) : ℝ :=
  sInf (S.energy '' {ψ | S.IsState ψ})

/-- The Pauli principle for electrons, of which the first `up` have spin up and the rest spin down. -/
def Pauli {N : ℕ} (up : ℕ) (ψ : (Fin N → Space) → ℝ) : Prop :=
  ∀ i j : Fin N, i ≠ j → (i.val < up ↔ j.val < up) → ∀ x, ψ (x ∘ Equiv.swap i j) = -ψ x

/-- The Coulomb energy of electrons at `x`, among nuclei given as (charge, position). -/
noncomputable def coulomb {N : ℕ} (nuclei : List (ℝ × Space)) (x : Fin N → Space) : ℝ :=
  ∑ i, ((∑ j ∈ Finset.Iio i, 1 / ‖x i - x j‖) - (nuclei.map fun n => n.1 / ‖x i - n.2‖).sum)

/-- The Coulomb repulsion of the nuclei, with each pair counted once. -/
noncomputable def nuclearRepulsion : List (ℝ × Space) → ℝ
  | [] => 0
  | n :: rest => (rest.map fun m => n.1 * m.1 / ‖n.2 - m.2‖).sum + nuclearRepulsion rest

/-- `N` electrons, `up` of them with spin up, among fixed nuclei. -/
noncomputable def molecule (N up : ℕ) (nuclei : List (ℝ × Space)) : Particles N where
  mass _ := 1
  potential x := coulomb nuclei x + nuclearRepulsion nuclei
  Allowed := Pauli up

/-- The same particles, with a further condition on their wave function. -/
def Particles.restrict {N : ℕ} (S : Particles N) (P : ((Fin N → Space) → ℝ) → Prop) : Particles N :=
  { S with Allowed := fun ψ => S.Allowed ψ ∧ P ψ }

/-- The same particles, with `V` added to their potential energy. -/
def Particles.perturb {N : ℕ} (S : Particles N) (V : (Fin N → Space) → ℝ) : Particles N :=
  { S with potential := fun x => S.potential x + V x }

/-- The energy levels, by the min-max principle. They are counted from 0, with multiplicity. -/
noncomputable def Particles.level {N : ℕ} (S : Particles N) (k : ℕ) : ℝ :=
  sInf {E | ∃ ψ : Fin (k + 1) → (Fin N → Space) → ℝ, ∀ c : Fin (k + 1) → ℝ, ∑ a, c a ^ 2 = 1 →
    S.IsState (∑ a, c a • ψ a) ∧ S.energy (∑ a, c a • ψ a) ≤ E}

noncomputable def mean {N : ℕ} (f ψ : (Fin N → Space) → ℝ) : ℝ :=
  ∫ x, f x * ψ x ^ 2

/-- The value of `A` in the ground state, or its least value if there are several: the lower limit of
`A ψ` as the energy of `ψ` tends to the lowest. -/
noncomputable def Particles.groundValue {N : ℕ} (S : Particles N) (A : ((Fin N → Space) → ℝ) → ℝ) : ℝ :=
  sSup {a | ∃ ε > 0, ∀ ψ, S.IsState ψ → S.energy ψ ≤ S.groundEnergy + ε → a ≤ A ψ}

/-- Fock's condition that the spin can't be raised. With `Pauli up`, it makes the total spin exactly `up - N / 2`. -/
def PureSpin {N : ℕ} (up : ℕ) (ψ : (Fin N → Space) → ℝ) : Prop :=
  ∀ j : Fin N, up ≤ j.val → ∀ x, ψ x = ∑ i : Fin N with i.val < up, ψ (x ∘ Equiv.swap i j)

noncomputable def nuclei : List (ℝ × Space) :=
  [(7, !₂[-0.536, -0.272, 0]), (1, !₂[-0.794, 1.746, 0]), (2, !₂[2.274, 0.08, 0])]

noncomputable def states : Particles 9 :=
  (molecule 9 5 nuclei).restrict fun ψ =>
    PureSpin 5 ψ

noncomputable def quantity : ℝ :=
  (molecule 8 4 nuclei).groundEnergy - states.level 99

def Claim (bound : ℝ) : Prop :=
  bound ≤ quantity
```

## Numerical facts

These assertions were checked in ball arithmetic. The proof assumes them, as the proposition `Facts` about exact real numbers, with their definitions in the namespace `Numerics`. A body of `...` stands for an array in the certificate.

```python
# Left out here: 87 repetitive lines, which define qm_gauss_derivative, qm_gauss_coefficient, qm_boys_down, qm_hermite_coulomb, qm_expansion, qm_product, qm_overlap, qm_slopes, qm_triple, qm_cell, qm_below_gaussian, qm_below_shell and more.

def mom(k: Nat, m: Real, v: Real) -> Real:
    return 1 if k == 0 else m if k == 1 else m*m+v if k == 2 else m*(m*m+3*v) if k == 3 else m*m*(m*m+6*v)+3*v*v
def pre(p: Real) -> Real:
    x = pi/p
    return x*sqrt(x)
def sq3(x: Real, y: Real, z: Real) -> Real:
    return x*x+y*y+z*z
def sq2(x: Real, y: Real) -> Real:
    return x*x+y*y
def gK(a: Real, X: Real, Y: Real, Z: Real, b: Real, U: Real, V: Real, W: Real) -> Real:
    return exp(-(a*b/(a+b))*sq3(X-U,Y-V,Z-W))
def mid(a: Real, X: Real, b: Real, U: Real) -> Real:
    return (a*X+b*U)/(a+b)
def gS(k: Nat, a: Real, X: Real, Y: Real, Z: Real, b: Real, U: Real, V: Real, W: Real) -> Real:
    w = gK(a,X,Y,Z,b,U,V,W)*pre(a+b)
    return w if k == 0 else w*mom(k,mid(a,Z,b,W),1/(2*(a+b)))
def gT(k: Nat, a: Real, X: Real, Y: Real, Z: Real, b: Real, U: Real, V: Real, W: Real) -> Real:
    m = a*b/(a+b)
    return gS(k,a,X,Y,Z,b,U,V,W)*m*((real(3) if k == 0 else real(5))-2*m*sq3(X-U,Y-V,Z-W))
def gTT(k: Nat, a: Real, X: Real, Y: Real, Z: Real, b: Real, U: Real, V: Real, W: Real) -> Real:
    m = a*b/(a+b)
    x = m*sq3(X-U,Y-V,Z-W)
    return gS(k,a,X,Y,Z,b,U,V,W)*m*m*((15-20*x if k == 0 else 35-28*x)+4*x*x)
def gC(s: Nat, a: Real, Z: Real, t: Nat, b: Real, W: Real) -> Real:
    return (1 if t == 0 else Z) if s == 0 else (W if t == 0 else 1/2)
def gD(s: Nat, a: Real, X: Real, Y: Real, Z: Real, t: Nat, b: Real, U: Real, V: Real, W: Real) -> Real:
    m = a*b/(a+b)
    return gC(s,a,Z,t,b,W)*pre(a+b)/(a**s*b**t)*m**max(s,t)*boys(max(s,t),m*sq3(X-U,Y-V,Z-W))/m
def eg(p: Real, q: Real, b: Real) -> Real:
    g = q*b/(q+b)
    return -(p*g/(p+g))
def ec(k: Nat, p: Real, Z: Real, l: Nat, q: Real, W: Real, b: Real) -> Real:
    u = q+b
    c0 = q*W/u
    c1 = b/u
    def I(j: Nat) -> Real:
        return gS(k+j,p,0,0,Z,q*b/u,0,0,W)
    return pre(u)*(I(0) if l == 0 else c0*I(0)+c1*I(1) if l == 1 else (c0*c0+1/(2*u))*I(0)+2*c0*c1*I(1)+c1*c1*I(2))

def sz(i: Nat) -> Nat: ...
def cst(i: Nat) -> Real: ...
def nK(A: Nat) -> Nat: ...
def vb(A: Nat, k: Nat) -> Real: ...
def vc(A: Nat, k: Nat) -> Real: ...
def refq(m: Nat) -> Real: ...
def refv(m: Nat) -> Real: ...
def ZN(A: Nat) -> Real:
    return real(7) if A == 0 else real(1) if A == 1 else real(2)
def NX(A: Nat) -> Real:
    return -0.536 if A == 0 else -0.794 if A == 1 else 2.274
def NY(A: Nat) -> Real:
    return -0.272 if A == 0 else 1.746 if A == 1 else 0.08
EC = cst(3)
ALC = cst(4)
RC = cst(5)
ETA = cst(6)
WW = cst(7)
EPS0 = cst(8)
EU = cst(9)
K1 = cst(10)
KAP = cst(11)
AL1 = 1-sum(cst(A) for A in range(3))
TH = AL1-EC-ALC
ENUC = sum(ZN(A)*ZN(B)/sqrt(sq3(NX(A)-NX(B),NY(A)-NY(B),0)) for A in range(3) for B in range(A))
assert all(0 < cst(A) for A in range(3)) and 0 < EC and 0 < ALC and 0 < ETA and 0 < WW and 0 < EU and 0 < KAP and 0 < TH and all(0 < refv(m) for m in range(2))
assert all(0 <= vb(A,k) for A in range(7) for k in range(nK(A)))
def PG(A: Nat, c: Real, n: Nat, r: Real, R: Real, k: Nat) -> Real:
    return sum((c*vc(A,j) if k == 0 else 0) if vb(A,j) == 0 else qm_below_gaussian(c*vc(A,j),vb(A,j),n,r,R,k) for j in range(nK(A)))
def mesh(m: Nat, i: Nat) -> Real:
    return 0 if i == 0 or i == m else exp(38*real(i)/m-23)
def PA(A: Nat, r: Real, R: Real, k: Nat) -> Real:
    return qm_below_poles(cst(A)/8,-ZN(A),4,r,R,k)+PG(A,ZN(A),4,r,R,k)+sum(qm_below_soft(ETA*(ZN(A)*refq(m)),1/sqrt(WW+refv(m)),4,r,R,k) for m in range(2))
def PB(y: Real, z: Real, A: Nat, c: Real, B: Nat, d: Real, r: Real, R: Real, k: Nat) -> Real:
    return qm_below_poles(y,z,4,r,R,k)+PG(A,c,4,r,R,k)+PG(B,d,4,r,R,k)
def lowB(y: Real, z: Real, A: Nat, c: Real, B: Nat, d: Real, i: Nat) -> Real:
    return PB(y,z,A,c,B,d,mesh(4000,i),mesh(4000,i+1),0)+sum(min(0,PB(y,z,A,c,B,d,mesh(4000,i),mesh(4000,i+1),k+1)) for k in range(4))
assert all(0 <= PA(A,mesh(4000,i),mesh(4000,i+1),0)+sum(min(0,PA(A,mesh(4000,i),mesh(4000,i+1),k+1)) for k in range(4)) for A in range(3) for i in range(4000))
assert all(0 <= lowB(EC/8,0,3,10,A,-10,i) for A in range(3) for i in range(4000))
assert all(0 <= lowB(EU,-1,4,1,5,0,i) for i in range(4000))
assert all(0 <= lowB(0,1,5,-1,5,0,i) for i in range(4000))
def lowG(A: Nat, c: Real, r: Real, R: Real) -> Real:
    return PG(A,c,2,r,R,0)+sum(min(0,PG(A,c,2,r,R,k+1)) for k in range(2))
def PS(r: Real, R: Real, k: Nat) -> Real:
    return qm_below_poles(0,1,2,r,R,k)+qm_below_soft(-ETA,1/sqrt(WW+WW),2,r,R,k)
def mesh2(i: Nat) -> Real:
    t = real(i)/100000-1
    return 0 if i == 0 or i == 200000 else exp(2*t+14*t**5+12*t**101)
def lowS(i: Nat) -> Real:
    return PS(mesh2(i),mesh2(i+1),0)+sum(min(0,PS(mesh2(i),mesh2(i+1),k+1)) for k in range(2))
@table(200000)
def lowM(i: Nat) -> Real:
    return lowG(6,1,mesh2(i),mesh2(i+1))
assert all(0 < lowM(i) and 1 <= (lowS(i)+EPS0)*lowM(i) for i in range(200000))
def rr(j: Nat) -> Real: ...
def rh(l: Nat, j: Nat) -> Real: ...
def rnode(l: Nat, j: Nat) -> Nat: ...
nR = sz(0)
nLw = sz(1)
@table(nR)
def rv(j: Nat) -> Real:
    return (lowG(3,-10,rr(j),rr(j+1))-RC)/ALC
def rhL(l: Nat, j: Nat) -> Real:
    return rh(l,j) if rnode(l,j) == 0 else -rh(l,j)
def rcell(l: Nat, v: Real, r: Real, R: Real, h: Real, H: Real) -> Real:
    s = (H-h)/(R-r)
    return real(l)*(real(l)+1)/2+min(r**2*v,R**2*v)-max(h,H)-max(r*s,R*s)-2*max(h**2,H**2)
assert rr(0) == 0 and all(rr(j) < rr(j+1) for j in range(nR))
assert all(0 <= rcell(l,rv(j),rr(j),rr(j+1),rhL(l,j),rh(l,j+1)) for l in range(nLw+1) for j in range(nR))
assert RC <= lowG(3,-10,rr(nR),0) and all(0 <= rh(l,nR) for l in range(nLw+1)) and all(rnode(nLw,j) == 0 for j in range(nR))
nCr = sum((2*l+1)*sum(0 if rnode(l,j) == 0 else 1 for j in range(nR)) for l in range(nLw))
cK = nK(3)+1
@table(cK)
def cvc(k: Nat) -> Real:
    return -10*vc(3,k) if k < nK(3) else -RC
@table(cK)
def cvb(k: Nat) -> Real:
    return vb(3,k) if k < nK(3) else 0
def cvX(k: Nat) -> Real:
    return 0
def cvY(k: Nat) -> Real:
    return 0
mK = nK(0)+(nK(1)+(nK(2)+1))
def mA(k: Nat) -> Nat:
    return 0 if k < nK(0) else 1 if k-nK(0) < nK(1) else 2 if k-nK(0)-nK(1) < nK(2) else 3
def mk(k: Nat) -> Nat:
    return k if k < nK(0) else k-nK(0) if k-nK(0) < nK(1) else k-nK(0)-nK(1)
@table(mK)
def mvc(k: Nat) -> Real:
    return -ZN(mA(k))*vc(mA(k),mk(k)) if mA(k) < 3 else K1-RC
@table(mK)
def mvb(k: Nat) -> Real:
    return vb(mA(k),mk(k)) if mA(k) < 3 else 0
@table(mK)
def mvX(k: Nat) -> Real:
    return NX(mA(k))
@table(mK)
def mvY(k: Nat) -> Real:
    return NY(mA(k))
assert all(0 <= cvb(k) for k in range(cK)) and all(0 <= mvb(k) for k in range(mK))

def ca_sz(i: Nat) -> Nat: ...
def ca_s(p: Nat) -> Nat: ...
def ca_cl(p: Nat) -> Nat: ...
def ca_ex(c: Nat) -> Real: ...
def ca_X(p: Nat) -> Real: ...
def ca_Y(p: Nat) -> Real: ...
def ca_Z(p: Nat) -> Real: ...
ca_n = ca_sz(0)
ca_nz = ca_sz(1)
def ca_a(p: Nat) -> Real:
    return ca_ex(ca_cl(p))
assert ca_nz <= ca_n and all(0 < ca_a(p) and (ca_s(p) == 0 or (ca_s(p) == 1 and ca_Z(p) == 0)) for p in range(ca_n)) and all(ca_s(p) == ca_s(0) for p in range(ca_nz))
@table(ca_n,ca_n)
def ca_S(p: Nat, q: Nat) -> Real:
    def f(W: Real) -> Real:
        return gS(ca_s(p)+ca_s(q),ca_a(p),ca_X(p),ca_Y(p),ca_Z(p),ca_a(q),ca_X(q),ca_Y(q),W)
    return f(ca_Z(q)) if ca_s(q) == 0 and ca_Z(q) == 0 else (f(ca_Z(q))+(-1)**(0+ca_s(q))*f(-ca_Z(q)))/2
def ca_h(p: Nat, t: Nat, b: Real, U: Real, V: Real, W: Real) -> Real:
    a = ca_a(p)
    c = a+b
    x = mid(a,ca_X(p),b,U)
    y = mid(a,ca_Y(p),b,V)
    z = mid(a,ca_Z(p),b,W)
    return ALC*gT(ca_s(p)+t,a,ca_X(p),ca_Y(p),ca_Z(p),b,U,V,W)+gK(a,ca_X(p),ca_Y(p),ca_Z(p),b,U,V,W)*sum(cvc(k)*gS(ca_s(p)+t,c,x,y,z,cvb(k),cvX(k),cvY(k),0) for k in range(cK))
def ca_hs(p: Nat, t: Nat, b: Real, U: Real, V: Real, W: Real) -> Real:
    return ca_h(p,t,b,U,V,W) if t == 0 and W == 0 else (ca_h(p,t,b,U,V,W)+(-1)**(0+t)*ca_h(p,t,b,U,V,-W))/2
@table(ca_nz,ca_n)
def ca_H0(p: Nat, q: Nat) -> Real:
    return ca_hs(p,ca_s(q),ca_a(q),ca_X(q),ca_Y(q),ca_Z(q)) if p <= q else 0
@table(ca_nz,ca_n)
def ca_H(p: Nat, q: Nat) -> Real:
    return ca_H0(p,q) if p <= q else ca_H0(q,p)
@table(ca_nz,cK,5)
def ca_pv(q: Nat, k: Nat, j: Nat) -> Real:
    a = ca_a(q)
    b = cvb(k)
    return cvc(k)*gK(a,ca_X(q),ca_Y(q),ca_Z(q),b,cvX(k),cvY(k),0) if j == 0 else a+b if j == 1 else mid(a,ca_X(q),b,cvX(k)) if j == 2 else mid(a,ca_Y(q),b,cvY(k)) if j == 3 else mid(a,ca_Z(q),b,0)
@table(ca_nz,ca_nz)
def ca_TV(p: Nat, q: Nat) -> Real:
    def f(e: Nat) -> Real:
        return sum(ca_pv(q,k,0)*gT(ca_s(p)+ca_s(q),ca_ex(ca_cl(p)),ca_X(p),ca_Y(p),ca_Z(p),ca_pv(q,k,1),ca_pv(q,k,2),ca_pv(q,k,3),ca_pv(q,k,4) if e == 0 else -ca_pv(q,k,4)) for k in range(cK))
    return f(0) if ca_s(q) == 0 and ca_Z(q) == 0 else (f(0)+(-1)**(0+ca_s(q))*f(1))/2
@table(cK,cK)
def ca_kc(k: Nat, l: Nat) -> Real:
    return (cvc(l) if l == k else 2*cvc(l))*cvc(k)*(1 if cvb(k)+cvb(l) == 0 else gK(cvb(k),cvX(k),cvY(k),0,cvb(l),cvX(l),cvY(l),0))
@table(cK,cK)
def ca_kX(k: Nat, l: Nat) -> Real:
    return 0 if cvb(k)+cvb(l) == 0 else mid(cvb(k),cvX(k),cvb(l),cvX(l))
@table(cK,cK)
def ca_kY(k: Nat, l: Nat) -> Real:
    return 0 if cvb(k)+cvb(l) == 0 else mid(cvb(k),cvY(k),cvb(l),cvY(l))
@table(ca_sz(2),ca_sz(2),cK,cK)
def ca_co(c: Nat, d: Nat, k: Nat, l: Nat) -> Real:
    r = ca_ex(c)+ca_ex(d)+(cvb(k)+cvb(l))
    return ca_kc(k,l)*pre(r)*mom(ca_s(0)+ca_s(0),0,1/(2*r)) if l < k+1 else 0
@table(ca_sz(2),ca_sz(2),cK,cK)
def ca_ga(c: Nat, d: Nat, k: Nat, l: Nat) -> Real:
    p = ca_ex(c)+ca_ex(d)
    b = cvb(k)+cvb(l)
    return -(p*b/(p+b))
def ca_vv(p: Nat, q: Nat, W: Real) -> Real:
    a = ca_a(p)
    b = ca_a(q)
    c = ca_cl(p)
    d = ca_cl(q)
    x = mid(a,ca_X(p),b,ca_X(q))
    y = mid(a,ca_Y(p),b,ca_Y(q))
    z = mid(a,ca_Z(p),b,W)
    return gK(a,ca_X(p),ca_Y(p),ca_Z(p),b,ca_X(q),ca_Y(q),W)*sum(ca_co(c,d,k,l)*exp(ca_ga(c,d,k,l)*sq3(x-ca_kX(k,l),y-ca_kY(k,l),z)) for k in range(cK) for l in range(k+1))
@table(ca_nz,ca_nz)
def ca_V2(p: Nat, q: Nat) -> Real:
    return (ca_vv(p,q,ca_Z(q)) if ca_s(q) == 0 and ca_Z(q) == 0 else (ca_vv(p,q,ca_Z(q))+(-1)**(0+ca_s(q))*ca_vv(p,q,-ca_Z(q)))/2) if p <= q else 0
def ca_TT(p: Nat, q: Nat) -> Real:
    def f(W: Real) -> Real:
        return gTT(ca_s(p)+ca_s(q),ca_a(p),ca_X(p),ca_Y(p),ca_Z(p),ca_a(q),ca_X(q),ca_Y(q),W)
    return f(ca_Z(q)) if ca_s(q) == 0 and ca_Z(q) == 0 else (f(ca_Z(q))+(-1)**(0+ca_s(q))*f(-ca_Z(q)))/2
@table(ca_nz,ca_nz)
def ca_Q(p: Nat, q: Nat) -> Real:
    return ALC*(ALC*ca_TT(p,q)+ca_TV(p,q)+ca_TV(q,p))+(ca_V2(p,q) if p <= q else ca_V2(q,p))

ca_m = ca_sz(3)
def ca_rad(i: Nat, c: Nat) -> Real: ...
def ca_lm(i: Nat) -> Nat: ...
def ca_ang(h: Nat, i: Nat, p: Nat) -> Real: ...
@table(ca_m,ca_nz)
def ca_U(i: Nat, p: Nat) -> Real:
    return ca_rad(i,ca_cl(p))*(ca_ang(0,ca_lm(i),p)+ca_ang(1,ca_lm(i),p))
@table(ca_m,ca_nz)
def ca_HU(i: Nat, p: Nat) -> Real:
    return sum(ca_U(i,q)*ca_H(p,q) for q in range(ca_nz))
@table(ca_m,ca_nz)
def ca_QU(i: Nat, p: Nat) -> Real:
    return sum(ca_U(i,q)*ca_Q(p,q) for q in range(ca_nz))
@table(ca_m,ca_m)
def ca_FF(i: Nat, j: Nat) -> Real:
    return sum(ca_U(i,p)*ca_QU(j,p) for p in range(ca_nz))
assert psd(ca_m, lambda i, j: (-1 if i == j else 0)-sum(ca_U(i,p)*ca_HU(j,p) for p in range(ca_nz)))

def cb_sz(i: Nat) -> Nat: ...
def cb_s(p: Nat) -> Nat: ...
def cb_cl(p: Nat) -> Nat: ...
def cb_ex(c: Nat) -> Real: ...
def cb_X(p: Nat) -> Real: ...
def cb_Y(p: Nat) -> Real: ...
def cb_Z(p: Nat) -> Real: ...
cb_n = cb_sz(0)
cb_nz = cb_sz(1)
def cb_a(p: Nat) -> Real:
    return cb_ex(cb_cl(p))
assert cb_nz <= cb_n and all(0 < cb_a(p) and (cb_s(p) == 0 or (cb_s(p) == 1 and cb_Z(p) == 0)) for p in range(cb_n)) and all(cb_s(p) == cb_s(0) for p in range(cb_nz))
@table(cb_n,cb_n)
def cb_S(p: Nat, q: Nat) -> Real:
    def f(W: Real) -> Real:
        return gS(cb_s(p)+cb_s(q),cb_a(p),cb_X(p),cb_Y(p),cb_Z(p),cb_a(q),cb_X(q),cb_Y(q),W)
    return f(cb_Z(q)) if cb_s(q) == 1 and cb_Z(q) == 0 else (f(cb_Z(q))+(-1)**(1+cb_s(q))*f(-cb_Z(q)))/2
def cb_h(p: Nat, t: Nat, b: Real, U: Real, V: Real, W: Real) -> Real:
    a = cb_a(p)
    c = a+b
    x = mid(a,cb_X(p),b,U)
    y = mid(a,cb_Y(p),b,V)
    z = mid(a,cb_Z(p),b,W)
    return ALC*gT(cb_s(p)+t,a,cb_X(p),cb_Y(p),cb_Z(p),b,U,V,W)+gK(a,cb_X(p),cb_Y(p),cb_Z(p),b,U,V,W)*sum(cvc(k)*gS(cb_s(p)+t,c,x,y,z,cvb(k),cvX(k),cvY(k),0) for k in range(cK))
def cb_hs(p: Nat, t: Nat, b: Real, U: Real, V: Real, W: Real) -> Real:
    return cb_h(p,t,b,U,V,W) if t == 1 and W == 0 else (cb_h(p,t,b,U,V,W)+(-1)**(1+t)*cb_h(p,t,b,U,V,-W))/2
@table(cb_nz,cb_n)
def cb_H0(p: Nat, q: Nat) -> Real:
    return cb_hs(p,cb_s(q),cb_a(q),cb_X(q),cb_Y(q),cb_Z(q)) if p <= q else 0
@table(cb_nz,cb_n)
def cb_H(p: Nat, q: Nat) -> Real:
    return cb_H0(p,q) if p <= q else cb_H0(q,p)
@table(cb_nz,cK,5)
def cb_pv(q: Nat, k: Nat, j: Nat) -> Real:
    a = cb_a(q)
    b = cvb(k)
    return cvc(k)*gK(a,cb_X(q),cb_Y(q),cb_Z(q),b,cvX(k),cvY(k),0) if j == 0 else a+b if j == 1 else mid(a,cb_X(q),b,cvX(k)) if j == 2 else mid(a,cb_Y(q),b,cvY(k)) if j == 3 else mid(a,cb_Z(q),b,0)
@table(cb_nz,cb_nz)
def cb_TV(p: Nat, q: Nat) -> Real:
    def f(e: Nat) -> Real:
        return sum(cb_pv(q,k,0)*gT(cb_s(p)+cb_s(q),cb_ex(cb_cl(p)),cb_X(p),cb_Y(p),cb_Z(p),cb_pv(q,k,1),cb_pv(q,k,2),cb_pv(q,k,3),cb_pv(q,k,4) if e == 0 else -cb_pv(q,k,4)) for k in range(cK))
    return f(0) if cb_s(q) == 1 and cb_Z(q) == 0 else (f(0)+(-1)**(1+cb_s(q))*f(1))/2
@table(cK,cK)
def cb_kc(k: Nat, l: Nat) -> Real:
    return (cvc(l) if l == k else 2*cvc(l))*cvc(k)*(1 if cvb(k)+cvb(l) == 0 else gK(cvb(k),cvX(k),cvY(k),0,cvb(l),cvX(l),cvY(l),0))
@table(cK,cK)
def cb_kX(k: Nat, l: Nat) -> Real:
    return 0 if cvb(k)+cvb(l) == 0 else mid(cvb(k),cvX(k),cvb(l),cvX(l))
@table(cK,cK)
def cb_kY(k: Nat, l: Nat) -> Real:
    return 0 if cvb(k)+cvb(l) == 0 else mid(cvb(k),cvY(k),cvb(l),cvY(l))
@table(cb_sz(2),cb_sz(2),cK,cK)
def cb_co(c: Nat, d: Nat, k: Nat, l: Nat) -> Real:
    r = cb_ex(c)+cb_ex(d)+(cvb(k)+cvb(l))
    return cb_kc(k,l)*pre(r)*mom(cb_s(0)+cb_s(0),0,1/(2*r)) if l < k+1 else 0
@table(cb_sz(2),cb_sz(2),cK,cK)
def cb_ga(c: Nat, d: Nat, k: Nat, l: Nat) -> Real:
    p = cb_ex(c)+cb_ex(d)
    b = cvb(k)+cvb(l)
    return -(p*b/(p+b))
def cb_vv(p: Nat, q: Nat, W: Real) -> Real:
    a = cb_a(p)
    b = cb_a(q)
    c = cb_cl(p)
    d = cb_cl(q)
    x = mid(a,cb_X(p),b,cb_X(q))
    y = mid(a,cb_Y(p),b,cb_Y(q))
    z = mid(a,cb_Z(p),b,W)
    return gK(a,cb_X(p),cb_Y(p),cb_Z(p),b,cb_X(q),cb_Y(q),W)*sum(cb_co(c,d,k,l)*exp(cb_ga(c,d,k,l)*sq3(x-cb_kX(k,l),y-cb_kY(k,l),z)) for k in range(cK) for l in range(k+1))
@table(cb_nz,cb_nz)
def cb_V2(p: Nat, q: Nat) -> Real:
    return (cb_vv(p,q,cb_Z(q)) if cb_s(q) == 1 and cb_Z(q) == 0 else (cb_vv(p,q,cb_Z(q))+(-1)**(1+cb_s(q))*cb_vv(p,q,-cb_Z(q)))/2) if p <= q else 0
def cb_TT(p: Nat, q: Nat) -> Real:
    def f(W: Real) -> Real:
        return gTT(cb_s(p)+cb_s(q),cb_a(p),cb_X(p),cb_Y(p),cb_Z(p),cb_a(q),cb_X(q),cb_Y(q),W)
    return f(cb_Z(q)) if cb_s(q) == 1 and cb_Z(q) == 0 else (f(cb_Z(q))+(-1)**(1+cb_s(q))*f(-cb_Z(q)))/2
@table(cb_nz,cb_nz)
def cb_Q(p: Nat, q: Nat) -> Real:
    return ALC*(ALC*cb_TT(p,q)+cb_TV(p,q)+cb_TV(q,p))+(cb_V2(p,q) if p <= q else cb_V2(q,p))

cb_m = cb_sz(3)
def cb_rad(i: Nat, c: Nat) -> Real: ...
def cb_lm(i: Nat) -> Nat: ...
def cb_ang(h: Nat, i: Nat, p: Nat) -> Real: ...
@table(cb_m,cb_nz)
def cb_U(i: Nat, p: Nat) -> Real:
    return cb_rad(i,cb_cl(p))*(cb_ang(0,cb_lm(i),p)+cb_ang(1,cb_lm(i),p))
@table(cb_m,cb_nz)
def cb_HU(i: Nat, p: Nat) -> Real:
    return sum(cb_U(i,q)*cb_H(p,q) for q in range(cb_nz))
@table(cb_m,cb_nz)
def cb_QU(i: Nat, p: Nat) -> Real:
    return sum(cb_U(i,q)*cb_Q(p,q) for q in range(cb_nz))
@table(cb_m,cb_m)
def cb_FF(i: Nat, j: Nat) -> Real:
    return sum(cb_U(i,p)*cb_QU(j,p) for p in range(cb_nz))
assert psd(cb_m, lambda i, j: (-1 if i == j else 0)-sum(cb_U(i,p)*cb_HU(j,p) for p in range(cb_nz)))

def ma_sz(i: Nat) -> Nat: ...
def ma_s(p: Nat) -> Nat: ...
def ma_cl(p: Nat) -> Nat: ...
def ma_ex(c: Nat) -> Real: ...
def ma_X(p: Nat) -> Real: ...
def ma_Y(p: Nat) -> Real: ...
def ma_Z(p: Nat) -> Real: ...
ma_n = ma_sz(0)
ma_nz = ma_sz(1)
def ma_a(p: Nat) -> Real:
    return ma_ex(ma_cl(p))
assert ma_nz <= ma_n and all(0 < ma_a(p) and (ma_s(p) == 0 or (ma_s(p) == 1 and ma_Z(p) == 0)) for p in range(ma_n)) and all(ma_s(p) == ma_s(0) for p in range(ma_nz))
@table(ma_n,ma_n)
def ma_S(p: Nat, q: Nat) -> Real:
    def f(W: Real) -> Real:
        return gS(ma_s(p)+ma_s(q),ma_a(p),ma_X(p),ma_Y(p),ma_Z(p),ma_a(q),ma_X(q),ma_Y(q),W)
    return f(ma_Z(q)) if ma_s(q) == 0 and ma_Z(q) == 0 else (f(ma_Z(q))+(-1)**(0+ma_s(q))*f(-ma_Z(q)))/2
def ma_h(p: Nat, t: Nat, b: Real, U: Real, V: Real, W: Real) -> Real:
    a = ma_a(p)
    c = a+b
    x = mid(a,ma_X(p),b,U)
    y = mid(a,ma_Y(p),b,V)
    z = mid(a,ma_Z(p),b,W)
    return AL1*gT(ma_s(p)+t,a,ma_X(p),ma_Y(p),ma_Z(p),b,U,V,W)+gK(a,ma_X(p),ma_Y(p),ma_Z(p),b,U,V,W)*sum(mvc(k)*gS(ma_s(p)+t,c,x,y,z,mvb(k),mvX(k),mvY(k),0) for k in range(mK))
def ma_hs(p: Nat, t: Nat, b: Real, U: Real, V: Real, W: Real) -> Real:
    return ma_h(p,t,b,U,V,W) if t == 0 and W == 0 else (ma_h(p,t,b,U,V,W)+(-1)**(0+t)*ma_h(p,t,b,U,V,-W))/2
@table(ma_nz,ma_n)
def ma_H0(p: Nat, q: Nat) -> Real:
    return ma_hs(p,ma_s(q),ma_a(q),ma_X(q),ma_Y(q),ma_Z(q)) if p <= q else 0
@table(ma_nz,ma_n)
def ma_H(p: Nat, q: Nat) -> Real:
    return ma_H0(p,q) if p <= q else ma_H0(q,p)
@table(ma_nz,mK,5)
def ma_pv(q: Nat, k: Nat, j: Nat) -> Real:
    a = ma_a(q)
    b = mvb(k)
    return mvc(k)*gK(a,ma_X(q),ma_Y(q),ma_Z(q),b,mvX(k),mvY(k),0) if j == 0 else a+b if j == 1 else mid(a,ma_X(q),b,mvX(k)) if j == 2 else mid(a,ma_Y(q),b,mvY(k)) if j == 3 else mid(a,ma_Z(q),b,0)
@table(ma_nz,ma_nz)
def ma_TV(p: Nat, q: Nat) -> Real:
    def f(e: Nat) -> Real:
        return sum(ma_pv(q,k,0)*gT(ma_s(p)+ma_s(q),ma_ex(ma_cl(p)),ma_X(p),ma_Y(p),ma_Z(p),ma_pv(q,k,1),ma_pv(q,k,2),ma_pv(q,k,3),ma_pv(q,k,4) if e == 0 else -ma_pv(q,k,4)) for k in range(mK))
    return f(0) if ma_s(q) == 0 and ma_Z(q) == 0 else (f(0)+(-1)**(0+ma_s(q))*f(1))/2
@table(mK,mK)
def ma_kc(k: Nat, l: Nat) -> Real:
    return (mvc(l) if l == k else 2*mvc(l))*mvc(k)*(1 if mvb(k)+mvb(l) == 0 else gK(mvb(k),mvX(k),mvY(k),0,mvb(l),mvX(l),mvY(l),0))
@table(mK,mK)
def ma_kX(k: Nat, l: Nat) -> Real:
    return 0 if mvb(k)+mvb(l) == 0 else mid(mvb(k),mvX(k),mvb(l),mvX(l))
@table(mK,mK)
def ma_kY(k: Nat, l: Nat) -> Real:
    return 0 if mvb(k)+mvb(l) == 0 else mid(mvb(k),mvY(k),mvb(l),mvY(l))
@table(ma_sz(2),ma_sz(2),mK,mK)
def ma_co(c: Nat, d: Nat, k: Nat, l: Nat) -> Real:
    r = ma_ex(c)+ma_ex(d)+(mvb(k)+mvb(l))
    return ma_kc(k,l)*pre(r)*mom(ma_s(0)+ma_s(0),0,1/(2*r)) if l < k+1 else 0
@table(ma_sz(2),ma_sz(2),mK,mK)
def ma_ga(c: Nat, d: Nat, k: Nat, l: Nat) -> Real:
    p = ma_ex(c)+ma_ex(d)
    b = mvb(k)+mvb(l)
    return -(p*b/(p+b))
def ma_vv(p: Nat, q: Nat, W: Real) -> Real:
    a = ma_a(p)
    b = ma_a(q)
    c = ma_cl(p)
    d = ma_cl(q)
    x = mid(a,ma_X(p),b,ma_X(q))
    y = mid(a,ma_Y(p),b,ma_Y(q))
    z = mid(a,ma_Z(p),b,W)
    return gK(a,ma_X(p),ma_Y(p),ma_Z(p),b,ma_X(q),ma_Y(q),W)*sum(ma_co(c,d,k,l)*exp(ma_ga(c,d,k,l)*sq3(x-ma_kX(k,l),y-ma_kY(k,l),z)) for k in range(mK) for l in range(k+1))
@table(ma_nz,ma_nz)
def ma_V2(p: Nat, q: Nat) -> Real:
    return (ma_vv(p,q,ma_Z(q)) if ma_s(q) == 0 and ma_Z(q) == 0 else (ma_vv(p,q,ma_Z(q))+(-1)**(0+ma_s(q))*ma_vv(p,q,-ma_Z(q)))/2) if p <= q else 0
def ma_TT(p: Nat, q: Nat) -> Real:
    def f(W: Real) -> Real:
        return gTT(ma_s(p)+ma_s(q),ma_a(p),ma_X(p),ma_Y(p),ma_Z(p),ma_a(q),ma_X(q),ma_Y(q),W)
    return f(ma_Z(q)) if ma_s(q) == 0 and ma_Z(q) == 0 else (f(ma_Z(q))+(-1)**(0+ma_s(q))*f(-ma_Z(q)))/2
@table(ma_nz,ma_nz)
def ma_Q(p: Nat, q: Nat) -> Real:
    return AL1*(AL1*ma_TT(p,q)+ma_TV(p,q)+ma_TV(q,p))+(ma_V2(p,q) if p <= q else ma_V2(q,p))

ma_ng = ma_sz(3)
ma_nG = 3*ca_m
ma_mm = ma_sz(4)
def ma_g(k: Nat, p: Nat) -> Real: ...
def ma_k1(A: Nat) -> Real: ...
@table(3,ma_ng,ca_nz)
def ma_XC(A: Nat, q: Nat, p: Nat) -> Real:
    return ca_hs(p,ma_s(q),ma_a(q),ma_X(q)-NX(A),ma_Y(q)-NY(A),ma_Z(q))
@table(3,ca_m,ma_ng)
def ma_XU(A: Nat, i: Nat, q: Nat) -> Real:
    return sum(ca_U(i,p)*ma_XC(A,q,p) for p in range(ca_nz))
@table(ma_nG,ma_ng)
def ma_Sg(k: Nat, q: Nat) -> Real:
    return sum(ma_g(k,p)*ma_S(q,p) for p in range(ma_ng))
def ma_gX(A: Nat, i: Nat, j: Nat) -> Real:
    return sum(ma_g(A*ca_m+j,q)*ma_XU(A,i,q) for q in range(ma_ng))
def ma_Res(A: Nat, i: Nat, j: Nat) -> Real:
    return ca_FF(i,j)-ma_gX(A,i,j)-ma_gX(A,j,i)+sum(ma_g(A*ca_m+i,q)*ma_Sg(A*ca_m+j,q) for q in range(ma_ng))
assert nCr == ca_m+cb_m and ma_ng <= ma_n and sum(ZN(A)/10*(4/3*ma_k1(A)) for A in range(3)) <= K1
assert all(0 < ma_k1(A) and psd(ca_m, lambda i, j: (ma_k1(A) if i == j else 0)-ma_Res(A,i,j)) for A in range(3))
def ma_w(k: Nat) -> Real:
    return ZN(k//ca_m)/10*4
def ma_cnt(p: Nat) -> Nat:
    return 1 if ma_s(p) == 0 and ma_Z(p) == 0 else 2
def ma_wt(p: Nat, i: Nat) -> Real:
    return ((-1)**(0+ma_s(p)))**i/real(ma_cnt(p))
@table(ma_n,ma_n)
def ma_D(p: Nat, q: Nat) -> Real:
    return sum(ma_wt(p,i)*ma_wt(q,j)*gD(ma_s(p),ma_a(p),ma_X(p),ma_Y(p),(-1)**i*ma_Z(p),ma_s(q),ma_a(q),ma_X(q),ma_Y(q),(-1)**j*ma_Z(q)) for i in range(ma_cnt(p)) for j in range(ma_cnt(q)))

def mb_sz(i: Nat) -> Nat: ...
def mb_s(p: Nat) -> Nat: ...
def mb_cl(p: Nat) -> Nat: ...
def mb_ex(c: Nat) -> Real: ...
def mb_X(p: Nat) -> Real: ...
def mb_Y(p: Nat) -> Real: ...
def mb_Z(p: Nat) -> Real: ...
mb_n = mb_sz(0)
mb_nz = mb_sz(1)
def mb_a(p: Nat) -> Real:
    return mb_ex(mb_cl(p))
assert mb_nz <= mb_n and all(0 < mb_a(p) and (mb_s(p) == 0 or (mb_s(p) == 1 and mb_Z(p) == 0)) for p in range(mb_n)) and all(mb_s(p) == mb_s(0) for p in range(mb_nz))
@table(mb_n,mb_n)
def mb_S(p: Nat, q: Nat) -> Real:
    def f(W: Real) -> Real:
        return gS(mb_s(p)+mb_s(q),mb_a(p),mb_X(p),mb_Y(p),mb_Z(p),mb_a(q),mb_X(q),mb_Y(q),W)
    return f(mb_Z(q)) if mb_s(q) == 1 and mb_Z(q) == 0 else (f(mb_Z(q))+(-1)**(1+mb_s(q))*f(-mb_Z(q)))/2
def mb_h(p: Nat, t: Nat, b: Real, U: Real, V: Real, W: Real) -> Real:
    a = mb_a(p)
    c = a+b
    x = mid(a,mb_X(p),b,U)
    y = mid(a,mb_Y(p),b,V)
    z = mid(a,mb_Z(p),b,W)
    return AL1*gT(mb_s(p)+t,a,mb_X(p),mb_Y(p),mb_Z(p),b,U,V,W)+gK(a,mb_X(p),mb_Y(p),mb_Z(p),b,U,V,W)*sum(mvc(k)*gS(mb_s(p)+t,c,x,y,z,mvb(k),mvX(k),mvY(k),0) for k in range(mK))
def mb_hs(p: Nat, t: Nat, b: Real, U: Real, V: Real, W: Real) -> Real:
    return mb_h(p,t,b,U,V,W) if t == 1 and W == 0 else (mb_h(p,t,b,U,V,W)+(-1)**(1+t)*mb_h(p,t,b,U,V,-W))/2
@table(mb_nz,mb_n)
def mb_H0(p: Nat, q: Nat) -> Real:
    return mb_hs(p,mb_s(q),mb_a(q),mb_X(q),mb_Y(q),mb_Z(q)) if p <= q else 0
@table(mb_nz,mb_n)
def mb_H(p: Nat, q: Nat) -> Real:
    return mb_H0(p,q) if p <= q else mb_H0(q,p)
@table(mb_nz,mK,5)
def mb_pv(q: Nat, k: Nat, j: Nat) -> Real:
    a = mb_a(q)
    b = mvb(k)
    return mvc(k)*gK(a,mb_X(q),mb_Y(q),mb_Z(q),b,mvX(k),mvY(k),0) if j == 0 else a+b if j == 1 else mid(a,mb_X(q),b,mvX(k)) if j == 2 else mid(a,mb_Y(q),b,mvY(k)) if j == 3 else mid(a,mb_Z(q),b,0)
@table(mb_nz,mb_nz)
def mb_TV(p: Nat, q: Nat) -> Real:
    def f(e: Nat) -> Real:
        return sum(mb_pv(q,k,0)*gT(mb_s(p)+mb_s(q),mb_ex(mb_cl(p)),mb_X(p),mb_Y(p),mb_Z(p),mb_pv(q,k,1),mb_pv(q,k,2),mb_pv(q,k,3),mb_pv(q,k,4) if e == 0 else -mb_pv(q,k,4)) for k in range(mK))
    return f(0) if mb_s(q) == 1 and mb_Z(q) == 0 else (f(0)+(-1)**(1+mb_s(q))*f(1))/2
@table(mK,mK)
def mb_kc(k: Nat, l: Nat) -> Real:
    return (mvc(l) if l == k else 2*mvc(l))*mvc(k)*(1 if mvb(k)+mvb(l) == 0 else gK(mvb(k),mvX(k),mvY(k),0,mvb(l),mvX(l),mvY(l),0))
@table(mK,mK)
def mb_kX(k: Nat, l: Nat) -> Real:
    return 0 if mvb(k)+mvb(l) == 0 else mid(mvb(k),mvX(k),mvb(l),mvX(l))
@table(mK,mK)
def mb_kY(k: Nat, l: Nat) -> Real:
    return 0 if mvb(k)+mvb(l) == 0 else mid(mvb(k),mvY(k),mvb(l),mvY(l))
@table(mb_sz(2),mb_sz(2),mK,mK)
def mb_co(c: Nat, d: Nat, k: Nat, l: Nat) -> Real:
    r = mb_ex(c)+mb_ex(d)+(mvb(k)+mvb(l))
    return mb_kc(k,l)*pre(r)*mom(mb_s(0)+mb_s(0),0,1/(2*r)) if l < k+1 else 0
@table(mb_sz(2),mb_sz(2),mK,mK)
def mb_ga(c: Nat, d: Nat, k: Nat, l: Nat) -> Real:
    p = mb_ex(c)+mb_ex(d)
    b = mvb(k)+mvb(l)
    return -(p*b/(p+b))
def mb_vv(p: Nat, q: Nat, W: Real) -> Real:
    a = mb_a(p)
    b = mb_a(q)
    c = mb_cl(p)
    d = mb_cl(q)
    x = mid(a,mb_X(p),b,mb_X(q))
    y = mid(a,mb_Y(p),b,mb_Y(q))
    z = mid(a,mb_Z(p),b,W)
    return gK(a,mb_X(p),mb_Y(p),mb_Z(p),b,mb_X(q),mb_Y(q),W)*sum(mb_co(c,d,k,l)*exp(mb_ga(c,d,k,l)*sq3(x-mb_kX(k,l),y-mb_kY(k,l),z)) for k in range(mK) for l in range(k+1))
@table(mb_nz,mb_nz)
def mb_V2(p: Nat, q: Nat) -> Real:
    return (mb_vv(p,q,mb_Z(q)) if mb_s(q) == 1 and mb_Z(q) == 0 else (mb_vv(p,q,mb_Z(q))+(-1)**(1+mb_s(q))*mb_vv(p,q,-mb_Z(q)))/2) if p <= q else 0
def mb_TT(p: Nat, q: Nat) -> Real:
    def f(W: Real) -> Real:
        return gTT(mb_s(p)+mb_s(q),mb_a(p),mb_X(p),mb_Y(p),mb_Z(p),mb_a(q),mb_X(q),mb_Y(q),W)
    return f(mb_Z(q)) if mb_s(q) == 1 and mb_Z(q) == 0 else (f(mb_Z(q))+(-1)**(1+mb_s(q))*f(-mb_Z(q)))/2
@table(mb_nz,mb_nz)
def mb_Q(p: Nat, q: Nat) -> Real:
    return AL1*(AL1*mb_TT(p,q)+mb_TV(p,q)+mb_TV(q,p))+(mb_V2(p,q) if p <= q else mb_V2(q,p))

mb_ng = mb_sz(3)
mb_nG = 3*cb_m
mb_mm = mb_sz(4)
def mb_g(k: Nat, p: Nat) -> Real: ...
def mb_k1(A: Nat) -> Real: ...
@table(3,mb_ng,cb_nz)
def mb_XC(A: Nat, q: Nat, p: Nat) -> Real:
    return cb_hs(p,mb_s(q),mb_a(q),mb_X(q)-NX(A),mb_Y(q)-NY(A),mb_Z(q))
@table(3,cb_m,mb_ng)
def mb_XU(A: Nat, i: Nat, q: Nat) -> Real:
    return sum(cb_U(i,p)*mb_XC(A,q,p) for p in range(cb_nz))
@table(mb_nG,mb_ng)
def mb_Sg(k: Nat, q: Nat) -> Real:
    return sum(mb_g(k,p)*mb_S(q,p) for p in range(mb_ng))
def mb_gX(A: Nat, i: Nat, j: Nat) -> Real:
    return sum(mb_g(A*cb_m+j,q)*mb_XU(A,i,q) for q in range(mb_ng))
def mb_Res(A: Nat, i: Nat, j: Nat) -> Real:
    return cb_FF(i,j)-mb_gX(A,i,j)-mb_gX(A,j,i)+sum(mb_g(A*cb_m+i,q)*mb_Sg(A*cb_m+j,q) for q in range(mb_ng))
assert nCr == cb_m+ca_m and mb_ng <= mb_n and sum(ZN(A)/10*(4/3*mb_k1(A)) for A in range(3)) <= K1
assert all(0 < mb_k1(A) and psd(cb_m, lambda i, j: (mb_k1(A) if i == j else 0)-mb_Res(A,i,j)) for A in range(3))
def mb_w(k: Nat) -> Real:
    return ZN(k//cb_m)/10*4
def mb_cnt(p: Nat) -> Nat:
    return 1 if mb_s(p) == 1 and mb_Z(p) == 0 else 2
def mb_wt(p: Nat, i: Nat) -> Real:
    return ((-1)**(1+mb_s(p)))**i/real(mb_cnt(p))
@table(mb_n,mb_n)
def mb_D(p: Nat, q: Nat) -> Real:
    return sum(mb_wt(p,i)*mb_wt(q,j)*gD(mb_s(p),mb_a(p),mb_X(p),mb_Y(p),(-1)**i*mb_Z(p),mb_s(q),mb_a(q),mb_X(q),mb_Y(q),(-1)**j*mb_Z(q)) for i in range(mb_cnt(p)) for j in range(mb_cnt(q)))

def rpar(ne: Nat, p: Nat) -> Nat:
    return 0 if p < ne else 1
def roff(ne: Nat, s: Nat) -> Nat:
    return 0 if s == 0 else ne
def rlen(n: Nat, ne: Nat, s: Nat) -> Nat:
    return ne if s == 0 else n-ne

def soft(mu: Real, A: Nat, B: Nat) -> Real:
    return 2*mu/sqrt(pi)*boys(0,mu**2*sq3(NX(A)-NX(B),NY(A)-NY(B),0))
EREF = ETA*sum(ZN(A)*refq(m)*soft(1/sqrt(refv(m)+refv(k)),A,B)*(ZN(B)*refq(k)) for A in range(3) for m in range(2) for B in range(3) for k in range(2))/2
def Econst(N: Real) -> Real:
    return ENUC-EREF-N*(ETA/sqrt(2*pi*WW)+K1-RC+KAP)-EPS0*(N*(N-1)/2)
nBB = sz(2)

def l_sz(i: Nat) -> Nat: ...
def l_cl(p: Nat) -> Nat: ...
def l_ex(c: Nat) -> Real: ...
def l_X(p: Nat) -> Real: ...
def l_Y(p: Nat) -> Real: ...
def l_pp(i: Nat) -> Nat: ...
def l_pq(i: Nat) -> Nat: ...
def l_ix(p: Nat, q: Nat) -> Nat: ...
def l_dc(i: Nat) -> Nat: ...
def l_dd(d: Nat, j: Nat) -> Nat: ...
def l_op(b: Nat) -> Nat: ...
def l_C(b: Nat, p: Nat) -> Real: ...
l_n = l_sz(0)
l_ne = l_sz(1)
l_NP = l_sz(2)
l_NE = l_sz(3)
l_nB = l_sz(5)
l_nC = l_sz(6)
def l_s(p: Nat) -> Nat:
    return rpar(l_ne,p)
def l_a(p: Nat) -> Real:
    return l_ex(l_cl(p))
@table(l_n,l_n)
def l_S(p: Nat, q: Nat) -> Real:
    return gS(l_s(p)+l_s(q),l_a(p),l_X(p),l_Y(p),0,l_a(q),l_X(q),l_Y(q),0)
@table(l_nB,l_n)
def l_SC(i: Nat, p: Nat) -> Real:
    return sum(l_S(p,q)*l_C(i,q) for q in range(l_n))
@table(l_nB,l_nB)
def l_W(i: Nat, j: Nat) -> Real:
    return sum(l_C(j,p)*l_SC(i,p) for p in range(l_n))-sum(l_W(k,j)*l_W(k,i)/l_W(k,k) for k in range(i))
@table(l_nB,l_n)
def l_U(i: Nat, p: Nat) -> Real:
    return (l_C(i,p)-sum(l_W(k,i)/sqrt(l_W(k,k))*l_U(k,p) for k in range(i)))/sqrt(l_W(i,i))
assert l_ne <= l_n and l_nC <= l_nB and all(0 < l_a(p) for p in range(l_n)) and all(0 < l_W(i,i) for i in range(l_nB))
assert all(rpar(l_ne,p) == l_op(b) or l_U(b,p) == 0 for b in range(l_nB) for p in range(l_n))
assert all(l_ix(p,q) < l_NP and (l_pp(l_ix(p,q)) == p and l_pq(l_ix(p,q)) == q or l_pp(l_ix(p,q)) == q and l_pq(l_ix(p,q)) == p) for p in range(l_n) for q in range(l_n))
assert all(l_pp(i) < l_n and l_pq(i) < l_n and l_dd(l_dc(i),0) == l_cl(l_pp(i)) and l_dd(l_dc(i),1) == l_cl(l_pq(i)) and l_dd(l_dc(i),2) == l_s(l_pp(i))+l_s(l_pq(i)) and (l_s(l_pp(i))+l_s(l_pq(i))) % 2 == rpar(l_NE,i) for i in range(l_NP))
@table(l_sz(4))
def l_dp(d: Nat) -> Real:
    return l_ex(l_dd(d,0))+l_ex(l_dd(d,1))
@table(l_sz(4),l_sz(4),nK(6),2)
def l_co(d: Nat, e: Nat, k: Nat, j: Nat) -> Real:
    return (vc(6,k)*ec(l_dd(d,2),l_dp(d),0,l_dd(e,2),l_dp(e),0,vb(6,k)) if j == 0 else eg(l_dp(d),l_dp(e),vb(6,k))) if (l_dd(d,2)+l_dd(e,2)) % 2 == 0 else 0
@table(l_NP,3)
def l_pd(i: Nat, j: Nat) -> Real:
    p = l_pp(i)
    q = l_pq(i)
    return gK(l_a(p),l_X(p),l_Y(p),0,l_a(q),l_X(q),l_Y(q),0) if j == 0 else mid(l_a(p),l_X(p),l_a(q),l_X(q)) if j == 1 else mid(l_a(p),l_Y(p),l_a(q),l_Y(q))
def l_raw(i: Nat, j: Nat) -> Real:
    r = sq2(l_pd(i,1)-l_pd(j,1),l_pd(i,2)-l_pd(j,2))
    d = l_dc(i)
    e = l_dc(j)
    return l_pd(i,0)*l_pd(j,0)*sum(l_co(d,e,k,0)*exp(l_co(d,e,k,1)*r) for k in range(nK(6)))
@table(l_NE,l_NE+1)
def l_tab(a: Nat, b: Nat) -> Real:
    return l_raw(a,b) if b <= a else l_raw(l_NE+a,l_NE+b-1) if l_NE+b-1 < l_NP else 0
@table(l_NP,l_n,l_nC)
def l_T1(i: Nat, m: Nat, c: Nat) -> Real:
    o = roff(l_ne,l_op(c))
    return sum(l_U(c,o+k)*l_tab(max(i,l_ix(m,o+k)) if i < l_NE else min(i,l_ix(m,o+k))-l_NE,min(i,l_ix(m,o+k)) if i < l_NE else max(i,l_ix(m,o+k))-l_NE+1) for k in range(rlen(l_n,l_ne,l_op(c)))) if (l_s(l_pp(i))+l_s(l_pq(i))+l_s(m)+l_op(c)) % 2 == 0 else 0
@table(l_NP,l_nC,l_nC)
def l_J(i: Nat, c: Nat, d: Nat) -> Real:
    o = roff(l_ne,l_op(d))
    return sum(l_U(d,o+k)*l_T1(i,o+k,c) for k in range(rlen(l_n,l_ne,l_op(d)))) if c <= d and (l_s(l_pp(i))+l_s(l_pq(i))+l_op(c)+l_op(d)) % 2 == 0 else 0
@table(l_n,l_nC,l_nC,l_nB)
def l_JJ(m: Nat, c: Nat, d: Nat, b: Nat) -> Real:
    o = roff(l_ne,l_op(b))
    return sum(l_U(b,o+k)*l_J(l_ix(m,o+k),c,d) for k in range(rlen(l_n,l_ne,l_op(b)))) if c <= d and (l_op(c)+l_op(d)+l_s(m)+l_op(b)) % 2 == 0 else 0
def l_E4(c: Nat, d: Nat, b: Nat, e: Nat) -> Real:
    o = roff(l_ne,l_op(e))
    return sum(l_U(e,o+k)*l_JJ(o+k,min(c,d),max(c,d),b) for k in range(rlen(l_n,l_ne,l_op(e)))) if (l_op(c)+l_op(d)+l_op(b)+l_op(e)) % 2 == 0 else 0

nZ = sz(4)
nP = sz(5)
nPe = sz(6)
nL = nZ*2
nF = l_nB+nL
GEPS = cst(12)
def zd(z: Nat, j: Nat) -> Real: ...
def l_cs(c: Nat) -> Nat: ...
def pa(i: Nat) -> Nat: ...
def pb(i: Nat) -> Nat: ...
def pj0(z: Nat, b: Nat) -> Real: ...
def al0(z: Nat, i: Nat, j: Nat) -> Real: ...
def be0(i: Nat, j: Nat, p: Nat, q: Nat) -> Real: ...
def ys0(i: Nat, j: Nat, p: Nat, q: Nat) -> Real: ...
def Wd0(e: Nat, i: Nat, j: Nat) -> Real: ...
def yact(i: Nat, j: Nat) -> Nat: ...
def Wsc(e: Nat, i: Nat) -> Real: ...
def za(z: Nat) -> Real:
    return zd(z//2,0)
def zX(z: Nat) -> Real:
    return zd(z//2,1)
def zY(z: Nat) -> Real:
    return zd(z//2,2)
def zZ(z: Nat) -> Real:
    return (-1)**(z%2)*zd(z//2,3)
def sgn(e: Nat, s: Nat) -> Real:
    return (-1)**(e*s)
def inp(p: Nat, q: Nat) -> Nat:
    return 1 if p < 7 or q < 7 or p < l_nC and q < l_nC else 0
assert nBB == l_nB and nPe <= nP and all(0 < za(z) for z in range(nL)) and all(l_cs(l_cl(p)) == l_s(p) for p in range(l_n)) and all(pa(i) < l_nB and pb(i) < l_nB for i in range(nP))
def pw(i: Nat) -> Nat:
    return 1 if pa(i) == pb(i) else 2
assert all(inp(p,q) == 0 or sum((pw(i) if pa(i) == p and pb(i) == q else 0)+(pw(i) if pb(i) == p and pa(i) == q else 0) for i in range(nP)) == 2 for p in range(l_nB) for q in range(l_nB))
@table(nL,l_nB)
def pj(z: Nat, b: Nat) -> Real:
    return sgn(z%2,l_op(b))*pj0(z//2,b)
@table(nL,7,7)
def alf(z: Nat, i: Nat, j: Nat) -> Real:
    return sgn(z%2,l_op(i)+l_op(j))*(al0(z//2,i,j)+al0(z//2,j,i))
@table(7,7,l_nB,l_nB)
def bet(i: Nat, j: Nat, p: Nat, q: Nat) -> Real:
    return 0 if q < 7 else be0(i,j,p,q)
def ysy(i: Nat, j: Nat, p: Nat, q: Nat) -> Real:
    return 0 if inp(p,q) == 0 else ys0(i,j,p,q)+ys0(j,i,q,p)
@table(7,7,l_nB,nZ)
def apj(i: Nat, j: Nat, p: Nat, z: Nat) -> Real:
    return (al0(z,i,j)+al0(z,j,i))*pj0(z,p)
def ypp(i: Nat, j: Nat, p: Nat, q: Nat) -> Real:
    t = sum(sgn(e,l_op(i)+l_op(j))*sgn(e,l_op(p))*sgn(e,l_op(q)) for e in range(2))
    return 0 if t == 0 else t*sum(apj(i,j,p,z)*pj0(z,q) for z in range(nZ))
@table(7,7,l_nB,l_nB)
def ybb(i: Nat, j: Nat, p: Nat, q: Nat) -> Real:
    return bet(i,j,p,q)+bet(j,i,q,p)+ysy(i,j,p,q)-2*ypp(i,j,p,q)
@table(7,7,l_n,l_nB)
def yh(i: Nat, j: Nat, v: Nat, p: Nat) -> Real:
    return sum(ybb(i,j,p,q)*l_U(q,v) for q in range(l_nB))
@table(7,7,l_n,l_n)
def yp(i: Nat, j: Nat, m: Nat, v: Nat) -> Real:
    return sum(l_U(p,m)*yh(i,j,v,p) for p in range(l_nB))
assert all(rpar(l_ne,v) == (l_op(i)+l_op(j)+l_s(m)) % 2 or yp(i,j,m,v) == 0 for i in range(7) for j in range(7) for m in range(l_n) for v in range(l_n))
@table(nL,l_sz(7),l_sz(7),nK(6),2)
def zc(z: Nat, c: Nat, d: Nat, k: Nat, j: Nat) -> Real:
    return (vc(6,k)*ec(l_cs(c),l_ex(c)+za(z),mid(l_ex(c),0,za(z),zZ(z)),l_cs(d),l_ex(d)+za(z),mid(l_ex(d),0,za(z),zZ(z)),vb(6,k)) if j == 0 else eg(l_ex(c)+za(z),l_ex(d)+za(z),vb(6,k))) if c <= d else 0
assert all(l_cl(r) <= l_cl(s) for s in range(l_n) for r in range(s+1))
@table(nL,l_n,3)
def zp(z: Nat, r: Nat, j: Nat) -> Real:
    return gK(l_a(r),l_X(r),l_Y(r),0,za(z),zX(z),zY(z),zZ(z)) if j == 0 else mid(l_a(r),l_X(r),za(z),zX(z)) if j == 1 else mid(l_a(r),l_Y(r),za(z),zY(z))
@table(l_n,l_n,nL)
def ZI(r: Nat, s: Nat, z: Nat) -> Real:
    d = sq2(zp(z,r,1)-zp(z,s,1),zp(z,r,2)-zp(z,s,2))
    return zp(z,r,0)*zp(z,s,0)*sum(zc(z,l_cl(r),l_cl(s),k,0)*exp(zc(z,l_cl(r),l_cl(s),k,1)*d) for k in range(nK(6))) if r <= s else 0
@table(nL,nL)
def ZZ(z: Nat, y: Nat) -> Real:
    w = gK(za(z),zX(z),zY(z),zZ(z),za(y),zX(y),zY(y),zZ(y))
    m = mid(za(z),zZ(z),za(y),zZ(y))
    return w*w*sum(vc(6,k)*ec(0,za(z)+za(y),m,0,za(z)+za(y),m,vb(6,k)) for k in range(nK(6)))
def Rrow(a: Nat, s: Nat, i: Nat, j: Nat, m: Nat) -> Real:
    t = (l_op(i)+l_op(j)+l_s(m)) % 2
    o = roff(l_ne,t)
    return sum(yp(i,j,m,o+k)*l_tab(max(a,l_ix(s,o+k)) if a < l_NE else min(a,l_ix(s,o+k))-l_NE,min(a,l_ix(s,o+k)) if a < l_NE else max(a,l_ix(s,o+k))-l_NE+1) for k in range(rlen(l_n,l_ne,t)))
@table(l_n,l_n,7,7)
def R0(r: Nat, s: Nat, i: Nat, j: Nat) -> Real:
    return (sum(Rrow(l_ix(r,m),s,i,j,m) for m in range(l_n)) if (l_s(r)+l_s(s)+l_op(i)+l_op(j)) % 2 == 0 and yact(i,j) != 0 else 0)+2*sum(alf(z,i,j)*ZI(r,s,z) for z in range(nL)) if r <= s else 0
@table(7,7,l_nB,l_n)
def RB(i: Nat, j: Nat, q: Nat, r: Nat) -> Real:
    return sum(l_U(q,s)*(R0(r,s,i,j) if r <= s else R0(s,r,j,i)) for s in range(l_n))
@table(7,7,l_nB,l_nB)
def RBB(i: Nat, j: Nat, p: Nat, q: Nat) -> Real:
    return sum(l_U(p,r)*RB(i,j,q,r) for r in range(l_n))
def RZrow(z: Nat, i: Nat, j: Nat, m: Nat) -> Real:
    t = (l_op(i)+l_op(j)+l_s(m)) % 2
    o = roff(l_ne,t)
    return sum(yp(i,j,m,o+k)*ZI(min(m,o+k),max(m,o+k),z) for k in range(rlen(l_n,l_ne,t)))
@table(nL,7,7)
def RZ(z: Nat, i: Nat, j: Nat) -> Real:
    return sum(RZrow(z,i,j,m) for m in range(l_n))+2*sum(alf(y,i,j)*ZZ(z,y) for y in range(nL))
@table(2,nP,7,7)
def Cx(e: Nat, k: Nat, i: Nat, j: Nat) -> Real:
    return RBB(i,j,pa(k),pb(k))+(-1)**e*RBB(i,j,pb(k),pa(k))
@table(7,7,7,7)
def GII(i: Nat, j: Nat, k: Nat, l: Nat) -> Real:
    return sum(ybb(i,j,p,q)*RBB(k,l,p,q) for p in range(l_nB) for q in range(l_nB))+2*sum(alf(z,i,j)*RZ(z,k,l) for z in range(nL))+1/GEPS*sum(Cx(e,a,i,j)*Cx(e,a,k,l) for e in range(2) for a in range(nP))
@table(l_n,l_n,7,7)
def X2(v: Nat, m: Nat, c: Nat, d: Nat) -> Real:
    return sum(l_U(d,k)*l_T1(l_ix(m,k),v,c) for k in range(l_n))
@table(l_n,7,7,l_nB)
def X3(v: Nat, c: Nat, d: Nat, q: Nat) -> Real:
    return sum(l_U(q,m)*X2(v,m,c,d) for m in range(l_n))
@table(nP,nP)
def EX(i: Nat, j: Nat) -> Real:
    return l_E4(pb(i),pa(j),pa(i),pb(j)) if pb(i) < l_nC else l_E4(pa(i),pb(j),pb(i),pa(j)) if pb(j) < l_nC else sum(l_U(pb(j),v)*X3(v,pa(i),pa(j),pb(i)) for v in range(l_n))
@table(nP,nP)
def DI(i: Nat, j: Nat) -> Real:
    return l_E4(pa(i),pa(j),pb(i),pb(j))
@table(2,nP,nP)
def GP(e: Nat, i: Nat, j: Nat) -> Real:
    return 2*(DI(i,j)+(-1)**e*EX(i,j))+(GEPS if i == j else 0)
assert all(rpar(nPe,j) == rpar(nPe,i) or GP(e,i,j) == 0 for e in range(2) for i in range(nP) for j in range(nP))
@table(2,nP,nP)
def WP(e: Nat, i: Nat, j: Nat) -> Real:
    return Wsc(e,i)*Wsc(e,j)*Wd0(e,max(i,j),min(i,j)) if rpar(nPe,j) == rpar(nPe,i) else 0
@table(2,nP,nP)
def GW(e: Nat, j: Nat, k: Nat) -> Real:
    o = roff(nPe,rpar(nPe,j))
    return sum(WP(e,j,o+l)*GP(e,k,o+l) for l in range(rlen(nP,nPe,rpar(nPe,j)))) if rpar(nPe,k) == rpar(nPe,j) else 0
def WGW(e: Nat, i: Nat, j: Nat) -> Real:
    o = roff(nPe,rpar(nPe,i))
    return sum(WP(e,i,o+l)*GW(e,j,o+l) for l in range(rlen(nP,nPe,rpar(nPe,i)))) if rpar(nPe,j) == rpar(nPe,i) else 0
assert all(psd(nP, lambda i, j: WP(e,i,j)-(2*WGW(e,i,j) if j < i else WGW(e,i,j) if i == j else 0)) for e in range(2))
assert 0 < GEPS
assert all(yact(i,j) != 0 or yp(i,j,m,v) == 0 for i in range(7) for j in range(7) for m in range(l_n) for v in range(l_n))

def stB(w: Nat, a: Nat, c: Nat) -> Real: ...
def stZ0(w: Nat, e: Nat, a: Nat, c: Nat) -> Real: ...
@table(2,nL,nL)
def stZ(w: Nat, z: Nat, y: Nat) -> Real:
    return stZ0(w,0,max(z//2,y//2),min(z//2,y//2))+(-1)**(z+y)*stZ0(w,1,max(z//2,y//2),min(z//2,y//2))
assert 7 <= l_nB
assert psd(l_nB, lambda a, c: stB(0,a,c))
assert psd(l_nB+l_nB, lambda i, j: (stB(1,i,j) if j < l_nB else real(1) if i == j-l_nB else real(0)) if i < l_nB else ((real(1) if i-l_nB == j else real(0)) if j < l_nB else stB(0,i-l_nB,j-l_nB)))
assert psd(nL, lambda a, c: stZ(0,a,c))
assert psd(nL+nL, lambda i, j: (stZ(1,i,j) if j < nL else real(1) if i == j-nL else real(0)) if i < nL else ((real(1) if i-nL == j else real(0)) if j < nL else stZ(0,i-nL,j-nL)))
@table(7,7,l_nB,l_nB)
def sbe(k: Nat, l: Nat, q: Nat, a: Nat) -> Real:
    return sum(stB(0,a,c)*bet(k,l,c,q) for c in range(l_nB))
@table(7,7,l_nB,l_nB)
def beT(i: Nat, j: Nat, p: Nat, a: Nat) -> Real:
    return bet(i,j,a,p)
def Th(i: Nat, j: Nat, k: Nat, l: Nat, p: Nat, q: Nat) -> Real:
    return sum(beT(i,j,p,a)*sbe(k,l,q,a) for a in range(l_nB)) if (l_op(i)+l_op(j)+l_op(p)) % 2 == (l_op(k)+l_op(l)+l_op(q)) % 2 and yact(i,j) != 0 and yact(k,l) != 0 else 0
assert all((l_op(i)+l_op(j)+l_op(p)) % 2 == l_op(a) and yact(i,j) != 0 or beT(i,j,p,a) == 0 and sbe(i,j,p,a) == 0 for i in range(7) for j in range(7) for p in range(l_nB) for a in range(l_nB))
@table(l_nB,l_nB)
def MB(p: Nat, q: Nat) -> Real:
    return stB(1,p,q)+sum(2*Th(i,j,i,j,p,q)-Th(i,j,j,i,p,q) for i in range(7) for j in range(7))
@table(7,7,l_nB,l_nB)
def Xe(j: Nat, l: Nat, p: Nat, q: Nat) -> Real:
    return sum(2*Th(i,j,i,l,p,q)-Th(i,j,l,i,p,q)-Th(j,i,i,l,p,q) for i in range(7))
@table(7,7,l_nB,l_nB)
def Xd(i: Nat, k: Nat, p: Nat, q: Nat) -> Real:
    return sum(Th(i,j,k,j,p,q) for j in range(7))
@table(nL,l_n)
def Szp(z: Nat, p: Nat) -> Real:
    return gS(0+l_s(p),za(z),zX(z),zY(z),zZ(z),l_a(p),l_X(p),l_Y(p),0)
@table(nL,l_nB)
def Szb(z: Nat, b: Nat) -> Real:
    return sum(l_U(b,p)*Szp(z,p) for p in range(l_n))
@table(nL,nL)
def sgg(z: Nat, y: Nat) -> Real:
    return stZ(0,z,y)*(gS(0+0,za(z),zX(z),zY(z),zZ(z),za(y),zX(y),zY(y),zZ(y))+sum(pj(y,b)*Szb(z,b) for b in range(l_nB))+sum(pj(z,b)*(Szb(y,b)+pj(y,b)) for b in range(l_nB)))
@table(nL,7,7)
def sga(z: Nat, k: Nat, l: Nat) -> Real:
    return sum(sgg(z,y)*alf(y,k,l) for y in range(nL))
@table(7,7,7,7)
def OOc(i: Nat, j: Nat, k: Nat, l: Nat) -> Real:
    return 1/2*GII(i,j,k,l)+sum(alf(z,i,j)*sga(z,k,l) for z in range(nL))+sum(Th(i,j,k,l,p,p) for p in range(l_nB))
@table(2,nL,nF)
def fg(w: Nat, z: Nat, a: Nat) -> Real:
    return (real(1) if a == l_nB+z else real(0))+(-1)**w*(pj(z,a) if a < l_nB else 0)
@table(2,nL,nL)
def tz(w: Nat, z: Nat, y: Nat) -> Real:
    return 56*(stZ(0,z,y)*sum(alf(z,I//7,I%7)*alf(y,I//7,I%7) for I in range(7*7))) if w == 0 else stZ(1,z,y)
@table(2,nF,nL)
def tf(w: Nat, b: Nat, z: Nat) -> Real:
    return sum(tz(w,z,y)*fg(w,y,b) for y in range(nL))
@table(nF,nF)
def MF(a: Nat, b: Nat) -> Real:
    return sum(fg(w,z,a)*tf(w,b,z) for w in range(2) for z in range(nL))
def YT(p: Nat, q: Nat, r: Nat, s: Nat) -> Real:
    return ((OOc(p,q,r,s) if r < 7 and s < 7 else 0) if p < 7 and q < 7 else 0)-(ysy(r,s,p,q) if r < 7 and s < 7 else 0)+(Xe(r,q,p,s) if r < 7 and q < 7 else 0)-(Xd(s,q,p,r) if s < 7 and q < 7 else 0)

ma_nb = ma_sz(5)
ma_m1 = ma_nb+nZ
ma_n1 = ma_ng+rlen(l_n,l_ne,0)
def ma_bi(j: Nat) -> Nat: ...
def ma_xc(j: Nat, p: Nat) -> Real: ...
def ma_z(j: Nat, p: Nat) -> Real: ...
def ma_e(j: Nat, p: Nat) -> Real: ...
assert ma_mm == ma_m1+(ma_nG+ma_sz(6)) and ma_n1+nZ <= ma_n and all(ma_bi(j) < l_nB and l_op(ma_bi(j)) == 0 for j in range(ma_nb))
assert all(ma_s(ma_ng+k) == 0 and ma_a(ma_ng+k) == l_a(roff(l_ne,0)+k) and ma_X(ma_ng+k) == l_X(roff(l_ne,0)+k) and ma_Y(ma_ng+k) == l_Y(roff(l_ne,0)+k) and ma_Z(ma_ng+k) == 0 and l_s(roff(l_ne,0)+k) == 0 for k in range(rlen(l_n,l_ne,0)))
assert all(ma_s(ma_n1+z) == 0 and ma_a(ma_n1+z) == zd(z,0) and ma_X(ma_n1+z) == zd(z,1) and ma_Y(ma_n1+z) == zd(z,2) and ma_Z(ma_n1+z) == zd(z,3) for z in range(nZ))
@table(ma_mm,ma_n)
def ma_Nc(j: Nat, p: Nat) -> Real:
    return (sum(l_U(ma_bi(j),roff(l_ne,0)+k) if p == ma_ng+k else 0 for k in range(rlen(l_n,l_ne,0))) if j < ma_nb else real(1) if p == ma_n1+(j-ma_nb) else real(0)) if j < ma_m1 else (ma_g(j-ma_m1,p) if p < ma_ng else 0) if j-ma_m1 < ma_nG else ma_xc(j-ma_m1-ma_nG,p)
@table(ma_m1,nF)
def ma_Pm(j: Nat, a: Nat) -> Real:
    return (real(1) if a == ma_bi(j) else real(0)) if j < ma_nb else (1/2 if a == l_nB+2*(j-ma_nb) else 0)+((-1)**0/2 if a == l_nB+(2*(j-ma_nb)+1) else 0)
@table(ma_mm,ma_nG)
def ma_Gz(j: Nat, k: Nat) -> Real:
    return ma_w(k)*sum(ma_z(j,p)*ma_Sg(k,p) for p in range(ma_nz))
@table(ma_mm,ma_n)
def ma_u(j: Nat, p: Nat) -> Real:
    return ma_e(j,p)-(sum(ma_Gz(j,k)*ma_g(k,p) for k in range(ma_nG)) if p < ma_ng else 0)
@table(ma_n,ma_nz)
def ma_HT(p: Nat, q: Nat) -> Real:
    return ma_H(q,p)
@table(ma_mm,ma_n)
def ma_R1(j: Nat, p: Nat) -> Real:
    return sum(ma_u(j,q)*ma_S(p,q) for q in range(ma_n))-sum(ma_z(j,q)*ma_HT(p,q) for q in range(ma_nz))
@table(ma_mm,ma_nz)
def ma_R2(j: Nat, p: Nat) -> Real:
    return sum(ma_u(j,q)*ma_H(p,q) for q in range(ma_n))-sum(ma_z(j,q)*ma_Q(p,q) for q in range(ma_nz))+KAP*ma_R1(j,p)
@table(ma_mm,ma_n)
def ma_r(j: Nat, p: Nat) -> Real:
    return ma_Nc(j,p)-ma_e(j,p)
@table(ma_mm,ma_n)
def ma_r2(j: Nat, p: Nat) -> Real:
    return 2*ma_Nc(j,p)-ma_e(j,p)
@table(ma_mm,ma_nz)
def ma_R3(j: Nat, p: Nat) -> Real:
    return sum(ma_r2(j,q)*ma_S(p,q) for q in range(ma_n))-ma_R2(j,p)/KAP
@table(ma_mm,ma_n)
def ma_Dr(j: Nat, p: Nat) -> Real:
    return sum(ma_D(p,q)*ma_r(j,q) for q in range(ma_n))
@table(ma_mm,ma_mm)
def ma_G0(i: Nat, j: Nat) -> Real:
    return sum(ma_z(i,p)*ma_R3(j,p) for p in range(ma_nz))+1/TH*sum(ma_r(i,p)*ma_Dr(j,p) for p in range(ma_n))+1/KAP*sum(ma_u(i,p)*ma_R1(j,p) for p in range(ma_n))
@table(ma_mm,ma_mm)
def ma_Gs(i: Nat, j: Nat) -> Real:
    return 1/2*(ma_G0(i,j)+ma_G0(j,i))+(abs(cst(13)*ma_G0(i,i)) if i == j else 0)

mb_nb = mb_sz(5)
mb_m1 = mb_nb+nZ
mb_n1 = mb_ng+rlen(l_n,l_ne,1)
def mb_bi(j: Nat) -> Nat: ...
def mb_xc(j: Nat, p: Nat) -> Real: ...
def mb_z(j: Nat, p: Nat) -> Real: ...
def mb_e(j: Nat, p: Nat) -> Real: ...
assert mb_mm == mb_m1+(mb_nG+mb_sz(6)) and mb_n1+nZ <= mb_n and all(mb_bi(j) < l_nB and l_op(mb_bi(j)) == 1 for j in range(mb_nb))
assert all(mb_s(mb_ng+k) == 1 and mb_a(mb_ng+k) == l_a(roff(l_ne,1)+k) and mb_X(mb_ng+k) == l_X(roff(l_ne,1)+k) and mb_Y(mb_ng+k) == l_Y(roff(l_ne,1)+k) and mb_Z(mb_ng+k) == 0 and l_s(roff(l_ne,1)+k) == 1 for k in range(rlen(l_n,l_ne,1)))
assert all(mb_s(mb_n1+z) == 0 and mb_a(mb_n1+z) == zd(z,0) and mb_X(mb_n1+z) == zd(z,1) and mb_Y(mb_n1+z) == zd(z,2) and mb_Z(mb_n1+z) == zd(z,3) for z in range(nZ))
@table(mb_mm,mb_n)
def mb_Nc(j: Nat, p: Nat) -> Real:
    return (sum(l_U(mb_bi(j),roff(l_ne,1)+k) if p == mb_ng+k else 0 for k in range(rlen(l_n,l_ne,1))) if j < mb_nb else real(1) if p == mb_n1+(j-mb_nb) else real(0)) if j < mb_m1 else (mb_g(j-mb_m1,p) if p < mb_ng else 0) if j-mb_m1 < mb_nG else mb_xc(j-mb_m1-mb_nG,p)
@table(mb_m1,nF)
def mb_Pm(j: Nat, a: Nat) -> Real:
    return (real(1) if a == mb_bi(j) else real(0)) if j < mb_nb else (1/2 if a == l_nB+2*(j-mb_nb) else 0)+((-1)**1/2 if a == l_nB+(2*(j-mb_nb)+1) else 0)
@table(mb_mm,mb_nG)
def mb_Gz(j: Nat, k: Nat) -> Real:
    return mb_w(k)*sum(mb_z(j,p)*mb_Sg(k,p) for p in range(mb_nz))
@table(mb_mm,mb_n)
def mb_u(j: Nat, p: Nat) -> Real:
    return mb_e(j,p)-(sum(mb_Gz(j,k)*mb_g(k,p) for k in range(mb_nG)) if p < mb_ng else 0)
@table(mb_n,mb_nz)
def mb_HT(p: Nat, q: Nat) -> Real:
    return mb_H(q,p)
@table(mb_mm,mb_n)
def mb_R1(j: Nat, p: Nat) -> Real:
    return sum(mb_u(j,q)*mb_S(p,q) for q in range(mb_n))-sum(mb_z(j,q)*mb_HT(p,q) for q in range(mb_nz))
@table(mb_mm,mb_nz)
def mb_R2(j: Nat, p: Nat) -> Real:
    return sum(mb_u(j,q)*mb_H(p,q) for q in range(mb_n))-sum(mb_z(j,q)*mb_Q(p,q) for q in range(mb_nz))+KAP*mb_R1(j,p)
@table(mb_mm,mb_n)
def mb_r(j: Nat, p: Nat) -> Real:
    return mb_Nc(j,p)-mb_e(j,p)
@table(mb_mm,mb_n)
def mb_r2(j: Nat, p: Nat) -> Real:
    return 2*mb_Nc(j,p)-mb_e(j,p)
@table(mb_mm,mb_nz)
def mb_R3(j: Nat, p: Nat) -> Real:
    return sum(mb_r2(j,q)*mb_S(p,q) for q in range(mb_n))-mb_R2(j,p)/KAP
@table(mb_mm,mb_n)
def mb_Dr(j: Nat, p: Nat) -> Real:
    return sum(mb_D(p,q)*mb_r(j,q) for q in range(mb_n))
@table(mb_mm,mb_mm)
def mb_G0(i: Nat, j: Nat) -> Real:
    return sum(mb_z(i,p)*mb_R3(j,p) for p in range(mb_nz))+1/TH*sum(mb_r(i,p)*mb_Dr(j,p) for p in range(mb_n))+1/KAP*sum(mb_u(i,p)*mb_R1(j,p) for p in range(mb_n))
@table(mb_mm,mb_mm)
def mb_Gs(i: Nat, j: Nat) -> Real:
    return 1/2*(mb_G0(i,j)+mb_G0(j,i))+(abs(cst(13)*mb_G0(i,i)) if i == j else 0)

def u_sz(i: Nat) -> Nat: ...
def u_cl(p: Nat) -> Nat: ...
def u_ex(c: Nat) -> Real: ...
def u_X(p: Nat) -> Real: ...
def u_Y(p: Nat) -> Real: ...
def u_pp(i: Nat) -> Nat: ...
def u_pq(i: Nat) -> Nat: ...
def u_ix(p: Nat, q: Nat) -> Nat: ...
def u_dc(i: Nat) -> Nat: ...
def u_dd(d: Nat, j: Nat) -> Nat: ...
def u_op(b: Nat) -> Nat: ...
def u_C(b: Nat, p: Nat) -> Real: ...
u_n = u_sz(0)
u_ne = u_sz(1)
u_NP = u_sz(2)
u_NE = u_sz(3)
u_nB = u_sz(5)
u_nC = u_sz(6)
def u_s(p: Nat) -> Nat:
    return rpar(u_ne,p)
def u_a(p: Nat) -> Real:
    return u_ex(u_cl(p))
@table(u_n,u_n)
def u_S(p: Nat, q: Nat) -> Real:
    return gS(u_s(p)+u_s(q),u_a(p),u_X(p),u_Y(p),0,u_a(q),u_X(q),u_Y(q),0)
@table(u_nB,u_n)
def u_SC(i: Nat, p: Nat) -> Real:
    return sum(u_S(p,q)*u_C(i,q) for q in range(u_n))
@table(u_nB,u_nB)
def u_W(i: Nat, j: Nat) -> Real:
    return sum(u_C(j,p)*u_SC(i,p) for p in range(u_n))-sum(u_W(k,j)*u_W(k,i)/u_W(k,k) for k in range(i))
@table(u_nB,u_n)
def u_U(i: Nat, p: Nat) -> Real:
    return (u_C(i,p)-sum(u_W(k,i)/sqrt(u_W(k,k))*u_U(k,p) for k in range(i)))/sqrt(u_W(i,i))
assert u_ne <= u_n and u_nC <= u_nB and all(0 < u_a(p) for p in range(u_n)) and all(0 < u_W(i,i) for i in range(u_nB))
assert all(rpar(u_ne,p) == u_op(b) or u_U(b,p) == 0 for b in range(u_nB) for p in range(u_n))
assert all(u_ix(p,q) < u_NP and (u_pp(u_ix(p,q)) == p and u_pq(u_ix(p,q)) == q or u_pp(u_ix(p,q)) == q and u_pq(u_ix(p,q)) == p) for p in range(u_n) for q in range(u_n))
assert all(u_pp(i) < u_n and u_pq(i) < u_n and u_dd(u_dc(i),0) == u_cl(u_pp(i)) and u_dd(u_dc(i),1) == u_cl(u_pq(i)) and u_dd(u_dc(i),2) == u_s(u_pp(i))+u_s(u_pq(i)) and (u_s(u_pp(i))+u_s(u_pq(i))) % 2 == rpar(u_NE,i) for i in range(u_NP))
@table(u_sz(4))
def u_dp(d: Nat) -> Real:
    return u_ex(u_dd(d,0))+u_ex(u_dd(d,1))
@table(u_sz(4),u_sz(4),nK(4),2)
def u_co(d: Nat, e: Nat, k: Nat, j: Nat) -> Real:
    return (vc(4,k)*ec(u_dd(d,2),u_dp(d),0,u_dd(e,2),u_dp(e),0,vb(4,k)) if j == 0 else eg(u_dp(d),u_dp(e),vb(4,k))) if (u_dd(d,2)+u_dd(e,2)) % 2 == 0 else 0
@table(u_NP,3)
def u_pd(i: Nat, j: Nat) -> Real:
    p = u_pp(i)
    q = u_pq(i)
    return gK(u_a(p),u_X(p),u_Y(p),0,u_a(q),u_X(q),u_Y(q),0) if j == 0 else mid(u_a(p),u_X(p),u_a(q),u_X(q)) if j == 1 else mid(u_a(p),u_Y(p),u_a(q),u_Y(q))
def u_raw(i: Nat, j: Nat) -> Real:
    r = sq2(u_pd(i,1)-u_pd(j,1),u_pd(i,2)-u_pd(j,2))
    d = u_dc(i)
    e = u_dc(j)
    return u_pd(i,0)*u_pd(j,0)*sum(u_co(d,e,k,0)*exp(u_co(d,e,k,1)*r) for k in range(nK(4)))
@table(u_NE,u_NE+1)
def u_tab(a: Nat, b: Nat) -> Real:
    return u_raw(a,b) if b <= a else u_raw(u_NE+a,u_NE+b-1) if u_NE+b-1 < u_NP else 0
@table(u_NP,u_n,u_nC)
def u_T1(i: Nat, m: Nat, c: Nat) -> Real:
    o = roff(u_ne,u_op(c))
    return sum(u_U(c,o+k)*u_tab(max(i,u_ix(m,o+k)) if i < u_NE else min(i,u_ix(m,o+k))-u_NE,min(i,u_ix(m,o+k)) if i < u_NE else max(i,u_ix(m,o+k))-u_NE+1) for k in range(rlen(u_n,u_ne,u_op(c)))) if (u_s(u_pp(i))+u_s(u_pq(i))+u_s(m)+u_op(c)) % 2 == 0 else 0
@table(u_NP,u_nC,u_nC)
def u_J(i: Nat, c: Nat, d: Nat) -> Real:
    o = roff(u_ne,u_op(d))
    return sum(u_U(d,o+k)*u_T1(i,o+k,c) for k in range(rlen(u_n,u_ne,u_op(d)))) if c <= d and (u_s(u_pp(i))+u_s(u_pq(i))+u_op(c)+u_op(d)) % 2 == 0 else 0
@table(u_n,u_nC,u_nC,u_nB)
def u_JJ(m: Nat, c: Nat, d: Nat, b: Nat) -> Real:
    o = roff(u_ne,u_op(b))
    return sum(u_U(b,o+k)*u_J(u_ix(m,o+k),c,d) for k in range(rlen(u_n,u_ne,u_op(b)))) if c <= d and (u_op(c)+u_op(d)+u_s(m)+u_op(b)) % 2 == 0 else 0
def u_E4(c: Nat, d: Nat, b: Nat, e: Nat) -> Real:
    o = roff(u_ne,u_op(e))
    return sum(u_U(e,o+k)*u_JJ(o+k,min(c,d),max(c,d),b) for k in range(rlen(u_n,u_ne,u_op(e)))) if (u_op(c)+u_op(d)+u_op(b)+u_op(e)) % 2 == 0 else 0

nD = sz(7)
def od(k: Nat, i: Nat) -> Nat: ...
def cf(k: Nat) -> Real: ...
LAM = 1+64*EU
assert all(all(od(k,i) < 2*u_nB and all(od(k,j) < od(k,i) for j in range(i)) for i in range(8)) and sum(1 if od(k,i) % 2 == 0 else 0 for i in range(8)) == 4 and sum(1 if od(k,i) % 2 == 1 else 0 for i in range(8)) == 4 for k in range(nD))
@table(u_n,u_n)
def hup(p: Nat, q: Nat) -> Real:
    a = u_a(p)
    b = u_a(q)
    return gT(u_s(p)+u_s(q),a,u_X(p),u_Y(p),0,b,u_X(q),u_Y(q),0)+gK(a,u_X(p),u_Y(p),0,b,u_X(q),u_Y(q),0)*sum(-ZN(k//nK(5))*vc(5,k%nK(5))/LAM*gS(u_s(p)+u_s(q),a+b,mid(a,u_X(p),b,u_X(q)),mid(a,u_Y(p),b,u_Y(q)),mid(a,0,b,0),vb(5,k%nK(5)),NX(k//nK(5)),NY(k//nK(5)),0) for k in range(3*nK(5)))
@table(u_nB,u_nB)
def huo(i: Nat, j: Nat) -> Real:
    return sum(u_U(i,p)*sum(u_U(j,q)*hup(p,q) for q in range(u_n)) for p in range(u_n))
@table(u_nB,u_nB,u_nB,u_nB)
def guo(i: Nat, j: Nat, k: Nat, l: Nat) -> Real:
    return u_E4(i,j,k,l)/LAM
@table(nD,2*u_nB)
def dmis(k: Nat, p: Nat) -> Nat:
    return 1 if sum(1 if od(k,i) == p else 0 for i in range(8)) == 0 else 0
@table(nD,8)
def dph(k: Nat, i: Nat) -> Real:
    return prod(-1 if od(k,j) < od(k,i) else 1 for j in range(8))
def dist8(k: Nat, l: Nat) -> Nat:
    return sum(dmis(l,od(k,i)) for i in range(8))
def hel1(k: Nat, l: Nat, d: Nat) -> Real:
    return sum(sum((huo(od(k,i)//2,od(l,a)//2) if od(k,i) % 2 == od(l,a) % 2 else 0)*(dph(k,i)*dph(l,a)) if dmis(k,od(l,a)) == 1 or od(l,a) == od(k,i) else 0 for a in range(8)) if d == dmis(l,od(k,i)) else 0 for i in range(8))
def hel3(k: Nat, l: Nat, p: Nat, r: Nat) -> Real:
    return sum(sum((guo(p//2,od(l,a)//2,r//2,od(l,b)//2) if p % 2 == od(l,a) % 2 and r % 2 == od(l,b) % 2 else 0)*(dph(l,a)*(dph(l,b)*(-1 if od(l,a) < od(l,b) else 1))) if od(l,b) != od(l,a) and (dmis(k,od(l,b)) == 1 or od(l,b) == p or od(l,b) == r) else 0 for b in range(8)) if dmis(k,od(l,a)) == 1 or od(l,a) == p or od(l,a) == r else 0 for a in range(8))
def hel2(k: Nat, l: Nat, d: Nat) -> Real:
    return sum(sum(dph(k,i)*(dph(k,j)*(-1 if od(k,i) < od(k,j) else 1))*hel3(k,l,od(k,i),od(k,j)) if od(k,j) != od(k,i) and d == dmis(l,od(k,i))+dmis(l,od(k,j)) else 0 for j in range(8)) if d <= dmis(l,od(k,i))+1 else 0 for i in range(8))
def hel(k: Nat, l: Nat) -> Real:
    d = dist8(k,l)
    return ((ENUC/LAM if d == 0 else 0)+hel1(k,l,d)+hel2(k,l,d)/2)*cf(l) if d <= 2 else 0
uH = sum(cf(k)*sum(hel(k,l) for l in range(nD)) for k in range(nD))
uN = sum(cf(k)*sum(cf(l) if dist8(k,l) == 0 else 0 for l in range(nD)) for k in range(nD))
uE = show(LAM*uH/uN)
assert 0 < uN
u0 = sum(cf(l) if dist8(0,l) == 0 else 0 for l in range(nD))
uR = show(uN-u0*u0)
assert 0 < nD and all(od(0,i) < 8 for i in range(8))

def grp(p: Nat) -> Nat: ...
def acode(k: Nat) -> Nat: ...
def kg1(g: Nat) -> Real: ...
def kg2(g: Nat, h: Nat) -> Real: ...
def kg3(g: Nat, h: Nat) -> Real: ...
def bit(a: Nat, p: Nat) -> Nat:
    return a//2**p % 2 if p < 16 else 0
@table(65536)
def pc(a: Nat) -> Nat:
    return sum(bit(a,p) for p in range(nBB))
@table(65536)
def cd(a: Nat) -> Nat:
    return sum(10**grp(p)*bit(a,p) for p in range(nBB))
def alw(c: Nat) -> Nat:
    return sum(1 if c == acode(k) else 0 for k in range(sz(3)))
def cvec(a: Nat, b: Nat, c: Nat, d: Nat, e: Nat, f: Nat, i: Nat, j: Nat, k: Nat, l: Nat, m: Nat, g: Nat) -> Nat:
    return a if g == 0 else b if g == 1 else c if g == 2 else d if g == 3 else e if g == 4 else f if g == 5 else i if g == 6 else j if g == 7 else k if g == 8 else l if g == 9 else m
def kval(a: Nat, b: Nat, c: Nat, d: Nat, e: Nat, f: Nat, i: Nat, j: Nat, k: Nat, l: Nat, m: Nat) -> Real:
    def v(g: Nat) -> Nat:
        return cvec(a,b,c,d,e,f,i,j,k,l,m,g)
    t = sum((1 if g < 7 else 0)*v(g) for g in range(11))
    def kk(g: Nat, h: Nat) -> Real:
        return kg2(g,h)+(kg3(g,h) if t == 7+(1 if g < 7 else 0)+(1 if h < 7 else 0) else 0)
    return 1 if v(10) == 0 and sum(v(g) for g in range(11)) == 9 and 0 < alw(sum(10**g*v(g) for g in range(11))) else kg1(11)+sum((kg1(g)-kk(g,g)+sum(kk(g,h)*real(v(h)) for h in range(11)))*real(v(g)) for g in range(11))
assert 7 <= nBB and all(grp(p) < 11 and (p < 7 and grp(p) == p or 7 <= p and 7 <= grp(p)) and (p < 16 or grp(p) == 10) for p in range(nBB))
@table(11)
def gsz(g: Nat) -> Nat:
    return sum(2 if grp(p) == g else 0 for p in range(nBB))
def lim(g: Nat, s: Nat) -> Nat:
    return min(gsz(g),9-s)+1
assert all(0 <= kval(a,b,c,d,e,f,i,j,k,l,m) for a in range(lim(0,0)) for b in range(lim(1,a)) for c in range(lim(2,a+b)) for d in range(lim(3,a+b+c)) for e in range(lim(4,a+b+c+d)) for f in range(lim(5,a+b+c+d+e)) for i in range(lim(6,a+b+c+d+e+f)) for j in range(lim(7,a+b+c+d+e+f+i)) for k in range(lim(8,a+b+c+d+e+f+i+j)) for l in range(lim(9,a+b+c+d+e+f+i+j+k)) for m in range(lim(10,a+b+c+d+e+f+i+j+k+l)))
assert sum(sum(1 if pc(b) == 4 and 0 < alw(cd(a)+cd(b)) else 0 for b in range(65536)) if pc(a) == 5 else 0 for a in range(65536)) <= 99

def jg1(g: Nat) -> Real: ...
def jg2(g: Nat, h: Nat) -> Real: ...
def jg3(g: Nat, h: Nat) -> Real: ...
def lim8(g: Nat, s: Nat) -> Nat:
    return min(gsz(g),8-s)+1
def jval(a: Nat, b: Nat, c: Nat, d: Nat, e: Nat, f: Nat, i: Nat, j: Nat, k: Nat, l: Nat, m: Nat) -> Real:
    def v(g: Nat) -> Nat:
        return cvec(a,b,c,d,e,f,i,j,k,l,m,g)
    t = sum((1 if g < 7 else 0)*v(g) for g in range(11))
    def kk(g: Nat, h: Nat) -> Real:
        return jg2(g,h)+(jg3(g,h) if t == 6+(1 if g < 7 else 0)+(1 if h < 7 else 0) else 0)
    return 1 if 2 < sum(v(g)-1 for g in range(7)) else jg1(11)+sum((jg1(g)-kk(g,g)+sum(kk(g,h)*real(v(h)) for h in range(11)))*real(v(g)) for g in range(11))
assert all(0 <= jval(a,b,c,d,e,f,i,j,k,l,m) for a in range(lim8(0,0)) for b in range(lim8(1,a)) for c in range(lim8(2,a+b)) for d in range(lim8(3,a+b+c)) for e in range(lim8(4,a+b+c+d)) for f in range(lim8(5,a+b+c+d+e)) for i in range(lim8(6,a+b+c+d+e+f)) for j in range(lim8(7,a+b+c+d+e+f+i)) for k in range(lim8(8,a+b+c+d+e+f+i+j)) for l in range(lim8(9,a+b+c+d+e+f+i+j+k)) for m in range(lim8(10,a+b+c+d+e+f+i+j+k+l)))

def x_bd(b: Nat, j: Nat) -> Nat: ...
def x_w(b: Nat, p: Nat, q: Nat) -> Real: ...
def x_ix(b: Nat, p: Nat, q: Nat) -> Nat: ...
def x_row(b: Nat, i: Nat, j: Nat) -> Nat: ...
def x_sc(b: Nat, i: Nat) -> Real: ...
def x_Lh(k: Nat) -> Nat: ...
def x_Ll(k: Nat) -> Nat: ...
def x_LN(j: Nat, p: Nat, k: Nat) -> Real: ...
def x_mu(j: Nat) -> Real: ...
@table(x_bd(10,1))
def x_L(k: Nat) -> Nat:
    return 256*x_Lh(k)+x_Ll(k)
@table(10,x_bd(10,0),x_bd(10,0))
def x_M(b: Nat, i: Nat, j: Nat) -> Real:
    n = min(x_row(b,i,1),x_row(b,j,1))
    o = x_row(b,i,0)
    t = x_row(b,j,0)
    return x_sc(b,i)*x_sc(b,j)*(real(sum(x_L(o+k)*x_L(t+k)+8421504*8421504 for k in range(n)))-real(8421504*sum(x_L(o+k)+x_L(t+k) for k in range(n))))+(cst(14) if i == j else 0) if x_row(b,i,2) == x_row(b,j,2) else 0
assert all(0 < x_bd(b,0) and all(x_ix(b,p,q) < x_bd(b,0) for p in range(l_nB) for q in range(l_nB)) and (b < 2 or x_bd(b,1) <= 7 or x_bd(b,2) <= 7 or x_bd(b,1) <= l_nC and x_bd(b,2) <= l_nC) for b in range(10))
assert all(psd(x_bd(b,0), lambda i, j: x_M(b,i,j)) for b in range(10))
@table(10,l_nB,l_nB)
def x_ok(b: Nat, p: Nat, q: Nat) -> Nat:
    return inp(p,q) if p < x_bd(b,1) and q < x_bd(b,2) else 0
def x_Z(b: Nat, p: Nat, q: Nat, r: Nat, s: Nat) -> Real:
    return 0 if x_ok(b,p,q) == 0 or x_ok(b,r,s) == 0 else x_w(b,p,q)*x_w(b,r,s)*x_M(b,x_ix(b,p,q),x_ix(b,r,s))
def x_zl(b: Nat, p: Nat, q: Nat) -> Real:
    return (0 if x_ok(b,p,q) == 0 else x_w(b,p,q))*(x_M(b,0,x_ix(b,p,q))+x_M(b,x_ix(b,p,q),0))
def x_Q(p: Nat, q: Nat, r: Nat, s: Nat) -> Real:
    return x_Z(0,p,q,r,s)+x_Z(1,p,q,r,s)
def x_A(p: Nat, q: Nat, r: Nat, s: Nat) -> Real:
    return x_Z(2,p,q,r,s)+x_Z(3,p,q,r,s)+x_Z(4,p,q,r,s)
def x_B(p: Nat, q: Nat, r: Nat, s: Nat) -> Real:
    return x_Z(5,p,q,r,s)+x_Z(6,p,q,r,s)+x_Z(7,p,q,r,s)
def x_Az(p: Nat, q: Nat, r: Nat, s: Nat) -> Real:
    return x_Z(8,p,q,r,s)-x_A(p,q,r,s) if q < 7 and s < 7 else 0
def x_Bz(p: Nat, q: Nat, r: Nat, s: Nat) -> Real:
    return x_Z(9,p,q,r,s)-x_B(p,q,r,s) if q < 7 and s < 7 else 0
def x_bb(j: Nat) -> Nat:
    return l_nB if j == 0 else l_nC if j == 1 else 7
@table(6,l_nB,l_nB)
def x_ZN(j: Nat, p: Nat, q: Nat) -> Real:
    return sum(x_LN(j,p,k)*x_LN(j,q,k) for k in range(l_nB))
assert all(x_bb(j) <= l_nB and 0 <= x_mu(j) and 0 <= x_mu(j+3) and all(p < x_bb(j) and q < x_bb(j) or x_ZN(j+3,p,q) == 0 for p in range(l_nB) for q in range(l_nB)) for j in range(3))
@table(3)
def x_tj(j: Nat) -> Real:
    return x_mu(j)+2*sum(x_ZN(j+3,p,p) for p in range(l_nB))
def x_mk(b: Nat, q: Nat) -> Real:
    return real(1) if q < b else real(0)
def x_d0(i: Nat) -> Real:
    return kg1(11) if 9 == 9 else jg1(11)
def x_d1(p: Nat) -> Real:
    return kg1(grp(p)) if 9 == 9 else jg1(grp(p))+sum(x_mu(j+3)*(7/2*x_mk(x_bb(j),p)) for j in range(3))
def x_dx(p: Nat, q: Nat) -> Real:
    return 0 if 9 == 9 else sum(-x_mu(j+3)*(real(1) if p < x_bb(j) and q < x_bb(j) else real(0)) for j in range(3))
def x_dd(p: Nat, q: Nat) -> Real:
    return kg2(grp(p),grp(q)) if 9 == 9 else jg2(grp(p),grp(q))+x_dx(p,q)
def x_dz(p: Nat, q: Nat) -> Real:
    return kg3(grp(p),grp(q)) if 9 == 9 else jg3(grp(p),grp(q))
x_Y0 = sum(4*x_Q(p,q,p,q)-2*x_Q(p,q,q,p) for p in range(l_nB) for q in range(l_nB))+(x_M(2,0,0)+x_M(3,0,0)+x_M(4,0,0))+sum(x_tj(j)*9 for j in range(3))+x_d0(0)
def x_Y1(p: Nat, r: Nat) -> Real:
    return sum(x_Q(q,p,r,q)+x_Q(p,q,q,r)-2*x_Q(q,p,q,r)-2*x_Q(p,q,r,q) for q in range(l_nB))+(x_zl(2,p,r)+x_zl(3,p,r)+x_zl(4,p,r))+sum(x_A(p,q,r,q)+3/2*x_B(p,q,r,q) for q in range(l_nB))+MB(p,r)+(x_d1(p) if p == r else 0)+sum((real(9)-1)*(x_ZN(j,p,r)-x_ZN(j+3,p,r))-x_tj(j)*(x_mk(x_bb(j),p) if p == r else 0) for j in range(3))
@table(nF,nF)
def x_Mt(a: Nat, b: Nat) -> Real:
    return MF(a,b)+(x_Y1(a,b) if a < l_nB and b < l_nB else 0)
@table(l_nB,l_nB)
def x_ZE(p: Nat, r: Nat) -> Real:
    return sum(x_Az(p,q,r,q)+3/2*x_Bz(p,q,r,q) for q in range(l_nB))-x_mk(7,r)*(x_zl(2,p,r)+x_zl(3,p,r)+x_zl(4,p,r)+(real(1) if p == r else real(0))*((x_M(2,0,0)+x_M(3,0,0)+x_M(4,0,0))/9))-stB(1,p,r)
@table(l_nB,l_nB,l_nB)
def x_Cq(q: Nat, p: Nat, r: Nat) -> Real:
    return (x_dd(p,q) if p == r else 0)-sum(x_mk(x_bb(j),q)*(x_ZN(j,p,r)-x_ZN(j+3,p,r)) for j in range(3))
def x_Ce(q: Nat, p: Nat, r: Nat) -> Real:
    return x_dx(p,q) if p == r else 0
def x_Cz(q: Nat, p: Nat, r: Nat) -> Real:
    return (x_dz(p,q) if p == r else 0)+1/(real(9)-1)*(x_mk(7,q)*x_ZE(p,r))
assert all(inp(p,q) != 0 and inp(r,q) != 0 or x_Cq(q,p,r) == 0 and x_Ce(q,p,r) == 0 and x_Cz(q,p,r) == 0 for q in range(l_nB) for p in range(l_nB) for r in range(l_nB))
def x_Y2(p: Nat, q: Nat, r: Nat, s: Nat) -> Real:
    return x_Q(p,q,r,s)+(x_A(p,r,s,q)-x_B(p,r,s,q)/2-x_B(p,s,r,q))+(x_Cq(q,p,r) if q == s else 0)+(x_Ce(q,p,s) if q == r else 0)+YT(p,q,r,s)
def x_Yz(p: Nat, q: Nat, r: Nat, s: Nat) -> Real:
    return x_Y2(p,q,r,s)+(x_Az(p,r,s,q)-x_Bz(p,r,s,q)/2-x_Bz(p,s,r,q))+(x_Cz(q,p,r) if q == s else 0)
assert all(psd(nP, lambda i, j: WP(e,i,j)-real(pw(i))*real(pw(j))/8*(x_Y2(pa(i),pb(i),pa(j),pb(j))+x_Y2(pb(i),pa(i),pb(j),pa(j))+(-1)**e*(x_Y2(pa(i),pb(i),pb(j),pa(j))+x_Y2(pb(i),pa(i),pa(j),pb(j))))) for e in range(2))
assert all(psd(nP, lambda i, j: WP(e,i,j)-real(pw(i))*real(pw(j))/8*(x_Yz(pa(i),pb(i),pa(j),pb(j))+x_Yz(pb(i),pa(i),pb(j),pa(j))+(-1)**e*(x_Yz(pa(i),pb(i),pb(j),pa(j))+x_Yz(pb(i),pa(i),pa(j),pb(j))))) for e in range(2))

def xa_nh(i: Nat) -> Nat: ...
def xa_Hc(h: Nat, j: Nat) -> Real: ...
def xa_fac(j: Nat) -> Real:
    return 1 if j < ma_nb else 2
@table(ma_m1,nF)
def xa_MP(k: Nat, a: Nat) -> Real:
    return sum(x_Mt(a,b)*ma_Pm(k,b) for b in range(nF))
@table(ma_m1,ma_m1)
def xa_Wd(j: Nat, k: Nat) -> Real:
    return (cst(15) if j == k else 0)+xa_fac(j)*xa_fac(k)*sum(ma_Pm(j,a)*xa_MP(k,a) for a in range(nF))
@table(nF,ma_m1)
def xa_WP(b: Nat, j: Nat) -> Real:
    return sum(xa_Wd(j,k)*ma_Pm(k,b) for k in range(ma_m1))
@table(nF,nF)
def xa_Wb(a: Nat, b: Nat) -> Real:
    return sum(ma_Pm(j,a)*xa_WP(b,j) for j in range(ma_m1))
@table(ma_mm,ma_mm)
def xa_W(j: Nat, k: Nat) -> Real:
    return (xa_Wd(j,k) if j < ma_m1 and k < ma_m1 else 0)+((0 if j < ma_m1 else ma_w(j-ma_m1) if j-ma_m1 < ma_nG else 0) if j == k else 0)-sum(xa_Hc(h,j)*xa_Hc(h,k) for h in range(xa_nh(0)))
@table(ma_mm,ma_mm)
def xa_GW(j: Nat, k: Nat) -> Real:
    return sum(ma_Gs(j,l)*xa_W(k,l) for l in range(ma_mm))
assert 0 < cst(16)
assert psd(ma_mm, lambda i, j: ma_Gs(i,j)-(cst(16) if i == j else 0)-sum(ma_Gs(i,k)*xa_GW(j,k) for k in range(ma_mm)))
@table(xa_nh(0),ma_n)
def xa_hv(h: Nat, p: Nat) -> Real:
    return sum(xa_Hc(h,j)*ma_Nc(j,p) for j in range(ma_mm))
xa_hn = sum(xa_hv(h,p)*sum(xa_hv(h,q)*ma_S(p,q) for q in range(ma_n)) for h in range(xa_nh(0)) for p in range(ma_n))

def xb_nh(i: Nat) -> Nat: ...
def xb_Hc(h: Nat, j: Nat) -> Real: ...
def xb_fac(j: Nat) -> Real:
    return 1 if j < mb_nb else 2
@table(mb_m1,nF)
def xb_MP(k: Nat, a: Nat) -> Real:
    return sum(x_Mt(a,b)*mb_Pm(k,b) for b in range(nF))
@table(mb_m1,mb_m1)
def xb_Wd(j: Nat, k: Nat) -> Real:
    return (cst(15) if j == k else 0)+xb_fac(j)*xb_fac(k)*sum(mb_Pm(j,a)*xb_MP(k,a) for a in range(nF))
@table(nF,mb_m1)
def xb_WP(b: Nat, j: Nat) -> Real:
    return sum(xb_Wd(j,k)*mb_Pm(k,b) for k in range(mb_m1))
@table(nF,nF)
def xb_Wb(a: Nat, b: Nat) -> Real:
    return sum(mb_Pm(j,a)*xb_WP(b,j) for j in range(mb_m1))
@table(mb_mm,mb_mm)
def xb_W(j: Nat, k: Nat) -> Real:
    return (xb_Wd(j,k) if j < mb_m1 and k < mb_m1 else 0)+((0 if j < mb_m1 else mb_w(j-mb_m1) if j-mb_m1 < mb_nG else 0) if j == k else 0)-sum(xb_Hc(h,j)*xb_Hc(h,k) for h in range(xb_nh(0)))
@table(mb_mm,mb_mm)
def xb_GW(j: Nat, k: Nat) -> Real:
    return sum(mb_Gs(j,l)*xb_W(k,l) for l in range(mb_mm))
assert 0 < cst(16)
assert psd(mb_mm, lambda i, j: mb_Gs(i,j)-(cst(16) if i == j else 0)-sum(mb_Gs(i,k)*xb_GW(j,k) for k in range(mb_mm)))
@table(xb_nh(0),mb_n)
def xb_hv(h: Nat, p: Nat) -> Real:
    return sum(xb_Hc(h,j)*mb_Nc(j,p) for j in range(mb_mm))
xb_hn = sum(xb_hv(h,p)*sum(xb_hv(h,q)*mb_S(p,q) for q in range(mb_n)) for h in range(xb_nh(0)) for p in range(mb_n))

assert psd(nF, lambda a, b: xa_Wb(a,b)+xb_Wb(a,b)-x_Mt(a,b))
x_E = show(Econst(9)-x_Y0-2*xa_hn-2*xb_hn)

def y_bd(b: Nat, j: Nat) -> Nat: ...
def y_w(b: Nat, p: Nat, q: Nat) -> Real: ...
def y_ix(b: Nat, p: Nat, q: Nat) -> Nat: ...
def y_row(b: Nat, i: Nat, j: Nat) -> Nat: ...
def y_sc(b: Nat, i: Nat) -> Real: ...
def y_Lh(k: Nat) -> Nat: ...
def y_Ll(k: Nat) -> Nat: ...
def y_LN(j: Nat, p: Nat, k: Nat) -> Real: ...
def y_mu(j: Nat) -> Real: ...
@table(y_bd(10,1))
def y_L(k: Nat) -> Nat:
    return 256*y_Lh(k)+y_Ll(k)
@table(10,y_bd(10,0),y_bd(10,0))
def y_M(b: Nat, i: Nat, j: Nat) -> Real:
    n = min(y_row(b,i,1),y_row(b,j,1))
    o = y_row(b,i,0)
    t = y_row(b,j,0)
    return y_sc(b,i)*y_sc(b,j)*(real(sum(y_L(o+k)*y_L(t+k)+8421504*8421504 for k in range(n)))-real(8421504*sum(y_L(o+k)+y_L(t+k) for k in range(n))))+(cst(14) if i == j else 0) if y_row(b,i,2) == y_row(b,j,2) else 0
assert all(0 < y_bd(b,0) and all(y_ix(b,p,q) < y_bd(b,0) for p in range(l_nB) for q in range(l_nB)) and (b < 2 or y_bd(b,1) <= 7 or y_bd(b,2) <= 7 or y_bd(b,1) <= l_nC and y_bd(b,2) <= l_nC) for b in range(10))
assert all(psd(y_bd(b,0), lambda i, j: y_M(b,i,j)) for b in range(10))
@table(10,l_nB,l_nB)
def y_ok(b: Nat, p: Nat, q: Nat) -> Nat:
    return inp(p,q) if p < y_bd(b,1) and q < y_bd(b,2) else 0
def y_Z(b: Nat, p: Nat, q: Nat, r: Nat, s: Nat) -> Real:
    return 0 if y_ok(b,p,q) == 0 or y_ok(b,r,s) == 0 else y_w(b,p,q)*y_w(b,r,s)*y_M(b,y_ix(b,p,q),y_ix(b,r,s))
def y_zl(b: Nat, p: Nat, q: Nat) -> Real:
    return (0 if y_ok(b,p,q) == 0 else y_w(b,p,q))*(y_M(b,0,y_ix(b,p,q))+y_M(b,y_ix(b,p,q),0))
def y_Q(p: Nat, q: Nat, r: Nat, s: Nat) -> Real:
    return y_Z(0,p,q,r,s)+y_Z(1,p,q,r,s)
def y_A(p: Nat, q: Nat, r: Nat, s: Nat) -> Real:
    return y_Z(2,p,q,r,s)+y_Z(3,p,q,r,s)+y_Z(4,p,q,r,s)
def y_B(p: Nat, q: Nat, r: Nat, s: Nat) -> Real:
    return y_Z(5,p,q,r,s)+y_Z(6,p,q,r,s)+y_Z(7,p,q,r,s)
def y_Az(p: Nat, q: Nat, r: Nat, s: Nat) -> Real:
    return y_Z(8,p,q,r,s)-y_A(p,q,r,s) if q < 7 and s < 7 else 0
def y_Bz(p: Nat, q: Nat, r: Nat, s: Nat) -> Real:
    return y_Z(9,p,q,r,s)-y_B(p,q,r,s) if q < 7 and s < 7 else 0
def y_bb(j: Nat) -> Nat:
    return l_nB if j == 0 else l_nC if j == 1 else 7
@table(6,l_nB,l_nB)
def y_ZN(j: Nat, p: Nat, q: Nat) -> Real:
    return sum(y_LN(j,p,k)*y_LN(j,q,k) for k in range(l_nB))
assert all(y_bb(j) <= l_nB and 0 <= y_mu(j) and 0 <= y_mu(j+3) and all(p < y_bb(j) and q < y_bb(j) or y_ZN(j+3,p,q) == 0 for p in range(l_nB) for q in range(l_nB)) for j in range(3))
@table(3)
def y_tj(j: Nat) -> Real:
    return y_mu(j)+2*sum(y_ZN(j+3,p,p) for p in range(l_nB))
def y_mk(b: Nat, q: Nat) -> Real:
    return real(1) if q < b else real(0)
def y_d0(i: Nat) -> Real:
    return kg1(11) if 8 == 9 else jg1(11)
def y_d1(p: Nat) -> Real:
    return kg1(grp(p)) if 8 == 9 else jg1(grp(p))+sum(y_mu(j+3)*(7/2*y_mk(y_bb(j),p)) for j in range(3))
def y_dx(p: Nat, q: Nat) -> Real:
    return 0 if 8 == 9 else sum(-y_mu(j+3)*(real(1) if p < y_bb(j) and q < y_bb(j) else real(0)) for j in range(3))
def y_dd(p: Nat, q: Nat) -> Real:
    return kg2(grp(p),grp(q)) if 8 == 9 else jg2(grp(p),grp(q))+y_dx(p,q)
def y_dz(p: Nat, q: Nat) -> Real:
    return kg3(grp(p),grp(q)) if 8 == 9 else jg3(grp(p),grp(q))
y_Y0 = sum(4*y_Q(p,q,p,q)-2*y_Q(p,q,q,p) for p in range(l_nB) for q in range(l_nB))+(y_M(2,0,0)+y_M(3,0,0)+y_M(4,0,0))+sum(y_tj(j)*8 for j in range(3))+y_d0(0)
def y_Y1(p: Nat, r: Nat) -> Real:
    return sum(y_Q(q,p,r,q)+y_Q(p,q,q,r)-2*y_Q(q,p,q,r)-2*y_Q(p,q,r,q) for q in range(l_nB))+(y_zl(2,p,r)+y_zl(3,p,r)+y_zl(4,p,r))+sum(y_A(p,q,r,q)+3/2*y_B(p,q,r,q) for q in range(l_nB))+MB(p,r)+(y_d1(p) if p == r else 0)+sum((real(8)-1)*(y_ZN(j,p,r)-y_ZN(j+3,p,r))-y_tj(j)*(y_mk(y_bb(j),p) if p == r else 0) for j in range(3))
@table(nF,nF)
def y_Mt(a: Nat, b: Nat) -> Real:
    return MF(a,b)+(y_Y1(a,b) if a < l_nB and b < l_nB else 0)
@table(l_nB,l_nB)
def y_ZE(p: Nat, r: Nat) -> Real:
    return sum(y_Az(p,q,r,q)+3/2*y_Bz(p,q,r,q) for q in range(l_nB))-y_mk(7,r)*(y_zl(2,p,r)+y_zl(3,p,r)+y_zl(4,p,r)+(real(1) if p == r else real(0))*((y_M(2,0,0)+y_M(3,0,0)+y_M(4,0,0))/8))-stB(1,p,r)
@table(l_nB,l_nB,l_nB)
def y_Cq(q: Nat, p: Nat, r: Nat) -> Real:
    return (y_dd(p,q) if p == r else 0)-sum(y_mk(y_bb(j),q)*(y_ZN(j,p,r)-y_ZN(j+3,p,r)) for j in range(3))
def y_Ce(q: Nat, p: Nat, r: Nat) -> Real:
    return y_dx(p,q) if p == r else 0
def y_Cz(q: Nat, p: Nat, r: Nat) -> Real:
    return (y_dz(p,q) if p == r else 0)+1/(real(8)-1)*(y_mk(7,q)*y_ZE(p,r))
assert all(inp(p,q) != 0 and inp(r,q) != 0 or y_Cq(q,p,r) == 0 and y_Ce(q,p,r) == 0 and y_Cz(q,p,r) == 0 for q in range(l_nB) for p in range(l_nB) for r in range(l_nB))
def y_Y2(p: Nat, q: Nat, r: Nat, s: Nat) -> Real:
    return y_Q(p,q,r,s)+(y_A(p,r,s,q)-y_B(p,r,s,q)/2-y_B(p,s,r,q))+(y_Cq(q,p,r) if q == s else 0)+(y_Ce(q,p,s) if q == r else 0)+YT(p,q,r,s)
def y_Yz(p: Nat, q: Nat, r: Nat, s: Nat) -> Real:
    return y_Y2(p,q,r,s)+(y_Az(p,r,s,q)-y_Bz(p,r,s,q)/2-y_Bz(p,s,r,q))+(y_Cz(q,p,r) if q == s else 0)
assert all(psd(nP, lambda i, j: WP(e,i,j)-real(pw(i))*real(pw(j))/8*(y_Y2(pa(i),pb(i),pa(j),pb(j))+y_Y2(pb(i),pa(i),pb(j),pa(j))+(-1)**e*(y_Y2(pa(i),pb(i),pb(j),pa(j))+y_Y2(pb(i),pa(i),pa(j),pb(j))))) for e in range(2))
assert all(psd(nP, lambda i, j: WP(e,i,j)-real(pw(i))*real(pw(j))/8*(y_Yz(pa(i),pb(i),pa(j),pb(j))+y_Yz(pb(i),pa(i),pb(j),pa(j))+(-1)**e*(y_Yz(pa(i),pb(i),pb(j),pa(j))+y_Yz(pb(i),pa(i),pa(j),pb(j))))) for e in range(2))

def ya_nh(i: Nat) -> Nat: ...
def ya_Hc(h: Nat, j: Nat) -> Real: ...
def ya_fac(j: Nat) -> Real:
    return 1 if j < ma_nb else 2
@table(ma_m1,nF)
def ya_MP(k: Nat, a: Nat) -> Real:
    return sum(y_Mt(a,b)*ma_Pm(k,b) for b in range(nF))
@table(ma_m1,ma_m1)
def ya_Wd(j: Nat, k: Nat) -> Real:
    return (cst(15) if j == k else 0)+ya_fac(j)*ya_fac(k)*sum(ma_Pm(j,a)*ya_MP(k,a) for a in range(nF))
@table(nF,ma_m1)
def ya_WP(b: Nat, j: Nat) -> Real:
    return sum(ya_Wd(j,k)*ma_Pm(k,b) for k in range(ma_m1))
@table(nF,nF)
def ya_Wb(a: Nat, b: Nat) -> Real:
    return sum(ma_Pm(j,a)*ya_WP(b,j) for j in range(ma_m1))
@table(ma_mm,ma_mm)
def ya_W(j: Nat, k: Nat) -> Real:
    return (ya_Wd(j,k) if j < ma_m1 and k < ma_m1 else 0)+((0 if j < ma_m1 else ma_w(j-ma_m1) if j-ma_m1 < ma_nG else 0) if j == k else 0)-sum(ya_Hc(h,j)*ya_Hc(h,k) for h in range(ya_nh(0)))
@table(ma_mm,ma_mm)
def ya_GW(j: Nat, k: Nat) -> Real:
    return sum(ma_Gs(j,l)*ya_W(k,l) for l in range(ma_mm))
assert 0 < cst(16)
assert psd(ma_mm, lambda i, j: ma_Gs(i,j)-(cst(16) if i == j else 0)-sum(ma_Gs(i,k)*ya_GW(j,k) for k in range(ma_mm)))
@table(ya_nh(0),ma_n)
def ya_hv(h: Nat, p: Nat) -> Real:
    return sum(ya_Hc(h,j)*ma_Nc(j,p) for j in range(ma_mm))
ya_hn = sum(ya_hv(h,p)*sum(ya_hv(h,q)*ma_S(p,q) for q in range(ma_n)) for h in range(ya_nh(0)) for p in range(ma_n))

def yb_nh(i: Nat) -> Nat: ...
def yb_Hc(h: Nat, j: Nat) -> Real: ...
def yb_fac(j: Nat) -> Real:
    return 1 if j < mb_nb else 2
@table(mb_m1,nF)
def yb_MP(k: Nat, a: Nat) -> Real:
    return sum(y_Mt(a,b)*mb_Pm(k,b) for b in range(nF))
@table(mb_m1,mb_m1)
def yb_Wd(j: Nat, k: Nat) -> Real:
    return (cst(15) if j == k else 0)+yb_fac(j)*yb_fac(k)*sum(mb_Pm(j,a)*yb_MP(k,a) for a in range(nF))
@table(nF,mb_m1)
def yb_WP(b: Nat, j: Nat) -> Real:
    return sum(yb_Wd(j,k)*mb_Pm(k,b) for k in range(mb_m1))
@table(nF,nF)
def yb_Wb(a: Nat, b: Nat) -> Real:
    return sum(mb_Pm(j,a)*yb_WP(b,j) for j in range(mb_m1))
@table(mb_mm,mb_mm)
def yb_W(j: Nat, k: Nat) -> Real:
    return (yb_Wd(j,k) if j < mb_m1 and k < mb_m1 else 0)+((0 if j < mb_m1 else mb_w(j-mb_m1) if j-mb_m1 < mb_nG else 0) if j == k else 0)-sum(yb_Hc(h,j)*yb_Hc(h,k) for h in range(yb_nh(0)))
@table(mb_mm,mb_mm)
def yb_GW(j: Nat, k: Nat) -> Real:
    return sum(mb_Gs(j,l)*yb_W(k,l) for l in range(mb_mm))
assert 0 < cst(16)
assert psd(mb_mm, lambda i, j: mb_Gs(i,j)-(cst(16) if i == j else 0)-sum(mb_Gs(i,k)*yb_GW(j,k) for k in range(mb_mm)))
@table(yb_nh(0),mb_n)
def yb_hv(h: Nat, p: Nat) -> Real:
    return sum(yb_Hc(h,j)*mb_Nc(j,p) for j in range(mb_mm))
yb_hn = sum(yb_hv(h,p)*sum(yb_hv(h,q)*mb_S(p,q) for q in range(mb_n)) for h in range(yb_nh(0)) for p in range(mb_n))

assert psd(nF, lambda a, b: ya_Wb(a,b)+yb_Wb(a,b)-y_Mt(a,b))
y_E = show(Econst(8)-y_Y0-2*ya_hn-2*yb_hn)

assert x_E <= 0
assert LAM*uH-(y_E+0.2468)*uN+0.2468*uR < 0
assert LAM*uH-(x_E+1.0974)*uN < 0
```

## Proof

Comments that start with `-->` or `/->` are Lean's own output: what is new in the first goal and its hypotheses before the next tactic, apart from very long entries. In them, … is a subterm that hasn't changed since that goal or hypothesis was last shown.

```lean
-- Left out here: 1415 repetitive declarations (quad, quad_add, quad_sub, …, sle).
section
noncomputable section
namespace HN
open QM Finset
open Numerics (psd)
section
variable {V W : Type*} [AddCommGroup V] [Module ℝ V] [AddCommGroup W] [Module ℝ W] {n : ℕ} {c d : ℕ → ℝ} {u v : ℕ → V}
def comb (n : ℕ) (c : ℕ → ℝ) (u : ℕ → V) : V := ∑ i ∈ range n, c i • u i
theorem map_comb (L : V →ₗ[ℝ] W) : L (comb n c u) = comb n c fun i => L (u i) := by
  simp only [comb, map_sum, map_smul]
theorem comb_congr (h : ∀ i < n, u i = v i) : comb n c u = comb n c v := sc fun i hi => by rw [h i hi]
theorem comb_r (L : V →ₗ[ℝ] ℝ) : L (comb n c u) = ∑ i ∈ range n, c i * L (u i) := map_comb L
theorem comb_l (B : V →ₗ[ℝ] W →ₗ[ℝ] ℝ) (g : W) : B (comb n c u) g = ∑ i ∈ range n, c i * B (u i) g :=
  comb_r (B.flip g)
theorem cr {L : V →ₗ[ℝ] ℝ} (h : ∀ i < n, d i = L (u i)) : ∑ i ∈ range n, c i * d i = L (comb n c u) := by
  rw [comb_r]; /-> ⊢ ∑ i ∈ range n, c i * d i = ∑ i ∈ range n, c i * L (u i) -/ exact sc fun i hi => by rw [h i hi]
theorem cl {B : BF V} {g : V} (h : ∀ i < n, d i = B (u i) g) : ∑ i ∈ range n, c i * d i = B (comb n c u) g :=
  cr (L := B.flip g) h
theorem quad_bf {B : BF V} {G : ℕ → ℕ → ℝ} (h : ∀ i < n, ∀ j < n, G i j = B (u i) (v j)) (c : ℕ → ℝ) :
    quad n G c = B (comb n c u) (comb n c v) := by
  rw [comb_l]; refine sc fun i hi => ?_
  --> i : ℕ;  hi : i < n  ⊢ ∑ j ∈ range n, c i * G i j * c j = c i * (B (u i)) (comb n c v)
  rw [comb_r, mul_sum]; /-> ⊢ ∑ j ∈ range n, c i * G i j * c j = ∑ i_1 ∈ range n, c i * (c i_1 * (B (u i)) (v i_1)) -/ exact sc fun j hj => by rw [h i hi j hj]; /-> j : ℕ;  hj : j < n  ⊢ c i * (B (u i)) (v j) * c j = c i * (c j * (B (u i)) (v j)) -/ ring
theorem comb_add : comb n (fun i => c i + d i) u = comb n c u + comb n d u := by
  simp only [comb, add_smul, sum_add_distrib]
theorem comb_sub : comb n (fun i => c i - d i) u = comb n c u - comb n d u := by
  simp only [comb, sub_smul, sum_sub_distrib]
theorem comb_mul (t : ℝ) : comb n (fun i => t * c i) u = t • comb n c u := by
  simp only [comb, mul_smul, smul_sum]
theorem comb_add' : comb n c (fun i => u i + v i) = comb n c u + comb n c v := by
  simp only [comb, smul_add, sum_add_distrib]
theorem comb_sub' : comb n c (fun i => u i - v i) = comb n c u - comb n c v := by
  simp only [comb, smul_sub, sum_sub_distrib]
theorem comb_comb (m : ℕ) (A : ℕ → ℕ → ℝ) :
    comb n (fun p => ∑ j ∈ range m, c j * A j p) u = comb m c fun j => comb n (A j) u := by
  simp only [comb, sum_smul, smul_sum, mul_smul]; /-> ⊢ ∑ x ∈ range n, ∑ x_1 ∈ range m, c x_1 • A x_1 x • u x = ∑ i ∈ range m, ∑ x ∈ range n, c i • A i x • u x -/ exact sum_comm
theorem comb_single {k : ℕ} (h : k < n) (t : ℝ) : comb n (fun i => if i = k then t else 0) u = t • u k := by
  simp [comb, ite_smul, h]
theorem comb_scatter {m : ℕ} {e : ℕ → ℕ} (h : ∀ k < m, e k < n) :
    comb n (fun p => ∑ k ∈ range m, if p = e k then c k else 0) u = comb m c fun k => u (e k) := by
  simp only [comb, sum_smul]; rw [sum_comm]
  --> ⊢ ∑ y ∈ range m, ∑ x ∈ range n, (if x = e y then c y else 0) • u x = ∑ x ∈ range m, c x • u (e x)
  exact sc fun k hk => comb_single (h k hk) _

def mkBF (B : V → V → ℝ) (hs : ∀ f g, B f g = B g f) (ha : ∀ f g h, B (f + g) h = B f h + B g h)
    (hm : ∀ (t : ℝ) f g, B (t • f) g = t * B f g) : BF V :=
  LinearMap.mk₂ ℝ B ha hm (fun f g h => by rw [hs, ha, hs g, hs h]) fun t f g => by rw [hs, hm, hs]; rfl

theorem gram_le {B : BF V} (hs : ∀ f g, B f g = B g f) (hp : ∀ f, 0 ≤ B f f) {κ : ℝ} (hκ : 0 < κ)
    {G : ℕ → ℕ → ℝ} (hG : ∀ i < n, ∀ j < n, G i j = B (u i) (u j))
    (h : psd n fun i j => (if i = j then κ else 0) - G i j) (f : V) :
    ∑ i ∈ range n, B (u i) f ^ 2 ≤ κ * B f f := by
  have h1 := quad_le h fun i => B (u i) f
  --> h1 : (quad n G fun i => (B (u i)) f) ≤ quad n (fun i j => if i = j then κ else 0) fun i => (B (u i)) f
  rw [quad_bf hG, quad_diagonal, ← mul_sum] at h1
  --> h1 : (B (comb n (fun i => (B (u i)) f) u)) (comb n (fun i => (B (u i)) f) u) ≤ κ * ∑ i ∈ range n, (B (u i)) f ^ 2
  have h2 : B (comb n (fun i => B (u i) f) u) f = ∑ i ∈ range n, B (u i) f ^ 2 := by simp only [comb_l, sq]
  have h3 := hp (comb n (fun i => B (u i) f) u - κ • f)
  --> h3 : 0 ≤ (B (comb n (fun i => (B (u i)) f) u - κ • f)) (comb n (fun i => (B (u i)) f) u - κ • f)
  simp only [map_sub, map_smul, LinearMap.sub_apply, LinearMap.smul_apply, smul_eq_mul, hs f (comb _ _ _), h2] at h3
  --> h3 : 0 ≤ (B (comb n (fun i => (B (u i)) f) u)) (comb n (fun i => (B (u i)) f) u) - κ * ∑ i ∈ range n, (B (u i)) f ^ 2 - κ * (∑ i ∈ range n, (B (u i)) f ^ 2 - κ * (B f) f)
  apply le_of_mul_le_mul_left _ hκ; /-> ⊢ κ * ∑ i ∈ range n, (B (u i)) f ^ 2 ≤ κ * (κ * (B f) f) -/ linarith
end

theorem dual_quad {n : ℕ} {G W : ℕ → ℕ → ℝ} {ε : ℝ} (hε : 0 < ε)
    (h : psd n fun i j => G i j - (if i = j then ε else 0) -
      ∑ k ∈ range n, G i k * ∑ l ∈ range n, G j l * W k l) (x : ℕ → ℝ) :
    ∃ y : ℕ → ℝ, quad n W x ≤ 2 * ∑ i ∈ range n, y i * x i - quad n G y := by
  have key (y x : ℕ → ℝ) (hx : ∀ k < n, ∑ j ∈ range n, y j * G j k = x k) :
      quad n G y = ∑ i ∈ range n, y i * x i ∧ quad n W x ≤ quad n G y - ∑ i ∈ range n, ε * y i ^ 2 := by
    constructor
    --> ⊢ quad n G y = ∑ i ∈ range n, y i * x i
    · rw [quad, sum_comm]; /-> ⊢ ∑ y_1 ∈ range n, ∑ x ∈ range n, y x * G x y_1 * y y_1 = ∑ i ∈ range n, y i * x i -/ exact sc fun k hk => by rw [← sum_mul, hx k hk, mul_comm]
    --> ⊢ quad n W x ≤ quad n G y - ∑ i ∈ range n, ε * y i ^ 2
    have h1 := quad_le h y
    --> h1 : quad n (fun i j => ∑ k ∈ range n, G i k * ∑ l ∈ range n, G j l * W k l) y ≤ quad n (fun i j => G i j - if i = j then ε else 0) y
    rw [quad_sub, quad_diagonal] at h1
    --> h1 : … ≤ quad n G y - ∑ i ∈ range n, ε * y i ^ 2
    refine le_of_eq_of_le ?_ h1
    --> ⊢ quad n W x = quad n (fun i j => ∑ k ∈ range n, G i k * ∑ l ∈ range n, G j l * W k l) y
    have : quad n W x = quad n W fun k => ∑ j ∈ range n, y j * G j k :=
      sc fun i hi => sc fun j hj => by simp only [hx i hi, hx j hj]
    rw [this, quad_conj]
    --> ⊢ ∑ a ∈ range n, ∑ b ∈ range n, (y a * ∑ i ∈ range n, ∑ j ∈ range n, G a i * W i j * G b j) * y b = …
    refine sc fun i _ => sc fun j _ => ?_
    --> i : ℕ;  x✝¹ : i < n;  j : ℕ;  x✝ : j < n
    --> ⊢ (y i * ∑ i_1 ∈ range n, ∑ j_1 ∈ range n, G i i_1 * W i_1 j_1 * G j j_1) * y j = y i * … i j * y j
    congr 2; refine sc fun k _ => ?_
    --> k : ℕ;  x✝ : k < n
    --> ⊢ ∑ j_1 ∈ range n, G i k * W k j_1 * G j j_1 = G i k * ∑ l ∈ range n, G j l * W k l
    rw [mul_sum]; /-> ⊢ ∑ j_1 ∈ range n, G i k * W k j_1 * G j j_1 = ∑ i_1 ∈ range n, G i k * (G j i_1 * W k i_1) -/ exact sc fun l _ => by ring
  let A : Matrix (Fin n) (Fin n) ℝ := fun k j => G j k
  let ex (y : Fin n → ℝ) (j : ℕ) : ℝ := if h : j < n then y ⟨j, h⟩ else 0
  have hA (y k) (hk : k < n) : ∑ j ∈ range n, ex y j * G j k = A.mulVecLin y ⟨k, hk⟩ := by
    rw [sum_range]; change _ = ∑ j, A ⟨k, hk⟩ j * y j; /-> ⊢ ∑ i, ex y ↑i * G (↑i) k = ∑ j, A ⟨k, hk⟩ j * y j -/ simp [ex, A, mul_comm]
  have inj : Function.Injective A.mulVecLin := by
    rw [injective_iff_map_eq_zero]; intro y hy
    --> y : Fin n → ℝ;  hy : A.mulVecLin y = 0  ⊢ y = 0
    obtain ⟨h1, h2⟩ := key (ex y) 0 fun k hk => by rw [hA y k hk, hy]; /-> k : ℕ;  hk : k < n  ⊢ 0 ⟨k, hk⟩ = 0 k -/ rfl
    --> h1 : quad n G (ex y) = ∑ i ∈ range n, ex y i * 0 i
    --> h2 : quad n W 0 ≤ quad n G (ex y) - ∑ i ∈ range n, ε * ex y i ^ 2
    rw [h1] at h2
    --> h2 : quad n W 0 ≤ ∑ i ∈ range n, ex y i * 0 i - ∑ i ∈ range n, ε * ex y i ^ 2
    have h3 : ∑ i ∈ range n, ε * ex y i ^ 2 = 0 := le_antisymm (by simpa [quad] using h2) (by positivity)
    ext j
    --> j : Fin n  ⊢ y j = 0 j
    simpa [ex, hε.ne'] using (sum_eq_zero_iff_of_nonneg fun i _ => by positivity).1 h3 j (mem_range.2 j.2)
  obtain ⟨y, hy⟩ := LinearMap.surjective_of_injective inj fun k => x k
  --> y : Fin n → ℝ;  hy : A.mulVecLin y = fun k => x ↑k
  obtain ⟨h1, h2⟩ := key (ex y) x fun k hk => by rw [hA y k hk, hy]
  --> h1 : quad n G (ex y) = ∑ i ∈ range n, ex y i * x i
  --> h2 : quad n W x ≤ quad n G (ex y) - ∑ i ∈ range n, ε * ex y i ^ 2
  exact ⟨ex y, by linarith [show 0 ≤ ∑ i ∈ range n, ε * ex y i ^ 2 by positivity]⟩

section
variable (E : Type) [NormedAddCommGroup E] [NormedSpace ℝ E]
def TSub : Submodule ℝ (E → ℝ) where
  carrier := {f | Trial f}
  zero_mem' := isSubspace_trial.zero
  add_mem' {f g} hf hg := by simpa using isSubspace_trial.closed 1 f g hf hg
  smul_mem' t f hf := by simpa using isSubspace_trial.closed t f 0 hf isSubspace_trial.zero
def TS : Type := TSub E
instance : AddCommGroup (TS E) := (TSub E).addCommGroup
instance : Module ℝ (TS E) := (TSub E).module
variable {E}
def TS.f (u : TS E) : E → ℝ := u.1
def TS.mk (f : E → ℝ) (h : Trial f) : TS E := ⟨f, h⟩
@[fun_prop] theorem TS.trial (u : TS E) : Trial u.f := u.2
@[ext] theorem TS.ext {u v : TS E} (h : ∀ x, u.f x = v.f x) : u = v := Subtype.ext (funext h)
variable (u v : TS E) (x : E)
@[simp] theorem f_mk (f : E → ℝ) (h) : (TS.mk f h).f = f := rfl
@[simp] theorem f_add : (u + v).f x = u.f x + v.f x := rfl
@[simp] theorem f_sub : (u - v).f x = u.f x - v.f x := rfl
@[simp] theorem f_neg : (-u).f x = -u.f x := rfl
@[simp] theorem f_zero : (0 : TS E).f x = 0 := rfl
@[simp] theorem f_smul (t : ℝ) : (t • u).f x = t * u.f x := rfl
@[simp] theorem f_sum {ι : Type*} (s : Finset ι) (u : ι → TS E) : (∑ i ∈ s, u i).f x = ∑ i ∈ s, (u i).f x := by
  induction s using Finset.cons_induction <;> simp [*]
variable [MeasureSpace E] [BorelSpace E] [FiniteDimensional ℝ E] [(volume : Measure E).IsAddHaarMeasure]
open Classical in
@[irreducible] def pot (V : E → ℝ) : BF (TS E) :=
  if hV : Weight V then mkBF (fun f g => ∫ x, V x * (f.f x * g.f x)) (fun f g => by simp only [mul_comm])
    (fun f g h => by
      --> ⊢ ∫ (x : E), V x * ((f + g).f x * h.f x) = (∫ (x : E), V x * (f.f x * h.f x)) + ∫ (x : E), V x * (g.f x * h.f x)
      have := f.trial; have := g.trial; have := h.trial
      --> this✝¹ : Trial f.f;  this✝ : Trial g.f;  this : Trial h.f
      simp (disch := fun_prop) only [f_add, add_mul, mul_add, integral_add])
    (fun t f g => by rw [← integral_const_mul]; congr 1; ext x; simp only [f_smul]; ring) else 0
theorem pot_eq {V : E → ℝ} (hV : Weight V) : pot V u v = ∫ x, V x * (u.f x * v.f x) := by
  rw [pot, dif_pos hV]; /-> ⊢ ((mkBF (fun f g => ∫ (x : E), V x * (f.f x * g.f x)) ⋯ ⋯ ⋯) u) v = ∫ (x : E), V x * (u.f x * v.f x) -/ rfl
theorem pot_comm (V : E → ℝ) : pot V u v = pot V v u := by
  by_cases h : Weight V
  --> h : Weight V
  · simp only [pot_eq _ _ h, mul_comm]
  --> h : ¬Weight V
  · simp [pot, h]
@[irreducible] def ov : BF (TS E) := pot fun _ => 1
theorem ov_eq : ov u v = ∫ x, u.f x * v.f x := by rw [ov, pot_eq _ _ (Weight.const 1)]; /-> ⊢ ∫ (x : E), 1 * (u.f x * v.f x) = ∫ (x : E), u.f x * v.f x -/ simp
theorem ov_comm : ov u v = ov v u := by simp only [ov_eq, mul_comm]
theorem ov_nonneg : 0 ≤ ov u u := by rw [ov_eq]; /-> ⊢ 0 ≤ ∫ (x : E), u.f x * u.f x -/ exact integral_nonneg fun _ => mul_self_nonneg _
def TS.comp (A : E → E) (h : Proper A) : TS E →ₗ[ℝ] TS E where
  toFun u := .mk (fun x => u.f (A x)) (u.trial.comp h)
  map_add' _ _ := rfl
  map_smul' _ _ := rfl
end

abbrev Orb := TS Space
variable (f g : Orb)
@[irreducible] def kin : BF Orb := mkBF (fun f g => form₁ (fun _ => 0) f.f g.f) (fun _ _ => form₁_comm)
  (fun f g h => form₁_add (Weight.const 0) f.trial g.trial h.trial) fun t f g => form₁_const_mul t
theorem kin_form : kin f g = form₁ (fun _ => 0) f.f g.f := by rw [kin]; /-> ⊢ ((mkBF (fun f g => …) kin._proof_1 kin._proof_2 kin._proof_3) f) g = form₁ (fun x => 0) (TS.f f) (TS.f g) -/ rfl
theorem kin_comm : kin f g = kin g f := by simp only [kin_form]; /-> ⊢ form₁ (fun x => 0) (TS.f f) (TS.f g) = form₁ (fun x => 0) (TS.f g) (TS.f f) -/ exact form₁_comm
theorem kin_eq : kin f g = ∑ k, (∫ x, pd (unit k) f.f x * pd (unit k) g.f x) / 2 := by
  simp [kin_form, form₁_eq (Weight.const 0) f.trial g.trial]
theorem kin_self : kin f f = (∫ x, gradSq f.f x) / 2 := by
  simp [kin_form, form₁_self (Weight.const 0) f.trial]
theorem kin_nonneg : 0 ≤ kin f f := by
  rw [kin_self]; /-> ⊢ 0 ≤ (∫ (x : Space), gradSq (TS.f f) x) / 2 -/ exact div_nonneg (integral_nonneg fun x => by unfold gradSq; positivity) zero_le_two
def hf (α : ℝ) (V : Space → ℝ) : BF Orb := α • kin + pot V
theorem hf_eq (α V) : hf α V f g = α * kin f g + pot V f g := rfl
theorem hf_comm (α V) : hf α V f g = hf α V g f := by simp only [hf_eq, kin_comm f, pot_comm f]

theorem extend {α c : ℝ} {V : Space → ℝ} (hV : Weight V) (g : Orb)
    (h : ∀ f : Orb, Test f.f → c ≤ α * kin f f + pot V f f + ov g f) : c ≤ α * kin f f + pot V f f + ov g f := by
  obtain ⟨F, hF⟩ := f.trial.exists_approximates
  --> F : ℕ → Space → ℝ;  hF : Approximates F (TS.f f)
  simp only [kin_form, pot_eq _ _ hV, ov_eq] at h ⊢
  --> h : ∀ (f : Orb), Test (TS.f f) → c ≤ (α * form₁ (fun x => 0) (TS.f f) (TS.f f) + ∫ (x : Space), V x * (TS.f f x * TS.f f x)) + ∫ (x : Space), TS.f g x * TS.f f x
  --> ⊢ c ≤ (α * form₁ (fun x => 0) (TS.f f) (TS.f f) + ∫ (x : Space), V x * (TS.f f x * TS.f f x)) + ∫ (x : Space), TS.f g x * TS.f f x
  exact ge_of_tendsto' ((((hF.tendsto_form₁ hF (Weight.const 0)).const_mul α).add
    ((hF.value.mul hF.value).integral_mul hV)).add (g.trial.rapid.converges.mul hF.value).integral)
    fun n => h (.mk _ (hF.test n).trial) (hF.test n)

def rz : Space ≃ₗᵢ[ℝ] Space := LinearIsometryEquiv.piLpCongrRight 2 fun i : Fin 3 =>
  if i = 2 then LinearIsometryEquiv.neg ℝ else LinearIsometryEquiv.refl ℝ ℝ
@[simp] theorem rz0 (x : Space) : rz x 0 = x 0 := rfl
@[simp] theorem rz1 (x : Space) : rz x 1 = x 1 := rfl
@[simp] theorem rz2 (x : Space) : rz x 2 = -x 2 := rfl
@[simp] theorem rz_rz (x : Space) : rz (rz x) = x := by ext i; fin_cases i <;> simp
def rf : Orb →ₗ[ℝ] Orb := TS.comp rz (.isometry rz)
def tr (A : Space) : Orb →ₗ[ℝ] Orb := TS.comp (· + A) (by fun_prop)
@[simp] theorem rf_f (x) : (rf f).f x = f.f (rz x) := rfl
@[simp] theorem tr_f (A x) : (tr A f).f x = f.f (x + A) := rfl
@[simp] theorem rf_rf : rf (rf f) = f := by ext; /-> x✝ : Space  ⊢ TS.f (rf (rf f)) x✝ = TS.f f x✝ -/ simp
theorem pot_rf {V : Space → ℝ} (hV : Weight V) (h : ∀ x, V (rz x) = V x) : pot V (rf f) (rf g) = pot V f g := by
  simpa [pot_eq _ _ hV, h] using (similarity₁ rz 0 one_pos fun x => V x * (f.f x * g.f x)).1
theorem ov_rf : ov (rf f) (rf g) = ov f g := by rw [ov]; /-> ⊢ ((pot fun x => 1) (rf f)) (rf g) = ((pot fun x => 1) f) g -/ exact pot_rf _ _ (Weight.const 1) fun _ => rfl
theorem kin_rf : kin (rf f) (rf g) = kin f g := by
  have h (f : Orb) : kin (rf f) (rf f) = kin f f := by
    have h1 := (similarity₁ rz 0 one_pos f.f).2.2
    --> h1 : ∀ (y : Space), gradSq (fun y => TS.f f (1 • rz y + 0)) y = 1 ^ 2 * gradSq (TS.f f) (1 • rz y + 0)
    have h2 := (similarity₁ rz 0 one_pos (gradSq f.f)).1
    --> h2 : ∫ (y : Space), gradSq (TS.f f) (1 • rz y + 0) = (∫ (y : Space), gradSq (TS.f f) y) / 1 ^ 3
    simp only [one_smul, add_zero, one_pow, one_mul, div_one] at h1 h2
    --> h1 : ∀ (y : Space), gradSq (fun y => TS.f f (rz y)) y = gradSq (TS.f f) (rz y)
    --> h2 : ∫ (y : Space), gradSq (TS.f f) (rz y) = ∫ (y : Space), gradSq (TS.f f) y
    rw [kin_self, kin_self, ← h2]; simp only [← h1]; /-> ⊢ (∫ (x : Space), gradSq (TS.f (rf f)) x) / 2 = (∫ (y : Space), gradSq (fun y => TS.f f (rz y)) y) / 2 -/ rfl
  have := h (f + g)
  --> this : (kin (rf (f + g))) (rf (f + g)) = (kin (f + g)) (f + g)
  simp only [map_add, LinearMap.add_apply, h, kin_comm g f, kin_comm (rf g) (rf f)] at this
  --> this : (kin f) f + (kin (rf f)) (rf g) + ((kin (rf f)) (rf g) + (kin g) g) = (kin f) f + (kin f) g + ((kin f) g + (kin g) g)
  linarith
theorem kin_tr (A) : kin (tr A f) (tr A f) = kin f f := by
  have h1 := (similarity₁ (.refl ℝ _) A one_pos f.f).2.2
  --> h1 : ∀ (y : Space), gradSq (fun y => TS.f f (1 • (LinearIsometryEquiv.refl ℝ Space) y + A)) y = 1 ^ 2 * gradSq (TS.f f) (1 • (LinearIsometryEquiv.refl ℝ Space) y + A)
  simp only [one_smul, one_pow, one_mul, LinearIsometryEquiv.coe_refl, id] at h1
  --> h1 : ∀ (y : Space), gradSq (fun y => TS.f f (y + A)) y = gradSq (TS.f f) (y + A)
  rw [kin_self, kin_self, ← integral_add_right_eq_self (gradSq f.f) A]; simp only [← h1]; /-> ⊢ (∫ (x : Space), gradSq (TS.f ((tr A) f)) x) / 2 = (∫ (x : Space), gradSq (fun y => TS.f f (y + A)) x ∂volume) / 2 -/ rfl
theorem ov_tr (A) : ov (tr A f) (tr A g) = ov f g := by
  simp only [ov_eq, tr_f]; /-> ⊢ ∫ (x : Space), TS.f f (x + A) * TS.f g (x + A) = ∫ (x : Space), TS.f f x * TS.f g x -/ exact integral_add_right_eq_self (fun x => f.f x * g.f x) A

def Par (s : ℕ) (f : Orb) : Prop := rf f = (-1 : ℝ) ^ s • f
def prj (s : ℕ) : Orb →ₗ[ℝ] Orb := (2⁻¹ : ℝ) • (LinearMap.id + (-1 : ℝ) ^ s • rf)
theorem prj_eq (s) : prj s f = (2⁻¹ : ℝ) • (f + (-1 : ℝ) ^ s • rf f) := rfl
theorem par_prj (s) : Par s (prj s f) := by
  simp only [Par, prj_eq, map_smul, map_add, rf_rf]
  --> ⊢ 2⁻¹ • (rf f + (-1) ^ s • f) = (-1) ^ s • 2⁻¹ • (f + (-1) ^ s • rf f)
  rcases neg_one_pow_eq_or ℝ s with h | h <;> rw [h] <;> module
theorem prj_add : prj 0 f + prj 1 f = f := by simp only [prj_eq]; /-> ⊢ 2⁻¹ • (f + (-1) ^ 0 • rf f) + 2⁻¹ • (f + (-1) ^ 1 • rf f) = f -/ module
variable {f g} {s : ℕ} {B : BF Orb}
def RInv (B : BF Orb) : Prop := ∀ f g, B (rf f) (rf g) = B f g
theorem Par.prj (h : Par s f) : prj s f = f := by
  rw [prj_eq, h]; /-> ⊢ 2⁻¹ • (f + (-1) ^ s • (-1) ^ s • f) = f -/ rcases neg_one_pow_eq_or ℝ s with h | h <;> rw [h] <;> module
theorem Par.comb {n c} {u : ℕ → Orb} (h : ∀ i, Par s (u i)) : Par s (comb n c u) := by
  simp only [Par] at h
  --> h : ∀ (i : ℕ), rf (u i) = (-1) ^ s • u i
  simp only [Par, HN.comb, map_sum, map_smul, h, smul_sum, smul_comm (c _)]
theorem Par.tr (h : Par s f) {A : Space} (hA : A 2 = 0) : Par s (tr A f) := by
  refine TS.ext fun x => ?_
  --> x : Space  ⊢ TS.f (rf ((HN.tr A) f)) x = TS.f ((-1) ^ s • (HN.tr A) f) x
  have e : rz A = A := by ext i; /-> i : Fin 3  ⊢ (rz A).ofLp i = A.ofLp i -/ fin_cases i <;> simp [hA]
  simpa [e] using congrArg (fun u : Orb => u.f (x + A)) h
theorem RInv.left (hB : RInv B) (h : Par s g) (f) : B (prj s f) g = B f g := by
  have := hB f (rf g)
  --> this : (B (rf f)) (rf (rf g)) = (B f) (rf g)
  rw [rf_rf] at this
  --> this : (B (rf f)) g = (B f) (rf g)
  conv_rhs => rw [← h.prj]
  --> ⊢ (B ((prj s) f)) g = (B f) ((prj s) g)
  simp only [prj_eq, map_smul, map_add, LinearMap.smul_apply, LinearMap.add_apply, this]
theorem RInv.zero (hB : RInv B) {t : ℕ} (hst : s + t = 1) (hf : Par s f) (hg : Par t g) : B f g = 0 := by
  have := hB f g
  --> this : (B (rf f)) (rf g) = (B f) g
  rw [hf, hg] at this
  --> this : (B ((-1) ^ s • f)) ((-1) ^ t • g) = (B f) g
  simp only [map_smul, LinearMap.smul_apply, smul_eq_mul, ← mul_assoc, ← pow_add, add_comm t s, hst] at this
  --> this : (-1) ^ 1 * (B f) g = (B f) g
  linarith
theorem RInv.split (hB : RInv B) (hf : Par 0 f) (hg : Par 1 g) : B (f + g) (f + g) = B f f + B g g := by
  simp [hB.zero rfl hf hg, hB.zero rfl hg hf]
theorem ov_inv : RInv ov := ov_rf
theorem hf_inv (α) {V : Space → ℝ} (hV : Weight V) (h : ∀ x, V (rz x) = V x) : RInv (hf α V) := fun f g => by
  --> ⊢ ((hf α V) (rf f)) (rf g) = ((hf α V) f) g
  simp only [hf_eq, kin_rf, pot_rf _ _ hV h]
end HN
end
end

-- Module Prim
section
noncomputable section
namespace HN
open QM Finset Numerics

def den (k : ℕ) (a X Y Z : ℝ) (x : Space) : ℝ := x 2 ^ k * Real.exp (-a * sq3 (x 0 - X) (x 1 - Y) (x 2 - Z))
variable {k l s t : ℕ} {a b c X Y Z U V W : ℝ}
theorem nsq (x : Space) (X Y Z : ℝ) : ‖x - !₂[X, Y, Z]‖ ^ 2 = sq3 (x 0 - X) (x 1 - Y) (x 2 - Z) := by
  rw [EuclideanSpace.real_norm_sq_eq]; /-> ⊢ ∑ i, (x - !₂[X, Y, Z]).ofLp i ^ 2 = sq3 (x.ofLp 0 - X) (x.ofLp 1 - Y) (x.ofLp 2 - Z) -/ simp [Fin.sum_univ_three, sq3, sq]
theorem den_eq : den k a X Y Z = fun x => x 2 ^ k * Real.exp (-a * ‖x - !₂[X, Y, Z]‖ ^ 2) := by
  ext x; rw [nsq]; /-> x : Space  ⊢ den k a X Y Z x = x.ofLp 2 ^ k * Real.exp (-a * sq3 (x.ofLp 0 - X) (x.ofLp 1 - Y) (x.ofLp 2 - Z)) -/ rfl
theorem den_trial (h : 0 < a) : Trial (den k a X Y Z) := by rw [den_eq]; /-> ⊢ Trial fun x => x.ofLp 2 ^ k * Real.exp (-a * ‖x - !₂[X, Y, Z]‖ ^ 2) -/ fun_prop (disch := assumption)
theorem den_weight (h : 0 ≤ a) : Weight (den 0 a X Y Z) := by
  rcases h.eq_or_lt with rfl | h
  --> h : 0 ≤ 0  ⊢ Weight (den 0 0 X Y Z)
  · rw [den_eq]; /-> ⊢ Weight fun x => x.ofLp 2 ^ 0 * Real.exp (-0 * ‖x - !₂[X, Y, Z]‖ ^ 2) -/ simpa using Weight.const (E := Space) 1
  --> h : 0 < a
  · have := den_trial (k := 0) (X := X) (Y := Y) (Z := Z) h; /-> this : Trial (den 0 a X Y Z) -/ fun_prop
theorem den_mul (h : 0 < a + b) (x) : den k a X Y Z x * den l b U V W x =
    gK a X Y Z b U V W * den (k + l) (a + b) (mid a X b U) (mid a Y b V) (mid a Z b W) x := by
  simp only [den, gK]
  --> ⊢ x.ofLp 2 ^ k * Real.exp (-a * sq3 (x.ofLp 0 - X) (x.ofLp 1 - Y) (x.ofLp 2 - Z)) * (x.ofLp 2 ^ l * Real.exp (-b * sq3 (x.ofLp 0 - U) (x.ofLp 1 - V) (x.ofLp 2 - W))) = Real.exp (-(a * b / (a + b)) * sq3 (X - U) (Y - V) (Z - W)) * (x.ofLp 2 ^ (k + l) * Real.exp (-(a + b) * sq3 (x.ofLp 0 - mid a X b U) (x.ofLp 1 - mid a Y b V) (x.ofLp 2 - mid a Z b W)))
  rw [mul_mul_mul_comm, ← pow_add, mul_left_comm (Real.exp _), ← Real.exp_add, ← Real.exp_add]
  --> ⊢ x.ofLp 2 ^ (k + l) * Real.exp (-a * … + -b * …) = x.ofLp 2 ^ (k + l) * Real.exp (-(a * b / (a + b)) * sq3 (X - U) (Y - V) (Z - W) + -(a + b) * …)
  congr 2; simp only [sq3, mid]; field_simp; /-> ⊢ (-(a * ((x.ofLp 0 - X) ^ 2 + (x.ofLp 1 - Y) ^ 2 + (x.ofLp 2 - Z) ^ 2)) + -(b * ((x.ofLp 0 - U) ^ 2 + (x.ofLp 1 - V) ^ 2 + (x.ofLp 2 - W) ^ 2))) * (a + b) = -(a * b * ((X - U) ^ 2 + (Y - V) ^ 2 + (Z - W) ^ 2)) + -((x.ofLp 0 * (a + b) - (a * X + b * U)) ^ 2 + (x.ofLp 1 * (a + b) - (a * Y + b * V)) ^ 2 + (x.ofLp 2 * (a + b) - (a * Z + b * W)) ^ 2) -/ ring
theorem pre_eq (h : 0 < a) : pre a = √(Real.pi / a) ^ 3 := by
  rw [pow_succ, Real.sq_sqrt (by positivity)]; rfl
theorem gK_eq : gK a X Y Z b U V W = Real.exp (-(a * b / (a + b)) * (X - U) ^ 2) *
    Real.exp (-(a * b / (a + b)) * (Y - V) ^ 2) * Real.exp (-(a * b / (a + b)) * (Z - W) ^ 2) := by
  simp only [gK, ← Real.exp_add, sq3]; congr 1; /-> ⊢ -(a * b / (a + b)) * ((X - U) * (X - U) + (Y - V) * (Y - V) + (Z - W) * (Z - W)) = -(a * b / (a + b)) * (X - U) ^ 2 + -(a * b / (a + b)) * (Y - V) ^ 2 + -(a * b / (a + b)) * (Z - W) ^ 2 -/ ring
theorem den_int (h : 0 < a) (hk : k ≤ 4) : ∫ x, den k a X Y Z x = pre a * mom k Z (1 / (2 * a)) := by
  have := gto_overlap (a := 0) (A := 0) (l := ![0, 0, k]) (b := a) (B := !₂[X, Y, Z]) (m := 0) (by simpa)
  --> this : ∫ (x : Space), gto 0 0 ![0, 0, k] x * gto a !₂[X, Y, Z] 0 x = ∏ k_1, qm_overlap 0 (WithLp.ofLp 0 k_1) (![0, 0, k] k_1) a (!₂[X, Y, Z].ofLp k_1) (0 k_1)
  rw [den_eq, pre_eq h]
  --> ⊢ ∫ (x : Space), (fun x => x.ofLp 2 ^ k * Real.exp (-a * ‖x - !₂[X, Y, Z]‖ ^ 2)) x = √(Real.pi / a) ^ 3 * mom k Z (1 / (2 * a))
  refine Eq.trans (by simp [gto, Fin.prod_univ_three]) (this.trans ?_)
  --> ⊢ ∏ k_1, qm_overlap 0 (WithLp.ofLp 0 k_1) (![0, 0, k] k_1) a (!₂[X, Y, Z].ofLp k_1) (0 k_1) = …
  simp only [Fin.prod_univ_three, qm_overlap, zero_add]
  --> ⊢ qm_product 0 (WithLp.ofLp 0 0) (![0, 0, k] 0) a (![X, Y, Z] 0) (0 0) 0 * √(Real.pi / a) * (qm_product 0 (WithLp.ofLp 0 1) (![0, 0, k] 1) a (![X, Y, Z] 1) (0 1) 0 * √(Real.pi / a)) * (qm_product 0 (WithLp.ofLp 0 2) (![0, 0, k] 2) a (![X, Y, Z] 2) (0 2) 0 * √(Real.pi / a)) = …
  generalize √(Real.pi / a) = r
  --> r : ℝ  ⊢ … * r * (… * r) * (… * r) = r ^ 3 * mom k Z (1 / (2 * a))
  interval_cases k <;> simp [qm_product, qm_expansion, mom] <;> field_simp <;> ring
theorem gS_eq : gS k a X Y Z b U V W = gK a X Y Z b U V W * pre (a + b) * mom k (mid a Z b W) (1 / (2 * (a + b))) := by
  unfold gS; /-> ⊢ (have w := gK a X Y Z b U V W * pre (a + b); if k = 0 then w else w * …) = gK a X Y Z b U V W * pre (a + b) * mom k (mid a Z b W) (1 / (2 * (a + b))) -/ split_ifs with h <;> simp [h, mom]
theorem den_ov (h : 0 < a + b) (hk : k + l ≤ 4) :
    ∫ x, den k a X Y Z x * den l b U V W x = gS (k + l) a X Y Z b U V W := by
  simp only [den_mul h, integral_const_mul, den_int h hk, gS_eq, mul_assoc]
theorem gS_xy : gS k a X Y Z b U V W = gS k a 0 0 Z b 0 0 W * Real.exp (-(a * b / (a + b)) * sq2 (X - U) (Y - V)) := by
  have : gK a X Y Z b U V W = gK a 0 0 Z b 0 0 W * Real.exp (-(a * b / (a + b)) * sq2 (X - U) (Y - V)) := by
    simp only [gK, ← Real.exp_add, sq3, sq2]; congr 1; /-> ⊢ -(a * b / (a + b)) * ((X - U) * (X - U) + (Y - V) * (Y - V) + (Z - W) * (Z - W)) = -(a * b / (a + b)) * ((0 - 0) * (0 - 0) + (0 - 0) * (0 - 0) + (Z - W) * (Z - W)) + -(a * b / (a + b)) * ((X - U) * (X - U) + (Y - V) * (Y - V)) -/ ring
  rw [gS_eq, gS_eq, this]; /-> ⊢ gK a 0 0 Z b 0 0 W * … * pre (a + b) * mom k (mid a Z b W) (1 / (2 * (a + b))) = gK a 0 0 Z b 0 0 W * pre (a + b) * mom k (mid a Z b W) (1 / (2 * (a + b))) * Real.exp (-(a * b / (a + b)) * sq2 (X - U) (Y - V)) -/ ring

theorem den_eri (ha : 0 < a) (hb : 0 < b) (hc : 0 ≤ c) (hk : k ≤ 2) (hl : l ≤ 2) :
    ∫ x, ∫ y, den k a X Y Z x * den l b U V W y * Real.exp (-c * ‖x - y‖ ^ 2) =
      ec k a Z l b W c * Real.exp (eg a b c * sq2 (X - U) (Y - V)) := by
  have hg : 0 < a + b * c / (b + c) := by positivity
  set F : ℕ → Space → ℝ := fun j x => den k a X Y Z x * den j (b * c / (b + c)) U V W x with hF
  have int (j) : Integrable (F j) := by
    simp only [hF, den_mul hg]; /-> ⊢ Integrable (fun x => gK a X Y Z (b * c / (b + c)) U V W * den (k + j) (a + b * c / (b + c)) (mid a X (b * c / (b + c)) U) (mid a Y (b * c / (b + c)) V) (mid a Z (b * c / (b + c)) W) x) volume -/ exact (den_trial hg).integrable.const_mul _
  have val (j) (hj : j ≤ 2) : ∫ x, F j x = gS (k + j) a 0 0 Z (b * c / (b + c)) 0 0 W * Real.exp (eg a b c * sq2 (X - U) (Y - V)) :=
    (den_ov hg (by omega)).trans gS_xy
  have inner (x : Space) : ∫ y, den k a X Y Z x * den l b U V W y * Real.exp (-c * ‖x - y‖ ^ 2) =
      pre (b + c) * (F 0 x * mom l (mid b W c (x 2)) (1 / (2 * (b + c)))) := by
    have e (y) : Real.exp (-c * ‖x - y‖ ^ 2) = den 0 c (x 0) (x 1) (x 2) y := by
      have : !₂[x 0, x 1, x 2] = x := by ext i; /-> i : Fin 3  ⊢ !₂[x.ofLp 0, x.ofLp 1, x.ofLp 2].ofLp i = x.ofLp i -/ fin_cases i <;> rfl
      simp [den_eq, this, norm_sub_rev]
    have e2 : gK b U V W c (x 0) (x 1) (x 2) = den 0 (b * c / (b + c)) U V W x := by
      simp only [gK, den, sq3, pow_zero, one_mul]; congr 1; /-> ⊢ -(b * c / (b + c)) * ((U - x.ofLp 0) * (U - x.ofLp 0) + (V - x.ofLp 1) * (V - x.ofLp 1) + (W - x.ofLp 2) * (W - x.ofLp 2)) = -(b * c / (b + c)) * ((x.ofLp 0 - U) * (x.ofLp 0 - U) + (x.ofLp 1 - V) * (x.ofLp 1 - V) + (x.ofLp 2 - W) * (x.ofLp 2 - W)) -/ ring
    simp only [e, mul_assoc, integral_const_mul]
    --> ⊢ den k a X Y Z x * ∫ (a : Space), den l b U V W a * den 0 c (x.ofLp 0) (x.ofLp 1) (x.ofLp 2) a = …
    rw [den_ov (by positivity) (by omega), gS_eq, e2]; simp only [hF, add_zero]; /-> ⊢ den k a X Y Z x * (den 0 (b * c / (b + c)) U V W x * pre (b + c) * …) = pre (b + c) * (den k a X Y Z x * den 0 (b * c / (b + c)) U V W x * mom l (mid b W c (x.ofLp 2)) (1 / (2 * (b + c)))) -/ ring
  have poly (c0 c1 c2 : ℝ) (h : ∀ z, mom l (mid b W c z) (1 / (2 * (b + c))) = c0 + c1 * z + c2 * z ^ 2) :
      ∫ x, F 0 x * mom l (mid b W c (x 2)) (1 / (2 * (b + c))) = c0 * (∫ x, F 0 x) + c1 * (∫ x, F 1 x) + c2 * ∫ x, F 2 x := by
    simp only [← integral_const_mul]
    --> ⊢ … = ((∫ (a : Space), c0 * F 0 a) + ∫ (a : Space), c1 * F 1 a) + ∫ (a : Space), c2 * F 2 a
    rw [← integral_add ((int 0).const_mul _) ((int 1).const_mul _),
      ← integral_add (by exact ((int 0).const_mul _).add ((int 1).const_mul _)) ((int 2).const_mul _)]
    --> ⊢ … = ∫ (a : Space), c0 * F 0 a + c1 * F 1 a + c2 * F 2 a
    congr 1; ext x; simp only [h, hF, den]; ring
  simp only [inner, integral_const_mul]
  --> ⊢ pre (b + c) * ∫ (a : Space), F 0 a * mom l (mid b W c (a.ofLp 2)) (1 / (2 * (b + c))) = …
  interval_cases l
  --> hl : 0 ≤ 2
  --> inner : ∀ (x : Space), ∫ (y : Space), den k a X Y Z x * den 0 b U V W y * Real.exp (-c * ‖x - y‖ ^ 2) = pre (b + c) * (F 0 x * mom 0 (mid b W c (x.ofLp 2)) (1 / (2 * (b + c))))
  --> poly : ∀ (c0 c1 c2 : ℝ), (∀ (z : ℝ), mom 0 (mid b W c z) (1 / (2 * (b + c))) = c0 + c1 * z + c2 * z ^ 2) → ∫ (x : Space), F 0 x * mom 0 (mid b W c (x.ofLp 2)) (1 / (2 * (b + c))) = …
  --> ⊢ pre (b + c) * ∫ (a : Space), F 0 a * mom 0 (mid b W c (a.ofLp 2)) (1 / (2 * (b + c))) = ec k a Z 0 b W c * …
  · rw [poly 1 0 0 (by simp [mom]), val 0 (by simp)]; simp [ec]; /-> ⊢ pre (b + c) * (gS k a 0 0 Z (b * c / (b + c)) 0 0 W * …) = pre (b + c) * gS k a 0 0 Z (b * c / (b + c)) 0 0 W * Real.exp (eg a b c * sq2 (X - U) (Y - V)) -/ ring
  --> hl : 1 ≤ 2
  --> inner : ∀ (x : Space), ∫ (y : Space), den k a X Y Z x * den 1 b U V W y * Real.exp (-c * ‖x - y‖ ^ 2) = pre (b + c) * (F 0 x * mom 1 (mid b W c (x.ofLp 2)) (1 / (2 * (b + c))))
  --> poly : ∀ (c0 c1 c2 : ℝ), (∀ (z : ℝ), mom 1 (mid b W c z) (1 / (2 * (b + c))) = c0 + c1 * z + c2 * z ^ 2) → ∫ (x : Space), F 0 x * mom 1 (mid b W c (x.ofLp 2)) (1 / (2 * (b + c))) = …
  --> ⊢ pre (b + c) * ∫ (a : Space), F 0 a * mom 1 (mid b W c (a.ofLp 2)) (1 / (2 * (b + c))) = ec k a Z 1 b W c * …
  · rw [poly (b * W / (b + c)) (c / (b + c)) 0 (by intro z; simp [mom, mid]; ring), val 0 (by simp), val 1 (by simp)]
    --> ⊢ pre (b + c) * (b * W / (b + c) * (gS (k + 0) a 0 0 Z (b * c / (b + c)) 0 0 W * …) + c / (b + c) * (gS (k + 1) a 0 0 Z (b * c / (b + c)) 0 0 W * Real.exp (eg a b c * sq2 (X - U) (Y - V))) + 0 * ∫ (x : Space), F 2 x) = ec k a Z 1 b W c * Real.exp (eg a b c * sq2 (X - U) (Y - V))
    simp [ec]; /-> ⊢ pre (b + c) * (b * W / (b + c) * (gS k a 0 0 Z (b * c / (b + c)) 0 0 W * …) + …) = pre (b + c) * (b * W / (b + c) * gS k a 0 0 Z (b * c / (b + c)) 0 0 W + c / (b + c) * gS (k + 1) a 0 0 Z (b * c / (b + c)) 0 0 W) * … -/ ring
  --> hl : 2 ≤ 2
  --> inner : ∀ (x : Space), ∫ (y : Space), den k a X Y Z x * den 2 b U V W y * Real.exp (-c * ‖x - y‖ ^ 2) = pre (b + c) * (F 0 x * mom 2 (mid b W c (x.ofLp 2)) (1 / (2 * (b + c))))
  --> poly : ∀ (c0 c1 c2 : ℝ), (∀ (z : ℝ), mom 2 (mid b W c z) (1 / (2 * (b + c))) = c0 + c1 * z + c2 * z ^ 2) → ∫ (x : Space), F 0 x * mom 2 (mid b W c (x.ofLp 2)) (1 / (2 * (b + c))) = …
  --> ⊢ pre (b + c) * ∫ (a : Space), F 0 a * mom 2 (mid b W c (a.ofLp 2)) (1 / (2 * (b + c))) = ec k a Z 2 b W c * …
  · rw [poly ((b * W / (b + c)) ^ 2 + 1 / (2 * (b + c))) (2 * (b * W / (b + c)) * (c / (b + c))) ((c / (b + c)) ^ 2)
      (by intro z; simp [mom, mid]; ring), val 0 (by simp), val 1 (by simp), val 2 (by simp)]
    --> ⊢ pre (b + c) * (((b * W / (b + c)) ^ 2 + 1 / (2 * (b + c))) * (gS (k + 0) a 0 0 Z (b * c / (b + c)) 0 0 W * …) + 2 * (b * W / (b + c)) * (c / (b + c)) * (gS (k + 1) a 0 0 Z (b * c / (b + c)) 0 0 W * Real.exp (eg a b c * sq2 (X - U) (Y - V))) + (c / (b + c)) ^ 2 * (gS (k + 2) a 0 0 Z (b * c / (b + c)) 0 0 W * Real.exp (eg a b c * sq2 (X - U) (Y - V)))) = ec k a Z 2 b W c * Real.exp (eg a b c * sq2 (X - U) (Y - V))
    simp [ec]; /-> ⊢ pre (b + c) * (((b * W / (b + c)) ^ 2 + (b + c)⁻¹ * 2⁻¹) * (gS k a 0 0 Z (b * c / (b + c)) 0 0 W * …) + … + …) = pre (b + c) * ((b * W / (b + c) * (b * W / (b + c)) + (b + c)⁻¹ * 2⁻¹) * gS k a 0 0 Z (b * c / (b + c)) 0 0 W + 2 * (b * W / (b + c)) * (c / (b + c)) * gS (k + 1) a 0 0 Z (b * c / (b + c)) 0 0 W + c / (b + c) * (c / (b + c)) * gS (k + 2) a 0 0 Z (b * c / (b + c)) 0 0 W) * … -/ ring

def prim (s : ℕ) (a X Y Z : ℝ) : Orb := if h : 0 < a then .mk (den s a X Y Z) (den_trial h) else 0
theorem prim_f (h : 0 < a) : (prim s a X Y Z).f = den s a X Y Z := by simp [prim, h]
def OK (s : ℕ) (a Z : ℝ) : Prop := 0 < a ∧ (s = 0 ∨ s = 1 ∧ Z = 0)
theorem OK.le (h : OK s a Z) : s ≤ 1 := by rcases h.2 with h | h <;> omega
theorem OK.gto (h : OK s a Z) : (prim s a X Y Z).f = gto a !₂[X, Y, Z] ![0, 0, s] := by
  ext x; rw [prim_f h.1, den_eq]
  --> x : Space
  --> ⊢ (fun x => x.ofLp 2 ^ s * Real.exp (-a * ‖x - !₂[X, Y, Z]‖ ^ 2)) x = QM.gto a !₂[X, Y, Z] ![0, 0, s] x
  rcases h.2 with rfl | ⟨rfl, rfl⟩ <;> simp [QM.gto, Fin.prod_univ_three]
theorem prim_ov (h : OK s a Z) (h' : OK t b W) :
    ov (prim s a X Y Z) (prim t b U V W) = gS (s + t) a X Y Z b U V W := by
  rw [ov_eq, prim_f h.1, prim_f h'.1, den_ov (add_pos h.1 h'.1) (by linarith [h.le, h'.le])]
theorem prim_rf (h : 0 < a) : rf (prim s a X Y Z) = (-1 : ℝ) ^ s • prim s a X Y (-Z) := by
  ext x; simp only [rf_f, f_smul, prim_f h, den, rz0, rz1, rz2, sq3]; rw [neg_pow, mul_assoc]; congr 3; /-> x : Space  ⊢ -a * ((x.ofLp 0 - X) * (x.ofLp 0 - X) + (x.ofLp 1 - Y) * (x.ofLp 1 - Y) + (-x.ofLp 2 - Z) * (-x.ofLp 2 - Z)) = -a * ((x.ofLp 0 - X) * (x.ofLp 0 - X) + (x.ofLp 1 - Y) * (x.ofLp 1 - Y) + (x.ofLp 2 - -Z) * (x.ofLp 2 - -Z)) -/ ring
theorem prim_tr (h : 0 < a) : tr !₂[U, V, 0] (prim s a X Y Z) = prim s a (X - U) (Y - V) Z := by
  ext x; /-> x : Space  ⊢ TS.f ((tr !₂[U, V, 0]) (prim s a X Y Z)) x = TS.f (prim s a (X - U) (Y - V) Z) x -/ simp [prim_f h, den, sub_sub_eq_add_sub]

theorem prim_kin (h : OK s a Z) (h' : OK t b W) :
    kin (prim s a X Y Z) (prim t b U V W) = gT (s + t) a X Y Z b U V W := by
  have hp := add_pos h.1 h'.1
  --> hp : 0 < a + b
  rw [kin_eq, h.gto, h'.gto]
  --> ⊢ ∑ k, (∫ (x : Space), pd (unit k) (gto a !₂[X, Y, Z] ![0, 0, s]) x * pd (unit k) (gto b !₂[U, V, W] ![0, 0, t]) x) / 2 = gT (s + t) a X Y Z b U V W
  simp only [gto_slopes hp, gT, gS_eq, pre_eq hp, gK_eq, Fin.sum_univ_three, Fin.prod_univ_three, qm_slopes,
    qm_overlap, qm_product, Matrix.cons_val, Fin.reduceEq, if_true, if_false]
  generalize √(Real.pi / (a + b)) = r
  --> r : ℝ  ⊢ (long)
  generalize Real.exp (_ * (X - U) ^ 2) = e1
  --> e1 : ℝ  ⊢ (long)
  generalize Real.exp (_ * (Y - V) ^ 2) = e2
  --> e2 : ℝ  ⊢ (long)
  generalize Real.exp (_ * (Z - W) ^ 2) = e3
  --> e3 : ℝ  ⊢ (long)
  rcases h.2 with rfl | ⟨rfl, rfl⟩ <;> rcases h'.2 with rfl | ⟨rfl, rfl⟩ <;>
    simp [qm_expansion, mom, mid, sq3] <;> field_simp <;> ring

def lp (s : ℕ) (a X Y Z : ℝ) : Orb :=
  if h : 0 < a then (-2⁻¹ : ℝ) • TS.mk (lap (gto a !₂[X, Y, Z] ![0, 0, s])) (by fun_prop (disch := assumption)) else 0
theorem lp_ov (h : OK s a Z) (f : Orb) : ov (lp s a X Y Z) f = kin (prim s a X Y Z) f := by
  have ha := h.1
  --> ha : 0 < a
  have := f.trial
  --> this : Trial (TS.f f)
  rw [lp, dif_pos ha, map_smul, LinearMap.smul_apply, ov_eq, kin_eq, h.gto, f_mk]
  --> ⊢ -2⁻¹ • ∫ (x : Space), lap (gto a !₂[X, Y, Z] ![0, 0, s]) x * TS.f f x = ∑ k, (∫ (x : Space), pd (unit k) (gto a !₂[X, Y, Z] ![0, 0, s]) x * pd (unit k) (TS.f f) x) / 2
  have ht (k) : Trial (pd (unit k) (gto a !₂[X, Y, Z] ![0, 0, s])) := by fun_prop (disch := assumption)
  simp only [lap, sum_mul, fun k => by_parts (ht k).tempered f.trial (unit k)]
  --> ⊢ -2⁻¹ • ∫ (x : Space), ∑ i, pd (unit i) (pd (unit i) (gto a !₂[X, Y, Z] ![0, 0, s])) x * TS.f f x = ∑ x, (-∫ (x_1 : Space), pd (unit x) (pd (unit x) (gto a !₂[X, Y, Z] ![0, 0, s])) x_1 * TS.f f x_1) / 2
  rw [integral_finsetSum _ fun k _ => by have := ht k; fun_prop (disch := assumption), smul_eq_mul, mul_sum]
  --> ⊢ ∑ i, -2⁻¹ * ∫ (a_1 : Space), pd (unit i) … a_1 * TS.f f a_1 = …
  exact sum_congr rfl fun _ _ => by ring

def lp1 (a A : ℝ) (i : ℕ) (F : ℕ → ℝ) : ℝ := -2 * a * (2 * i + 1) * F i + 4 * a ^ 2 * F (i + 2)
theorem lp_f (h : OK s a Z) (x) : (lp s a X Y Z).f x = ∑ j : Fin 4, ![a * (3 + 2 * s), -2 * a ^ 2, -2 * a ^ 2, -2 * a ^ 2] j *
    gto a !₂[X, Y, Z] (![![0, 0, s], ![2, 0, s], ![0, 2, s], ![0, 0, s + 2]] j) x := by
  rw [lp, dif_pos h.1, f_smul, f_mk, lap_gto]
  --> ⊢ -2⁻¹ * (fun x => ∑ k, (↑(![0, 0, s] k) * (↑(![0, 0, s] k) - 1) * gto a !₂[X, Y, Z] (Function.update ![0, 0, s] k (![0, 0, s] k - 2)) x - 2 * a * (2 * ↑(![0, 0, s] k) + 1) * gto a !₂[X, Y, Z] ![0, 0, s] x + 4 * a ^ 2 * gto a !₂[X, Y, Z] (Function.update ![0, 0, s] k (![0, 0, s] k + 2)) x)) x = …
  rcases h.2 with rfl | ⟨rfl, rfl⟩ <;> simp [Fin.sum_univ_three, Fin.sum_univ_four, gto, Fin.prod_univ_three] <;> ring
theorem lp_den (h : OK s a Z) (x) : (lp s a X Y Z).f x =
    (a * (3 + 2 * s) - 2 * a ^ 2 * sq3 (x 0 - X) (x 1 - Y) (x 2 - Z)) * den s a X Y Z x := by
  rw [lp_f h, den_eq]
  --> ⊢ ∑ j, ![a * (3 + 2 * ↑s), -2 * a ^ 2, -2 * a ^ 2, -2 * a ^ 2] j * gto a !₂[X, Y, Z] (![![0, 0, s], ![2, 0, s], ![0, 2, s], ![0, 0, s + 2]] j) x = … * (fun x => x.ofLp 2 ^ s * Real.exp (-a * ‖x - !₂[X, Y, Z]‖ ^ 2)) x
  rcases h.2 with rfl | ⟨rfl, rfl⟩ <;> simp [Fin.sum_univ_four, gto, Fin.prod_univ_three, sq3] <;> ring
theorem lp_lp (h : OK s a Z) (h' : OK t b W) :
    ov (lp s a X Y Z) (lp t b U V W) = gTT (s + t) a X Y Z b U V W := by
  have hp := add_pos h.1 h'.1
  --> hp : 0 < a + b
  have ha := h.1; have hb := h'.1
  --> ha : 0 < a;  hb : 0 < b
  simp only [ov_eq, lp_f h, lp_f h']
  --> ⊢ ∫ (x : Space), (∑ j, ![a * (3 + 2 * ↑s), -2 * a ^ 2, -2 * a ^ 2, -2 * a ^ 2] j * gto a !₂[X, Y, Z] (![![0, 0, s], ![2, 0, s], ![0, 2, s], ![0, 0, s + 2]] j) x) * ∑ j, ![b * (3 + 2 * ↑t), -2 * b ^ 2, -2 * b ^ 2, -2 * b ^ 2] j * gto b !₂[U, V, W] (![![0, 0, t], ![2, 0, t], ![0, 2, t], ![0, 0, t + 2]] j) x = gTT (s + t) a X Y Z b U V W
  rw [integral_sum_mul_sum _ _ _ _ fun i _ j _ => by fun_prop (disch := assumption)]
  --> ⊢ ∑ i, ∑ j, (… i * ∫ (x : Space), gto a !₂[X, Y, Z] (… i) x * …) * ![b * (3 + 2 * ↑t), -2 * b ^ 2, -2 * b ^ 2, -2 * b ^ 2] j = gTT (s + t) a X Y Z b U V W
  simp only [gto_overlap hp, gTT, gS_eq, pre_eq hp, gK_eq, Fin.sum_univ_four, Fin.prod_univ_three,
    qm_overlap, qm_product, Matrix.cons_val]
  generalize √(Real.pi / (a + b)) = r
  --> r : ℝ  ⊢ (long)
  generalize Real.exp (_ * (X - U) ^ 2) = e1
  --> e1 : ℝ  ⊢ (long)
  generalize Real.exp (_ * (Y - V) ^ 2) = e2
  --> e2 : ℝ  ⊢ (long)
  generalize Real.exp (_ * (Z - W) ^ 2) = e3
  --> e3 : ℝ  ⊢ (long)
  rw [← neg_sub X U, ← neg_sub Y V]
  generalize X - U = dx; generalize Y - V = dy
  --> dx dy : ℝ  ⊢ (long)
  rcases h.2 with rfl | ⟨rfl, rfl⟩ <;> rcases h'.2 with rfl | ⟨rfl, rfl⟩ <;>
    simp [qm_expansion, mom, mid, sq3] <;> field_simp <;> ring

theorem OK.mul (h : OK s a Z) (hb : 0 ≤ b) : OK s (a + b) (mid a Z b 0) :=
  ⟨by linarith [h.1], h.2.imp id fun h => ⟨h.1, by simp [mid, h.2]⟩⟩

/-- A potential that is a sum of Gaussians in the plane. -/
def gpot (K : ℕ) (c b U V : ℕ → ℝ) (x : Space) : ℝ := ∑ k ∈ range K, c k * den 0 (b k) (U k) (V k) 0 x
section
variable {K : ℕ} {vc vb vX vY : ℕ → ℝ} (hv : ∀ k < K, 0 ≤ vb k)
include hv
theorem gpot_weight : Weight (gpot K vc vb vX vY) :=
  Weight.sum _ fun k hk => by have := den_weight (X := vX k) (Y := vY k) (Z := 0) (hv k (mem_range.1 hk)); /-> this : Weight (den 0 (vb k) (vX k) (vY k) 0)  ⊢ Weight fun x => vc k * den 0 (vb k) (vX k) (vY k) 0 x -/ fun_prop
omit hv in
theorem gpot_rz (x) : gpot K vc vb vX vY (rz x) = gpot K vc vb vX vY x := by simp [gpot, den, sq3]
theorem gpot_den (ha : 0 < a) (hk : k ≤ 4) : ∫ x, den k a X Y Z x * gpot K vc vb vX vY x =
    ∑ j ∈ range K, vc j * gS k a X Y Z (vb j) (vX j) (vY j) 0 := by
  have hp (j) (hj : j < K) : 0 < a + vb j := by linarith [hv j hj]
  simp only [gpot, mul_sum, mul_left_comm (den k _ _ _ _ _)]
  --> ⊢ ∫ (x : Space), ∑ x_1 ∈ range K, vc x_1 * (den k a X Y Z x * den 0 (vb x_1) (vX x_1) (vY x_1) 0 x) = …
  rw [integral_finsetSum _ fun j hj => by
    --> j : ℕ;  hj : j ∈ range K
    --> ⊢ Integrable (fun x => vc j * (den k a X Y Z x * den 0 (vb j) (vX j) (vY j) 0 x)) volume
    simp only [den_mul (hp j (mem_range.1 hj))]; /-> ⊢ Integrable (fun x => vc j * (gK a X Y Z (vb j) (vX j) (vY j) 0 * den (k + 0) (a + vb j) (mid a X (vb j) (vX j)) (mid a Y (vb j) (vY j)) (mid a Z (vb j) 0) x)) volume -/ exact ((den_trial (hp j (mem_range.1 hj))).integrable.const_mul _).const_mul _]
  --> ⊢ ∑ i ∈ range K, ∫ (a_1 : Space), vc i * (den k a X Y Z a_1 * den 0 (vb i) (vX i) (vY i) 0 a_1) = …
  exact sc fun j hj => by rw [integral_const_mul, den_ov (hp j hj) (by omega)]; /-> j : ℕ;  hj : j < K  ⊢ vc j * gS (k + 0) a X Y Z (vb j) (vX j) (vY j) 0 = vc j * gS k a X Y Z (vb j) (vX j) (vY j) 0 -/ rfl
def vp (K : ℕ) (vc vb vX vY : ℕ → ℝ) (s : ℕ) (a X Y Z : ℝ) : Orb :=
  comb K (fun k => vc k * gK a X Y Z (vb k) (vX k) (vY k) 0) fun k =>
    prim s (a + vb k) (mid a X (vb k) (vX k)) (mid a Y (vb k) (vY k)) (mid a Z (vb k) 0)
theorem vp_f (ha : 0 < a) (x) : (vp K vc vb vX vY s a X Y Z).f x = den s a X Y Z x * gpot K vc vb vX vY x := by
  simp only [vp, comb, f_sum, f_smul, gpot, mul_sum]
  --> ⊢ ∑ i ∈ range K, vc i * gK a X Y Z (vb i) (vX i) (vY i) 0 * TS.f (prim s (a + vb i) (mid a X (vb i) (vX i)) (mid a Y (vb i) (vY i)) (mid a Z (vb i) 0)) x = ∑ i ∈ range K, den s a X Y Z x * (vc i * den 0 (vb i) (vX i) (vY i) 0 x)
  refine sc fun j hj => ?_
  --> j : ℕ;  hj : j < K
  --> ⊢ vc j * gK a X Y Z (vb j) (vX j) (vY j) 0 * TS.f (prim s (a + vb j) (mid a X (vb j) (vX j)) (mid a Y (vb j) (vY j)) (mid a Z (vb j) 0)) x = den s a X Y Z x * (vc j * den 0 (vb j) (vX j) (vY j) 0 x)
  have hp : 0 < a + vb j := by linarith [hv j hj]
  rw [prim_f hp, mul_left_comm, den_mul hp, mul_assoc]; /-> ⊢ vc j * (gK a X Y Z (vb j) (vX j) (vY j) 0 * den s (a + vb j) (mid a X (vb j) (vX j)) (mid a Y (vb j) (vY j)) (mid a Z (vb j) 0) x) = vc j * (gK a X Y Z (vb j) (vX j) (vY j) 0 * den (s + 0) (a + vb j) (mid a X (vb j) (vX j)) (mid a Y (vb j) (vY j)) (mid a Z (vb j) 0) x) -/ rfl
theorem vp_ov (ha : 0 < a) (f) : ov (vp K vc vb vX vY s a X Y Z) f = pot (gpot K vc vb vX vY) (prim s a X Y Z) f := by
  rw [ov_eq, pot_eq _ _ (gpot_weight hv)]; congr 1; ext x; rw [vp_f hv ha, prim_f ha]; /-> x : Space  ⊢ den s a X Y Z x * gpot K vc vb vX vY x * f.f x = gpot K vc vb vX vY x * (den s a X Y Z x * f.f x) -/ ring
theorem prim_pot (h : OK s a Z) (h' : OK t b W) : pot (gpot K vc vb vX vY) (prim s a X Y Z) (prim t b U V W) =
    gK a X Y Z b U V W * ∑ j ∈ range K, vc j * gS (s + t) (a + b) (mid a X b U) (mid a Y b V) (mid a Z b W) (vb j) (vX j) (vY j) 0 := by
  rw [pot_eq _ _ (gpot_weight hv), ← gpot_den hv (add_pos h.1 h'.1) (by linarith [h.le, h'.le]), ← integral_const_mul]
  --> ⊢ ∫ (x : Space), gpot K vc vb vX vY x * (TS.f (prim s a X Y Z) x * TS.f (prim t b U V W) x) = ∫ (a_1 : Space), gK a X Y Z b U V W * (den (s + t) (a + b) (mid a X b U) (mid a Y b V) (mid a Z b W) a_1 * gpot K vc vb vX vY a_1)
  congr 1; ext x; rw [prim_f h.1, prim_f h'.1, den_mul (add_pos h.1 h'.1)]; /-> x : Space  ⊢ gpot K vc vb vX vY x * (gK a X Y Z b U V W * den (s + t) (a + b) (mid a X b U) (mid a Y b V) (mid a Z b W) x) = gK a X Y Z b U V W * (den (s + t) (a + b) (mid a X b U) (mid a Y b V) (mid a Z b W) x * gpot K vc vb vX vY x) -/ ring
theorem vp_vp (h : OK s a Z) (h' : OK t b W) : ov (vp K vc vb vX vY s a X Y Z) (vp K vc vb vX vY t b U V W) =
    gK a X Y Z b U V W * ∑ k ∈ range K, ∑ l ∈ range (k + 1),
      ((if l = k then vc l else 2 * vc l) * vc k * gK (vb k) (vX k) (vY k) 0 (vb l) (vX l) (vY l) 0) *
      gS (s + t) (a + b) (mid a X b U) (mid a Y b V) (mid a Z b W) (vb k + vb l)
        (mid (vb k) (vX k) (vb l) (vX l)) (mid (vb k) (vY k) (vb l) (vY l)) 0 := by
  have hp := add_pos h.1 h'.1
  --> hp : 0 < a + b
  have hv' (k) (hk : k < K) (l) (hl : l < k + 1) : 0 ≤ vb k + vb l := add_nonneg (hv k hk) (hv l (by omega))
  have sqr (F : ℕ → ℝ) (n) : (∑ k ∈ range n, F k) * ∑ k ∈ range n, F k =
      ∑ k ∈ range n, ∑ l ∈ range (k + 1), (if l = k then 1 else 2) * (F k * F l) := by
    induction n with
    --> ⊢ (∑ k ∈ range 0, F k) * ∑ k ∈ range 0, F k = ∑ k ∈ range 0, …
    | zero => simp
    | succ n ih =>
      --> ih : (∑ k ∈ range n, F k) * ∑ k ∈ range n, F k = ∑ k ∈ range n, ∑ l ∈ range (k + 1), (if l = k then 1 else 2) * (F k * F l)
      --> ⊢ (∑ k ∈ range (n + 1), F k) * ∑ k ∈ range (n + 1), F k = ∑ k ∈ range (n + 1), …
      rw [sum_range_succ, sum_range_succ _ n, ← ih, sum_range_succ _ n,
        sc (f := fun l => (if l = n then 1 else 2) * (F n * F l)) (g := fun l => 2 * (F n * F l)) fun l hl => by simp [hl.ne]]
      --> ⊢ (∑ x ∈ range n, F x + F n) * (∑ x ∈ range n, F x + F n) = (∑ k ∈ range n, F k) * ∑ k ∈ range n, F k + (∑ i ∈ range n, 2 * (F n * F i) + (if n = n then 1 else 2) * (F n * F n))
      simp only [← mul_sum, if_true]; /-> ⊢ … = (∑ x ∈ range n, F x) * ∑ x ∈ range n, F x + (2 * (F n * ∑ x ∈ range n, F x) + 1 * (F n * F n)) -/ ring
  rw [← sc fun k hk => gpot_den (hv' k hk) hp (by linarith [h.le, h'.le]), ← integral_finsetSum, ← integral_const_mul, ov_eq]
  · congr 1; ext x
    --> x : Space
    --> ⊢ TS.f (vp K vc vb vX vY s a X Y Z) x * TS.f (vp K vc vb vX vY t b U V W) x = gK a X Y Z b U V W * ∑ i ∈ range K, den (s + t) (a + b) (mid a X b U) (mid a Y b V) (mid a Z b W) x * gpot (i + 1) (fun l => (if l = i then vc l else 2 * vc l) * vc i * gK (vb i) (vX i) (vY i) 0 (vb l) (vX l) (vY l) 0) (fun k => vb i + vb k) (fun l => mid (vb i) (vX i) (vb l) (vX l)) (fun l => mid (vb i) (vY i) (vb l) (vY l)) x
    rw [vp_f hv h.1, vp_f hv h'.1, mul_mul_mul_comm, den_mul hp, ← mul_sum, mul_assoc, gpot, sqr]
    --> ⊢ gK a X Y Z b U V W * (… * ∑ k ∈ range K, ∑ l ∈ range (k + 1), (if l = k then 1 else 2) * (vc k * den 0 (vb k) (vX k) (vY k) 0 x * (vc l * den 0 (vb l) (vX l) (vY l) 0 x))) = gK a X Y Z b U V W * (den (s + t) (a + b) (mid a X b U) (mid a Y b V) (mid a Z b W) x * ∑ i ∈ range K, …)
    congr 2; refine sc fun k hk => sc fun l hl => ?_
    --> k : ℕ;  hk : k < K;  l : ℕ;  hl : l < k + 1
    --> ⊢ … = (fun l => (if l = k then vc l else 2 * vc l) * vc k * gK (vb k) (vX k) (vY k) 0 (vb l) (vX l) (vY l) 0) l * den 0 ((fun k_1 => vb k + vb k_1) l) ((fun l => mid (vb k) (vX k) (vb l) (vX l)) l) ((fun l => mid (vb k) (vY k) (vb l) (vY l)) l) 0 x
    rw [mul_mul_mul_comm]
    --> ⊢ (if l = k then 1 else 2) * (vc k * vc l * (den 0 (vb k) (vX k) (vY k) 0 x * den 0 (vb l) (vX l) (vY l) 0 x)) = …
    rcases (hv' k hk l hl).eq_or_lt with e | e
    --> e : 0 = vb k + vb l
    · have e1 : vb k = 0 := by linarith [hv k hk, hv l (by omega)]
      have e2 : vb l = 0 := by linarith
      simp [den, gK, e1, e2]; /-> ⊢ (if l = k then vc k * vc l else 2 * (vc k * vc l)) = if l = k then vc l * vc k else 2 * vc l * vc k -/ split_ifs <;> ring
    --> e : 0 < vb k + vb l
    · rw [den_mul e, show mid (vb k) 0 (vb l) 0 = 0 by simp [mid]]; dsimp only; /-> ⊢ (if l = k then 1 else 2) * (vc k * vc l * (… * den (0 + 0) (vb k + vb l) (mid (vb k) (vX k) (vb l) (vX l)) (mid (vb k) (vY k) (vb l) (vY l)) 0 x)) = (if l = k then vc l else 2 * vc l) * vc k * gK (vb k) (vX k) (vY k) 0 (vb l) (vX l) (vY l) 0 * den 0 (vb k + vb l) (mid (vb k) (vX k) (vb l) (vX l)) (mid (vb k) (vY k) (vb l) (vY l)) 0 x -/ split_ifs <;> ring
  --> ⊢ ∀ i ∈ range K, Integrable (fun x => den (s + t) (a + b) (mid a X b U) (mid a Y b V) (mid a Z b W) x * gpot (i + 1) (fun l => (if l = i then vc l else 2 * vc l) * vc i * gK (vb i) (vX i) (vY i) 0 (vb l) (vX l) (vY l) 0) (fun k => vb i + vb k) (fun l => mid (vb i) (vX i) (vb l) (vX l)) (fun l => mid (vb i) (vY i) (vb l) (vY l)) x) volume
  · intro k hk
    --> k : ℕ;  hk : k ∈ range K
    --> ⊢ Integrable (fun x => … * gpot (k + 1) (fun l => (if l = k then vc l else 2 * vc l) * vc k * gK (vb k) (vX k) (vY k) 0 (vb l) (vX l) (vY l) 0) (fun k_1 => vb k + vb k_1) (fun l => mid (vb k) (vX k) (vb l) (vX l)) (fun l => mid (vb k) (vY k) (vb l) (vY l)) x) volume
    exact (fun (f g : Space → ℝ) (hf : Trial f) (hg : Weight g) => (by fun_prop : Integrable fun x => f x * g x)) _ _
      (den_trial hp) (gpot_weight (hv' k (mem_range.1 hk)))
end
end HN
end
end

-- Module Heat
section
noncomputable section
namespace HN
open QM Finset Numerics Filter Topology

theorem ftc0 {F φ : ℝ → ℝ} {T : ℝ} (hT : 0 ≤ T) (hF : ∀ t ≥ 0, HasDerivAt F (-φ t / 2) t)
    (hφ : ∀ t ≥ 0, ContinuousAt φ t) : IntegrableOn φ (Set.Ioc 0 T) ∧ ∫ t in Set.Ioc 0 T, φ t = 2 * (F 0 - F T) := by
  have i : IntervalIntegrable φ volume 0 T :=
    ContinuousOn.intervalIntegrable_of_Icc hT fun t ht => (hφ t ht.1).continuousWithinAt
  refine ⟨i.1, ?_⟩
  --> ⊢ ∫ (t : ℝ) in Set.Ioc 0 T, φ t = 2 * (F 0 - F T)
  rw [← intervalIntegral.integral_of_le hT, intervalIntegral.integral_eq_sub_of_hasDerivAt (f := fun t => -2 * F t) _ i]
  --> ⊢ -2 * F T - -2 * F 0 = 2 * (F 0 - F T)
  · ring
  --> ⊢ ∀ x ∈ Set.uIcc 0 T, HasDerivAt (fun t => -2 * F t) (φ x) x
  · intro t ht; rw [Set.uIcc_of_le hT] at ht
    --> t : ℝ;  ht : t ∈ Set.Icc 0 T  ⊢ HasDerivAt (fun t => -2 * F t) (φ t) t
    exact ((hF t ht.1).const_mul _).congr_deriv (by ring)

theorem heat_abs (ρ : ℝ → Orb) (f : Orb) (S k D : ℝ → ℝ)
    (h1 : ∀ t ≥ 0, ∀ u ≥ 0, ov (ρ t) (ρ u) = S (t + u) ∧ kin (ρ t) (ρ u) = k (t + u))
    (hS : ∀ t ≥ 0, HasDerivAt S (-k t / 2) t) (hk : ∀ t ≥ 0, ContinuousAt k t)
    (hD : ∀ t ≥ 0, HasDerivAt D (-S t / 2) t) (lS : Tendsto S atTop (𝓝 0)) (lD : Tendsto D atTop (𝓝 0))
    (hF : ∀ t ≥ 0, HasDerivAt (fun t => ov (ρ t) f) (-kin (ρ t) f / 2) t)
    (hφ : ∀ t ≥ 0, ContinuousAt (fun t => kin (ρ t) f) t) : 2 * ov (ρ 0) f - D 0 ≤ kin f f := by
  have step (T : ℝ) (hT : 0 < T) : 2 * (ov (ρ 0) f - ov (ρ T) f) - (D 0 - 2 * D T + D (T + T)) ≤ kin f f := by
    let c (t : ℝ) := max 0 (min t T)
    have c0 (t) : 0 ≤ c t := le_max_left _ _
    have cc : Continuous c := by fun_prop
    have ci (t) (ht : t ∈ Set.Icc 0 T) : c t = t := by simp [c, ht.1, ht.2]
    have cm (t) : c t ∈ Set.Icc 0 T := ⟨c0 t, by simp [c, hT.le]⟩
    let v (t : ℝ) := ρ (c t) - (2 / T) • f
    have e (t u) : kin (v t) (v u) = k (c t + c u) - 2 / T * kin (ρ (c u)) f + (4 / T ^ 2 * kin f f - 2 / T * kin (ρ (c t)) f) := by
      simp only [v, map_sub, map_smul, LinearMap.sub_apply, LinearMap.smul_apply, smul_eq_mul,
        (h1 _ (c0 t) _ (c0 u)).2, kin_comm f (ρ _)]; /-> ⊢ … - 2 / T * ((kin (ρ (c t))) f - 2 / T * (kin f) f) = k (c t + c u) - 2 / T * (kin (ρ (c u))) f + … -/ ring
    have pk : PosKernel fun t u => kin (v t) (v u) := ⟨fun _ _ => kin_comm _ _, fun n a x => by
      --> n : ℕ;  a x : Fin n → ℝ  ⊢ 0 ≤ ∑ i, ∑ j, a i * (kin (v (x i))) (v (x j)) * a j
      refine (kin_nonneg (∑ i, a i • v (x i))).trans_eq ?_
      --> ⊢ (kin (∑ i, a i • v (x i))) (∑ i, a i • v (x i)) = ∑ i, ∑ j, a i * (kin (v (x i))) (v (x j)) * a j
      simp only [map_sum, map_smul, LinearMap.sum_apply, LinearMap.smul_apply, smul_eq_mul, mul_sum]
      --> ⊢ ∑ x_1, ∑ i, a x_1 * (a i * (kin (v (x i))) (v (x x_1))) = ∑ i, ∑ j, a i * (kin (v (x i))) (v (x j)) * a j
      exact sum_congr rfl fun i _ => sum_congr rfl fun j _ => by rw [kin_comm]; /-> i : Fin n;  x✝¹ : i ∈ univ;  j : Fin n;  x✝ : j ∈ univ  ⊢ a i * (a j * (kin (v (x i))) (v (x j))) = a i * (kin (v (x i))) (v (x j)) * a j -/ ring⟩
    have φc : Continuous fun t => kin (ρ (c t)) f :=
      continuous_iff_continuousAt.2 fun t => (hφ _ (c0 t)).comp cc.continuousAt
    have kc : Continuous fun p : ℝ × ℝ => k (c p.1 + c p.2) := continuous_iff_continuousAt.2 fun p =>
      ContinuousAt.comp (g := k) (hk _ (add_nonneg (c0 _) (c0 _))) (by fun_prop)
    have Kc : Continuous fun p : ℝ × ℝ => kin (v p.1) (v p.2) := by
      simp only [e]
      --> ⊢ Continuous fun p => k (c p.1 + c p.2) - 2 / T * (kin (ρ (c p.2))) f + (4 / T ^ 2 * (kin f) f - 2 / T * (kin (ρ (c p.1))) f)
      exact (kc.sub (continuous_const.mul (φc.comp continuous_snd))).add (continuous_const.sub (continuous_const.mul (φc.comp continuous_fst)))
    obtain ⟨C, hC⟩ := ((isCompact_Icc (a := 0) (b := T)).prod (isCompact_Icc (a := 0) (b := T))).exists_bound_of_continuousOn Kc.continuousOn
    --> C : ℝ;  hC : ∀ x ∈ Set.Icc 0 T ×ˢ Set.Icc 0 T, ‖(kin (v x.1)) (v x.2)‖ ≤ C
    have ic (a : ℝ) : IntegrableOn (fun _ : ℝ => a) (Set.Ioc 0 T) := by simp
    --> ic : ∀ (a : ℝ), IntegrableOn (fun x => a) (Set.Ioc 0 T) volume
    have pos := pk.integral_nonneg (m := volume.restrict (Set.Ioc 0 T)) (C := C) Kc.measurable
      (fun t u => by simpa only [v, ci _ (cm t), ci _ (cm u), Real.norm_eq_abs] using hC (c t, c u) ⟨cm t, cm u⟩) (ic 1)
    --> pos : 0 ≤ ∫ (y : ℝ) in Set.Ioc 0 T, 1 * ∫ (z : ℝ) in Set.Ioc 0 T, (kin (v y)) (v z) * 1
    obtain ⟨iφ, vφ⟩ := ftc0 hT.le hF hφ
    --> iφ : IntegrableOn (fun t => (kin (ρ t)) f) (Set.Ioc 0 T) volume
    --> vφ : ∫ (t : ℝ) in Set.Ioc 0 T, (kin (ρ t)) f = 2 * ((ov (ρ 0)) f - (ov (ρ T)) f)
    have inn (t) (ht : t ∈ Set.Ioc 0 T) : 1 * ∫ u in Set.Ioc 0 T, kin (v t) (v u) * 1 =
        2 * (S t - S (t + T) - kin (ρ t) f) + (4 / T * kin f f - 4 / T * (ov (ρ 0) f - ov (ρ T) f)) := by
      obtain ⟨ik, vk⟩ := ftc0 (F := fun u => S (t + u)) (φ := fun u => k (t + u)) hT.le
        (fun u hu => (hS _ (add_nonneg ht.1.le hu)).comp_const_add t u)
        fun u hu => (hk _ (add_nonneg ht.1.le hu)).comp (by fun_prop)
      --> ik : IntegrableOn (fun u => k (t + u)) (Set.Ioc 0 T) volume
      --> vk : ∫ (t_1 : ℝ) in Set.Ioc 0 T, k (t + t_1) = 2 * (S (t + 0) - S (t + T))
      rw [setIntegral_congr_fun measurableSet_Ioc fun u hu => by rw [mul_one, e, ci u ⟨hu.1.le, hu.2⟩, ci t ⟨ht.1.le, ht.2⟩],
        integral_add (by exact ik.sub (iφ.const_mul _)) (ic _), integral_sub ik (iφ.const_mul _), integral_const_mul, vk, vφ]
      --> ⊢ 1 * (2 * (S (t + 0) - S (t + T)) - 2 / T * (2 * ((ov (ρ 0)) f - (ov (ρ T)) f)) + ∫ (a : ℝ) in Set.Ioc 0 T, 4 / T ^ 2 * (kin f) f - 2 / T * (kin (ρ t)) f) = …
      simp [hT.le]; field_simp; /-> ⊢ 2 * (T * (S t - S (t + T)) - 2 * ((ov (ρ 0)) f - (ov (ρ T)) f)) + (4 * (kin f) f - 2 * T * (kin (ρ t)) f) = 2 * T * (S t - S (t + T) - (kin (ρ t)) f) + 4 * ((kin f) f - ((ov (ρ 0)) f - (ov (ρ T)) f)) -/ ring
    obtain ⟨iS, vS⟩ := ftc0 (F := fun t => D t - D (t + T) - ov (ρ t) f) (φ := fun t => S t - S (t + T) - kin (ρ t) f) hT.le
      (fun t ht => (((hD t ht).sub ((hD _ (add_nonneg ht hT.le)).comp_add_const t T)).sub (hF t ht)).congr_deriv (by ring))
      fun t ht => ((hS t ht).continuousAt.sub ((hS _ (add_nonneg ht hT.le)).comp_add_const t T).continuousAt).sub (hφ t ht)
    --> iS : IntegrableOn (fun t => S t - S (t + T) - (kin (ρ t)) f) (Set.Ioc 0 T) volume
    --> vS : ∫ (t : ℝ) in Set.Ioc 0 T, S t - S (t + T) - (kin (ρ t)) f = 2 * (D 0 - D (0 + T) - (ov (ρ 0)) f - (D T - D (T + T) - (ov (ρ T)) f))
    rw [setIntegral_congr_fun measurableSet_Ioc inn, integral_add (iS.const_mul _) (ic _), integral_const_mul, vS] at pos
    --> pos : 0 ≤ 2 * (2 * (D 0 - D (0 + T) - (ov (ρ 0)) f - (D T - D (T + T) - (ov (ρ T)) f))) + ∫ (a : ℝ) in Set.Ioc 0 T, 4 / T * (kin f) f - 4 / T * ((ov (ρ 0)) f - (ov (ρ T)) f)
    simp only [setIntegral_const, Real.volume_real_Ioc_of_le hT.le, sub_zero, smul_eq_mul, zero_add] at pos
    --> pos : 0 ≤ 2 * (2 * (D 0 - D T - (ov (ρ 0)) f - (D T - D (T + T) - (ov (ρ T)) f))) + T * (4 / T * (kin f) f - …)
    rw [← mul_sub (4 / T), ← mul_assoc T, mul_div_cancel₀ _ hT.ne'] at pos
    --> pos : 0 ≤ … + 4 * ((kin f) f - ((ov (ρ 0)) f - (ov (ρ T)) f))
    linarith
  have tt : Tendsto (fun T : ℝ => T + T) atTop atTop := tendsto_id.atTop_add_atTop tendsto_id
  have lF : Tendsto (fun T => ov (ρ T) f) atTop (𝓝 0) := by
    refine squeeze_zero_norm' ?_ (by simpa using ((lS.comp tt).mul_const (ov f f)).sqrt)
    --> ⊢ ∀ᶠ (n : ℝ) in atTop, ‖(ov (ρ n)) f‖ ≤ √(S (n + n) * (ov f) f)
    filter_upwards [eventually_ge_atTop 0] with T hT
    --> T : ℝ;  hT : 0 ≤ T  ⊢ ‖(ov (ρ T)) f‖ ≤ √(S (T + T) * (ov f) f)
    refine Real.abs_le_sqrt ?_
    --> ⊢ (ov (ρ T)) f ^ 2 ≤ S (T + T) * (ov f) f
    rw [← (h1 T hT T hT).1]
    --> ⊢ (ov (ρ T)) f ^ 2 ≤ (ov (ρ T)) (ρ T) * (ov f) f
    simpa only [ov_eq, sq] using cauchy_schwarz (ρ T).trial.memLp f.trial.memLp
  simpa using le_of_tendsto (((lF.const_sub (ov (ρ 0) f)).const_mul 2).sub (((lD.const_mul 2).const_sub (D 0)).add (lD.comp tt)))
    ((eventually_gt_atTop 0).mono step)

variable {s t : ℕ} {a b w w' X Y Z U V W : ℝ}
def amp (n : ℕ) (w : ℝ) : ℝ := (w⁻¹) ^ n * (w⁻¹ * √w⁻¹)
def hS (n : ℕ) (d w : ℝ) : ℝ := amp n w * Real.exp (-w⁻¹ * d)
def hk (n : ℕ) (d w : ℝ) : ℝ := hS n d w * w⁻¹ * (3 + 2 * n - 2 * w⁻¹ * d)
def hD (n : ℕ) (d w : ℝ) : ℝ := (w⁻¹) ^ n * √w⁻¹ * boys n (w⁻¹ * d)
theorem sqinv_deriv (hw : 0 < w) : HasDerivAt (fun w : ℝ => √w⁻¹) (-√w⁻¹ / (2 * w)) w := by
  refine ((hasDerivAt_inv hw.ne').sqrt (by positivity)).congr_deriv ?_
  --> ⊢ -(w ^ 2)⁻¹ / (2 * √w⁻¹) = -√w⁻¹ / (2 * w)
  have h : √w⁻¹ ^ 2 = w⁻¹ := Real.sq_sqrt (by positivity)
  have : 0 < √w⁻¹ := by positivity
  generalize √w⁻¹ = r at *
  --> r : ℝ;  h : r ^ 2 = w⁻¹;  this : 0 < r  ⊢ -(w ^ 2)⁻¹ / (2 * r) = -r / (2 * w)
  field_simp; rw [h]; /-> ⊢ -1 = -(w * w⁻¹) -/ field_simp
theorem hS_deriv (hs : s ≤ 1) (d) (hw : 0 < w) : HasDerivAt (hS s d) (-hk s d w / 2) w := by
  have i := hasDerivAt_inv hw.ne'
  --> i : HasDerivAt (fun y => y⁻¹) (-(w ^ 2)⁻¹) w
  refine (((i.fun_pow s).fun_mul (i.fun_mul (sqinv_deriv hw))).fun_mul (i.fun_neg.mul_const d).exp).congr_deriv ?_
  --> ⊢ (↑s * w⁻¹ ^ (s - 1) * -(w ^ 2)⁻¹ * (w⁻¹ * √w⁻¹) + w⁻¹ ^ s * (-(w ^ 2)⁻¹ * √w⁻¹ + w⁻¹ * (-√w⁻¹ / (2 * w)))) * Real.exp (-w⁻¹ * d) + w⁻¹ ^ s * (w⁻¹ * √w⁻¹) * (Real.exp (-w⁻¹ * d) * (- -(w ^ 2)⁻¹ * d)) = -hk s d w / 2
  simp only [hk, hS, amp]; generalize √w⁻¹ = r; generalize Real.exp _ = e
  --> r e : ℝ
  --> ⊢ (↑s * w⁻¹ ^ (s - 1) * -(w ^ 2)⁻¹ * (w⁻¹ * r) + w⁻¹ ^ s * (-(w ^ 2)⁻¹ * r + w⁻¹ * (-r / (2 * w)))) * e + w⁻¹ ^ s * (w⁻¹ * r) * (e * (- -(w ^ 2)⁻¹ * d)) = -(w⁻¹ ^ s * (w⁻¹ * r) * e * w⁻¹ * (3 + 2 * ↑s - 2 * w⁻¹ * d)) / 2
  interval_cases s <;> simp <;> field_simp <;> ring
theorem hD_deriv (hs : s ≤ 1) (d) (hw : 0 < w) : HasDerivAt (hD s d) (-hS s d w / 2) w := by
  have i := hasDerivAt_inv hw.ne'
  --> i : HasDerivAt (fun y => y⁻¹) (-(w ^ 2)⁻¹) w
  refine (((i.fun_pow s).fun_mul (sqinv_deriv hw)).fun_mul ((Mesh.hasDerivAt_boys s _).comp w (i.mul_const d))).congr_deriv ?_
  --> ⊢ (↑s * w⁻¹ ^ (s - 1) * -(w ^ 2)⁻¹ * √w⁻¹ + w⁻¹ ^ s * (-√w⁻¹ / (2 * w))) * (boys s ∘ fun y => y⁻¹ * d) w + w⁻¹ ^ s * √w⁻¹ * (-boys (s + 1) (w⁻¹ * d) * (-(w ^ 2)⁻¹ * d)) = -hS s d w / 2
  simp only [hS, amp, Function.comp]
  --> ⊢ … * boys s (w⁻¹ * d) + … = -(w⁻¹ ^ s * (w⁻¹ * √w⁻¹) * Real.exp (-w⁻¹ * d)) / 2
  rw [neg_mul w⁻¹ d, eq_sub_of_add_eq' (boys_succ s (w⁻¹ * d)).symm]
  --> ⊢ … = -(w⁻¹ ^ s * (w⁻¹ * √w⁻¹) * ((2 * ↑s + 1) * boys s (w⁻¹ * d) - 2 * (w⁻¹ * d) * boys (s + 1) (w⁻¹ * d))) / 2
  generalize √w⁻¹ = r; generalize boys (s + 1) _ = e; generalize boys s _ = e'
  --> r e e' : ℝ
  --> ⊢ (↑s * w⁻¹ ^ (s - 1) * -(w ^ 2)⁻¹ * r + w⁻¹ ^ s * (-r / (2 * w))) * e' + w⁻¹ ^ s * r * (-e * (-(w ^ 2)⁻¹ * d)) = -(w⁻¹ ^ s * (w⁻¹ * r) * ((2 * ↑s + 1) * e' - 2 * (w⁻¹ * d) * e)) / 2
  interval_cases s <;> simp <;> field_simp <;> ring
theorem hk_cont (d) (hw : 0 < w) : ContinuousAt (hk s d) w := by
  unfold hk hS amp; /-> ⊢ ContinuousAt (fun w => w⁻¹ ^ s * (w⁻¹ * √w⁻¹) * Real.exp (-w⁻¹ * d) * w⁻¹ * (3 + 2 * ↑s - 2 * w⁻¹ * d)) w -/ fun_prop (disch := exact hw.ne')
def hp (s : ℕ) (X Y Z w : ℝ) : Orb := amp s w • prim s w⁻¹ X Y Z
theorem OK.inv (h : OK s a Z) (hw : 0 < w) : OK s w⁻¹ Z := ⟨by positivity, h.2⟩
theorem pre_amp (hw : 0 < w) (hw' : 0 < w') : pre (w⁻¹ + w'⁻¹) = pre 1 * amp 0 (w + w') / (amp 0 w * amp 0 w') := by
  have e : Real.pi / (w⁻¹ + w'⁻¹) = Real.pi * (w + w')⁻¹ / (w⁻¹ * w'⁻¹) := by field_simp; /-> ⊢ w + w' = w' + w -/ ring
  simp only [pre, amp, e, pow_zero, div_one]
  --> ⊢ Real.pi * (w + w')⁻¹ / (w⁻¹ * w'⁻¹) * √(Real.pi * (w + w')⁻¹ / (w⁻¹ * w'⁻¹)) = Real.pi * √Real.pi * (1 * ((w + w')⁻¹ * √(w + w')⁻¹)) / (1 * (w⁻¹ * √w⁻¹) * (1 * (w'⁻¹ * √w'⁻¹)))
  rw [Real.sqrt_div (by positivity), Real.sqrt_mul Real.pi_pos.le, Real.sqrt_mul (by positivity)]; /-> ⊢ Real.pi * (w + w')⁻¹ / (w⁻¹ * w'⁻¹) * (√Real.pi * √(w + w')⁻¹ / (√w⁻¹ * √w'⁻¹)) = … -/ ring
theorem red_inv (hw : 0 < w) (hw' : 0 < w') : w⁻¹ * w'⁻¹ / (w⁻¹ + w'⁻¹) = (w + w')⁻¹ := by field_simp; ring
theorem hp_ov (h : OK s a Z) (h' : OK t b W) (hw : 0 < w) (hw' : 0 < w') :
    ov (hp s X Y Z w) (hp t U V W w') = pre 1 * gC s a Z t b W * hS (max s t) (sq3 (X - U) (Y - V) (Z - W)) (w + w') ∧
    kin (hp s X Y Z w) (hp t U V W w') = pre 1 * gC s a Z t b W * hk (max s t) (sq3 (X - U) (Y - V) (Z - W)) (w + w') := by
  simp only [hp, map_smul, LinearMap.smul_apply, smul_eq_mul, prim_ov (h.inv hw) (h'.inv hw'), prim_kin (h.inv hw) (h'.inv hw'),
    gT, gS_eq, gK, red_inv hw hw', pre_amp hw hw', hk, hS, amp]
  have : 0 < √w⁻¹ := by positivity
  have : 0 < √w'⁻¹ := by positivity
  generalize √w⁻¹ = r at *; generalize √w'⁻¹ = r' at *; generalize √(w + w')⁻¹ = r''
  --> r : ℝ;  this✝ : 0 < r;  r' : ℝ;  this : 0 < r';  r'' : ℝ  ⊢ (long)
  generalize Real.exp _ = e; generalize sq3 _ _ _ = d
  --> e d : ℝ  ⊢ (long)
  rcases h.2 with rfl | ⟨rfl, rfl⟩ <;> rcases h'.2 with rfl | ⟨rfl, rfl⟩ <;> constructor <;>
    simp only [mom, mid, gC] <;> norm_num [-mul_eq_mul_right_iff, -mul_eq_mul_left_iff] <;> field_simp <;> ring

theorem hp_deriv (h : OK s a Z) (hw : 0 < w) {f : Orb} (hf : Test f.f) :
    HasDerivAt (fun w => ov (hp s X Y Z w) f) (-kin (hp s X Y Z w) f / 2) w ∧
      ContinuousAt (fun w => kin (hp s X Y Z w) f) w := by
  let d (x : Space) := sq3 (x 0 - X) (x 1 - Y) (x 2 - Z)
  let g (x : Space) := x 2 ^ s * f.f x
  have gi : Integrable g := by have := f.trial; simp only [g]; /-> this : Trial (TS.f f)  ⊢ Integrable (fun x => x.ofLp 2 ^ s * TS.f f x) volume -/ fun_prop
  have gc : Continuous g := by have := hf.smooth.continuous; simp only [g]; /-> this : Continuous (TS.f f)  ⊢ Continuous fun x => x.ofLp 2 ^ s * TS.f f x -/ fun_prop
  have dc : Continuous d := by simp only [d, sq3]; /-> ⊢ Continuous fun x => (x.ofLp 0 - X) * (x.ofLp 0 - X) + (x.ofLp 1 - Y) * (x.ofLp 1 - Y) + (x.ofLp 2 - Z) * (x.ofLp 2 - Z) -/ fun_prop
  have e1 (w) (hw : 0 < w) : ov (hp s X Y Z w) f = ∫ x, hS s (d x) w * g x := by
    rw [ov_eq]; congr 1; ext x; simp only [hp, f_smul, prim_f (inv_pos.2 hw), den, hS, d, g]; /-> x : Space  ⊢ amp s w * (x.ofLp 2 ^ s * Real.exp (-w⁻¹ * sq3 (x.ofLp 0 - X) (x.ofLp 1 - Y) (x.ofLp 2 - Z))) * TS.f f x = amp s w * Real.exp (-w⁻¹ * sq3 (x.ofLp 0 - X) (x.ofLp 1 - Y) (x.ofLp 2 - Z)) * (x.ofLp 2 ^ s * TS.f f x) -/ ring
  have e2 (w) (hw : 0 < w) : kin (hp s X Y Z w) f = ∫ x, hk s (d x) w * g x := by
    rw [hp, map_smul, LinearMap.smul_apply, ← lp_ov (h.inv hw), ov_eq, smul_eq_mul, ← integral_const_mul]
    --> ⊢ ∫ (a : Space), amp s w * (TS.f (lp s w⁻¹ X Y Z) a * TS.f f a) = ∫ (x : Space), hk s (d x) w * g x
    congr 1; ext x; simp only [lp_den (h.inv hw), den, hk, hS, d, g]; /-> x : Space  ⊢ amp s w * ((w⁻¹ * (3 + 2 * ↑s) - 2 * w⁻¹ ^ 2 * sq3 (x.ofLp 0 - X) (x.ofLp 1 - Y) (x.ofLp 2 - Z)) * (x.ofLp 2 ^ s * Real.exp (-w⁻¹ * sq3 (x.ofLp 0 - X) (x.ofLp 1 - Y) (x.ofLp 2 - Z))) * TS.f f x) = amp s w * Real.exp (-w⁻¹ * sq3 (x.ofLp 0 - X) (x.ofLp 1 - Y) (x.ofLp 2 - Z)) * w⁻¹ * (3 + 2 * ↑s - 2 * w⁻¹ * sq3 (x.ofLp 0 - X) (x.ofLp 1 - Y) (x.ofLp 2 - Z)) * (x.ofLp 2 ^ s * TS.f f x) -/ ring
  obtain ⟨C, hC⟩ := ((isCompact_Icc (a := w / 2) (b := w + 1)).prod hf.compact.isCompact).exists_bound_of_continuousOn
    (f := fun p : ℝ × Space => hk s (d p.2) p.1) fun p hp => ContinuousAt.continuousWithinAt (by
      --> p : ℝ × Space;  hp : p ∈ Set.Icc (w / 2) (w + 1) ×ˢ tsupport (TS.f f)
      --> ⊢ ContinuousAt (fun p => hk s (d p.2) p.1) p
      have : p.1 ≠ 0 := by linarith [hp.1.1]
      unfold hk hS amp; /-> ⊢ ContinuousAt (fun p => p.1⁻¹ ^ s * (p.1⁻¹ * √p.1⁻¹) * Real.exp (-p.1⁻¹ * d p.2) * p.1⁻¹ * (3 + 2 * ↑s - 2 * p.1⁻¹ * d p.2)) p -/ fun_prop (disch := assumption))
  --> C : ℝ;  hC : ∀ x ∈ Set.Icc (w / 2) (w + 1) ×ˢ tsupport (TS.f f), ‖hk s (d x.2) x.1‖ ≤ C
  have nb : Set.Icc (w / 2) (w + 1) ∈ 𝓝 w := Icc_mem_nhds (by linarith) (by linarith)
  have bd (x) (u) (hu : u ∈ Set.Icc (w / 2) (w + 1)) : ‖hk s (d x) u * g x‖ ≤ C * ‖g x‖ := by
    by_cases hx : x ∈ tsupport f.f
    --> hx : x ∈ tsupport (TS.f f)
    · rw [norm_mul]; gcongr; /-> ⊢ ‖hk s (d x) u‖ ≤ C -/ exact hC (u, x) ⟨hu, hx⟩
    --> hx : x ∉ tsupport (TS.f f)
    · simp [g, image_eq_zero_of_notMem_tsupport hx]
  have m1 (u) : Continuous fun x => hS s (d x) u * g x := by unfold hS; /-> ⊢ Continuous fun x => amp s u * Real.exp (-u⁻¹ * d x) * g x -/ fun_prop
  have m2 (u) : Continuous fun x => hk s (d x) u * g x := by unfold hk hS; /-> ⊢ Continuous fun x => amp s u * Real.exp (-u⁻¹ * d x) * u⁻¹ * (3 + 2 * ↑s - 2 * u⁻¹ * d x) * g x -/ fun_prop
  constructor
  --> ⊢ HasDerivAt (fun w => (ov (hp s X Y Z w)) f) (-(kin (hp s X Y Z w)) f / 2) w
  · refine HasDerivAt.congr_of_eventuallyEq ?_ ((lt_mem_nhds hw).mono e1)
    --> ⊢ HasDerivAt (fun x => ∫ (x_1 : Space), hS s (d x_1) x * g x_1) (-(kin (hp s X Y Z w)) f / 2) w
    rw [e2 w hw, ← integral_neg, ← integral_div]
    --> ⊢ HasDerivAt (fun x => ∫ (x_1 : Space), hS s (d x_1) x * g x_1) (∫ (a : Space), -(hk s (d a) w * g a) / 2) w
    exact (hasDerivAt_integral_of_dominated_loc_of_deriv_le (F' := fun u x => -(hk s (d x) u * g x) / 2)
      (bound := fun x => C * ‖g x‖ / 2) nb (.of_forall fun u => (m1 u).aestronglyMeasurable)
      ((m1 w).integrable_of_hasCompactSupport (by exact hf.compact.mul_left.mul_left)) ((m2 w).neg.div_const 2).aestronglyMeasurable
      (.of_forall fun x u hu => by rw [norm_div, norm_neg, Real.norm_ofNat]; linarith [bd x u hu]) ((gi.norm.const_mul C).div_const 2)
      (.of_forall fun x u hu => ((hS_deriv h.le _ (by linarith [hu.1])).mul_const _).congr_deriv (by ring))).2
  --> ⊢ ContinuousAt (fun w => (kin (hp s X Y Z w)) f) w
  · refine ContinuousAt.congr ?_ ((lt_mem_nhds hw).mono fun u hu => (e2 u hu).symm)
    --> ⊢ ContinuousAt (fun u => ∫ (x : Space), hk s (d x) u * g x) w
    exact continuousAt_of_dominated (.of_forall fun u => (m2 u).aestronglyMeasurable)
      (Eventually.mono nb fun u hu => .of_forall fun x => bd x u hu) (gi.norm.const_mul C)
      (.of_forall fun x => (hk_cont _ hw).mul continuousAt_const)

theorem coulomb_dual {ι : Type} (I : Finset ι) (s : ι → ℕ) (c a X Y Z : ι → ℝ) (ok : ∀ i ∈ I, OK (s i) (a i) (Z i)) (f : Orb) :
    2 * ov (∑ i ∈ I, c i • prim (s i) (a i) (X i) (Y i) (Z i)) f - ∑ i ∈ I, ∑ j ∈ I, c i * c j *
      gD (s i) (a i) (X i) (Y i) (Z i) (s j) (a j) (X j) (Y j) (Z j) ≤ kin f f := by
  wlog hf : Test f.f generalizing f
  --> this : ∀ (f : Orb), Test (TS.f f) → 2 * (ov (∑ i ∈ I, c i • prim (s i) (a i) (X i) (Y i) (Z i))) f - ∑ i ∈ I, ∑ j ∈ I, c i * c j * gD (s i) (a i) (X i) (Y i) (Z i) (s j) (a j) (X j) (Y j) (Z j) ≤ (kin f) f
  --> hf : ¬Test (TS.f f)
  · have z (f : Orb) : pot (fun _ => 0) f f = 0 := by simp [pot_eq _ _ (Weight.const 0)]
    --> z : ∀ (f : Orb), ((pot fun x => 0) f) f = 0
    have h := extend (α := 1) (c := -∑ i ∈ I, ∑ j ∈ I, c i * c j * gD (s i) (a i) (X i) (Y i) (Z i) (s j) (a j) (X j) (Y j) (Z j))
      f (Weight.const 0) ((-2 : ℝ) • ∑ i ∈ I, c i • prim (s i) (a i) (X i) (Y i) (Z i))
    simp only [z, LinearMap.map_smul₂, smul_eq_mul] at h
    --> h : (∀ (f : Orb), Test (TS.f f) → -∑ i ∈ I, ∑ j ∈ I, c i * c j * gD (s i) (a i) (X i) (Y i) (Z i) (s j) (a j) (X j) (Y j) (Z j) ≤ 1 * (kin f) f + 0 + -2 * (ov (∑ i ∈ I, c i • prim (s i) (a i) (X i) (Y i) (Z i))) f) → -∑ i ∈ I, ∑ j ∈ I, c i * c j * gD (s i) (a i) (X i) (Y i) (Z i) (s j) (a j) (X j) (Y j) (Z j) ≤ 1 * (kin f) f + 0 + -2 * (ov (∑ i ∈ I, c i • prim (s i) (a i) (X i) (Y i) (Z i))) f
    linarith [h fun g hg => by linarith [this g hg]]
  --> hf : Test (TS.f f)
  have wp (i) (hi : i ∈ I) (t : ℝ) (ht : 0 ≤ t) : 0 < (a i)⁻¹ + t := by have := (ok i hi).1; /-> this : 0 < a i -/ positivity
  have wp2 (i) (hi : i ∈ I) (j) (hj : j ∈ I) (t : ℝ) (ht : 0 ≤ t) : 0 < (a i)⁻¹ + (a j)⁻¹ + t := by
    linarith [wp i hi 0 le_rfl, wp j hj t ht]
  let e (i) := c i / amp (s i) (a i)⁻¹
  let T (F : ℕ → ℝ → ℝ → ℝ) (t : ℝ) := ∑ i ∈ I, ∑ j ∈ I, e i * e j * (pre 1 * gC (s i) (a i) (Z i) (s j) (a j) (Z j)) *
    F (max (s i) (s j)) (sq3 (X i - X j) (Y i - Y j) (Z i - Z j)) ((a i)⁻¹ + (a j)⁻¹ + t)
  have der (F G : ℕ → ℝ → ℝ → ℝ) (h : ∀ n ≤ 1, ∀ d, ∀ w > 0, HasDerivAt (F n d) (-G n d w / 2) w) (t) (ht : t ≥ 0) :
      HasDerivAt (T F) (-T G t / 2) t := by
    simp only [T, ← sum_neg_distrib, sum_div]
    --> ⊢ HasDerivAt (fun t => ∑ i ∈ I, ∑ j ∈ I, e i * e j * (pre 1 * gC (s i) (a i) (Z i) (s j) (a j) (Z j)) * F (max (s i) (s j)) (sq3 (X i - X j) (Y i - Y j) (Z i - Z j)) ((a i)⁻¹ + (a j)⁻¹ + t)) (∑ x ∈ I, ∑ i ∈ I, -(e x * e i * (pre 1 * gC (s x) (a x) (Z x) (s i) (a i) (Z i)) * G (max (s x) (s i)) (sq3 (X x - X i) (Y x - Y i) (Z x - Z i)) ((a x)⁻¹ + (a i)⁻¹ + t)) / 2) t
    exact .fun_sum fun i hi => .fun_sum fun j hj => (((h _ (max_le (ok i hi).le (ok j hj).le) _ _
      (wp2 i hi j hj t ht)).comp_const_add _ t).const_mul _).congr_deriv (by ring)
  have lim (F : ℕ → ℝ → ℝ → ℝ) (h : ∀ n d, Tendsto (F n d) atTop (𝓝 0)) : Tendsto (T F) atTop (𝓝 0) := by
    have : Tendsto (T F) atTop _ := tendsto_finsetSum I fun i _ => tendsto_finsetSum I fun j _ =>
      ((h _ _).comp (tendsto_atTop_add_const_left _ _ tendsto_id)).const_mul _
    --> this : Tendsto (T F) atTop (𝓝 (∑ c ∈ I, ∑ c_1 ∈ I, e c * e c_1 * (pre 1 * gC (s c) (a c) (Z c) (s c_1) (a c_1) (Z c_1)) * 0))
    simpa using this
  have i0 := tendsto_inv_atTop_zero (𝕜 := ℝ)
  --> i0 : Tendsto (fun r => r⁻¹) atTop (𝓝 0)
  have main := heat_abs (fun t => ∑ i ∈ I, e i • hp (s i) (X i) (Y i) (Z i) ((a i)⁻¹ + t)) f (T hS) (T hk) (T hD)
    (fun t ht u hu => by
      --> t : ℝ;  ht : t ≥ 0;  u : ℝ;  hu : u ≥ 0
      --> ⊢ (ov (∑ i ∈ I, e i • hp (s i) (X i) (Y i) (Z i) ((a i)⁻¹ + t))) (∑ i ∈ I, e i • hp (s i) (X i) (Y i) (Z i) ((a i)⁻¹ + u)) = T hS (t + u) ∧ (kin (∑ i ∈ I, e i • hp (s i) (X i) (Y i) (Z i) ((a i)⁻¹ + t))) (∑ i ∈ I, e i • hp (s i) (X i) (Y i) (Z i) ((a i)⁻¹ + u)) = T hk (t + u)
      simp only [LinearMap.map_sum₂]
      --> ⊢ ∑ i ∈ I, (ov (e i • …)) … = T hS (t + u) ∧ ∑ i ∈ I, (kin (e i • …)) … = T hk (t + u)
      simp only [map_sum, map_smul, LinearMap.smul_apply, smul_eq_mul]
      --> ⊢ ∑ x ∈ I, ∑ x_1 ∈ I, e x_1 * (e x * (ov (hp (s x) (X x) (Y x) (Z x) ((a x)⁻¹ + t))) (hp (s x_1) (X x_1) (Y x_1) (Z x_1) ((a x_1)⁻¹ + u))) = T hS (t + u) ∧ ∑ x ∈ I, ∑ x_1 ∈ I, e x_1 * (e x * (kin (hp (s x) (X x) (Y x) (Z x) ((a x)⁻¹ + t))) (hp (s x_1) (X x_1) (Y x_1) (Z x_1) ((a x_1)⁻¹ + u))) = T hk (t + u)
      constructor <;> refine sum_congr rfl fun i hi => sum_congr rfl fun j hj => ?_ <;>
        simp only [hp_ov (ok i hi) (ok j hj) (wp i hi t ht) (wp j hj u hu), add_add_add_comm _ t] <;> ring)
    (der _ _ fun n hn d w hw => hS_deriv hn d hw)
    (fun t ht => tendsto_finsetSum _ fun i hi => tendsto_finsetSum _ fun j hj =>
      continuousAt_const.mul ((hk_cont _ (wp2 i hi j hj t ht)).comp (f := fun t => (a i)⁻¹ + (a j)⁻¹ + t) (by fun_prop)))
    (der _ _ fun n hn d w hw => hD_deriv hn d hw)
    (lim _ fun n d => by
      --> n : ℕ;  d : ℝ  ⊢ Tendsto (hS n d) atTop (𝓝 0)
      have : Tendsto (hS n d) atTop _ := ((i0.pow n).mul (i0.mul i0.sqrt)).mul (i0.neg.mul_const d).rexp
      --> this : Tendsto (hS n d) atTop (𝓝 (0 ^ n * (0 * √0) * Real.exp (-0 * d)))
      simpa using this)
    (lim _ fun n d => by
      --> n : ℕ;  d : ℝ  ⊢ Tendsto (hD n d) atTop (𝓝 0)
      have : Tendsto (hD n d) atTop _ := ((i0.pow n).mul i0.sqrt).mul ((Mesh.hasDerivAt_boys n _).continuousAt.tendsto.comp (i0.mul_const d))
      --> this : Tendsto (hD n d) atTop (𝓝 (0 ^ n * √0 * boys n (0 * d)))
      simpa using this)
    (fun t ht => by
      --> t : ℝ;  ht : t ≥ 0
      --> ⊢ HasDerivAt (fun t => (ov (∑ i ∈ I, e i • hp (s i) (X i) (Y i) (Z i) ((a i)⁻¹ + t))) f) (-(kin (∑ i ∈ I, e i • hp (s i) (X i) (Y i) (Z i) ((a i)⁻¹ + t))) f / 2) t
      simp only [LinearMap.map_sum₂, LinearMap.map_smul₂, smul_eq_mul, ← sum_neg_distrib, sum_div]
      --> ⊢ HasDerivAt (fun t => ∑ x ∈ I, e x * (ov (hp (s x) (X x) (Y x) (Z x) ((a x)⁻¹ + t))) f) (∑ i ∈ I, -(e i * (kin (hp (s i) (X i) (Y i) (Z i) ((a i)⁻¹ + t))) f) / 2) t
      exact .fun_sum fun i hi => (((hp_deriv (ok i hi) (wp i hi t ht) hf).1.comp_const_add _ t).const_mul _).congr_deriv (by ring))
    (fun t ht => by
      --> t : ℝ;  ht : t ≥ 0
      --> ⊢ ContinuousAt (fun t => (kin (∑ i ∈ I, e i • hp (s i) (X i) (Y i) (Z i) ((a i)⁻¹ + t))) f) t
      simp only [LinearMap.map_sum₂, LinearMap.map_smul₂, smul_eq_mul]
      --> ⊢ ContinuousAt (fun t => ∑ x ∈ I, e x * (kin (hp (s x) (X x) (Y x) (Z x) ((a x)⁻¹ + t))) f) t
      exact tendsto_finsetSum _ fun i hi => continuousAt_const.mul ((hp_deriv (ok i hi) (wp i hi t ht) hf).2.comp (f := fun t => (a i)⁻¹ + t) (by fun_prop)))
  --> main : 2 * (ov (∑ i ∈ I, e i • hp (s i) (X i) (Y i) (Z i) ((a i)⁻¹ + 0))) f - T hD 0 ≤ (kin f) f
  refine le_of_eq_of_le ?_ main
  --> ⊢ … = 2 * (ov (∑ i ∈ I, e i • hp (s i) (X i) (Y i) (Z i) ((a i)⁻¹ + 0))) f - T hD 0
  congr 1
  --> ⊢ 2 * (ov (∑ i ∈ I, c i • prim (s i) (a i) (X i) (Y i) (Z i))) f = 2 * (ov (∑ i ∈ I, e i • hp (s i) (X i) (Y i) (Z i) ((a i)⁻¹ + 0))) f
  · congr 3; refine sum_congr rfl fun i hi => ?_
    --> i : ι;  hi : i ∈ I
    --> ⊢ c i • prim (s i) (a i) (X i) (Y i) (Z i) = e i • hp (s i) (X i) (Y i) (Z i) ((a i)⁻¹ + 0)
    have := (ok i hi).1
    --> this : 0 < a i
    simp only [e, hp, add_zero, inv_inv, smul_smul]; rw [div_mul_cancel₀]; unfold amp; /-> ⊢ (a i)⁻¹⁻¹ ^ s i * ((a i)⁻¹⁻¹ * √(a i)⁻¹⁻¹) ≠ 0 -/ positivity
  --> ⊢ ∑ i ∈ I, ∑ j ∈ I, c i * c j * gD (s i) (a i) (X i) (Y i) (Z i) (s j) (a j) (X j) (Y j) (Z j) = T hD 0
  · refine sum_congr rfl fun i hi => sum_congr rfl fun j hj => ?_
    --> i : ι;  hi : i ∈ I;  j : ι;  hj : j ∈ I
    --> ⊢ … = e i * e j * (pre 1 * gC (s i) (a i) (Z i) (s j) (a j) (Z j)) * hD (max (s i) (s j)) (sq3 (X i - X j) (Y i - Y j) (Z i - Z j)) ((a i)⁻¹ + (a j)⁻¹ + 0)
    have ha := (ok i hi).1; have hb := (ok j hj).1
    --> ha : 0 < a i;  hb : 0 < a j
    have h1 := pre_amp (inv_pos.2 ha) (inv_pos.2 hb); have h2 := red_inv (inv_pos.2 ha) (inv_pos.2 hb)
    --> h1 : pre ((a i)⁻¹⁻¹ + (a j)⁻¹⁻¹) = pre 1 * amp 0 ((a i)⁻¹ + (a j)⁻¹) / (amp 0 (a i)⁻¹ * amp 0 (a j)⁻¹)
    --> h2 : (a i)⁻¹⁻¹ * (a j)⁻¹⁻¹ / ((a i)⁻¹⁻¹ + (a j)⁻¹⁻¹) = ((a i)⁻¹ + (a j)⁻¹)⁻¹
    simp only [inv_inv] at h1 h2
    --> h1 : pre (a i + a j) = pre 1 * amp 0 ((a i)⁻¹ + (a j)⁻¹) / (amp 0 (a i)⁻¹ * amp 0 (a j)⁻¹)
    --> h2 : a i * a j / (a i + a j) = ((a i)⁻¹ + (a j)⁻¹)⁻¹
    simp only [gD, h1, e, hD, amp, add_zero, ← h2, inv_inv]
    generalize boys _ _ = B; generalize √(a i * a j / _) = r; generalize (a i * a j / _) ^ max _ _ = q
    --> B r q : ℝ
    --> ⊢ c i * c j * (… * (pre 1 * ((a i * a j / (a i + a j)) ^ 0 * (a i * a j / (a i + a j) * r)) / (a i ^ 0 * (a i * √(a i)) * (a j ^ 0 * (a j * √(a j))))) / (a i ^ s i * a j ^ s j) * q * B / (a i * a j / (a i + a j))) = c i / (a i ^ s i * (a i * √(a i))) * (c j / (a j ^ s j * (a j * √(a j)))) * (pre 1 * gC (s i) (a i) (Z i) (s j) (a j) (Z j)) * (q * r * B)
    field_simp
end HN
end
end

-- Module Pot
def Pot.Facts : Prop :=
  ((∀ «A» : ℕ, «A» < (3 : ℕ) → ((0 : ℝ) < (Numerics.«cst» «A»))) ∧ (((0 : ℝ) < Numerics.«EC») ∧ (((0 : ℝ) < Numerics.«ALC») ∧ (((0 : ℝ) < Numerics.«ETA») ∧ (((0 : ℝ) < Numerics.«WW») ∧ (((0 : ℝ) < Numerics.«EU») ∧ (((0 : ℝ) < Numerics.«KAP») ∧ (((0 : ℝ) < Numerics.«TH») ∧ (∀ … (the rest restates the numerics in Lean)
section
noncomputable section
namespace HN
open QM Finset Numerics

def gs (A : ℕ) (r : ℝ) : ℝ := ∑ j ∈ range (nK A), vc A j * Real.exp (-vb A j * r ^ 2)
def NP (A : ℕ) : Space := !₂[NX A, NY A, 0]
theorem ZN_pos (A) : 0 < ZN A := by unfold ZN; split_ifs <;> norm_num
theorem ZN_sum : ∑ A ∈ range 3, ZN A = 10 := by norm_num [sum_range_succ, ZN]
def cV := gpot cK cvc cvb cvX cvY
def mV := gpot mK mvc mvb mvX mvY
theorem cV_eq (x) : cV x = -10 * gs 3 ‖x‖ - RC := by
  have z : (!₂[0, 0, 0] : Space) = 0 := by ext i; /-> i : Fin 3  ⊢ !₂[0, 0, 0].ofLp i = WithLp.ofLp 0 i -/ fin_cases i <;> rfl
  rw [cV, gpot, cK, sum_range_succ, gs, mul_sum, sub_eq_add_neg]
  --> ⊢ ∑ x_1 ∈ range (nK 3), cvc x_1 * den 0 (cvb x_1) (cvX x_1) (cvY x_1) 0 x + cvc (nK 3) * den 0 (cvb (nK 3)) (cvX (nK 3)) (cvY (nK 3)) 0 x = ∑ i ∈ range (nK 3), -10 * (vc 3 i * Real.exp (-vb 3 i * ‖x‖ ^ 2)) + -RC
  congr 1
  --> ⊢ ∑ x_1 ∈ range (nK 3), cvc x_1 * den 0 (cvb x_1) (cvX x_1) (cvY x_1) 0 x = ∑ i ∈ range (nK 3), -10 * (vc 3 i * Real.exp (-vb 3 i * ‖x‖ ^ 2))
  · exact sc fun k hk => by simp [cvc, cvb, cvX, cvY, hk, den_eq, z, mul_assoc]
  --> ⊢ cvc (nK 3) * den 0 (cvb (nK 3)) (cvX (nK 3)) (cvY (nK 3)) 0 x = -RC
  · simp [cvc, cvb, den]
theorem mV_eq (x) : mV x = K1 - RC - ∑ A ∈ range 3, ZN A * gs A ‖x - NP A‖ := by
  have : mV x = -ZN 0 * gs 0 ‖x - NP 0‖ + (-ZN 1 * gs 1 ‖x - NP 1‖ + (-ZN 2 * gs 2 ‖x - NP 2‖ + (K1 - RC))) := by
    simp only [mV, gpot, mK, sum_range_add, gs, mul_sum]
    refine congrArg₂ _ (sc fun k hk => ?_) (congrArg₂ _ (sc fun k hk => ?_) (congrArg₂ _ (sc fun k hk => ?_) ?_)) <;>
      simp [mvc, mvb, mvX, mvY, mA, Numerics.mk, *, den_eq, NP, mul_assoc]
  rw [this]; simp only [sum_range_succ, sum_range_zero]; /-> ⊢ -ZN 0 * gs 0 ‖x - NP 0‖ + (-ZN 1 * gs 1 ‖x - NP 1‖ + (-ZN 2 * gs 2 ‖x - NP 2‖ + (K1 - RC))) = K1 - RC - (0 + ZN 0 * gs 0 ‖x - NP 0‖ + ZN 1 * gs 1 ‖x - NP 1‖ + ZN 2 * gs 2 ‖x - NP 2‖) -/ ring

theorem cell_le {R v : ℝ → ℝ} (hR : Test R) (hv : Continuous v) {l : ℕ} {v0 a b h H : ℝ} (ha : 0 ≤ a) (hab : a < b)
    (hl : ∀ x ∈ Set.Ioo a b, v0 ≤ v x) (hc : 0 ≤ rcell l v0 a b h H) :
    b * H * R b ^ 2 - a * h * R a ^ 2 ≤ ∫ r in a..b, 1 * ((r ^ 2 * deriv R r ^ 2 + l * (l + 1) * R r ^ 2) / 2) + r ^ 2 * v r * R r ^ 2 := by
  have c1 := hR.smooth.continuous
  --> c1 : Continuous R
  have c2 := hR.smooth.continuous_deriv (by simp)
  --> c2 : Continuous (deriv R)
  simp only [rcell] at hc
  --> hc : 0 ≤ ↑l * (↑l + 1) / 2 + min (a ^ 2 * v0) (b ^ 2 * v0) - max h H - max (a * ((H - h) / (b - a))) (b * ((H - h) / (b - a))) - 2 * max (h ^ 2) (H ^ 2)
  have hH : H = h + (H - h) / (b - a) * (b - a) := by rw [div_mul_cancel₀ _ (by linarith)]; /-> ⊢ H = h + (H - h) -/ ring
  generalize (H - h) / (b - a) = s at *
  --> s : ℝ;  hc : 0 ≤ … - max (a * s) (b * s) - 2 * max (h ^ 2) (H ^ 2);  hH : H = h + s * (b - a)
  have d (x) := ((hasDerivAt_id' x).fun_mul ((((hasDerivAt_id' x).sub_const a).const_mul s).const_add h)).fun_mul
    ((hR.smooth.differentiable (by simp) x).hasDerivAt.fun_pow 2)
  --> d : ∀ (x : ℝ), HasDerivAt (fun i => i * (h + s * (i - a)) * R i ^ 2) ((1 * (h + s * (x - a)) + x * (s * 1)) * R x ^ 2 + x * (h + s * (x - a)) * (↑2 * R x ^ (2 - 1) * deriv R x)) x
  refine le_of_eq_of_le (by simp [← hH]) (intervalIntegral.sub_le_integral_of_hasDeriv_right_of_le hab.le
    (HasDerivAt.continuousOn fun x _ => d x) (fun x _ => (d x).hasDerivWithinAt) (Continuous.integrableOn_Icc (by fun_prop)) fun x hx => ?_)
  --> x : ℝ;  hx : x ∈ Set.Ioo a b
  --> ⊢ (1 * (h + s * (x - a)) + x * (s * 1)) * R x ^ 2 + x * (h + s * (x - a)) * (↑2 * R x ^ (2 - 1) * deriv R x) ≤ 1 * ((x ^ 2 * deriv R x ^ 2 + ↑l * (↑l + 1) * R x ^ 2) / 2) + x ^ 2 * v x * R x ^ 2
  have x0 : 0 ≤ x := ha.trans hx.1.le
  have h1 : min (a ^ 2 * v0) (b ^ 2 * v0) ≤ x ^ 2 * v x := by
    refine le_trans ?_ (mul_le_mul_of_nonneg_left (hl x hx) (sq_nonneg x))
    --> ⊢ min (a ^ 2 * v0) (b ^ 2 * v0) ≤ x ^ 2 * v0
    rcases le_total 0 v0 with p | p
    --> p : 0 ≤ v0
    · exact min_le_of_left_le (by gcongr; /-> ⊢ a ≤ x -/ exact hx.1.le)
    --> p : v0 ≤ 0
    · exact min_le_of_right_le (mul_le_mul_of_nonpos_right (by gcongr; exact hx.2.le) p)
  have h2 : x * s ≤ max (a * s) (b * s) := by
    rcases le_total 0 s with p | p
    --> p : 0 ≤ s
    · exact le_max_of_le_right (by nlinarith [hx.2])
    --> p : s ≤ 0
    · exact le_max_of_le_left (by nlinarith [hx.1])
  have h3 : h ≤ h + s * (x - a) ∧ h + s * (x - a) ≤ H ∨ H ≤ h + s * (x - a) ∧ h + s * (x - a) ≤ h := by
    rcases le_total 0 s with p | p
    --> p : 0 ≤ s
    · left; /-> ⊢ h ≤ h + s * (x - a) ∧ h + s * (x - a) ≤ H -/ constructor <;> nlinarith only [hx.1, hx.2, p, hH]
    --> p : s ≤ 0
    · right; /-> ⊢ H ≤ h + s * (x - a) ∧ h + s * (x - a) ≤ h -/ constructor <;> nlinarith only [hx.1, hx.2, p, hH]
  generalize h + s * (x - a) = y at *
  --> y : ℝ;  h3 : h ≤ y ∧ y ≤ H ∨ H ≤ y ∧ y ≤ h
  --> ⊢ (1 * y + x * (s * 1)) * R x ^ 2 + x * y * (↑2 * R x ^ (2 - 1) * deriv R x) ≤ …
  have h4 : y ≤ max h H := by rcases h3 with p | p <;> simp [p.2]
  have h5 : y ^ 2 ≤ max (h ^ 2) (H ^ 2) := by
    rw [le_max_iff]; rcases h3 with ⟨p, q⟩ | ⟨p, q⟩ <;> rcases le_total 0 y with r | r <;>
      first | (left; nlinarith only [p, q, r]) | (right; nlinarith only [p, q, r])
  have h6 : 0 ≤ l * (l + 1) / 2 + x ^ 2 * v x - y - x * s - 2 * y ^ 2 := by linarith
  norm_num
  --> ⊢ (y + x * s) * R x ^ 2 + x * y * (2 * R x * deriv R x) ≤ … / 2 + x ^ 2 * v x * R x ^ 2
  nlinarith only [mul_nonneg h6 (sq_nonneg (R x)), sq_nonneg (x * deriv R x - 2 * y * R x)]

theorem hardy_orb (f : Orb) (A : Space) : pot (fun x => 1 / ‖x - A‖ ^ 2) f f ≤ 8 * kin f f := by
  have w : Weight fun x : Space => 1 / ‖x - A‖ ^ 2 := by fun_prop
  have w' : Weight fun x : Space => -(1 / ‖x - A‖ ^ 2) := by fun_prop
  have := extend (α := 8) (c := 0) f w' 0
  --> this : (∀ (f : Orb), Test (TS.f f) → 0 ≤ 8 * (kin f) f + ((pot fun x => -(1 / ‖x - A‖ ^ 2)) f) f + (ov 0) f) → 0 ≤ 8 * (kin f) f + ((pot fun x => -(1 / ‖x - A‖ ^ 2)) f) f + (ov 0) f
  simp only [pot_eq _ _ w, pot_eq _ _ w', neg_mul, integral_neg, map_zero, LinearMap.zero_apply, ← sq] at this ⊢
  --> this : (∀ (f : Orb), Test (TS.f f) → 0 ≤ (8 * (kin f) f + -∫ (a : Space), 1 / ‖a - A‖ ^ 2 * TS.f f a ^ 2) + 0) → 0 ≤ (8 * (kin f) f + -∫ (a : Space), 1 / ‖a - A‖ ^ 2 * TS.f f a ^ 2) + 0
  --> ⊢ ∫ (x : Space), 1 / ‖x - A‖ ^ 2 * TS.f f x ^ 2 ≤ 8 * (kin f) f
  linarith [this fun g hg => by rw [kin_self]; /-> g : Orb;  hg : Test (TS.f g)  ⊢ 0 ≤ (8 * ((∫ (x : Space), gradSq (TS.f g) x) / 2) + -∫ (a : Space), 1 / ‖a - A‖ ^ 2 * TS.f g a ^ 2) + 0 -/ linarith [hardy hg A]]

variable (F : Pot.Facts) {r : ℝ}
include F
theorem minG {A : ℕ} (hA : A < 7) (c r₀ : ℝ) (n) : Minorant r₀ n (fun x => c * gs A x) (PG A c n) := by
  simp only [gs, mul_sum, ← mul_assoc]
  --> ⊢ Minorant r₀ n (fun x => ∑ x_1 ∈ range (nK A), c * vc A x_1 * Real.exp (-vb A x_1 * x ^ 2)) (PG A c n)
  refine .sum (P := fun j r R k => if vb A j = 0 then (if k = 0 then c * vc A j else 0) else qm_below_gaussian (c * vc A j) (vb A j) n r R k) fun j hj => ?_
  --> j : ℕ;  hj : j < nK A
  --> ⊢ Minorant r₀ n (fun x => c * vc A j * Real.exp (-vb A j * x ^ 2)) fun r R k => if vb A j = 0 then if k = 0 then c * vc A j else 0 else qm_below_gaussian (c * vc A j) (vb A j) n r R k
  by_cases e : vb A j = 0 <;> simp only [e, if_true, if_false]
  --> e : vb A j = 0
  --> ⊢ Minorant r₀ n (fun x => c * vc A j * Real.exp (-0 * x ^ 2)) fun r R k => if k = 0 then c * vc A j else 0
  · intro r R x _ _ _ _ _; /-> r R x : ℝ;  a✝⁴ : 0 ≤ r₀;  a✝³ : r₀ ≤ r;  a✝² : 0 < x;  a✝¹ : r ≤ x;  a✝ : r < R → x ≤ R  ⊢ ∑ k ∈ range (n + 1), (fun r R k => if k = 0 then c * vc A j else 0) r R k * (if r < R then (x ^ 2 - r ^ 2) / (R ^ 2 - r ^ 2) else 0) ^ k ≤ … x -/ simp
  --> e : ¬vb A j = 0  ⊢ Minorant r₀ n … fun r R k => …
  · exact minorant_gaussian _ (F.2.1 A hA j hj)
theorem boundB {y z c d : ℝ} {A B : ℕ} (hy : 0 < y ∨ y = 0 ∧ 0 ≤ z) (hA : A < 7) (hB : B < 7)
    (h : ∀ i < 4000, 0 ≤ lowB y z A c B d i) (hr : 0 < r) : 0 ≤ y / r ^ 2 + z / r + c * gs A r + d * gs B r := by
  have := (((minorant_poles y z hy).add (minG F hA c _ 4)).add (minG F hB d _ 4)).le (x := r) (g := mesh 4000) (m := 4000) h (by simp) (by simp [mesh]) hr
    (by simp [mesh, hr.le]) (by simp [mesh])
  --> this : 0 ≤ y / r ^ 2 + z / r + c * gs A r + d * gs B r
  exact this
theorem boundA {A : ℕ} (hA : A < 3) (hr : 0 < r) : 0 ≤ cst A / 8 / r ^ 2 + -ZN A / r + ZN A * gs A r +
    ∑ m ∈ range 2, ETA * (ZN A * refq m) * softCoulomb (1 / √(WW + refv m)) r := by
  have := (((minorant_poles (cst A / 8) (-ZN A) (.inl (by linarith [F.1.1 A hA]))).add (minG F (A := A) (by omega) (ZN A) _ 4)).add
    (.sum (J := 2) fun m _ => minorant_soft (ETA * (ZN A * refq m)) (1 / √(WW + refv m)))).le (x := r) (g := mesh 4000) (m := 4000) (F.2.2.1 A hA) (by simp) (by simp [mesh]) hr
    (by simp [mesh, hr.le]) (by simp [mesh])
  --> this : 0 ≤ cst A / 8 / r ^ 2 + -ZN A / r + ZN A * gs A r + ∑ j ∈ range 2, ETA * (ZN A * refq j) * softCoulomb (1 / √(WW + refv j)) r
  exact this
theorem boundU (hr : 0 < r) : 1 / r ≤ gs 4 r + EU * (1 / r ^ 2) ∧ gs 5 r ≤ 1 / r := by
  have h1 := boundB F (.inl F.1.2.2.2.2.2.1) (by simp) (by simp) F.2.2.2.2.1 hr
  --> h1 : 0 ≤ EU / r ^ 2 + -1 / r + 1 * gs 4 r + 0 * gs 5 r
  have h2 := boundB F (by simp) (by simp) (by simp) F.2.2.2.2.2.1 hr
  --> h2 : 0 ≤ 0 / r ^ 2 + 1 / r + -1 * gs 5 r + 0 * gs 5 r
  constructor
  --> ⊢ 1 / r ≤ gs 4 r + EU * (1 / r ^ 2)
  · linear_combination h1
  --> ⊢ gs 5 r ≤ 1 / r
  · linear_combination h2
theorem boundM (hr : 0 < r) : 0 < gs 6 r ∧ 1 ≤ (1 / r - ETA * softCoulomb (1 / √(WW + WW)) r + EPS0) * gs 6 r := by
  have m0 (i) : 0 ≤ mesh2 i := by simp only [mesh2]; /-> ⊢ 0 ≤ if i = 0 ∨ i = 200000 then 0 else Real.exp (2 * (↑i / 100000 - 1) + 14 * (↑i / 100000 - 1) ^ 5 + 12 * (↑i / 100000 - 1) ^ 101) -/ split_ifs <;> positivity
  obtain ⟨i, hi, h1, h2⟩ : ∃ i < 200000, mesh2 i ≤ r ∧ (mesh2 i < mesh2 (i + 1) → r ≤ mesh2 (i + 1)) := by
    by_contra! h
    --> h : ∀ i < 200000, mesh2 i ≤ r → mesh2 i < mesh2 (i + 1) ∧ mesh2 (i + 1) < r  ⊢ False
    have (i) (hi : i < 200000) : mesh2 i ≤ r := by
      induction i with
      --> hi : 0 < 200000  ⊢ mesh2 0 ≤ r
      | zero => simp [mesh2, hr.le]
      --> ih : i < 200000 → mesh2 i ≤ r;  hi : i + 1 < 200000  ⊢ mesh2 (i + 1) ≤ r
      | succ i ih => exact (h i (by omega) (ih (by omega))).2.le
    exact (m0 199999).not_gt ((h 199999 (by omega) (this _ (by omega))).1.trans_eq (by simp [mesh2]))
  have a : lowM i ≤ 1 * gs 6 r := (minG F (by simp) 1 0 2).le_on_cell le_rfl (m0 i) hr h1 h2
  have b : lowS i ≤ _ := ((minorant_poles (n := 2) 0 1 (by simp)).add (minorant_soft (-ETA) (1 / √(WW + WW)))).le_on_cell le_rfl (m0 i) hr h1 h2
  --> b : lowS i ≤ 0 / r ^ 2 + 1 / r + -ETA * softCoulomb (1 / √(WW + WW)) r
  obtain ⟨p, q⟩ := F.2.2.2.2.2.2.1 i hi
  --> p : 0 < lowM i;  q : 1 ≤ (lowS i + EPS0) * lowM i
  have : 0 < lowS i + EPS0 := pos_of_mul_pos_left (by linarith) p.le
  simp only [zero_div] at b
  --> b : lowS i ≤ 0 + 1 / r + -ETA * softCoulomb (1 / √(WW + WW)) r
  exact ⟨by linarith, q.trans (mul_le_mul (by linarith) (by linarith) p.le (by linarith))⟩

theorem cvb_ok : ∀ k < cK, 0 ≤ cvb k := F.2.2.2.2.2.2.2.2.2.2.1.1
theorem mvb_ok : ∀ k < mK, 0 ≤ mvb k := F.2.2.2.2.2.2.2.2.2.2.1.2

theorem radial_pos {l : ℕ} (hl : l < nLw + 1) {R : ℝ → ℝ} (hR : Test R) (hn : ∀ j < nR, rnode l j ≠ 0 → R (rr j) = 0) :
    0 ≤ radialEnergy (fun _ => 1) (fun r => (-10 * gs 3 r - RC) / ALC) l R := by
  have al := F.1.2.2.1
  --> al : 0 < ALC
  obtain ⟨⟨r0, mono⟩, cell, ⟨tail, last, -⟩, -⟩ := F.2.2.2.2.2.2.2
  --> r0 : rr 0 = 0;  mono : ∀ j < nR, rr j < rr (j + 1)
  --> cell : ∀ l < nLw + 1, ∀ j < nR, 0 ≤ rcell l (rv j) (rr j) (rr (j + 1)) (rhL l j) (rh l (j + 1))
  --> tail : RC ≤ lowG 3 (-10) (rr nR) 0;  last : ∀ l < nLw + 1, 0 ≤ rh l nR
  have vc : Continuous fun r => (-10 * gs 3 r - RC) / ALC := by unfold gs; /-> ⊢ Continuous fun r => (-10 * ∑ j ∈ range (nK 3), vc 3 j * Real.exp (-vb 3 j * r ^ 2) - RC) / ALC -/ fun_prop
  have c1 := hR.smooth.continuous
  --> c1 : Continuous R
  have c2 := hR.smooth.continuous_deriv (by simp)
  --> c2 : Continuous (deriv R)
  set G := fun r : ℝ => 1 * ((r ^ 2 * deriv R r ^ 2 + l * (l + 1) * R r ^ 2) / 2) + r ^ 2 * ((-10 * gs 3 r - RC) / ALC) * R r ^ 2 with hG
  have Gi : Integrable G := Continuous.integrable_of_hasCompactSupport (by simp only [hG, gs]; /-> ⊢ Continuous fun r => 1 * ((r ^ 2 * deriv R r ^ 2 + ↑l * (↑l + 1) * R r ^ 2) / 2) + r ^ 2 * ((-10 * ∑ j ∈ range (nK 3), Numerics.vc 3 j * Real.exp (-vb 3 j * r ^ 2) - RC) / ALC) * R r ^ 2 -/ fun_prop)
    (HasCompactSupport.intro (hR.compact.isCompact.union hR.compact.deriv.isCompact) fun x hx => by
      --> x : ℝ;  hx : x ∉ tsupport R ∪ tsupport (deriv R)  ⊢ G x = 0
      simp [hG, image_eq_zero_of_notMem_tsupport fun h => hx (.inl h), image_eq_zero_of_notMem_tsupport fun h => hx (.inr h)])
  have ind (j) (hj : j ≤ nR) : 0 ≤ rr j ∧ rr j * rh l j * R (rr j) ^ 2 ≤ ∫ r in 0..rr j, G r := by
    induction j with
    --> hj : 0 ≤ nR  ⊢ 0 ≤ rr 0 ∧ rr 0 * rh l 0 * R (rr 0) ^ 2 ≤ ∫ (r : ℝ) in 0..rr 0, G r
    | zero => simp [r0]
    | succ j ih =>
      --> ih : j ≤ nR → 0 ≤ rr j ∧ rr j * rh l j * R (rr j) ^ 2 ≤ ∫ (r : ℝ) in 0..rr j, G r;  hj : j + 1 ≤ nR
      --> ⊢ 0 ≤ rr (j + 1) ∧ rr (j + 1) * rh l (j + 1) * R (rr (j + 1)) ^ 2 ≤ ∫ (r : ℝ) in 0..rr (j + 1), G r
      obtain ⟨p, ih⟩ := ih (by omega)
      --> p : 0 ≤ rr j;  ih : rr j * rh l j * R (rr j) ^ 2 ≤ ∫ (r : ℝ) in 0..rr j, G r
      refine ⟨p.trans (mono j hj).le, ?_⟩
      --> ⊢ rr (j + 1) * rh l (j + 1) * R (rr (j + 1)) ^ 2 ≤ ∫ (r : ℝ) in 0..rr (j + 1), G r
      have := cell_le hR vc p (mono j hj) (fun x hx => div_le_div_of_nonneg_right (sub_le_sub_right
        ((minG F (A := 3) (by simp) (-10) 0 2).le_on_cell le_rfl p (p.trans_lt hx.1) hx.1.le fun _ => hx.2.le) _) al.le) (cell l hl j hj)
      --> this : rr (j + 1) * rh l (j + 1) * R (rr (j + 1)) ^ 2 - rr j * rhL l j * R (rr j) ^ 2 ≤ ∫ (r : ℝ) in rr j..rr (j + 1), 1 * ((r ^ 2 * deriv R r ^ 2 + ↑l * (↑l + 1) * R r ^ 2) / 2) + r ^ 2 * ((-10 * gs 3 r - RC) / ALC) * R r ^ 2
      have e : rr j * rhL l j * R (rr j) ^ 2 = rr j * rh l j * R (rr j) ^ 2 := by
        unfold rhL; split_ifs with h; rfl; /-> h : ¬rnode l j = 0  ⊢ rr j * -rh l j * R (rr j) ^ 2 = rr j * rh l j * R (rr j) ^ 2 -/ simp [hn j hj h]
      rw [← intervalIntegral.integral_add_adjacent_intervals (b := rr j) Gi.intervalIntegrable Gi.intervalIntegrable]
      --> ⊢ … ≤ (∫ (x : ℝ) in 0..rr j, G x) + ∫ (x : ℝ) in rr j..rr (j + 1), G x
      simp only [hG] at ih ⊢
      --> ih : rr j * rh l j * R (rr j) ^ 2 ≤ ∫ (r : ℝ) in 0..rr j, 1 * ((r ^ 2 * deriv R r ^ 2 + ↑l * (↑l + 1) * R r ^ 2) / 2) + r ^ 2 * ((-10 * gs 3 r - RC) / ALC) * R r ^ 2
      --> ⊢ … ≤ (∫ (r : ℝ) in 0..rr j, 1 * ((r ^ 2 * deriv R r ^ 2 + ↑l * (↑l + 1) * R r ^ 2) / 2) + r ^ 2 * ((-10 * gs 3 r - RC) / ALC) * R r ^ 2) + ∫ (r : ℝ) in rr j..rr (j + 1), 1 * ((r ^ 2 * deriv R r ^ 2 + ↑l * (↑l + 1) * R r ^ 2) / 2) + r ^ 2 * ((-10 * gs 3 r - RC) / ALC) * R r ^ 2
      linarith
  obtain ⟨p, h⟩ := ind nR le_rfl
  --> p : 0 ≤ rr nR;  h : rr nR * rh l nR * R (rr nR) ^ 2 ≤ ∫ (r : ℝ) in 0..rr nR, G r
  change 0 ≤ ∫ r in Set.Ioi 0, G r
  rw [← intervalIntegral.integral_interval_add_Ioi (b := rr nR) Gi.integrableOn Gi.integrableOn]
  --> ⊢ 0 ≤ (∫ (x : ℝ) in 0..rr nR, G x) + ∫ (x : ℝ) in Set.Ioi (rr nR), G x ∂volume
  have := last l hl
  --> this : 0 ≤ rh l nR
  refine add_nonneg (le_trans (by positivity) h) (setIntegral_nonneg measurableSet_Ioi fun x hx => ?_)
  --> x : ℝ;  hx : x ∈ Set.Ioi (rr nR)  ⊢ 0 ≤ G x
  have : 0 ≤ -10 * gs 3 x - RC := sub_nonneg.2 (tail.trans
    ((minG F (A := 3) (by simp) (-10) 0 2).le_on_cell le_rfl p (p.trans_lt hx) hx.le fun h => by linarith))
  simp only [hG]; /-> ⊢ 0 ≤ 1 * ((x ^ 2 * deriv R x ^ 2 + ↑l * (↑l + 1) * R x ^ 2) / 2) + x ^ 2 * ((-10 * gs 3 x - RC) / ALC) * R x ^ 2 -/ positivity

theorem crude_index : IndexLE (fun _ : Orb => True) (fun f => hf ALC cV f f) nCr := by
  have al := F.1.2.2.1
  --> al : 0 < ALC
  have w0 : Weight cV := gpot_weight (cvb_ok F)
  have w : Weight fun x => cV x / ALC := by fun_prop
  have vc : Continuous fun r => (-10 * gs 3 r - RC) / ALC := by unfold gs; fun_prop
  have few : FewBelow Test (form₁ fun x => cV x / ALC) 0 nCr := by
    refine .of_conditions (isL2Form_form₁ w).test.toIsSubspace
      ((range nLw).sigma fun l => Icc (-l : ℤ) l ×ˢ {j ∈ range nR | rnode l j ≠ 0})
      (fun a f => partialWave 0 a.1 a.2.1 f (rr a.2.2)) (fun a _ t f g hf hg => ?_) ?_ fun f hf h => ?_
    --> a : (_ : ℕ) × ℤ × ℕ
    --> x✝ : a ∈ (range nLw).sigma fun l => Icc (-↑l) ↑l ×ˢ {j ∈ range nR | rnode l j ≠ 0};  t : ℝ
    --> f g : Space → ℝ;  hf : Test f;  hg : Test g
    --> ⊢ (fun f => partialWave 0 a.fst a.snd.1 f (rr a.snd.2)) (t • f + g) = t * (fun f => partialWave 0 a.fst a.snd.1 f (rr a.snd.2)) f + (fun f => partialWave 0 a.fst a.snd.1 f (rr a.snd.2)) g
    · have i (f : Space → ℝ) (hf : Test f) : Integrable (fun ω => solidHarmonic a.1 a.2.1 ω * f (0 + rr a.2.2 • ω)) solidAngle := by
        exact integrable_solidAngle ((continuous_solidHarmonic _ _).mul (hf.smooth.continuous.comp (by fun_prop)))
      simp only [partialWave]
      --> ⊢ ∫ (ω : Space), solidHarmonic a.fst a.snd.1 ω * (t • f + g) (0 + rr a.snd.2 • ω) ∂solidAngle = t * ∫ (ω : Space), solidHarmonic a.fst a.snd.1 ω * f (0 + rr a.snd.2 • ω) ∂solidAngle + ∫ (ω : Space), solidHarmonic a.fst a.snd.1 ω * g (0 + rr a.snd.2 • ω) ∂solidAngle
      rw [← integral_const_mul, ← integral_add ((i f hf).const_mul _) (i g hg)]
      --> ⊢ … = ∫ (a_1 : Space), t * (solidHarmonic a.fst a.snd.1 a_1 * f (0 + rr a.snd.2 • a_1)) + solidHarmonic a.fst a.snd.1 a_1 * g (0 + rr a.snd.2 • a_1) ∂solidAngle
      congr 1; ext ω; simp; /-> ω : Space  ⊢ solidHarmonic a.fst a.snd.1 ω * (t * f (rr a.snd.2 • ω) + g (rr a.snd.2 • ω)) = t * (solidHarmonic a.fst a.snd.1 ω * f (rr a.snd.2 • ω)) + solidHarmonic a.fst a.snd.1 ω * g (rr a.snd.2 • ω) -/ ring
    --> ⊢ #((range nLw).sigma fun l => Icc (-↑l) ↑l ×ˢ {j ∈ range nR | rnode l j ≠ 0}) ≤ nCr
    · rw [card_sigma]; refine le_of_eq (sc fun l _ => ?_)
      --> l : ℕ;  x✝ : l < nLw
      --> ⊢ #(Icc (-↑l) ↑l ×ˢ {j ∈ range nR | rnode l j ≠ 0}) = (2 * l + 1) * ∑ j ∈ range nR, if rnode l j = 0 then 0 else 1
      rw [card_product, card_filter]; congr 1
      --> ⊢ #(Icc (-↑l) ↑l) = 2 * l + 1
      · simp; /-> ⊢ (↑l + 1 + ↑l).toNat = 2 * l + 1 -/ omega
      --> ⊢ (∑ i ∈ range nR, if rnode l i ≠ 0 then 1 else 0) = ∑ j ∈ range nR, if rnode l j = 0 then 0 else 1
      · simp only [ite_not]
    --> f : Space → ℝ;  hf : Test f
    --> h : ∀ a ∈ (range nLw).sigma fun l => Icc (-↑l) ↑l ×ˢ {j ∈ range nR | rnode l j ≠ 0}, partialWave 0 a.fst a.snd.1 f (rr a.snd.2) = 0
    --> ⊢ 0 ≤ form₁ (fun x => cV x / ALC) f f - 0 * ∫ (x : Space), f x ^ 2
    · have := sum_radialEnergy_le (w := fun _ => 1) (v := fun r => (-10 * gs 3 r - RC) / ALC) 0 nLw hf (by simp)
        continuous_const.locallyIntegrable ((continuous_pow 2).mul vc).locallyIntegrable measurable_const vc.measurable
        fun R hR => radial_pos F (by simp) hR fun j hj h => absurd (F.2.2.2.2.2.2.2.2.2.1.2.2 j hj) h
      --> this : ∑ l ∈ range nLw, ∑ m ∈ Icc (-↑l) ↑l, radialEnergy (fun x => 1) (fun r => (-10 * gs 3 r - RC) / ALC) l (partialWave 0 l m f) ≤ ∫ (x : Space), 1 * (gradSq f x / 2) + (-10 * gs 3 ‖x - 0‖ - RC) / ALC * f x ^ 2
      refine (le_trans (sum_nonneg fun l hl => sum_nonneg fun m hm => radial_pos F (by simp at hl; omega) (test_partialWave hf ..)
        fun j hj hn => h ⟨l, m, j⟩ (mem_sigma.2 ⟨hl, mem_product.2 ⟨hm, by simp [hj, hn]⟩⟩)) this).trans_eq ?_
      --> ⊢ ∫ (x : Space), 1 * (gradSq f x / 2) + (-10 * gs 3 ‖x - 0‖ - RC) / ALC * f x ^ 2 = …
      simp [form₁, cV_eq, gradSq, sq, sum_div]
  obtain ⟨ℓ, h⟩ := fewBelow_trial w few
  --> ℓ : (Space → ℝ) →ₗ[ℝ] Fin nCr → ℝ
  --> h : ∀ (f : Space → ℝ), Trial f → ℓ f = 0 → 0 ≤ (fun f => form₁ (fun x => cV x / ALC) f f - 0 * ∫ (x : Space), f x ^ 2) f
  refine ⟨ℓ ∘ₗ (⟨⟨TS.f, fun _ _ => rfl⟩, fun _ _ => rfl⟩ : Orb →ₗ[ℝ] Space → ℝ), fun f _ hf => ?_⟩
  --> f : Orb;  x✝ : (fun x => True) f;  hf : (ℓ ∘ₗ { toFun := TS.f, map_add' := ⋯, map_smul' := ⋯ }) f = 0
  --> ⊢ 0 ≤ (fun f => ((HN.hf ALC cV) f) f) f
  have := mul_nonneg al.le (h f.f f.trial hf)
  --> this : 0 ≤ ALC * (fun f => form₁ (fun x => cV x / ALC) f f - 0 * ∫ (x : Space), f x ^ 2) (TS.f f)
  simp only [zero_mul, sub_zero, form₁_self w f.trial, div_mul_eq_mul_div, integral_div, mul_add, mul_div_cancel₀ _ al.ne'] at this
  --> this : 0 ≤ ALC * ((∫ (x : Space), gradSq (TS.f f) x) / 2) + ∫ (a : Space), cV a * TS.f f a ^ 2
  simpa only [hf_eq, kin_self, pot_eq _ _ w0, sq] using this

theorem crude_par {s t m n : ℕ} (hst : s + t = 1) (hn : nCr = m + n) {u v : ℕ → Orb} (pu : ∀ i, Par s (u i)) (pv : ∀ i, Par t (v i))
    (hu : ∀ c, hf ALC cV (comb m c u) (comb m c u) ≤ -∑ i ∈ range m, c i ^ 2)
    (hv : ∀ c, hf ALC cV (comb n c v) (comb n c v) ≤ -∑ i ∈ range n, c i ^ 2) {f : Orb} (pf : Par s f) :
    0 ≤ hf ALC cV f f + ∑ i ∈ range m, hf ALC cV (u i) f ^ 2 := by
  have inv : RInv (hf ALC cV) := hf_inv _ (gpot_weight (cvb_ok F)) gpot_rz
  have form : IsForm (fun _ : Orb => True) fun f g => hf ALC cV f g :=
    ⟨⟨trivial, by simp⟩, fun f g _ _ => hf_comm .., fun f _ t g h _ _ => by simp⟩
  --> form : IsForm (fun x => True) fun f g => ((hf ALC cV) f) g
  have := form.finite_rank_le (u := fun i => if i < m then u i else v (i - m)) (d := fun _ => 1) (hn ▸ crude_index F)
    (by simp) (by simp) (fun c => by
      --> c : ℕ → ℝ
      change 0 ≤ quad _ _ c
      --> ⊢ 0 ≤ quad (m + n) … c
      rw [quad_sub, quad_neg, quad_diagonal, quad_bf fun _ _ _ _ => rfl]
      --> ⊢ 0 ≤ -((hf ALC cV) (comb (m + n) c fun i => if i < m then u i else v (i - m))) (comb (m + n) c fun j => if j < m then u j else v (j - m)) - ∑ i ∈ range (m + n), 1 * c i ^ 2
      have : comb (m + n) c (fun i => if i < m then u i else v (i - m)) = comb m c u + comb n (fun i => c (m + i)) v := by
        rw [comb, sum_range_add]; /-> ⊢ ((∑ x ∈ range m, c x • if x < m then u x else v (x - m)) + ∑ x ∈ range n, c (m + x) • if m + x < m then u (m + x) else v (m + x - m)) = … -/ congr 1 <;> exact sc fun i hi => by simp [hi]
      simp only [this, map_add, LinearMap.add_apply, inv.zero hst (Par.comb pu) (Par.comb pv),
        inv.zero (by omega) (Par.comb pv) (Par.comb pu), one_mul, sum_range_add]
      --> ⊢ 0 ≤ -(((hf ALC cV) (comb m c u)) (comb m c u) + 0 + (0 + ((hf ALC cV) (comb n (fun i => c (m + i)) v)) (comb n (fun i => c (m + i)) v))) - (∑ x ∈ range m, c x ^ 2 + ∑ x ∈ range n, c (m + x) ^ 2)
      linarith [hu c, hv fun i => c (m + i)]) f trivial
  --> this : 0 ≤ ((hf ALC cV) f) f + ∑ i ∈ range (m + n), ((hf ALC cV) (if i < m then u i else v (i - m))) f ^ 2 / 1
  refine this.trans_eq ?_
  --> ⊢ ((hf ALC cV) f) f + ∑ i ∈ range (m + n), ((hf ALC cV) (if i < m then u i else v (i - m))) f ^ 2 / 1 = …
  rw [sum_range_add, sc (n := m) (g := fun i => hf ALC cV (u i) f ^ 2) fun i hi => by simp [hi]]
  --> ⊢ ((hf ALC cV) f) f + (… + ∑ x ∈ range n, ((hf ALC cV) (if m + x < m then u (m + x) else v (m + x - m))) f ^ 2 / 1) = ((hf ALC cV) f) f + ∑ i ∈ range m, ((hf ALC cV) (u i)) f ^ 2
  simp [inv.zero (by omega) (pv _) pf]

theorem crude_sum (f : Orb) : ∑ A ∈ range 3, ZN A / 10 * hf ALC cV (tr (NP A) f) (tr (NP A) f) + TH * kin f f + K1 * ov f f ≤
    hf AL1 mV f f := by
  have ft := f.trial
  --> ft : Trial (TS.f f)
  have wc : Weight cV := gpot_weight (cvb_ok F)
  have wm : Weight mV := gpot_weight (mvb_ok F)
  have wh (A) : Weight fun x : Space => 1 / ‖x - NP A‖ ^ 2 := by fun_prop
  have i1 (A) : Integrable fun x => cV (x - NP A) * (f.f x * f.f x) := by
    have t := (tr (NP A) f).trial
    --> t : Trial (TS.f ((tr (NP A)) f))
    have : Integrable fun x => cV x * ((tr (NP A) f).f x * (tr (NP A) f).f x) := by fun_prop
    simpa using this.comp_sub_right (NP A)
  have i2 (A) : Integrable fun x => 1 / ‖x - NP A‖ ^ 2 * (f.f x * f.f x) := by fun_prop
  have i3 (A) := ((i1 A).sub' ((i2 A).const_mul (EC / 8))).const_mul (ZN A / 10)
  --> i3 : ∀ (A : ℕ), Integrable (fun x => ZN A / 10 * (cV (x - NP A) * (TS.f f x * TS.f f x) - EC / 8 * (1 / ‖x - NP A‖ ^ 2 * (TS.f f x * TS.f f x)))) volume
  have h1 (A) : ZN A / 10 * hf ALC cV (tr (NP A) f) (tr (NP A) f) ≤ ZN A * ((ALC + EC) / 10 * kin f f) +
      ∫ x, ZN A / 10 * (cV (x - NP A) * (f.f x * f.f x) - EC / 8 * (1 / ‖x - NP A‖ ^ 2 * (f.f x * f.f x))) := by
    rw [integral_const_mul, integral_sub (i1 A) ((i2 A).const_mul _), integral_const_mul, ← pot_eq _ _ (wh A), hf_eq, kin_tr,
      pot_eq _ _ wc, ← integral_sub_right_eq_self _ (NP A)]
    --> ⊢ ZN A / 10 * (ALC * (kin f) f + ∫ (x : Space), cV (x - NP A) * (TS.f ((tr (NP A)) f) (x - NP A) * TS.f ((tr (NP A)) f) (x - NP A)) ∂volume) ≤ … + ZN A / 10 * ((∫ (a : Space), cV (a - NP A) * (TS.f f a * TS.f f a)) - EC / 8 * ((pot fun x => 1 / ‖x - NP A‖ ^ 2) f) f)
    simp only [tr_f, sub_add_cancel]
    --> ⊢ ZN A / 10 * (ALC * (kin f) f + ∫ (x : Space), cV (x - NP A) * (TS.f f x * TS.f f x) ∂volume) ≤ … + ZN A / 10 * ((∫ (x : Space), cV (x - NP A) * (TS.f f x * TS.f f x)) - …)
    nlinarith [mul_le_mul_of_nonneg_left (hardy_orb f (NP A)) (mul_pos (ZN_pos A) F.1.2.1).le]
  have h2 := sle (n := 3) fun A _ => h1 A
  --> h2 : ∑ i ∈ range 3, ZN i / 10 * ((hf ALC cV) ((tr (NP i)) f)) ((tr (NP i)) f) ≤ ∑ i ∈ range 3, (ZN i * ((ALC + EC) / 10 * (kin f) f) + ∫ (x : Space), ZN i / 10 * (cV (x - NP i) * (TS.f f x * TS.f f x) - EC / 8 * (1 / ‖x - NP i‖ ^ 2 * (TS.f f x * TS.f f x))))
  rw [sum_add_distrib, ← sum_mul, ZN_sum, ← integral_finsetSum _ fun A _ => by exact i3 A] at h2
  --> h2 : … ≤ 10 * ((ALC + EC) / 10 * (kin f) f) + ∫ (a : Space), ∑ i ∈ range 3, ZN i / 10 * (cV (a - NP i) * (TS.f f a * TS.f f a) - EC / 8 * (1 / ‖a - NP i‖ ^ 2 * (TS.f f a * TS.f f a)))
  have h3 : ∫ x, ∑ A ∈ range 3, ZN A / 10 * (cV (x - NP A) * (f.f x * f.f x) - EC / 8 * (1 / ‖x - NP A‖ ^ 2 * (f.f x * f.f x))) ≤
      pot mV f f - K1 * ov f f := by
    rw [pot_eq _ _ wm, ov_eq, ← integral_const_mul, ← integral_sub (by fun_prop) (by fun_prop)]
    --> ⊢ … ≤ ∫ (a : Space), mV a * (TS.f f a * TS.f f a) - K1 * (TS.f f a * TS.f f a)
    refine integral_mono_ae (integrable_finsetSum _ fun A _ => by exact i3 A) (by fun_prop) ?_
    --> ⊢ (fun x => …) ≤ᵐ[volume] fun a => …
    filter_upwards [ae_all_iff.2 fun A => volume.ae_ne (NP A)] with x hx
    --> x : Space;  hx : ∀ (i : ℕ), x ≠ NP i  ⊢ … ≤ mV x * (TS.f f x * TS.f f x) - K1 * (TS.f f x * TS.f f x)
    have b (A) (hA : A < 3) := mul_nonneg (mul_self_nonneg (f.f x)) (boundB F (.inl (by linarith [F.1.2.1])) (by simp) (by omega)
      (F.2.2.2.1 A hA) (norm_sub_pos_iff.2 (hx A)))
    --> b : ∀ A < 3, 0 ≤ TS.f f x * TS.f f x * (EC / 8 / ‖x - NP A‖ ^ 2 + 0 / ‖x - NP A‖ + 10 * gs 3 ‖x - NP A‖ + -10 * gs A ‖x - NP A‖)
    simp only [mV_eq, cV_eq, sum_range_succ, sum_range_zero, show ZN 0 = 7 by simp [ZN], show ZN 1 = 1 by simp [ZN], show ZN 2 = 2 by simp [ZN]]
    linear_combination 7 / 10 * b 0 (by simp) + 1 / 10 * b 1 (by simp) + 2 / 10 * b 2 (by simp)
  rw [hf_eq f f, TH]; /-> ⊢ … + (AL1 - EC - ALC) * (kin f) f + K1 * (ov f) f ≤ AL1 * (kin f) f + ((pot mV) f) f -/ linarith
end HN
end
end

-- Module Sym
section
noncomputable section
namespace HN
open QM Finset Numerics
variable {s t : ℕ} {a X Y Z : ℝ} {B : BF Orb}
theorem kin_inv : RInv kin := kin_rf
theorem RInv.right (hB : RInv B) {f : Orb} (h : Par s f) (g) : B f (prj s g) = B f g :=
  RInv.left (B := B.flip) (fun f g => hB g f) h g
theorem RInv.adj (hB : RInv B) (f g) : B (prj s f) g = B f (prj s g) := by
  rw [← hB.right (par_prj f s), hB.left (par_prj g s)]
theorem RInv.sym (hB : RInv B) (u : ℝ → Orb) (hu : rf (u Z) = (-1 : ℝ) ^ t • u (-Z)) (f : Orb) :
    B (prj s f) (prj s (u Z)) = if t = s ∧ Z = 0 then B f (u Z) else (B f (u Z) + (-1) ^ (s + t) * B f (u (-Z))) / 2 := by
  rw [hB.left (par_prj _ s)]
  --> ⊢ (B f) ((prj s) (u Z)) = …
  split_ifs with h
  --> h : t = s ∧ Z = 0  ⊢ (B f) ((prj s) (u Z)) = (B f) (u Z)
  · rw [Par.prj]; /-> ⊢ Par s (u Z) -/ rw [Par, hu, h.1, h.2, neg_zero]
  --> h : ¬(t = s ∧ Z = 0)  ⊢ (B f) ((prj s) (u Z)) = ((B f) (u Z) + (-1) ^ (s + t) * (B f) (u (-Z))) / 2
  · simp only [prj_eq, hu, map_smul, map_add, smul_eq_mul]; /-> ⊢ 2⁻¹ * ((B f) (u Z) + (-1) ^ s * ((-1) ^ t * (B f) (u (-Z)))) = … -/ ring
theorem OK.neg (h : OK s a Z) : OK s a (-Z) := ⟨h.1, by simpa using h.2⟩
theorem lp_rf (h : OK s a Z) : rf (lp s a X Y Z) = (-1 : ℝ) ^ s • lp s a X Y (-Z) := by
  ext x
  --> x : Space  ⊢ TS.f (rf (lp s a X Y Z)) x = TS.f ((-1) ^ s • lp s a X Y (-Z)) x
  have e : sq3 (x 0 - X) (x 1 - Y) (-x 2 - Z) = sq3 (x 0 - X) (x 1 - Y) (x 2 - -Z) := by unfold sq3; /-> ⊢ (x.ofLp 0 - X) * (x.ofLp 0 - X) + (x.ofLp 1 - Y) * (x.ofLp 1 - Y) + (-x.ofLp 2 - Z) * (-x.ofLp 2 - Z) = (x.ofLp 0 - X) * (x.ofLp 0 - X) + (x.ofLp 1 - Y) * (x.ofLp 1 - Y) + (x.ofLp 2 - -Z) * (x.ofLp 2 - -Z) -/ ring
  simp only [rf_f, f_smul, lp_den h, lp_den h.neg, den, rz0, rz1, rz2, e]; rw [neg_pow]; /-> ⊢ (a * (3 + 2 * ↑s) - 2 * a ^ 2 * sq3 (x.ofLp 0 - X) (x.ofLp 1 - Y) (x.ofLp 2 - -Z)) * ((-1) ^ s * x.ofLp 2 ^ s * Real.exp (-a * sq3 (x.ofLp 0 - X) (x.ofLp 1 - Y) (x.ofLp 2 - -Z))) = (-1) ^ s * ((a * (3 + 2 * ↑s) - 2 * a ^ 2 * sq3 (x.ofLp 0 - X) (x.ofLp 1 - Y) (x.ofLp 2 - -Z)) * (x.ofLp 2 ^ s * Real.exp (-a * sq3 (x.ofLp 0 - X) (x.ofLp 1 - Y) (x.ofLp 2 - -Z)))) -/ ring
theorem vp_rf {K vc vb vX vY} (hv : ∀ k < K, 0 ≤ vb k) (h : 0 < a) :
    rf (vp K vc vb vX vY s a X Y Z) = (-1 : ℝ) ^ s • vp K vc vb vX vY s a X Y (-Z) := by
  ext x
  --> x : Space
  --> ⊢ TS.f (rf (vp K vc vb vX vY s a X Y Z)) x = TS.f ((-1) ^ s • vp K vc vb vX vY s a X Y (-Z)) x
  have e : sq3 (x 0 - X) (x 1 - Y) (-x 2 - Z) = sq3 (x 0 - X) (x 1 - Y) (x 2 - -Z) := by unfold sq3; ring
  simp only [rf_f, f_smul, vp_f hv h, gpot_rz, den, rz0, rz1, rz2, e]; rw [neg_pow]; /-> ⊢ (-1) ^ s * x.ofLp 2 ^ s * Real.exp (-a * sq3 (x.ofLp 0 - X) (x.ofLp 1 - Y) (x.ofLp 2 - -Z)) * gpot K vc vb vX vY x = (-1) ^ s * (x.ofLp 2 ^ s * Real.exp (-a * sq3 (x.ofLp 0 - X) (x.ofLp 1 - Y) (x.ofLp 2 - -Z)) * gpot K vc vb vX vY x) -/ ring
theorem comb_pad {V : Type*} [AddCommGroup V] [Module ℝ V] {m n : ℕ} (h : m ≤ n) {c : ℕ → ℝ} {u : ℕ → V} :
    comb n (fun p => if p < m then c p else 0) u = comb m c u := by
  obtain ⟨k, rfl⟩ := Nat.exists_eq_add_of_le h
  --> k : ℕ;  h : m ≤ m + k  ⊢ comb (m + k) (fun p => if p < m then c p else 0) u = comb m c u
  rw [comb, sum_range_add, sc (n := m) (g := fun p => c p • u p) fun p hp => by simp [hp]]; /-> ⊢ ∑ i ∈ range m, c i • u i + ∑ x ∈ range k, (if m + x < m then c (m + x) else 0) • u (m + x) = comb m c u -/ simp [comb]
theorem sum_pad {m n : ℕ} (h : m ≤ n) {c : ℕ → ℝ} : ∑ p ∈ range n, (if p < m then c p else 0) = ∑ p ∈ range m, c p := by
  simpa [comb] using comb_pad (c := c) (u := fun _ => (1 : ℝ)) h
theorem dual_step (hs : ∀ f g, B f g = B g f) {θ κ D : ℝ} (hθ : 0 < θ) (hκ : 0 < κ) (hB : ∀ f, θ * kin f f ≤ B f f)
    {N z e res : Orb} (h1 : ∀ f, ov res f = ov e f - B z f) (h2 : ∀ f, 2 * ov (N - e) f - D ≤ kin f f) (f) :
    2 * ov N f - (ov ((2 : ℝ) • N - e) z + D / θ + ov res res / κ - ov z res) ≤ B f f + κ * ov f f := by
  have a := hB (f - z)
  --> a : θ * (kin (f - z)) (f - z) ≤ (B (f - z)) (f - z)
  have b := div_le_div_of_nonneg_right (h2 (θ • (f - z))) hθ.le
  --> b : (2 * (ov (N - e)) (θ • (f - z)) - D) / θ ≤ (kin (θ • (f - z))) (θ • (f - z)) / θ
  have c := div_nonneg (ov_nonneg (κ • f - res)) hκ.le
  --> c : 0 ≤ (ov (κ • f - res)) (κ • f - res) / κ
  have b' : 2 * ov (N - e) (f - z) - D / θ ≤ θ * kin (f - z) (f - z) := by
    simp only [map_smul, LinearMap.smul_apply, smul_eq_mul] at b
    --> b : (2 * (θ * (ov (N - e)) (f - z)) - D) / θ ≤ θ * (θ * (kin (f - z)) (f - z)) / θ
    refine le_of_eq_of_le ?_ (b.trans_eq ?_) <;> field_simp
  have c' : 0 ≤ κ * ov f f - 2 * ov res f + ov res res / κ := c.trans_eq (by
    --> ⊢ (ov (κ • f - res)) (κ • f - res) / κ = κ * (ov f) f - 2 * (ov res) f + (ov res) res / κ
    simp only [map_smul, map_sub, LinearMap.sub_apply, LinearMap.smul_apply, smul_eq_mul, ov_comm f res]; field_simp; /-> ⊢ κ * (κ * (ov f) f - (ov res) f) - (κ * (ov res) f - (ov res) res) = κ * (κ * (ov f) f - (ov res) f * 2) + (ov res) res -/ ring)
  have d := b'.trans a
  --> d : 2 * (ov (N - e)) (f - z) - D / θ ≤ (B (f - z)) (f - z)
  simp only [map_smul, map_sub, LinearMap.sub_apply, LinearMap.smul_apply, smul_eq_mul, hs f z] at d ⊢
  --> d : 2 * ((ov N) f - (ov e) f - ((ov N) z - (ov e) z)) - D / θ ≤ (B f) f - (B z) f - ((B z) f - (B z) z)
  --> ⊢ 2 * (ov N) f - (2 * (ov N) z - (ov e) z + D / θ + (ov res) res / κ - (ov z) res) ≤ (B f) f + κ * (ov f) f
  linarith [h1 f, h1 z, ov_comm z res]
end HN
end
end

-- Module HCa
def HCa.Facts : Prop :=
  ((Numerics.«ca_nz» ≤ Numerics.«ca_n») ∧ ((∀ «p» : ℕ, «p» < Numerics.«ca_n» → (((0 : ℝ) < (Numerics.«ca_a» «p»)) ∧ (((Numerics.«ca_s» «p») = (0 : ℕ)) ∨ (((Numerics.«ca_s» «p») = (1 : ℕ)) ∧ ((Numerics.«ca_Z» «p») = (0 : ℝ)))))) ∧ (∀ «p» : ℕ, «p» < Numerics.«ca_nz» → ((Numerics.«ca_s» «p») = (Numerics.«ca_s» (0 : ℕ)))))) ∧
  True
section
noncomputable section
namespace HN
open QM Finset Numerics
def ca_el (p : ℕ) : Orb := prj 0 (prim (ca_s p) (ca_a p) (ca_X p) (ca_Y p) (ca_Z p))
def ca_le (p : ℕ) : Orb := prj 0 (lp (ca_s p) (ca_a p) (ca_X p) (ca_Y p) (ca_Z p))
def ca_ve (p : ℕ) : Orb := prj 0 (vp cK cvc cvb cvX cvY (ca_s p) (ca_a p) (ca_X p) (ca_Y p) (ca_Z p))
def ca_he (p : ℕ) : Orb := ALC • ca_le p + ca_ve p
theorem ca_par (p) : Par 0 (ca_el p) := par_prj _ _
variable (F0 : Pot.Facts) (F : HCa.Facts) {p q : ℕ}
include F
theorem ca_ok (hp : p < ca_n) : OK (ca_s p) (ca_a p) (ca_Z p) := F.1.2.1 p hp
theorem ca_lt (hp : p < ca_nz) : p < ca_n := hp.trans_le F.1.1
theorem ca_S_eq (hp : p < ca_n) (hq : q < ca_n) : ca_S p q = ov (ca_el p) (ca_el q) := by
  have a := ca_ok F hp; have b := ca_ok F hq
  --> a : OK (ca_s p) (ca_a p) (ca_Z p);  b : OK (ca_s q) (ca_a q) (ca_Z q)
  rw [ca_el, ca_el, ov_inv.sym _ (prim_rf b.1), prim_ov a b, prim_ov a b.neg]; /-> ⊢ ca_S p q = if ca_s q = 0 ∧ ca_Z q = 0 then gS (ca_s p + ca_s q) (ca_a p) (ca_X p) (ca_Y p) (ca_Z p) (ca_a q) (ca_X q) (ca_Y q) (ca_Z q) else (gS (ca_s p + ca_s q) (ca_a p) (ca_X p) (ca_Y p) (ca_Z p) (ca_a q) (ca_X q) (ca_Y q) (ca_Z q) + (-1) ^ (0 + ca_s q) * gS (ca_s p + ca_s q) (ca_a p) (ca_X p) (ca_Y p) (ca_Z p) (ca_a q) (ca_X q) (ca_Y q) (-ca_Z q)) / 2 -/ rfl
include F0
theorem ca_hs_eq (hp : p < ca_n) {t : ℕ} {b U V W : ℝ} (h : OK t b W) :
    ca_hs p t b U V W = hf ALC cV (ca_el p) (prj 0 (prim t b U V W)) := by
  have a := ca_ok F hp; have v := cvb_ok F0
  --> a : OK (ca_s p) (ca_a p) (ca_Z p);  v : ∀ k < cK, 0 ≤ cvb k
  rw [ca_el, cV, (hf_inv _ (gpot_weight v) gpot_rz).sym _ (prim_rf h.1), hf_eq, hf_eq, prim_kin a h, prim_kin a h.neg,
    prim_pot v a h, prim_pot v a h.neg]; rfl
theorem ca_H_eq (hp : p < ca_n) (hq : q < ca_n) : ca_H p q = hf ALC cV (ca_el p) (ca_el q) := by
  unfold ca_H; split_ifs with h
  --> h : p ≤ q  ⊢ ca_H0 p q = ((hf ALC cV) (ca_el p)) (ca_el q)
  · rw [ca_H0, if_pos h]; /-> ⊢ ca_hs p (ca_s q) (ca_a q) (ca_X q) (ca_Y q) (ca_Z q) = ((hf ALC cV) (ca_el p)) (ca_el q) -/ exact ca_hs_eq F0 F hp (ca_ok F hq)
  --> h : ¬p ≤ q  ⊢ ca_H0 q p = ((hf ALC cV) (ca_el p)) (ca_el q)
  · rw [ca_H0, if_pos (by omega), hf_comm]; /-> ⊢ ca_hs q (ca_s p) (ca_a p) (ca_X p) (ca_Y p) (ca_Z p) = ((hf ALC cV) (ca_el q)) (ca_el p) -/ exact ca_hs_eq F0 F hq (ca_ok F hp)
omit F0 in
theorem ca_le_ov (hp : p < ca_n) (f) : ov (ca_le p) f = kin (ca_el p) f := by
  rw [ca_le, ca_el, ov_inv.adj, kin_inv.adj, lp_ov (ca_ok F hp)]
theorem ca_he_ov (hp : p < ca_n) (f) : ov (ca_he p) f = hf ALC cV (ca_el p) f := by
  have v := cvb_ok F0
  --> v : ∀ k < cK, 0 ≤ cvb k
  rw [ca_he, LinearMap.map_add₂, LinearMap.map_smul₂, ca_le_ov F hp, hf_eq, ca_ve, ov_inv.adj, vp_ov v (ca_ok F hp).1,
    ← RInv.adj fun f g => pot_rf f g (gpot_weight v) gpot_rz]; /-> ⊢ ALC • (kin (ca_el p)) f + ((pot (gpot cK cvc cvb cvX cvY)) ((prj 0) (prim (ca_s p) (ca_a p) (ca_X p) (ca_Y p) (ca_Z p)))) f = ALC * (kin (ca_el p)) f + ((pot cV) (ca_el p)) f -/ rfl
theorem ca_he_comb (c f) : ov (comb ca_nz c ca_he) f = hf ALC cV (comb ca_nz c ca_el) f := by
  rw [comb_l]; /-> ⊢ ∑ i ∈ range ca_nz, c i * (ov (ca_he i)) f = ((hf ALC cV) (comb ca_nz c ca_el)) f -/ exact cl fun p hp => ca_he_ov F0 F (ca_lt F hp) f
theorem ca_Q_eq (hp : p < ca_nz) (hq : q < ca_nz) : ca_Q p q = ov (ca_he p) (ca_he q) := by
  have v := cvb_ok F0
  --> v : ∀ k < cK, 0 ≤ cvb k
  have tv {p q} (hp : p < ca_nz) (hq : q < ca_nz) : ca_TV p q = ov (ca_le p) (ca_ve q) := by
    have a := ca_ok F (ca_lt F hp); have b := ca_ok F (ca_lt F hq)
    --> a : OK (ca_s p) (ca_a p) (ca_Z p);  b : OK (ca_s q) (ca_a q) (ca_Z q)
    rw [ca_le_ov F (ca_lt F hp), ca_el, ca_ve, kin_inv.sym _ (vp_rf v b.1), vp, vp,
      ← cr fun k hk => (prim_kin a (b.mul (v k hk))).symm, ← cr fun k hk => (prim_kin a (b.neg.mul (v k hk))).symm]
    have e1 (a Z b : ℝ) : mid a (-Z) b 0 = -mid a Z b 0 := by unfold mid; /-> ⊢ (a * -Z + b * 0) / (a + b) = -((a * Z + b * 0) / (a + b)) -/ ring
    have e2 (a X Y Z b U V : ℝ) : gK a X Y (-Z) b U V 0 = gK a X Y Z b U V 0 := by simp [gK, sq3]
    simp only [e1, e2]; rfl
  have vv {p q} (hp : p < ca_nz) (hq : q < ca_nz) (h : p ≤ q) : ca_V2 p q = ov (ca_ve p) (ca_ve q) := by
    have a := ca_ok F (ca_lt F hp); have b := ca_ok F (ca_lt F hq)
    --> a : OK (ca_s p) (ca_a p) (ca_Z p);  b : OK (ca_s q) (ca_a q) (ca_Z q)
    have (W) (b : OK (ca_s q) (ca_a q) W) : ca_vv p q W = ov (vp cK cvc cvb cvX cvY (ca_s p) (ca_a p) (ca_X p) (ca_Y p) (ca_Z p))
        (vp cK cvc cvb cvX cvY (ca_s q) (ca_a q) (ca_X q) (ca_Y q) W) := by
      rw [vp_vp v a b]; simp only [ca_vv]; congr 1; refine sc fun k _ => sc fun l hl => ?_
      --> k : ℕ;  x✝ : k < cK;  l : ℕ;  hl : l < k + 1  ⊢ (long)
      have e (c x) : mom (ca_s p + ca_s q) (mid (ca_a p + ca_a q) (mid (ca_a p) (ca_Z p) (ca_a q) W) c 0) x = mom (ca_s 0 + ca_s 0) 0 x := by
        have a := a.2; have b := b.2
        --> a : ca_s p = 0 ∨ ca_s p = 1 ∧ ca_Z p = 0;  b : ca_s q = 0 ∨ ca_s q = 1 ∧ W = 0
        rw [F.1.2.2 p hp] at a ⊢; rw [F.1.2.2 q hq] at b ⊢
        --> a : ca_s 0 = 0 ∨ ca_s 0 = 1 ∧ ca_Z p = 0;  b : ca_s 0 = 0 ∨ ca_s 0 = 1 ∧ W = 0
        --> ⊢ mom (ca_s 0 + ca_s 0) … x = mom (ca_s 0 + ca_s 0) 0 x
        by_cases z : ca_s 0 = 0
        --> z : ca_s 0 = 0
        · simp [z, mom]
        --> z : ¬ca_s 0 = 0
        · simp [(a.resolve_left z).2, (b.resolve_left z).2, mid]
      rw [gS_eq, e]; simp only [ca_co, if_pos hl, ca_kc, ca_ga, ca_kX, ca_kY, gK, ca_a, sub_zero]
      by_cases z : cvb k + cvb l = 0
      --> z : cvb k + cvb l = 0  ⊢ (long)
      · simp only [z, if_true, div_zero, mul_zero, zero_div, neg_zero, zero_mul, Real.exp_zero]; /-> ⊢ (if l = k then cvc l else 2 * cvc l) * cvc k * 1 * pre (ca_ex (ca_cl p) + ca_ex (ca_cl q) + 0) * mom (ca_s 0 + ca_s 0) 0 (1 / (2 * (ca_ex (ca_cl p) + ca_ex (ca_cl q) + 0))) * 1 = (if l = k then cvc l else 2 * cvc l) * cvc k * 1 * (1 * pre (ca_ex (ca_cl p) + ca_ex (ca_cl q) + 0) * mom (ca_s 0 + ca_s 0) 0 (1 / (2 * (ca_ex (ca_cl p) + ca_ex (ca_cl q) + 0)))) -/ ring
      --> z : ¬cvb k + cvb l = 0  ⊢ (long)
      · simp only [z, if_false]; ring
    rw [ca_V2, if_pos h, ca_ve, ca_ve, ov_inv.sym _ (vp_rf v b.1), this _ b, this _ b.neg]
  have tt : ca_TT p q = ov (ca_le p) (ca_le q) := by
    have a := ca_ok F (ca_lt F hp); have b := ca_ok F (ca_lt F hq)
    --> a : OK (ca_s p) (ca_a p) (ca_Z p);  b : OK (ca_s q) (ca_a q) (ca_Z q)
    rw [ca_le, ca_le, ov_inv.sym _ (lp_rf b), lp_lp a b, lp_lp a b.neg]; /-> ⊢ ca_TT p q = if ca_s q = 0 ∧ ca_Z q = 0 then gTT (ca_s p + ca_s q) (ca_a p) (ca_X p) (ca_Y p) (ca_Z p) (ca_a q) (ca_X q) (ca_Y q) (ca_Z q) else (gTT (ca_s p + ca_s q) (ca_a p) (ca_X p) (ca_Y p) (ca_Z p) (ca_a q) (ca_X q) (ca_Y q) (ca_Z q) + (-1) ^ (0 + ca_s q) * gTT (ca_s p + ca_s q) (ca_a p) (ca_X p) (ca_Y p) (ca_Z p) (ca_a q) (ca_X q) (ca_Y q) (-ca_Z q)) / 2 -/ rfl
  simp only [ca_Q, ca_he, tt, tv hp hq, tv hq hp, map_add, map_smul, LinearMap.add_apply, LinearMap.smul_apply, smul_eq_mul, ov_comm (ca_le q)]
  --> ⊢ (ALC * (ALC * (ov (ca_le p)) (ca_le q) + (ov (ca_le p)) (ca_ve q) + (ov (ca_ve p)) (ca_le q)) + if p ≤ q then ca_V2 p q else ca_V2 q p) = ALC * (ALC * (ov (ca_le p)) (ca_le q) + (ov (ca_ve p)) (ca_le q)) + (ALC * (ov (ca_le p)) (ca_ve q) + (ov (ca_ve p)) (ca_ve q))
  split_ifs with h
  --> h : p ≤ q  ⊢ … + ca_V2 p q = …
  · rw [vv hp hq h]; /-> ⊢ … + (ov (ca_ve p)) (ca_ve q) = … -/ ring
  --> h : ¬p ≤ q  ⊢ … + ca_V2 q p = …
  · rw [vv hq hp (by omega), ov_comm (ca_ve q)]; ring
end HN
end
end

-- Module CRa
def CRa.Facts : Prop :=
  (Numerics.psd Numerics.«ca_m» fun «i» «j» : ℕ => ((if («i» = «j») then (-(1 : ℝ)) else (0 : ℝ)) - (∑ «p» ∈ Finset.range Numerics.«ca_nz», ((Numerics.«ca_U» «i» «p») * (Numerics.«ca_HU» «j» «p»))))) ∧
  True
section
noncomputable section
namespace HN
open QM Finset Numerics
def ca_uf (i : ℕ) : Orb := comb ca_nz (ca_U i) ca_el
def ca_Ff (i : ℕ) : Orb := comb ca_nz (ca_U i) ca_he
theorem ca_FF_eq (F0 : Pot.Facts) (F : HCa.Facts) (i j) : ca_FF i j = ov (ca_Ff i) (ca_Ff j) :=
  cl fun _ hp => cr fun _ hq => ca_Q_eq F0 F hp hq
theorem ca_neg (F0 : Pot.Facts) (F : HCa.Facts) (F1 : CRa.Facts) (c) :
    hf ALC cV (comb ca_m c ca_uf) (comb ca_m c ca_uf) ≤ -∑ i ∈ range ca_m, c i ^ 2 := by
  have := quad_le F1.1 c
  --> this : quad ca_m (fun i j => ∑ p ∈ range ca_nz, ca_U i p * ca_HU j p) c ≤ quad ca_m (fun i j => if i = j then -1 else 0) c
  rw [quad_diagonal, quad_bf (B := hf ALC cV) (u := ca_uf) (v := ca_uf)] at this
  --> this : ((hf ALC cV) (comb ca_m c ca_uf)) (comb ca_m c ca_uf) ≤ ∑ i ∈ range ca_m, -1 * c i ^ 2
  · simpa using this
  --> this : quad ca_m (fun i j => ∑ p ∈ range ca_nz, ca_U i p * ca_HU j p) c ≤ ∑ i ∈ range ca_m, -1 * c i ^ 2
  --> ⊢ ∀ i < ca_m, ∀ j < ca_m, ∑ p ∈ range ca_nz, ca_U i p * ca_HU j p = ((hf ALC cV) (ca_uf i)) (ca_uf j)
  · exact fun i _ j _ => cl fun _ hp => cr fun _ hq => ca_H_eq F0 F (ca_lt F hp) (ca_lt F hq)
end HN
end
end

-- Module HCb
def HCb.Facts : Prop :=
  ((Numerics.«cb_nz» ≤ Numerics.«cb_n») ∧ ((∀ «p» : ℕ, «p» < Numerics.«cb_n» → (((0 : ℝ) < (Numerics.«cb_a» «p»)) ∧ (((Numerics.«cb_s» «p») = (0 : ℕ)) ∨ (((Numerics.«cb_s» «p») = (1 : ℕ)) ∧ ((Numerics.«cb_Z» «p») = (0 : ℝ)))))) ∧ (∀ «p» : ℕ, «p» < Numerics.«cb_nz» → ((Numerics.«cb_s» «p») = (Numerics.«cb_s» (0 : ℕ)))))) ∧
  True
section
noncomputable section
namespace HN
open QM Finset Numerics
def cb_el (p : ℕ) : Orb := prj 1 (prim (cb_s p) (cb_a p) (cb_X p) (cb_Y p) (cb_Z p))
def cb_le (p : ℕ) : Orb := prj 1 (lp (cb_s p) (cb_a p) (cb_X p) (cb_Y p) (cb_Z p))
def cb_ve (p : ℕ) : Orb := prj 1 (vp cK cvc cvb cvX cvY (cb_s p) (cb_a p) (cb_X p) (cb_Y p) (cb_Z p))
def cb_he (p : ℕ) : Orb := ALC • cb_le p + cb_ve p
theorem cb_par (p) : Par 1 (cb_el p) := par_prj _ _
variable (F0 : Pot.Facts) (F : HCb.Facts) {p q : ℕ}
include F
theorem cb_ok (hp : p < cb_n) : OK (cb_s p) (cb_a p) (cb_Z p) := F.1.2.1 p hp
theorem cb_lt (hp : p < cb_nz) : p < cb_n := hp.trans_le F.1.1
theorem cb_S_eq (hp : p < cb_n) (hq : q < cb_n) : cb_S p q = ov (cb_el p) (cb_el q) := by
  have a := cb_ok F hp; have b := cb_ok F hq
  --> a : OK (cb_s p) (cb_a p) (cb_Z p);  b : OK (cb_s q) (cb_a q) (cb_Z q)
  rw [cb_el, cb_el, ov_inv.sym _ (prim_rf b.1), prim_ov a b, prim_ov a b.neg]; /-> ⊢ cb_S p q = if cb_s q = 1 ∧ cb_Z q = 0 then gS (cb_s p + cb_s q) (cb_a p) (cb_X p) (cb_Y p) (cb_Z p) (cb_a q) (cb_X q) (cb_Y q) (cb_Z q) else (gS (cb_s p + cb_s q) (cb_a p) (cb_X p) (cb_Y p) (cb_Z p) (cb_a q) (cb_X q) (cb_Y q) (cb_Z q) + (-1) ^ (1 + cb_s q) * gS (cb_s p + cb_s q) (cb_a p) (cb_X p) (cb_Y p) (cb_Z p) (cb_a q) (cb_X q) (cb_Y q) (-cb_Z q)) / 2 -/ rfl
include F0
theorem cb_hs_eq (hp : p < cb_n) {t : ℕ} {b U V W : ℝ} (h : OK t b W) :
    cb_hs p t b U V W = hf ALC cV (cb_el p) (prj 1 (prim t b U V W)) := by
  have a := cb_ok F hp; have v := cvb_ok F0
  --> a : OK (cb_s p) (cb_a p) (cb_Z p);  v : ∀ k < cK, 0 ≤ cvb k
  rw [cb_el, cV, (hf_inv _ (gpot_weight v) gpot_rz).sym _ (prim_rf h.1), hf_eq, hf_eq, prim_kin a h, prim_kin a h.neg,
    prim_pot v a h, prim_pot v a h.neg]; rfl
theorem cb_H_eq (hp : p < cb_n) (hq : q < cb_n) : cb_H p q = hf ALC cV (cb_el p) (cb_el q) := by
  unfold cb_H; split_ifs with h
  --> h : p ≤ q  ⊢ cb_H0 p q = ((hf ALC cV) (cb_el p)) (cb_el q)
  · rw [cb_H0, if_pos h]; /-> ⊢ cb_hs p (cb_s q) (cb_a q) (cb_X q) (cb_Y q) (cb_Z q) = ((hf ALC cV) (cb_el p)) (cb_el q) -/ exact cb_hs_eq F0 F hp (cb_ok F hq)
  --> h : ¬p ≤ q  ⊢ cb_H0 q p = ((hf ALC cV) (cb_el p)) (cb_el q)
  · rw [cb_H0, if_pos (by omega), hf_comm]; /-> ⊢ cb_hs q (cb_s p) (cb_a p) (cb_X p) (cb_Y p) (cb_Z p) = ((hf ALC cV) (cb_el q)) (cb_el p) -/ exact cb_hs_eq F0 F hq (cb_ok F hp)
omit F0 in
theorem cb_le_ov (hp : p < cb_n) (f) : ov (cb_le p) f = kin (cb_el p) f := by
  rw [cb_le, cb_el, ov_inv.adj, kin_inv.adj, lp_ov (cb_ok F hp)]
theorem cb_he_ov (hp : p < cb_n) (f) : ov (cb_he p) f = hf ALC cV (cb_el p) f := by
  have v := cvb_ok F0
  --> v : ∀ k < cK, 0 ≤ cvb k
  rw [cb_he, LinearMap.map_add₂, LinearMap.map_smul₂, cb_le_ov F hp, hf_eq, cb_ve, ov_inv.adj, vp_ov v (cb_ok F hp).1,
    ← RInv.adj fun f g => pot_rf f g (gpot_weight v) gpot_rz]; /-> ⊢ ALC • (kin (cb_el p)) f + ((pot (gpot cK cvc cvb cvX cvY)) ((prj 1) (prim (cb_s p) (cb_a p) (cb_X p) (cb_Y p) (cb_Z p)))) f = ALC * (kin (cb_el p)) f + ((pot cV) (cb_el p)) f -/ rfl
theorem cb_he_comb (c f) : ov (comb cb_nz c cb_he) f = hf ALC cV (comb cb_nz c cb_el) f := by
  rw [comb_l]; /-> ⊢ ∑ i ∈ range cb_nz, c i * (ov (cb_he i)) f = ((hf ALC cV) (comb cb_nz c cb_el)) f -/ exact cl fun p hp => cb_he_ov F0 F (cb_lt F hp) f
theorem cb_Q_eq (hp : p < cb_nz) (hq : q < cb_nz) : cb_Q p q = ov (cb_he p) (cb_he q) := by
  have v := cvb_ok F0
  --> v : ∀ k < cK, 0 ≤ cvb k
  have tv {p q} (hp : p < cb_nz) (hq : q < cb_nz) : cb_TV p q = ov (cb_le p) (cb_ve q) := by
    have a := cb_ok F (cb_lt F hp); have b := cb_ok F (cb_lt F hq)
    --> a : OK (cb_s p) (cb_a p) (cb_Z p);  b : OK (cb_s q) (cb_a q) (cb_Z q)
    rw [cb_le_ov F (cb_lt F hp), cb_el, cb_ve, kin_inv.sym _ (vp_rf v b.1), vp, vp,
      ← cr fun k hk => (prim_kin a (b.mul (v k hk))).symm, ← cr fun k hk => (prim_kin a (b.neg.mul (v k hk))).symm]
    have e1 (a Z b : ℝ) : mid a (-Z) b 0 = -mid a Z b 0 := by unfold mid; ring
    have e2 (a X Y Z b U V : ℝ) : gK a X Y (-Z) b U V 0 = gK a X Y Z b U V 0 := by simp [gK, sq3]
    simp only [e1, e2]; rfl
  have vv {p q} (hp : p < cb_nz) (hq : q < cb_nz) (h : p ≤ q) : cb_V2 p q = ov (cb_ve p) (cb_ve q) := by
    have a := cb_ok F (cb_lt F hp); have b := cb_ok F (cb_lt F hq)
    --> a : OK (cb_s p) (cb_a p) (cb_Z p);  b : OK (cb_s q) (cb_a q) (cb_Z q)
    have (W) (b : OK (cb_s q) (cb_a q) W) : cb_vv p q W = ov (vp cK cvc cvb cvX cvY (cb_s p) (cb_a p) (cb_X p) (cb_Y p) (cb_Z p))
        (vp cK cvc cvb cvX cvY (cb_s q) (cb_a q) (cb_X q) (cb_Y q) W) := by
      rw [vp_vp v a b]; simp only [cb_vv]; congr 1; refine sc fun k _ => sc fun l hl => ?_
      --> k : ℕ;  x✝ : k < cK;  l : ℕ;  hl : l < k + 1  ⊢ (long)
      have e (c x) : mom (cb_s p + cb_s q) (mid (cb_a p + cb_a q) (mid (cb_a p) (cb_Z p) (cb_a q) W) c 0) x = mom (cb_s 0 + cb_s 0) 0 x := by
        have a := a.2; have b := b.2
        --> a : cb_s p = 0 ∨ cb_s p = 1 ∧ cb_Z p = 0;  b : cb_s q = 0 ∨ cb_s q = 1 ∧ W = 0
        rw [F.1.2.2 p hp] at a ⊢; rw [F.1.2.2 q hq] at b ⊢
        --> a : cb_s 0 = 0 ∨ cb_s 0 = 1 ∧ cb_Z p = 0;  b : cb_s 0 = 0 ∨ cb_s 0 = 1 ∧ W = 0
        --> ⊢ mom (cb_s 0 + cb_s 0) … x = mom (cb_s 0 + cb_s 0) 0 x
        by_cases z : cb_s 0 = 0
        --> z : cb_s 0 = 0
        · simp [z, mom]
        --> z : ¬cb_s 0 = 0
        · simp [(a.resolve_left z).2, (b.resolve_left z).2, mid]
      rw [gS_eq, e]; simp only [cb_co, if_pos hl, cb_kc, cb_ga, cb_kX, cb_kY, gK, cb_a, sub_zero]
      by_cases z : cvb k + cvb l = 0
      --> z : cvb k + cvb l = 0  ⊢ (long)
      · simp only [z, if_true, div_zero, mul_zero, zero_div, neg_zero, zero_mul, Real.exp_zero]; /-> ⊢ (if l = k then cvc l else 2 * cvc l) * cvc k * 1 * pre (cb_ex (cb_cl p) + cb_ex (cb_cl q) + 0) * mom (cb_s 0 + cb_s 0) 0 (1 / (2 * (cb_ex (cb_cl p) + cb_ex (cb_cl q) + 0))) * 1 = (if l = k then cvc l else 2 * cvc l) * cvc k * 1 * (1 * pre (cb_ex (cb_cl p) + cb_ex (cb_cl q) + 0) * mom (cb_s 0 + cb_s 0) 0 (1 / (2 * (cb_ex (cb_cl p) + cb_ex (cb_cl q) + 0)))) -/ ring
      --> z : ¬cvb k + cvb l = 0  ⊢ (long)
      · simp only [z, if_false]; ring
    rw [cb_V2, if_pos h, cb_ve, cb_ve, ov_inv.sym _ (vp_rf v b.1), this _ b, this _ b.neg]
  have tt : cb_TT p q = ov (cb_le p) (cb_le q) := by
    have a := cb_ok F (cb_lt F hp); have b := cb_ok F (cb_lt F hq)
    --> a : OK (cb_s p) (cb_a p) (cb_Z p);  b : OK (cb_s q) (cb_a q) (cb_Z q)
    rw [cb_le, cb_le, ov_inv.sym _ (lp_rf b), lp_lp a b, lp_lp a b.neg]; /-> ⊢ cb_TT p q = if cb_s q = 1 ∧ cb_Z q = 0 then gTT (cb_s p + cb_s q) (cb_a p) (cb_X p) (cb_Y p) (cb_Z p) (cb_a q) (cb_X q) (cb_Y q) (cb_Z q) else (gTT (cb_s p + cb_s q) (cb_a p) (cb_X p) (cb_Y p) (cb_Z p) (cb_a q) (cb_X q) (cb_Y q) (cb_Z q) + (-1) ^ (1 + cb_s q) * gTT (cb_s p + cb_s q) (cb_a p) (cb_X p) (cb_Y p) (cb_Z p) (cb_a q) (cb_X q) (cb_Y q) (-cb_Z q)) / 2 -/ rfl
  simp only [cb_Q, cb_he, tt, tv hp hq, tv hq hp, map_add, map_smul, LinearMap.add_apply, LinearMap.smul_apply, smul_eq_mul, ov_comm (cb_le q)]
  --> ⊢ (ALC * (ALC * (ov (cb_le p)) (cb_le q) + (ov (cb_le p)) (cb_ve q) + (ov (cb_ve p)) (cb_le q)) + if p ≤ q then cb_V2 p q else cb_V2 q p) = ALC * (ALC * (ov (cb_le p)) (cb_le q) + (ov (cb_ve p)) (cb_le q)) + (ALC * (ov (cb_le p)) (cb_ve q) + (ov (cb_ve p)) (cb_ve q))
  split_ifs with h
  --> h : p ≤ q  ⊢ … + cb_V2 p q = …
  · rw [vv hp hq h]; /-> ⊢ … + (ov (cb_ve p)) (cb_ve q) = … -/ ring
  --> h : ¬p ≤ q  ⊢ … + cb_V2 q p = …
  · rw [vv hq hp (by omega), ov_comm (cb_ve q)]; ring
end HN
end
end

-- Module CRb
def CRb.Facts : Prop :=
  (Numerics.psd Numerics.«cb_m» fun «i» «j» : ℕ => ((if («i» = «j») then (-(1 : ℝ)) else (0 : ℝ)) - (∑ «p» ∈ Finset.range Numerics.«cb_nz», ((Numerics.«cb_U» «i» «p») * (Numerics.«cb_HU» «j» «p»))))) ∧
  True
section
noncomputable section
namespace HN
open QM Finset Numerics
def cb_uf (i : ℕ) : Orb := comb cb_nz (cb_U i) cb_el
def cb_Ff (i : ℕ) : Orb := comb cb_nz (cb_U i) cb_he
theorem cb_FF_eq (F0 : Pot.Facts) (F : HCb.Facts) (i j) : cb_FF i j = ov (cb_Ff i) (cb_Ff j) :=
  cl fun _ hp => cr fun _ hq => cb_Q_eq F0 F hp hq
theorem cb_neg (F0 : Pot.Facts) (F : HCb.Facts) (F1 : CRb.Facts) (c) :
    hf ALC cV (comb cb_m c cb_uf) (comb cb_m c cb_uf) ≤ -∑ i ∈ range cb_m, c i ^ 2 := by
  have := quad_le F1.1 c
  --> this : quad cb_m (fun i j => ∑ p ∈ range cb_nz, cb_U i p * cb_HU j p) c ≤ quad cb_m (fun i j => if i = j then -1 else 0) c
  rw [quad_diagonal, quad_bf (B := hf ALC cV) (u := cb_uf) (v := cb_uf)] at this
  --> this : ((hf ALC cV) (comb cb_m c cb_uf)) (comb cb_m c cb_uf) ≤ ∑ i ∈ range cb_m, -1 * c i ^ 2
  · simpa using this
  --> this : quad cb_m (fun i j => ∑ p ∈ range cb_nz, cb_U i p * cb_HU j p) c ≤ ∑ i ∈ range cb_m, -1 * c i ^ 2
  --> ⊢ ∀ i < cb_m, ∀ j < cb_m, ∑ p ∈ range cb_nz, cb_U i p * cb_HU j p = ((hf ALC cV) (cb_uf i)) (cb_uf j)
  · exact fun i _ j _ => cl fun _ hp => cr fun _ hq => cb_H_eq F0 F (cb_lt F hp) (cb_lt F hq)
end HN
end
end

-- Module HMa
def HMa.Facts : Prop :=
  ((Numerics.«ma_nz» ≤ Numerics.«ma_n») ∧ ((∀ «p» : ℕ, «p» < Numerics.«ma_n» → (((0 : ℝ) < (Numerics.«ma_a» «p»)) ∧ (((Numerics.«ma_s» «p») = (0 : ℕ)) ∨ (((Numerics.«ma_s» «p») = (1 : ℕ)) ∧ ((Numerics.«ma_Z» «p») = (0 : ℝ)))))) ∧ (∀ «p» : ℕ, «p» < Numerics.«ma_nz» → ((Numerics.«ma_s» «p») = (Numerics.«ma_s» (0 : ℕ)))))) ∧
  True
section
noncomputable section
namespace HN
open QM Finset Numerics
def ma_el (p : ℕ) : Orb := prj 0 (prim (ma_s p) (ma_a p) (ma_X p) (ma_Y p) (ma_Z p))
def ma_le (p : ℕ) : Orb := prj 0 (lp (ma_s p) (ma_a p) (ma_X p) (ma_Y p) (ma_Z p))
def ma_ve (p : ℕ) : Orb := prj 0 (vp mK mvc mvb mvX mvY (ma_s p) (ma_a p) (ma_X p) (ma_Y p) (ma_Z p))
def ma_he (p : ℕ) : Orb := AL1 • ma_le p + ma_ve p
theorem ma_par (p) : Par 0 (ma_el p) := par_prj _ _
variable (F0 : Pot.Facts) (F : HMa.Facts) {p q : ℕ}
include F
theorem ma_ok (hp : p < ma_n) : OK (ma_s p) (ma_a p) (ma_Z p) := F.1.2.1 p hp
theorem ma_lt (hp : p < ma_nz) : p < ma_n := hp.trans_le F.1.1
theorem ma_S_eq (hp : p < ma_n) (hq : q < ma_n) : ma_S p q = ov (ma_el p) (ma_el q) := by
  have a := ma_ok F hp; have b := ma_ok F hq
  --> a : OK (ma_s p) (ma_a p) (ma_Z p);  b : OK (ma_s q) (ma_a q) (ma_Z q)
  rw [ma_el, ma_el, ov_inv.sym _ (prim_rf b.1), prim_ov a b, prim_ov a b.neg]; /-> ⊢ ma_S p q = if ma_s q = 0 ∧ ma_Z q = 0 then gS (ma_s p + ma_s q) (ma_a p) (ma_X p) (ma_Y p) (ma_Z p) (ma_a q) (ma_X q) (ma_Y q) (ma_Z q) else (gS (ma_s p + ma_s q) (ma_a p) (ma_X p) (ma_Y p) (ma_Z p) (ma_a q) (ma_X q) (ma_Y q) (ma_Z q) + (-1) ^ (0 + ma_s q) * gS (ma_s p + ma_s q) (ma_a p) (ma_X p) (ma_Y p) (ma_Z p) (ma_a q) (ma_X q) (ma_Y q) (-ma_Z q)) / 2 -/ rfl
include F0
theorem ma_hs_eq (hp : p < ma_n) {t : ℕ} {b U V W : ℝ} (h : OK t b W) :
    ma_hs p t b U V W = hf AL1 mV (ma_el p) (prj 0 (prim t b U V W)) := by
  have a := ma_ok F hp; have v := mvb_ok F0
  --> a : OK (ma_s p) (ma_a p) (ma_Z p);  v : ∀ k < mK, 0 ≤ mvb k
  rw [ma_el, mV, (hf_inv _ (gpot_weight v) gpot_rz).sym _ (prim_rf h.1), hf_eq, hf_eq, prim_kin a h, prim_kin a h.neg,
    prim_pot v a h, prim_pot v a h.neg]; rfl
theorem ma_H_eq (hp : p < ma_n) (hq : q < ma_n) : ma_H p q = hf AL1 mV (ma_el p) (ma_el q) := by
  unfold ma_H; split_ifs with h
  --> h : p ≤ q  ⊢ ma_H0 p q = ((hf AL1 mV) (ma_el p)) (ma_el q)
  · rw [ma_H0, if_pos h]; /-> ⊢ ma_hs p (ma_s q) (ma_a q) (ma_X q) (ma_Y q) (ma_Z q) = ((hf AL1 mV) (ma_el p)) (ma_el q) -/ exact ma_hs_eq F0 F hp (ma_ok F hq)
  --> h : ¬p ≤ q  ⊢ ma_H0 q p = ((hf AL1 mV) (ma_el p)) (ma_el q)
  · rw [ma_H0, if_pos (by omega), hf_comm]; /-> ⊢ ma_hs q (ma_s p) (ma_a p) (ma_X p) (ma_Y p) (ma_Z p) = ((hf AL1 mV) (ma_el q)) (ma_el p) -/ exact ma_hs_eq F0 F hq (ma_ok F hp)
omit F0 in
theorem ma_le_ov (hp : p < ma_n) (f) : ov (ma_le p) f = kin (ma_el p) f := by
  rw [ma_le, ma_el, ov_inv.adj, kin_inv.adj, lp_ov (ma_ok F hp)]
theorem ma_he_ov (hp : p < ma_n) (f) : ov (ma_he p) f = hf AL1 mV (ma_el p) f := by
  have v := mvb_ok F0
  --> v : ∀ k < mK, 0 ≤ mvb k
  rw [ma_he, LinearMap.map_add₂, LinearMap.map_smul₂, ma_le_ov F hp, hf_eq, ma_ve, ov_inv.adj, vp_ov v (ma_ok F hp).1,
    ← RInv.adj fun f g => pot_rf f g (gpot_weight v) gpot_rz]; /-> ⊢ AL1 • (kin (ma_el p)) f + ((pot (gpot mK mvc mvb mvX mvY)) ((prj 0) (prim (ma_s p) (ma_a p) (ma_X p) (ma_Y p) (ma_Z p)))) f = AL1 * (kin (ma_el p)) f + ((pot mV) (ma_el p)) f -/ rfl
theorem ma_he_comb (c f) : ov (comb ma_nz c ma_he) f = hf AL1 mV (comb ma_nz c ma_el) f := by
  rw [comb_l]; /-> ⊢ ∑ i ∈ range ma_nz, c i * (ov (ma_he i)) f = ((hf AL1 mV) (comb ma_nz c ma_el)) f -/ exact cl fun p hp => ma_he_ov F0 F (ma_lt F hp) f
theorem ma_Q_eq (hp : p < ma_nz) (hq : q < ma_nz) : ma_Q p q = ov (ma_he p) (ma_he q) := by
  have v := mvb_ok F0
  --> v : ∀ k < mK, 0 ≤ mvb k
  have tv {p q} (hp : p < ma_nz) (hq : q < ma_nz) : ma_TV p q = ov (ma_le p) (ma_ve q) := by
    have a := ma_ok F (ma_lt F hp); have b := ma_ok F (ma_lt F hq)
    --> a : OK (ma_s p) (ma_a p) (ma_Z p);  b : OK (ma_s q) (ma_a q) (ma_Z q)
    rw [ma_le_ov F (ma_lt F hp), ma_el, ma_ve, kin_inv.sym _ (vp_rf v b.1), vp, vp,
      ← cr fun k hk => (prim_kin a (b.mul (v k hk))).symm, ← cr fun k hk => (prim_kin a (b.neg.mul (v k hk))).symm]
    have e1 (a Z b : ℝ) : mid a (-Z) b 0 = -mid a Z b 0 := by unfold mid; ring
    have e2 (a X Y Z b U V : ℝ) : gK a X Y (-Z) b U V 0 = gK a X Y Z b U V 0 := by simp [gK, sq3]
    simp only [e1, e2]; rfl
  have vv {p q} (hp : p < ma_nz) (hq : q < ma_nz) (h : p ≤ q) : ma_V2 p q = ov (ma_ve p) (ma_ve q) := by
    have a := ma_ok F (ma_lt F hp); have b := ma_ok F (ma_lt F hq)
    --> a : OK (ma_s p) (ma_a p) (ma_Z p);  b : OK (ma_s q) (ma_a q) (ma_Z q)
    have (W) (b : OK (ma_s q) (ma_a q) W) : ma_vv p q W = ov (vp mK mvc mvb mvX mvY (ma_s p) (ma_a p) (ma_X p) (ma_Y p) (ma_Z p))
        (vp mK mvc mvb mvX mvY (ma_s q) (ma_a q) (ma_X q) (ma_Y q) W) := by
      rw [vp_vp v a b]; simp only [ma_vv]; congr 1; refine sc fun k _ => sc fun l hl => ?_
      --> k : ℕ;  x✝ : k < mK;  l : ℕ;  hl : l < k + 1  ⊢ (long)
      have e (c x) : mom (ma_s p + ma_s q) (mid (ma_a p + ma_a q) (mid (ma_a p) (ma_Z p) (ma_a q) W) c 0) x = mom (ma_s 0 + ma_s 0) 0 x := by
        have a := a.2; have b := b.2
        --> a : ma_s p = 0 ∨ ma_s p = 1 ∧ ma_Z p = 0;  b : ma_s q = 0 ∨ ma_s q = 1 ∧ W = 0
        rw [F.1.2.2 p hp] at a ⊢; rw [F.1.2.2 q hq] at b ⊢
        --> a : ma_s 0 = 0 ∨ ma_s 0 = 1 ∧ ma_Z p = 0;  b : ma_s 0 = 0 ∨ ma_s 0 = 1 ∧ W = 0
        --> ⊢ mom (ma_s 0 + ma_s 0) … x = mom (ma_s 0 + ma_s 0) 0 x
        by_cases z : ma_s 0 = 0
        --> z : ma_s 0 = 0
        · simp [z, mom]
        --> z : ¬ma_s 0 = 0
        · simp [(a.resolve_left z).2, (b.resolve_left z).2, mid]
      rw [gS_eq, e]; simp only [ma_co, if_pos hl, ma_kc, ma_ga, ma_kX, ma_kY, gK, ma_a, sub_zero]
      by_cases z : mvb k + mvb l = 0
      --> z : mvb k + mvb l = 0  ⊢ (long)
      · simp only [z, if_true, div_zero, mul_zero, zero_div, neg_zero, zero_mul, Real.exp_zero]; /-> ⊢ (if l = k then mvc l else 2 * mvc l) * mvc k * 1 * pre (ma_ex (ma_cl p) + ma_ex (ma_cl q) + 0) * mom (ma_s 0 + ma_s 0) 0 (1 / (2 * (ma_ex (ma_cl p) + ma_ex (ma_cl q) + 0))) * 1 = (if l = k then mvc l else 2 * mvc l) * mvc k * 1 * (1 * pre (ma_ex (ma_cl p) + ma_ex (ma_cl q) + 0) * mom (ma_s 0 + ma_s 0) 0 (1 / (2 * (ma_ex (ma_cl p) + ma_ex (ma_cl q) + 0)))) -/ ring
      --> z : ¬mvb k + mvb l = 0  ⊢ (long)
      · simp only [z, if_false]; ring
    rw [ma_V2, if_pos h, ma_ve, ma_ve, ov_inv.sym _ (vp_rf v b.1), this _ b, this _ b.neg]
  have tt : ma_TT p q = ov (ma_le p) (ma_le q) := by
    have a := ma_ok F (ma_lt F hp); have b := ma_ok F (ma_lt F hq)
    --> a : OK (ma_s p) (ma_a p) (ma_Z p);  b : OK (ma_s q) (ma_a q) (ma_Z q)
    rw [ma_le, ma_le, ov_inv.sym _ (lp_rf b), lp_lp a b, lp_lp a b.neg]; /-> ⊢ ma_TT p q = if ma_s q = 0 ∧ ma_Z q = 0 then gTT (ma_s p + ma_s q) (ma_a p) (ma_X p) (ma_Y p) (ma_Z p) (ma_a q) (ma_X q) (ma_Y q) (ma_Z q) else (gTT (ma_s p + ma_s q) (ma_a p) (ma_X p) (ma_Y p) (ma_Z p) (ma_a q) (ma_X q) (ma_Y q) (ma_Z q) + (-1) ^ (0 + ma_s q) * gTT (ma_s p + ma_s q) (ma_a p) (ma_X p) (ma_Y p) (ma_Z p) (ma_a q) (ma_X q) (ma_Y q) (-ma_Z q)) / 2 -/ rfl
  simp only [ma_Q, ma_he, tt, tv hp hq, tv hq hp, map_add, map_smul, LinearMap.add_apply, LinearMap.smul_apply, smul_eq_mul, ov_comm (ma_le q)]
  --> ⊢ (AL1 * (AL1 * (ov (ma_le p)) (ma_le q) + (ov (ma_le p)) (ma_ve q) + (ov (ma_ve p)) (ma_le q)) + if p ≤ q then ma_V2 p q else ma_V2 q p) = AL1 * (AL1 * (ov (ma_le p)) (ma_le q) + (ov (ma_ve p)) (ma_le q)) + (AL1 * (ov (ma_le p)) (ma_ve q) + (ov (ma_ve p)) (ma_ve q))
  split_ifs with h
  --> h : p ≤ q  ⊢ … + ma_V2 p q = …
  · rw [vv hp hq h]; /-> ⊢ … + (ov (ma_ve p)) (ma_ve q) = … -/ ring
  --> h : ¬p ≤ q  ⊢ … + ma_V2 q p = …
  · rw [vv hq hp (by omega), ov_comm (ma_ve q)]; ring
end HN
end
end

-- Module OBa
def OBa.Facts : Prop :=
  ((Numerics.«nCr» = (Numerics.«ca_m» + Numerics.«cb_m»)) ∧ ((Numerics.«ma_ng» ≤ Numerics.«ma_n») ∧ ((∑ «A» ∈ Finset.range (3 : ℕ), (((Numerics.«ZN» «A») / (10 : ℝ)) * (((4 : ℝ) / (3 : ℝ)) * (Numerics.«ma_k1» «A»)))) ≤ Numerics.«K1»))) ∧
  (∀ «A» : ℕ, «A» < (3 : ℕ) → (((0 : ℝ) < (Numerics.«ma_k1» «A»)) ∧ (Numerics.psd Numerics.«ca_m» fun «i» «j» : ℕ => ((if («i» = «j») then (Numerics.«ma_k1» «A») else (0 : ℝ)) - (Numerics.«ma_Res» «A» «i» «j»))))) ∧
  True
section
noncomputable section
namespace HN
open QM Finset Numerics
def ma_Gf (k : ℕ) : Orb := comb ma_ng (ma_g k) ma_el
theorem ma_Sg_eq (F : HMa.Facts) (F1 : OBa.Facts) {k q} (hq : q < ma_n) : ma_Sg k q = ov (ma_el q) (ma_Gf k) :=
  cr fun _ hp => ma_S_eq F hq (hp.trans_le F1.1.2.1)
theorem ma_crude (F0 : Pot.Facts) (Fa : HCa.Facts ∧ CRa.Facts) (Fb : HCb.Facts ∧ CRb.Facts) (F : HMa.Facts) (F1 : OBa.Facts)
    {f : Orb} (pf : Par 0 f) : TH * kin f f ≤ hf AL1 mV f f + ∑ k ∈ range ma_nG, ma_w k * ov (ma_Gf k) f ^ 2 := by
  have one (A) (hA : A < 3) : 0 ≤ hf ALC cV (tr (NP A) f) (tr (NP A) f) + 4 / 3 * ma_k1 A * ov f f +
      4 * ∑ i ∈ range ca_m, ov (ma_Gf (A * ca_m + i)) f ^ 2 := by
    have h1 := crude_par F0 (u := ca_uf) (v := cb_uf) (s := 0) (t := 1) rfl F1.1.1 (fun _ => Par.comb ca_par) (fun _ => Par.comb cb_par)
      (ca_neg F0 Fa.1 Fa.2) (cb_neg F0 Fb.1 Fb.2) (pf.tr (A := NP A) rfl)
    --> h1 : 0 ≤ ((hf ALC cV) ((tr (NP A)) f)) ((tr (NP A)) f) + ∑ i ∈ range ca_m, ((hf ALC cV) (ca_uf i)) ((tr (NP A)) f) ^ 2
    have gx (i j) : ma_gX A i j = ov (ca_Ff i) (tr (NP A) (ma_Gf (A * ca_m + j))) := by
      rw [ca_Ff, ca_he_comb F0 Fa.1, ma_Gf, map_comb (tr _)]
      --> ⊢ ma_gX A i j = ((hf ALC cV) (comb ca_nz (ca_U i) ca_el)) (comb ma_ng (ma_g (A * ca_m + j)) fun i => (tr (NP A)) (ma_el i))
      refine cr fun q hq => cl fun p hp => ?_
      --> q : ℕ;  hq : q < ma_ng;  p : ℕ;  hp : p < ca_nz
      --> ⊢ ma_XC A q p = ((hf ALC cV) (ca_el p)) ((tr (NP A)) (ma_el q))
      have ok := ma_ok F (hq.trans_le F1.1.2.1)
      --> ok : OK (ma_s q) (ma_a q) (ma_Z q)
      rw [ma_XC, ca_hs_eq F0 Fa.1 (ca_lt Fa.1 hp) ok]; congr 1
      --> ⊢ (prj 0) (prim (ma_s q) (ma_a q) (ma_X q - NX A) (ma_Y q - NY A) (ma_Z q)) = (tr (NP A)) (ma_el q)
      simp only [ma_el, prj_eq, prim_rf ok.1, map_smul, map_add, NP, prim_tr ok.1]
    have h2 := gram_le (u := fun i => ca_Ff i - tr (NP A) (ma_Gf (A * ca_m + i))) (B := ov) (fun f g => ov_comm f g) (fun f => ov_nonneg f) (G := ma_Res A) (F1.2.1 A hA).1
      (fun i _ j _ => by
        --> i : ℕ;  x✝¹ : i < ca_m;  j : ℕ;  x✝ : j < ca_m
        --> ⊢ ma_Res A i j = (ov (ca_Ff i - (tr (NP A)) (ma_Gf (A * ca_m + i)))) (ca_Ff j - (tr (NP A)) (ma_Gf (A * ca_m + j)))
        rw [ma_Res, gx, gx, ca_FF_eq F0 Fa.1, cl fun q hq => ma_Sg_eq F F1 (hq.trans_le F1.1.2.1), ← ma_Gf]
        --> ⊢ (ov (ca_Ff i)) (ca_Ff j) - (ov (ca_Ff i)) ((tr (NP A)) (ma_Gf (A * ca_m + j))) - (ov (ca_Ff j)) ((tr (NP A)) (ma_Gf (A * ca_m + i))) + (ov (ma_Gf (A * ca_m + i))) (ma_Gf (A * ca_m + j)) = …
        simp only [map_sub, LinearMap.sub_apply, ov_comm (ca_Ff j)]; rw [ov_tr]; ring) (F1.2.1 A hA).2 (tr (NP A) f)
    --> h2 : ∑ i ∈ range ca_m, (ov (ca_Ff i - (tr (NP A)) (ma_Gf (A * ca_m + i)))) ((tr (NP A)) f) ^ 2 ≤ ma_k1 A * (ov ((tr (NP A)) f)) ((tr (NP A)) f)
    have h3 : ∑ i ∈ range ca_m, hf ALC cV (ca_uf i) (tr (NP A) f) ^ 2 ≤ ∑ i ∈ range ca_m,
        (4 / 3 * ov (ca_Ff i - tr (NP A) (ma_Gf (A * ca_m + i))) (tr (NP A) f) ^ 2 + 4 * ov (ma_Gf (A * ca_m + i)) f ^ 2) := sle fun i _ => by
      --> i : ℕ;  x✝ : i < ca_m
      --> ⊢ ((hf ALC cV) (ca_uf i)) ((tr (NP A)) f) ^ 2 ≤ 4 / 3 * (ov (ca_Ff i - (tr (NP A)) (ma_Gf (A * ca_m + i)))) ((tr (NP A)) f) ^ 2 + 4 * (ov (ma_Gf (A * ca_m + i))) f ^ 2
      rw [ca_uf, ← ca_he_comb F0 Fa.1, ← ca_Ff, LinearMap.map_sub₂, ov_tr]
      --> ⊢ (ov (ca_Ff i)) ((tr (NP A)) f) ^ 2 ≤ 4 / 3 * ((ov (ca_Ff i)) ((tr (NP A)) f) - (ov (ma_Gf (A * ca_m + i))) f) ^ 2 + …
      linarith [sq_nonneg (ov (ca_Ff i) (tr (NP A) f) - 4 * ov (ma_Gf (A * ca_m + i)) f)]
    rw [sum_add_distrib, ← mul_sum, ← mul_sum] at h3
    --> h3 : … ≤ 4 / 3 * ∑ i ∈ range ca_m, … + 4 * ∑ i ∈ range ca_m, (ov (ma_Gf (A * ca_m + i))) f ^ 2
    rw [ov_tr] at h2; /-> h2 : ∑ i ∈ range ca_m, (ov (ca_Ff i - (tr (NP A)) (ma_Gf (A * ca_m + i)))) ((tr (NP A)) f) ^ 2 ≤ ma_k1 A * (ov f) f -/ linarith
  have h := sum_nonneg fun A hA => mul_nonneg (div_nonneg (ZN_pos A).le (show (0 : ℝ) ≤ 10 by norm_num)) (one A (mem_range.1 hA))
  --> h : 0 ≤ ∑ i ∈ range 3, ZN i / 10 * (((hf ALC cV) ((tr (NP i)) f)) ((tr (NP i)) f) + 4 / 3 * ma_k1 i * (ov f) f + 4 * ∑ i_1 ∈ range ca_m, (ov (ma_Gf (i * ca_m + i_1))) f ^ 2)
  have e : ∑ k ∈ range ma_nG, ma_w k * ov (ma_Gf k) f ^ 2 = ∑ A ∈ range 3, ZN A / 10 * (4 * ∑ i ∈ range ca_m, ov (ma_Gf (A * ca_m + i)) f ^ 2) := by
    simp only [mul_sum]; rw [← sum_range_div_mod]; /-> ⊢ … = ∑ p ∈ range (3 * ca_m), ZN (p / ca_m) / 10 * (4 * (ov (ma_Gf (p / ca_m * ca_m + p % ca_m))) f ^ 2) -/ exact sc fun k _ => by rw [Nat.div_add_mod', ma_w, mul_assoc]
  have k := mul_le_mul_of_nonneg_right F1.1.2.2 (ov_nonneg f)
  --> k : (∑ A ∈ range 3, ZN A / 10 * (4 / 3 * ma_k1 A)) * (ov f) f ≤ K1 * (ov f) f
  simp only [mul_add, sum_add_distrib, ← mul_assoc _ _ (ov f f), ← sum_mul] at h
  --> h : 0 ≤ ∑ x ∈ range 3, ZN x / 10 * ((hf ALC cV) ((tr (NP x)) f)) ((tr (NP x)) f) + (∑ i ∈ range 3, ZN i / 10 * (4 / 3 * ma_k1 i)) * (ov f) f + ∑ x ∈ range 3, ZN x / 10 * (4 * ∑ i ∈ range ca_m, (ov (ma_Gf (x * ca_m + i))) f ^ 2)
  linarith [crude_sum F0 f]

theorem ma_coul (F : HMa.Facts) (c : ℕ → ℝ) (f) : 2 * ov (comb ma_n c ma_el) f - quad ma_n ma_D c ≤ kin f f := by
  refine le_of_eq_of_le ?_ (coulomb_dual ((range ma_n).sigma fun p => range (ma_cnt p)) (fun i => ma_s i.1) (fun i => c i.1 * ma_wt i.1 i.2)
    (fun i => ma_a i.1) (fun i => ma_X i.1) (fun i => ma_Y i.1) (fun i => (-1) ^ i.2 * ma_Z i.1) (fun i hi => by
      --> i : (_ : ℕ) × ℕ;  hi : i ∈ (range ma_n).sigma fun p => range (ma_cnt p)
      --> ⊢ OK (ma_s i.fst) (ma_a i.fst) ((-1) ^ i.snd * ma_Z i.fst)
      have := ma_ok F (mem_range.1 (mem_sigma.1 hi).1); exact ⟨this.1, by simpa using this.2⟩) f)
  simp only [sum_sigma]; congr 1
  --> ⊢ 2 * (ov (comb ma_n c ma_el)) f = 2 * (ov (∑ x ∈ range ma_n, ∑ x_1 ∈ range (ma_cnt x), (c x * ma_wt x x_1) • prim (ma_s x) (ma_a x) (ma_X x) (ma_Y x) ((-1) ^ x_1 * ma_Z x))) f
  · congr 3; refine sc fun p hp => ?_
    --> p : ℕ;  hp : p < ma_n
    --> ⊢ c p • ma_el p = ∑ x ∈ range (ma_cnt p), (c p * ma_wt p x) • prim (ma_s p) (ma_a p) (ma_X p) (ma_Y p) ((-1) ^ x * ma_Z p)
    simp only [ma_wt, ma_cnt, ma_el, prj_eq, prim_rf (ma_ok F hp).1]
    --> ⊢ c p • 2⁻¹ • (prim (ma_s p) (ma_a p) (ma_X p) (ma_Y p) (ma_Z p) + (-1) ^ 0 • (-1) ^ ma_s p • prim (ma_s p) (ma_a p) (ma_X p) (ma_Y p) (-ma_Z p)) = ∑ x ∈ range (if ma_s p = 0 ∧ ma_Z p = 0 then 1 else 2), (c p * (((-1) ^ (0 + ma_s p)) ^ x / ↑(if ma_s p = 0 ∧ ma_Z p = 0 then 1 else 2))) • …
    split_ifs with h
    --> h : ma_s p = 0 ∧ ma_Z p = 0  ⊢ … = ∑ x ∈ range 1, (c p * (((-1) ^ (0 + ma_s p)) ^ x / ↑1)) • …
    · simp [h.1, h.2]; /-> ⊢ c p • 2⁻¹ • prim 0 (ma_a p) (ma_X p) (ma_Y p) 0 + c p • 2⁻¹ • prim 0 (ma_a p) (ma_X p) (ma_Y p) 0 = c p • prim 0 (ma_a p) (ma_X p) (ma_Y p) 0 -/ module
    --> h : ¬(ma_s p = 0 ∧ ma_Z p = 0)  ⊢ … = ∑ x ∈ range 2, (c p * (((-1) ^ (0 + ma_s p)) ^ x / ↑2)) • …
    · simp only [sum_range_succ, sum_range_zero, pow_zero, pow_one, neg_mul, one_mul, pow_add, Nat.cast_ofNat]; /-> ⊢ c p • 2⁻¹ • (… + 1 • …) = 0 + (c p * (1 / 2)) • prim (ma_s p) (ma_a p) (ma_X p) (ma_Y p) (ma_Z p) + (c p * ((-1) ^ ma_s p / 2)) • prim (ma_s p) (ma_a p) (ma_X p) (ma_Y p) (-ma_Z p) -/ module
  --> ⊢ quad ma_n ma_D c = ∑ x ∈ range ma_n, ∑ x_1 ∈ range (ma_cnt x), ∑ x_2 ∈ range ma_n, ∑ x_3 ∈ range (ma_cnt x_2), c x * ma_wt x x_1 * (c x_2 * ma_wt x_2 x_3) * gD (ma_s x) (ma_a x) (ma_X x) (ma_Y x) ((-1) ^ x_1 * ma_Z x) (ma_s x_2) (ma_a x_2) (ma_X x_2) (ma_Y x_2) ((-1) ^ x_3 * ma_Z x_2)
  · refine sc fun p _ => ?_
    --> p : ℕ;  x✝ : p < ma_n
    --> ⊢ ∑ j ∈ range ma_n, c p * ma_D p j * c j = ∑ x ∈ range (ma_cnt p), ∑ x_1 ∈ range ma_n, ∑ x_2 ∈ range (ma_cnt x_1), c p * ma_wt p x * (c x_1 * ma_wt x_1 x_2) * gD (ma_s p) (ma_a p) (ma_X p) (ma_Y p) ((-1) ^ x * ma_Z p) (ma_s x_1) (ma_a x_1) (ma_X x_1) (ma_Y x_1) ((-1) ^ x_2 * ma_Z x_1)
    rw [sum_comm]; refine sc fun q _ => ?_
    --> q : ℕ;  x✝ : q < ma_n
    --> ⊢ c p * ma_D p q * c q = ∑ x ∈ range (ma_cnt p), ∑ x_1 ∈ range (ma_cnt q), c p * ma_wt p x * (c q * ma_wt q x_1) * gD (ma_s p) (ma_a p) (ma_X p) (ma_Y p) ((-1) ^ x * ma_Z p) (ma_s q) (ma_a q) (ma_X q) (ma_Y q) ((-1) ^ x_1 * ma_Z q)
    simp only [ma_D, mul_sum, sum_mul]; /-> ⊢ ∑ x ∈ range (ma_cnt p), ∑ i ∈ range (ma_cnt q), c p * (ma_wt p x * ma_wt q i * gD (ma_s p) (ma_a p) (ma_X p) (ma_Y p) ((-1) ^ x * ma_Z p) (ma_s q) (ma_a q) (ma_X q) (ma_Y q) ((-1) ^ i * ma_Z q)) * c q = … -/ exact sc fun i _ => sc fun j _ => by ring
end HN
end
end

-- Module HMb
def HMb.Facts : Prop :=
  ((Numerics.«mb_nz» ≤ Numerics.«mb_n») ∧ ((∀ «p» : ℕ, «p» < Numerics.«mb_n» → (((0 : ℝ) < (Numerics.«mb_a» «p»)) ∧ (((Numerics.«mb_s» «p») = (0 : ℕ)) ∨ (((Numerics.«mb_s» «p») = (1 : ℕ)) ∧ ((Numerics.«mb_Z» «p») = (0 : ℝ)))))) ∧ (∀ «p» : ℕ, «p» < Numerics.«mb_nz» → ((Numerics.«mb_s» «p») = (Numerics.«mb_s» (0 : ℕ)))))) ∧
  True
section
noncomputable section
namespace HN
open QM Finset Numerics
def mb_el (p : ℕ) : Orb := prj 1 (prim (mb_s p) (mb_a p) (mb_X p) (mb_Y p) (mb_Z p))
def mb_le (p : ℕ) : Orb := prj 1 (lp (mb_s p) (mb_a p) (mb_X p) (mb_Y p) (mb_Z p))
def mb_ve (p : ℕ) : Orb := prj 1 (vp mK mvc mvb mvX mvY (mb_s p) (mb_a p) (mb_X p) (mb_Y p) (mb_Z p))
def mb_he (p : ℕ) : Orb := AL1 • mb_le p + mb_ve p
theorem mb_par (p) : Par 1 (mb_el p) := par_prj _ _
variable (F0 : Pot.Facts) (F : HMb.Facts) {p q : ℕ}
include F
theorem mb_ok (hp : p < mb_n) : OK (mb_s p) (mb_a p) (mb_Z p) := F.1.2.1 p hp
theorem mb_lt (hp : p < mb_nz) : p < mb_n := hp.trans_le F.1.1
theorem mb_S_eq (hp : p < mb_n) (hq : q < mb_n) : mb_S p q = ov (mb_el p) (mb_el q) := by
  have a := mb_ok F hp; have b := mb_ok F hq
  --> a : OK (mb_s p) (mb_a p) (mb_Z p);  b : OK (mb_s q) (mb_a q) (mb_Z q)
  rw [mb_el, mb_el, ov_inv.sym _ (prim_rf b.1), prim_ov a b, prim_ov a b.neg]; /-> ⊢ mb_S p q = if mb_s q = 1 ∧ mb_Z q = 0 then gS (mb_s p + mb_s q) (mb_a p) (mb_X p) (mb_Y p) (mb_Z p) (mb_a q) (mb_X q) (mb_Y q) (mb_Z q) else (gS (mb_s p + mb_s q) (mb_a p) (mb_X p) (mb_Y p) (mb_Z p) (mb_a q) (mb_X q) (mb_Y q) (mb_Z q) + (-1) ^ (1 + mb_s q) * gS (mb_s p + mb_s q) (mb_a p) (mb_X p) (mb_Y p) (mb_Z p) (mb_a q) (mb_X q) (mb_Y q) (-mb_Z q)) / 2 -/ rfl
include F0
theorem mb_hs_eq (hp : p < mb_n) {t : ℕ} {b U V W : ℝ} (h : OK t b W) :
    mb_hs p t b U V W = hf AL1 mV (mb_el p) (prj 1 (prim t b U V W)) := by
  have a := mb_ok F hp; have v := mvb_ok F0
  --> a : OK (mb_s p) (mb_a p) (mb_Z p);  v : ∀ k < mK, 0 ≤ mvb k
  rw [mb_el, mV, (hf_inv _ (gpot_weight v) gpot_rz).sym _ (prim_rf h.1), hf_eq, hf_eq, prim_kin a h, prim_kin a h.neg,
    prim_pot v a h, prim_pot v a h.neg]; rfl
theorem mb_H_eq (hp : p < mb_n) (hq : q < mb_n) : mb_H p q = hf AL1 mV (mb_el p) (mb_el q) := by
  unfold mb_H; split_ifs with h
  --> h : p ≤ q  ⊢ mb_H0 p q = ((hf AL1 mV) (mb_el p)) (mb_el q)
  · rw [mb_H0, if_pos h]; /-> ⊢ mb_hs p (mb_s q) (mb_a q) (mb_X q) (mb_Y q) (mb_Z q) = ((hf AL1 mV) (mb_el p)) (mb_el q) -/ exact mb_hs_eq F0 F hp (mb_ok F hq)
  --> h : ¬p ≤ q  ⊢ mb_H0 q p = ((hf AL1 mV) (mb_el p)) (mb_el q)
  · rw [mb_H0, if_pos (by omega), hf_comm]; /-> ⊢ mb_hs q (mb_s p) (mb_a p) (mb_X p) (mb_Y p) (mb_Z p) = ((hf AL1 mV) (mb_el q)) (mb_el p) -/ exact mb_hs_eq F0 F hq (mb_ok F hp)
omit F0 in
theorem mb_le_ov (hp : p < mb_n) (f) : ov (mb_le p) f = kin (mb_el p) f := by
  rw [mb_le, mb_el, ov_inv.adj, kin_inv.adj, lp_ov (mb_ok F hp)]
theorem mb_he_ov (hp : p < mb_n) (f) : ov (mb_he p) f = hf AL1 mV (mb_el p) f := by
  have v := mvb_ok F0
  --> v : ∀ k < mK, 0 ≤ mvb k
  rw [mb_he, LinearMap.map_add₂, LinearMap.map_smul₂, mb_le_ov F hp, hf_eq, mb_ve, ov_inv.adj, vp_ov v (mb_ok F hp).1,
    ← RInv.adj fun f g => pot_rf f g (gpot_weight v) gpot_rz]; /-> ⊢ AL1 • (kin (mb_el p)) f + ((pot (gpot mK mvc mvb mvX mvY)) ((prj 1) (prim (mb_s p) (mb_a p) (mb_X p) (mb_Y p) (mb_Z p)))) f = AL1 * (kin (mb_el p)) f + ((pot mV) (mb_el p)) f -/ rfl
theorem mb_he_comb (c f) : ov (comb mb_nz c mb_he) f = hf AL1 mV (comb mb_nz c mb_el) f := by
  rw [comb_l]; /-> ⊢ ∑ i ∈ range mb_nz, c i * (ov (mb_he i)) f = ((hf AL1 mV) (comb mb_nz c mb_el)) f -/ exact cl fun p hp => mb_he_ov F0 F (mb_lt F hp) f
theorem mb_Q_eq (hp : p < mb_nz) (hq : q < mb_nz) : mb_Q p q = ov (mb_he p) (mb_he q) := by
  have v := mvb_ok F0
  --> v : ∀ k < mK, 0 ≤ mvb k
  have tv {p q} (hp : p < mb_nz) (hq : q < mb_nz) : mb_TV p q = ov (mb_le p) (mb_ve q) := by
    have a := mb_ok F (mb_lt F hp); have b := mb_ok F (mb_lt F hq)
    --> a : OK (mb_s p) (mb_a p) (mb_Z p);  b : OK (mb_s q) (mb_a q) (mb_Z q)
    rw [mb_le_ov F (mb_lt F hp), mb_el, mb_ve, kin_inv.sym _ (vp_rf v b.1), vp, vp,
      ← cr fun k hk => (prim_kin a (b.mul (v k hk))).symm, ← cr fun k hk => (prim_kin a (b.neg.mul (v k hk))).symm]
    have e1 (a Z b : ℝ) : mid a (-Z) b 0 = -mid a Z b 0 := by unfold mid; ring
    have e2 (a X Y Z b U V : ℝ) : gK a X Y (-Z) b U V 0 = gK a X Y Z b U V 0 := by simp [gK, sq3]
    simp only [e1, e2]; rfl
  have vv {p q} (hp : p < mb_nz) (hq : q < mb_nz) (h : p ≤ q) : mb_V2 p q = ov (mb_ve p) (mb_ve q) := by
    have a := mb_ok F (mb_lt F hp); have b := mb_ok F (mb_lt F hq)
    --> a : OK (mb_s p) (mb_a p) (mb_Z p);  b : OK (mb_s q) (mb_a q) (mb_Z q)
    have (W) (b : OK (mb_s q) (mb_a q) W) : mb_vv p q W = ov (vp mK mvc mvb mvX mvY (mb_s p) (mb_a p) (mb_X p) (mb_Y p) (mb_Z p))
        (vp mK mvc mvb mvX mvY (mb_s q) (mb_a q) (mb_X q) (mb_Y q) W) := by
      rw [vp_vp v a b]; simp only [mb_vv]; congr 1; refine sc fun k _ => sc fun l hl => ?_
      --> k : ℕ;  x✝ : k < mK;  l : ℕ;  hl : l < k + 1  ⊢ (long)
      have e (c x) : mom (mb_s p + mb_s q) (mid (mb_a p + mb_a q) (mid (mb_a p) (mb_Z p) (mb_a q) W) c 0) x = mom (mb_s 0 + mb_s 0) 0 x := by
        have a := a.2; have b := b.2
        --> a : mb_s p = 0 ∨ mb_s p = 1 ∧ mb_Z p = 0;  b : mb_s q = 0 ∨ mb_s q = 1 ∧ W = 0
        rw [F.1.2.2 p hp] at a ⊢; rw [F.1.2.2 q hq] at b ⊢
        --> a : mb_s 0 = 0 ∨ mb_s 0 = 1 ∧ mb_Z p = 0;  b : mb_s 0 = 0 ∨ mb_s 0 = 1 ∧ W = 0
        --> ⊢ mom (mb_s 0 + mb_s 0) … x = mom (mb_s 0 + mb_s 0) 0 x
        by_cases z : mb_s 0 = 0
        --> z : mb_s 0 = 0
        · simp [z, mom]
        --> z : ¬mb_s 0 = 0
        · simp [(a.resolve_left z).2, (b.resolve_left z).2, mid]
      rw [gS_eq, e]; simp only [mb_co, if_pos hl, mb_kc, mb_ga, mb_kX, mb_kY, gK, mb_a, sub_zero]
      by_cases z : mvb k + mvb l = 0
      --> z : mvb k + mvb l = 0  ⊢ (long)
      · simp only [z, if_true, div_zero, mul_zero, zero_div, neg_zero, zero_mul, Real.exp_zero]; /-> ⊢ (if l = k then mvc l else 2 * mvc l) * mvc k * 1 * pre (mb_ex (mb_cl p) + mb_ex (mb_cl q) + 0) * mom (mb_s 0 + mb_s 0) 0 (1 / (2 * (mb_ex (mb_cl p) + mb_ex (mb_cl q) + 0))) * 1 = (if l = k then mvc l else 2 * mvc l) * mvc k * 1 * (1 * pre (mb_ex (mb_cl p) + mb_ex (mb_cl q) + 0) * mom (mb_s 0 + mb_s 0) 0 (1 / (2 * (mb_ex (mb_cl p) + mb_ex (mb_cl q) + 0)))) -/ ring
      --> z : ¬mvb k + mvb l = 0  ⊢ (long)
      · simp only [z, if_false]; ring
    rw [mb_V2, if_pos h, mb_ve, mb_ve, ov_inv.sym _ (vp_rf v b.1), this _ b, this _ b.neg]
  have tt : mb_TT p q = ov (mb_le p) (mb_le q) := by
    have a := mb_ok F (mb_lt F hp); have b := mb_ok F (mb_lt F hq)
    --> a : OK (mb_s p) (mb_a p) (mb_Z p);  b : OK (mb_s q) (mb_a q) (mb_Z q)
    rw [mb_le, mb_le, ov_inv.sym _ (lp_rf b), lp_lp a b, lp_lp a b.neg]; /-> ⊢ mb_TT p q = if mb_s q = 1 ∧ mb_Z q = 0 then gTT (mb_s p + mb_s q) (mb_a p) (mb_X p) (mb_Y p) (mb_Z p) (mb_a q) (mb_X q) (mb_Y q) (mb_Z q) else (gTT (mb_s p + mb_s q) (mb_a p) (mb_X p) (mb_Y p) (mb_Z p) (mb_a q) (mb_X q) (mb_Y q) (mb_Z q) + (-1) ^ (1 + mb_s q) * gTT (mb_s p + mb_s q) (mb_a p) (mb_X p) (mb_Y p) (mb_Z p) (mb_a q) (mb_X q) (mb_Y q) (-mb_Z q)) / 2 -/ rfl
  simp only [mb_Q, mb_he, tt, tv hp hq, tv hq hp, map_add, map_smul, LinearMap.add_apply, LinearMap.smul_apply, smul_eq_mul, ov_comm (mb_le q)]
  --> ⊢ (AL1 * (AL1 * (ov (mb_le p)) (mb_le q) + (ov (mb_le p)) (mb_ve q) + (ov (mb_ve p)) (mb_le q)) + if p ≤ q then mb_V2 p q else mb_V2 q p) = AL1 * (AL1 * (ov (mb_le p)) (mb_le q) + (ov (mb_ve p)) (mb_le q)) + (AL1 * (ov (mb_le p)) (mb_ve q) + (ov (mb_ve p)) (mb_ve q))
  split_ifs with h
  --> h : p ≤ q  ⊢ … + mb_V2 p q = …
  · rw [vv hp hq h]; /-> ⊢ … + (ov (mb_ve p)) (mb_ve q) = … -/ ring
  --> h : ¬p ≤ q  ⊢ … + mb_V2 q p = …
  · rw [vv hq hp (by omega), ov_comm (mb_ve q)]; ring
end HN
end
end

-- Module OBb
def OBb.Facts : Prop :=
  ((Numerics.«nCr» = (Numerics.«cb_m» + Numerics.«ca_m»)) ∧ ((Numerics.«mb_ng» ≤ Numerics.«mb_n») ∧ ((∑ «A» ∈ Finset.range (3 : ℕ), (((Numerics.«ZN» «A») / (10 : ℝ)) * (((4 : ℝ) / (3 : ℝ)) * (Numerics.«mb_k1» «A»)))) ≤ Numerics.«K1»))) ∧
  (∀ «A» : ℕ, «A» < (3 : ℕ) → (((0 : ℝ) < (Numerics.«mb_k1» «A»)) ∧ (Numerics.psd Numerics.«cb_m» fun «i» «j» : ℕ => ((if («i» = «j») then (Numerics.«mb_k1» «A») else (0 : ℝ)) - (Numerics.«mb_Res» «A» «i» «j»))))) ∧
  True
section
noncomputable section
namespace HN
open QM Finset Numerics
def mb_Gf (k : ℕ) : Orb := comb mb_ng (mb_g k) mb_el
theorem mb_Sg_eq (F : HMb.Facts) (F1 : OBb.Facts) {k q} (hq : q < mb_n) : mb_Sg k q = ov (mb_el q) (mb_Gf k) :=
  cr fun _ hp => mb_S_eq F hq (hp.trans_le F1.1.2.1)
theorem mb_crude (F0 : Pot.Facts) (Fa : HCa.Facts ∧ CRa.Facts) (Fb : HCb.Facts ∧ CRb.Facts) (F : HMb.Facts) (F1 : OBb.Facts)
    {f : Orb} (pf : Par 1 f) : TH * kin f f ≤ hf AL1 mV f f + ∑ k ∈ range mb_nG, mb_w k * ov (mb_Gf k) f ^ 2 := by
  have one (A) (hA : A < 3) : 0 ≤ hf ALC cV (tr (NP A) f) (tr (NP A) f) + 4 / 3 * mb_k1 A * ov f f +
      4 * ∑ i ∈ range cb_m, ov (mb_Gf (A * cb_m + i)) f ^ 2 := by
    have h1 := crude_par F0 (u := cb_uf) (v := ca_uf) (s := 1) (t := 0) rfl F1.1.1 (fun _ => Par.comb cb_par) (fun _ => Par.comb ca_par)
      (cb_neg F0 Fb.1 Fb.2) (ca_neg F0 Fa.1 Fa.2) (pf.tr (A := NP A) rfl)
    --> h1 : 0 ≤ ((hf ALC cV) ((tr (NP A)) f)) ((tr (NP A)) f) + ∑ i ∈ range cb_m, ((hf ALC cV) (cb_uf i)) ((tr (NP A)) f) ^ 2
    have gx (i j) : mb_gX A i j = ov (cb_Ff i) (tr (NP A) (mb_Gf (A * cb_m + j))) := by
      rw [cb_Ff, cb_he_comb F0 Fb.1, mb_Gf, map_comb (tr _)]
      --> ⊢ mb_gX A i j = ((hf ALC cV) (comb cb_nz (cb_U i) cb_el)) (comb mb_ng (mb_g (A * cb_m + j)) fun i => (tr (NP A)) (mb_el i))
      refine cr fun q hq => cl fun p hp => ?_
      --> q : ℕ;  hq : q < mb_ng;  p : ℕ;  hp : p < cb_nz
      --> ⊢ mb_XC A q p = ((hf ALC cV) (cb_el p)) ((tr (NP A)) (mb_el q))
      have ok := mb_ok F (hq.trans_le F1.1.2.1)
      --> ok : OK (mb_s q) (mb_a q) (mb_Z q)
      rw [mb_XC, cb_hs_eq F0 Fb.1 (cb_lt Fb.1 hp) ok]; congr 1
      --> ⊢ (prj 1) (prim (mb_s q) (mb_a q) (mb_X q - NX A) (mb_Y q - NY A) (mb_Z q)) = (tr (NP A)) (mb_el q)
      simp only [mb_el, prj_eq, prim_rf ok.1, map_smul, map_add, NP, prim_tr ok.1]
    have h2 := gram_le (u := fun i => cb_Ff i - tr (NP A) (mb_Gf (A * cb_m + i))) (B := ov) (fun f g => ov_comm f g) (fun f => ov_nonneg f) (G := mb_Res A) (F1.2.1 A hA).1
      (fun i _ j _ => by
        --> i : ℕ;  x✝¹ : i < cb_m;  j : ℕ;  x✝ : j < cb_m
        --> ⊢ mb_Res A i j = (ov (cb_Ff i - (tr (NP A)) (mb_Gf (A * cb_m + i)))) (cb_Ff j - (tr (NP A)) (mb_Gf (A * cb_m + j)))
        rw [mb_Res, gx, gx, cb_FF_eq F0 Fb.1, cl fun q hq => mb_Sg_eq F F1 (hq.trans_le F1.1.2.1), ← mb_Gf]
        --> ⊢ (ov (cb_Ff i)) (cb_Ff j) - (ov (cb_Ff i)) ((tr (NP A)) (mb_Gf (A * cb_m + j))) - (ov (cb_Ff j)) ((tr (NP A)) (mb_Gf (A * cb_m + i))) + (ov (mb_Gf (A * cb_m + i))) (mb_Gf (A * cb_m + j)) = …
        simp only [map_sub, LinearMap.sub_apply, ov_comm (cb_Ff j)]; rw [ov_tr]; ring) (F1.2.1 A hA).2 (tr (NP A) f)
    --> h2 : ∑ i ∈ range cb_m, (ov (cb_Ff i - (tr (NP A)) (mb_Gf (A * cb_m + i)))) ((tr (NP A)) f) ^ 2 ≤ mb_k1 A * (ov ((tr (NP A)) f)) ((tr (NP A)) f)
    have h3 : ∑ i ∈ range cb_m, hf ALC cV (cb_uf i) (tr (NP A) f) ^ 2 ≤ ∑ i ∈ range cb_m,
        (4 / 3 * ov (cb_Ff i - tr (NP A) (mb_Gf (A * cb_m + i))) (tr (NP A) f) ^ 2 + 4 * ov (mb_Gf (A * cb_m + i)) f ^ 2) := sle fun i _ => by
      --> i : ℕ;  x✝ : i < cb_m
      --> ⊢ ((hf ALC cV) (cb_uf i)) ((tr (NP A)) f) ^ 2 ≤ 4 / 3 * (ov (cb_Ff i - (tr (NP A)) (mb_Gf (A * cb_m + i)))) ((tr (NP A)) f) ^ 2 + 4 * (ov (mb_Gf (A * cb_m + i))) f ^ 2
      rw [cb_uf, ← cb_he_comb F0 Fb.1, ← cb_Ff, LinearMap.map_sub₂, ov_tr]
      --> ⊢ (ov (cb_Ff i)) ((tr (NP A)) f) ^ 2 ≤ 4 / 3 * ((ov (cb_Ff i)) ((tr (NP A)) f) - (ov (mb_Gf (A * cb_m + i))) f) ^ 2 + …
      linarith [sq_nonneg (ov (cb_Ff i) (tr (NP A) f) - 4 * ov (mb_Gf (A * cb_m + i)) f)]
    rw [sum_add_distrib, ← mul_sum, ← mul_sum] at h3
    --> h3 : … ≤ 4 / 3 * ∑ i ∈ range cb_m, … + 4 * ∑ i ∈ range cb_m, (ov (mb_Gf (A * cb_m + i))) f ^ 2
    rw [ov_tr] at h2; /-> h2 : ∑ i ∈ range cb_m, (ov (cb_Ff i - (tr (NP A)) (mb_Gf (A * cb_m + i)))) ((tr (NP A)) f) ^ 2 ≤ mb_k1 A * (ov f) f -/ linarith
  have h := sum_nonneg fun A hA => mul_nonneg (div_nonneg (ZN_pos A).le (show (0 : ℝ) ≤ 10 by norm_num)) (one A (mem_range.1 hA))
  --> h : 0 ≤ ∑ i ∈ range 3, ZN i / 10 * (((hf ALC cV) ((tr (NP i)) f)) ((tr (NP i)) f) + 4 / 3 * mb_k1 i * (ov f) f + 4 * ∑ i_1 ∈ range cb_m, (ov (mb_Gf (i * cb_m + i_1))) f ^ 2)
  have e : ∑ k ∈ range mb_nG, mb_w k * ov (mb_Gf k) f ^ 2 = ∑ A ∈ range 3, ZN A / 10 * (4 * ∑ i ∈ range cb_m, ov (mb_Gf (A * cb_m + i)) f ^ 2) := by
    simp only [mul_sum]; rw [← sum_range_div_mod]; /-> ⊢ … = ∑ p ∈ range (3 * cb_m), ZN (p / cb_m) / 10 * (4 * (ov (mb_Gf (p / cb_m * cb_m + p % cb_m))) f ^ 2) -/ exact sc fun k _ => by rw [Nat.div_add_mod', mb_w, mul_assoc]
  have k := mul_le_mul_of_nonneg_right F1.1.2.2 (ov_nonneg f)
  --> k : (∑ A ∈ range 3, ZN A / 10 * (4 / 3 * mb_k1 A)) * (ov f) f ≤ K1 * (ov f) f
  simp only [mul_add, sum_add_distrib, ← mul_assoc _ _ (ov f f), ← sum_mul] at h
  --> h : 0 ≤ ∑ x ∈ range 3, ZN x / 10 * ((hf ALC cV) ((tr (NP x)) f)) ((tr (NP x)) f) + (∑ i ∈ range 3, ZN i / 10 * (4 / 3 * mb_k1 i)) * (ov f) f + ∑ x ∈ range 3, ZN x / 10 * (4 * ∑ i ∈ range cb_m, (ov (mb_Gf (x * cb_m + i))) f ^ 2)
  linarith [crude_sum F0 f]

theorem mb_coul (F : HMb.Facts) (c : ℕ → ℝ) (f) : 2 * ov (comb mb_n c mb_el) f - quad mb_n mb_D c ≤ kin f f := by
  refine le_of_eq_of_le ?_ (coulomb_dual ((range mb_n).sigma fun p => range (mb_cnt p)) (fun i => mb_s i.1) (fun i => c i.1 * mb_wt i.1 i.2)
    (fun i => mb_a i.1) (fun i => mb_X i.1) (fun i => mb_Y i.1) (fun i => (-1) ^ i.2 * mb_Z i.1) (fun i hi => by
      --> i : (_ : ℕ) × ℕ;  hi : i ∈ (range mb_n).sigma fun p => range (mb_cnt p)
      --> ⊢ OK (mb_s i.fst) (mb_a i.fst) ((-1) ^ i.snd * mb_Z i.fst)
      have := mb_ok F (mem_range.1 (mem_sigma.1 hi).1); exact ⟨this.1, by simpa using this.2⟩) f)
  simp only [sum_sigma]; congr 1
  --> ⊢ 2 * (ov (comb mb_n c mb_el)) f = 2 * (ov (∑ x ∈ range mb_n, ∑ x_1 ∈ range (mb_cnt x), (c x * mb_wt x x_1) • prim (mb_s x) (mb_a x) (mb_X x) (mb_Y x) ((-1) ^ x_1 * mb_Z x))) f
  · congr 3; refine sc fun p hp => ?_
    --> p : ℕ;  hp : p < mb_n
    --> ⊢ c p • mb_el p = ∑ x ∈ range (mb_cnt p), (c p * mb_wt p x) • prim (mb_s p) (mb_a p) (mb_X p) (mb_Y p) ((-1) ^ x * mb_Z p)
    simp only [mb_wt, mb_cnt, mb_el, prj_eq, prim_rf (mb_ok F hp).1]
    --> ⊢ c p • 2⁻¹ • (prim (mb_s p) (mb_a p) (mb_X p) (mb_Y p) (mb_Z p) + (-1) ^ 1 • (-1) ^ mb_s p • prim (mb_s p) (mb_a p) (mb_X p) (mb_Y p) (-mb_Z p)) = ∑ x ∈ range (if mb_s p = 1 ∧ mb_Z p = 0 then 1 else 2), (c p * (((-1) ^ (1 + mb_s p)) ^ x / ↑(if mb_s p = 1 ∧ mb_Z p = 0 then 1 else 2))) • …
    split_ifs with h
    --> h : mb_s p = 1 ∧ mb_Z p = 0  ⊢ … = ∑ x ∈ range 1, (c p * (((-1) ^ (1 + mb_s p)) ^ x / ↑1)) • …
    · simp [h.1, h.2]; /-> ⊢ c p • 2⁻¹ • prim 1 (mb_a p) (mb_X p) (mb_Y p) 0 + c p • 2⁻¹ • prim 1 (mb_a p) (mb_X p) (mb_Y p) 0 = c p • prim 1 (mb_a p) (mb_X p) (mb_Y p) 0 -/ module
    --> h : ¬(mb_s p = 1 ∧ mb_Z p = 0)  ⊢ … = ∑ x ∈ range 2, (c p * (((-1) ^ (1 + mb_s p)) ^ x / ↑2)) • …
    · simp only [sum_range_succ, sum_range_zero, pow_zero, pow_one, neg_mul, one_mul, pow_add, Nat.cast_ofNat]; /-> ⊢ c p • 2⁻¹ • (… + -1 • …) = 0 + (c p * (1 / 2)) • prim (mb_s p) (mb_a p) (mb_X p) (mb_Y p) (mb_Z p) + (c p * (-(-1) ^ mb_s p / 2)) • prim (mb_s p) (mb_a p) (mb_X p) (mb_Y p) (-mb_Z p) -/ module
  --> ⊢ quad mb_n mb_D c = ∑ x ∈ range mb_n, ∑ x_1 ∈ range (mb_cnt x), ∑ x_2 ∈ range mb_n, ∑ x_3 ∈ range (mb_cnt x_2), c x * mb_wt x x_1 * (c x_2 * mb_wt x_2 x_3) * gD (mb_s x) (mb_a x) (mb_X x) (mb_Y x) ((-1) ^ x_1 * mb_Z x) (mb_s x_2) (mb_a x_2) (mb_X x_2) (mb_Y x_2) ((-1) ^ x_3 * mb_Z x_2)
  · refine sc fun p _ => ?_
    --> p : ℕ;  x✝ : p < mb_n
    --> ⊢ ∑ j ∈ range mb_n, c p * mb_D p j * c j = ∑ x ∈ range (mb_cnt p), ∑ x_1 ∈ range mb_n, ∑ x_2 ∈ range (mb_cnt x_1), c p * mb_wt p x * (c x_1 * mb_wt x_1 x_2) * gD (mb_s p) (mb_a p) (mb_X p) (mb_Y p) ((-1) ^ x * mb_Z p) (mb_s x_1) (mb_a x_1) (mb_X x_1) (mb_Y x_1) ((-1) ^ x_2 * mb_Z x_1)
    rw [sum_comm]; refine sc fun q _ => ?_
    --> q : ℕ;  x✝ : q < mb_n
    --> ⊢ c p * mb_D p q * c q = ∑ x ∈ range (mb_cnt p), ∑ x_1 ∈ range (mb_cnt q), c p * mb_wt p x * (c q * mb_wt q x_1) * gD (mb_s p) (mb_a p) (mb_X p) (mb_Y p) ((-1) ^ x * mb_Z p) (mb_s q) (mb_a q) (mb_X q) (mb_Y q) ((-1) ^ x_1 * mb_Z q)
    simp only [mb_D, mul_sum, sum_mul]; /-> ⊢ ∑ x ∈ range (mb_cnt p), ∑ i ∈ range (mb_cnt q), c p * (mb_wt p x * mb_wt q i * gD (mb_s p) (mb_a p) (mb_X p) (mb_Y p) ((-1) ^ x * mb_Z p) (mb_s q) (mb_a q) (mb_X q) (mb_Y q) ((-1) ^ i * mb_Z q)) * c q = … -/ exact sc fun i _ => sc fun j _ => by ring
end HN
end
end

-- Module Pair
section
noncomputable section
namespace HN
open QM Finset Numerics

theorem sum_rng {n ne s : ℕ} (h : ne ≤ n) {c : ℕ → ℝ} (z : ∀ p < n, rpar ne p = s ∨ c p = 0) (d : ℕ → ℝ) :
    ∑ k ∈ range (rlen n ne s), c (roff ne s + k) * d (roff ne s + k) = ∑ p ∈ range n, c p * d p := by
  obtain ⟨m, rfl⟩ := Nat.exists_eq_add_of_le h
  --> m : ℕ;  h : ne ≤ ne + m;  z : ∀ p < ne + m, rpar ne p = s ∨ c p = 0
  --> ⊢ ∑ k ∈ range (rlen (ne + m) ne s), c (roff ne s + k) * d (roff ne s + k) = ∑ p ∈ range (ne + m), c p * d p
  rw [sum_range_add]
  --> ⊢ … = ∑ x ∈ range ne, c x * d x + ∑ x ∈ range m, c (ne + x) * d (ne + x)
  by_cases e : s = 0
  --> e : s = 0
  · rw [sc (n := m) (g := fun _ => 0) fun k hk => by simp [(z (ne + k) (by omega)).resolve_left (by simp [rpar, e])]]
    --> ⊢ … = ∑ x ∈ range ne, c x * d x + ∑ i ∈ range m, 0
    simp [rlen, roff, e]
  --> e : ¬s = 0
  · rw [sc (n := ne) (g := fun _ => 0) fun k hk => by simp [(z k (by omega)).resolve_left (by simp [rpar, hk]; /-> k : ℕ;  hk : k < ne  ⊢ ¬0 = s -/ omega)]]
    --> ⊢ … = ∑ i ∈ range ne, 0 + …
    simp [rlen, roff, e]

abbrev Pair := TS (Config 2)
def tens : Orb →ₗ[ℝ] Orb →ₗ[ℝ] Pair := LinearMap.mk₂ ℝ
  (fun f g => .mk (fun x => f.f (x 0) * g.f (x 1)) (by simpa using Trial.prod (u := fun i : Fin 2 => (![f, g] i).f) fun _ => TS.trial _))
  (by intros; ext; simp [add_mul]) (by intros; ext; simp [mul_assoc]) (by intros; ext; simp [mul_add]) (by intros; ext; /-> c✝ : ℝ;  m✝ n✝ : Orb;  x✝ : Config 2  ⊢ (TS.mk (fun x => TS.f m✝ (x 0) * TS.f (c✝ • n✝) (x 1)) ⋯).f x✝ = TS.f (c✝ • TS.mk (fun x => TS.f m✝ (x 0) * TS.f n✝ (x 1)) ⋯) x✝ -/ simp [mul_left_comm])
@[simp] theorem tens_f (f g x) : (tens f g).f x = f.f (x 0) * g.f (x 1) := rfl
attribute [irreducible] tens
def sw : Pair →ₗ[ℝ] Pair := TS.comp (· ∘ Equiv.swap 0 1) (.perm _)
theorem sw_f (F : Pair) (x) : (sw F).f x = F.f (x ∘ Equiv.swap 0 1) := rfl
theorem sw_tens (f g) : sw (tens f g) = tens g f := by ext; simp [sw_f, mul_comm]
def KOK (A : ℕ) : Prop := ∀ k < nK A, 0 ≤ vb A k
theorem bdd_weight {E : Type} [NormedAddCommGroup E] [NormedSpace ℝ E] [MeasureSpace E] [BorelSpace E] [FiniteDimensional ℝ E]
    [(volume : Measure E).IsAddHaarMeasure] {r : E → ℝ} (hr : Continuous r) {b : ℝ} (hb : 0 ≤ b) : Weight fun x => Real.exp (-b * r x ^ 2) := by
  obtain ⟨n, h⟩ := Weight.const (E := E) 1
  --> n : ℕ;  h : Integrable (fun x => (fun x => 1) x / (1 + ‖x‖) ^ n) volume
  refine ⟨n, h.mono' (Measurable.aestronglyMeasurable (by have := hr.measurable; fun_prop)) (.of_forall fun x => ?_)⟩
  --> x : E  ⊢ ‖(fun x => Real.exp (-b * r x ^ 2)) x / (1 + ‖x‖) ^ n‖ ≤ (fun x => 1) x / (1 + ‖x‖) ^ n
  rw [Real.norm_of_nonneg (by positivity)]; gcongr; simp; /-> ⊢ 0 ≤ b * r x ^ 2 -/ positivity
theorem gs_weight {E : Type} [NormedAddCommGroup E] [NormedSpace ℝ E] [MeasureSpace E] [BorelSpace E] [FiniteDimensional ℝ E]
    [(volume : Measure E).IsAddHaarMeasure] {A : ℕ} (h : KOK A) {r : E → ℝ} (hr : Continuous r) : Weight fun x => gs A (r x) :=
  Weight.sum _ fun k hk => (fun (g : E → ℝ) (hg : Weight g) => (by fun_prop : Weight fun x => vc A k * g x)) _ (bdd_weight hr (h k (mem_range.1 hk)))
def mm (A : ℕ) : BF Pair := pot fun x => gs A ‖x 0 - x 1‖
def er (A : ℕ) (f g f' : Orb) : Orb →ₗ[ℝ] ℝ := mm A (tens f f') ∘ₗ tens g
theorem mm_tens (A f g f' g') : mm A (tens f f') (tens g g') = er A f g f' g' := rfl
theorem mm_comm (A F G) : mm A F G = mm A G F := pot_comm ..
attribute [irreducible] er
section
variable {A : ℕ} (h : KOK A) (f g f' g' : Orb)
include h
theorem mm_weight : Weight fun x : Config 2 => gs A ‖x 0 - x 1‖ := gs_weight h (by fun_prop)
theorem mm_sw (F G) : mm A (sw F) (sw G) = mm A F G := by
  simp only [mm, pot_eq _ _ (mm_weight h), sw_f]
  --> ⊢ ∫ (x : Config 2), gs A ‖x 0 - x 1‖ * (TS.f F (x ∘ ⇑(Equiv.swap 0 1)) * TS.f G (x ∘ ⇑(Equiv.swap 0 1))) = ∫ (x : Config 2), gs A ‖x 0 - x 1‖ * (TS.f F x * TS.f G x)
  conv_rhs => rw [← integral_relabel (Equiv.swap 0 1)]
  --> ⊢ … = ∫ (x : Config 2), gs A ‖(x ∘ ⇑(Equiv.swap 0 1)) 0 - (x ∘ ⇑(Equiv.swap 0 1)) 1‖ * (TS.f F (x ∘ ⇑(Equiv.swap 0 1)) * TS.f G (x ∘ ⇑(Equiv.swap 0 1)))
  simp [norm_sub_rev]
omit h in
theorem wint {E : Type} [NormedAddCommGroup E] [NormedSpace ℝ E] [MeasureSpace E] [BorelSpace E] [FiniteDimensional ℝ E]
    [(volume : Measure E).IsAddHaarMeasure] {V : E → ℝ} (hV : Weight V) (F G : TS E) : Integrable fun x => V x * (F.f x * G.f x) := by
  have := F.trial; have := G.trial; /-> this✝ : Trial F.f;  this : Trial G.f -/ fun_prop
theorem er_eq : er A f g f' g' = ∫ x, ∫ y, f.f x * g.f x * (f'.f y * g'.f y) * gs A ‖x - y‖ := by
  rw [← mm_tens, mm, pot_eq _ _ (mm_weight h), (integral_two_particles (wint (mm_weight h) _ _)).1]
  --> ⊢ ∫ (y : Space) (z : Space), gs A ‖![y, z] 0 - ![y, z] 1‖ * (TS.f ((tens f) f') ![y, z] * TS.f ((tens g) g') ![y, z]) = …
  congr 1; ext x; congr 1; ext y; simp only [tens_f, Matrix.cons_val]; /-> x y : Space  ⊢ gs A ‖x - y‖ * (TS.f f x * TS.f f' y * (TS.f g x * TS.f g' y)) = … -/ ring
theorem er_12 : er A f g f' g' = er A g f f' g' := by simp only [er_eq h, mul_comm (f.f _)]
theorem er_34 : er A f g f' g' = er A f g g' f' := by simp only [er_eq h, mul_comm (f'.f _)]
theorem er_sw : er A f g f' g' = er A f' g' f g := by rw [← mm_tens, ← mm_sw h, sw_tens, sw_tens, mm_tens]
variable {f g f' g'}
theorem er_zero {a b c d : ℕ} (ha : Par a f) (hb : Par b g) (hc : Par c f') (hd : Par d g') (e : ¬(a + b + c + d) % 2 = 0) :
    0 = er A f g f' g' := by
  have i (F : Space → ℝ) : ∫ x, F (rz x) = ∫ x, F x := by simpa using (similarity₁ rz 0 one_pos F).1
  have p {a f} (h : Par a f) (x) : f.f (rz x) = (-1) ^ a * f.f x := congrArg (fun u : Orb => u.f x) h
  have : er A f g f' g' = (-1) ^ (a + b + c + d) * er A f g f' g' := by
    simp only [er_eq h, ← integral_const_mul]
    --> ⊢ ∫ (x : Space) (y : Space), TS.f f x * TS.f g x * (TS.f f' y * TS.f g' y) * gs A ‖x - y‖ = ∫ (a_1 : Space) (a_2 : Space), (-1) ^ (a + b + c + d) * (TS.f f a_1 * TS.f g a_1 * (TS.f f' a_2 * TS.f g' a_2) * gs A ‖a_1 - a_2‖)
    rw [← i]; congr 1; ext x; rw [← i]; congr 1; ext y
    --> x y : Space
    --> ⊢ TS.f f (rz x) * TS.f g (rz x) * (TS.f f' (rz y) * TS.f g' (rz y)) * gs A ‖rz x - rz y‖ = (-1) ^ (a + b + c + d) * (… * gs A ‖x - y‖)
    rw [p ha, p hb, p hc, p hd, ← map_sub, rz.norm_map]; /-> ⊢ (-1) ^ a * TS.f f x * ((-1) ^ b * TS.f g x) * ((-1) ^ c * TS.f f' y * ((-1) ^ d * TS.f g' y)) * gs A ‖x - y‖ = … -/ ring
  rw [Odd.neg_one_pow (Nat.odd_iff.2 (by omega))] at this; /-> this : (er A f g f') g' = -1 * (er A f g f') g' -/ linarith
theorem er_prim {s t s' t' : ℕ} {a X Y Z b U V W a' X' Y' Z' b' U' V' W' : ℝ} (h1 : OK s a Z) (h2 : OK t b W) (h3 : OK s' a' Z') (h4 : OK t' b' W') :
    er A (prim s a X Y Z) (prim t b U V W) (prim s' a' X' Y' Z') (prim t' b' U' V' W') = gK a X Y Z b U V W * gK a' X' Y' Z' b' U' V' W' *
      ∑ k ∈ range (nK A), vc A k * ec (s + t) (a + b) (mid a Z b W) (s' + t') (a' + b') (mid a' Z' b' W') (vb A k) *
        Real.exp (eg (a + b) (a' + b') (vb A k) * sq2 (mid a X b U - mid a' X' b' U') (mid a Y b V - mid a' Y' b' V')) := by
  have w (k) (hk : k < nK A) : Weight fun x : Config 2 => Real.exp (-vb A k * ‖x 0 - x 1‖ ^ 2) := bdd_weight (by fun_prop) (h k hk)
  have p1 := add_pos h1.1 h2.1; have p2 := add_pos h3.1 h4.1
  --> p1 : 0 < a + b;  p2 : 0 < a' + b'
  rw [← mm_tens, mm, pot_eq _ _ (mm_weight h)]
  --> ⊢ ∫ (x : Config 2), gs A ‖x 0 - x 1‖ * (TS.f ((tens (prim s a X Y Z)) (prim s' a' X' Y' Z')) x * TS.f ((tens (prim t b U V W)) (prim t' b' U' V' W')) x) = …
  simp only [gs, sum_mul, mul_assoc (vc _ _)]
  --> ⊢ ∫ (x : Config 2), ∑ x_1 ∈ range (nK A), vc A x_1 * (Real.exp (-vb A x_1 * ‖x 0 - x 1‖ ^ 2) * …) = … * ∑ x ∈ range (nK A), vc A x * (ec (s + t) (a + b) (mid a Z b W) (s' + t') (a' + b') (mid a' Z' b' W') (vb A x) * Real.exp (eg (a + b) (a' + b') (vb A x) * …))
  rw [integral_finsetSum _ fun k hk => (wint (w k (mem_range.1 hk)) _ _).const_mul _, mul_sum]
  --> ⊢ ∑ i ∈ range (nK A), ∫ (a_1 : Config 2), vc A i * (Real.exp (-vb A i * ‖a_1 0 - a_1 1‖ ^ 2) * (TS.f … a_1 * TS.f … a_1)) = ∑ i ∈ range (nK A), … * (vc A i * (ec (s + t) (a + b) (mid a Z b W) (s' + t') (a' + b') (mid a' Z' b' W') (vb A i) * Real.exp (eg (a + b) (a' + b') (vb A i) * …)))
  refine sc fun k hk => ?_
  --> k : ℕ;  hk : k < nK A
  --> ⊢ ∫ (a_1 : Config 2), vc A k * (Real.exp (-vb A k * ‖a_1 0 - a_1 1‖ ^ 2) * …) = … * (vc A k * (ec (s + t) (a + b) (mid a Z b W) (s' + t') (a' + b') (mid a' Z' b' W') (vb A k) * Real.exp (eg (a + b) (a' + b') (vb A k) * …)))
  rw [integral_const_mul, (integral_two_particles (wint (w k hk) _ _)).1, mul_left_comm _ (vc A k),
    ← den_eri p1 p2 (h k hk) (by linarith [h1.le, h2.le]) (by linarith [h3.le, h4.le])]
  --> ⊢ vc A k * ∫ (y : Space) (z : Space), Real.exp (-vb A k * ‖![y, z] 0 - ![y, z] 1‖ ^ 2) * (TS.f … ![y, z] * TS.f … ![y, z]) = vc A k * (… * ∫ (x : Space) (y : Space), den (s + t) (a + b) (mid a X b U) (mid a Y b V) (mid a Z b W) x * den (s' + t') (a' + b') (mid a' X' b' U') (mid a' Y' b' V') (mid a' Z' b' W') y * Real.exp (-vb A k * ‖x - y‖ ^ 2))
  congr 1; simp only [← integral_const_mul]; congr 1; ext x; congr 1; ext y
  --> x y : Space
  --> ⊢ Real.exp (-vb A k * ‖![x, y] 0 - ![x, y] 1‖ ^ 2) * (TS.f … ![x, y] * TS.f … ![x, y]) = … * (… * Real.exp (-vb A k * ‖x - y‖ ^ 2))
  simp only [tens_f, Matrix.cons_val, prim_f h1.1, prim_f h2.1, prim_f h3.1, prim_f h4.1]
  --> ⊢ Real.exp (-vb A k * ‖x - y‖ ^ 2) * (den s a X Y Z x * den s' a' X' Y' Z' y * (den t b U V W x * den t' b' U' V' W' y)) = …
  rw [mul_mul_mul_comm, den_mul p1, den_mul p2]; /-> ⊢ Real.exp (-vb A k * ‖x - y‖ ^ 2) * (gK a X Y Z b U V W * … * (gK a' X' Y' Z' b' U' V' W' * …)) = gK a X Y Z b U V W * gK a' X' Y' Z' b' U' V' W' * (den (s + t) (a + b) (mid a X b U) (mid a Y b V) (mid a Z b W) x * den (s' + t') (a' + b') (mid a' X' b' U') (mid a' Y' b' V') (mid a' Z' b' W') y * Real.exp (-vb A k * ‖x - y‖ ^ 2)) -/ ring
end
end HN
end
end

-- Module Fk
section
noncomputable section
namespace HN
open QM Finset
open Numerics (psd)

abbrev Op := Fock →ₗ[ℝ] Fock
def linOp (A : (Space → ℝ) → Op) (h : ∀ (c : Fin 2 → ℝ) (u : Fin 2 → Orb) Φ,
    A (fun y => ∑ a, c a * (u a).f y) Φ = ∑ a, c a • A (u a).f Φ) : Orb →ₗ[ℝ] Op where
  toFun f := A f.f
  map_add' f g := LinearMap.ext fun Φ => by
    --> ⊢ (A (TS.f (f + g))) Φ = (A (TS.f f) + A (TS.f g)) Φ
    have := h ![1, 1] ![f, g] Φ; simp [Fin.sum_univ_two] at this; /-> this : (A fun y => TS.f f y + TS.f g y) Φ = (A (TS.f f)) Φ + (A (TS.f g)) Φ -/ exact this
  map_smul' t f := LinearMap.ext fun Φ => by
    --> ⊢ (A (TS.f (t • f))) Φ = ((RingHom.id ℝ) t • A (TS.f f)) Φ
    have := h ![t, 0] ![f, f] Φ; simp [Fin.sum_univ_two] at this; /-> this : (A fun y => t * TS.f f y) Φ = t • (A (TS.f f)) Φ -/ exact this
@[irreducible] def an (σ : ℕ) : Orb →ₗ[ℝ] Op :=
  linOp (Fock.destroy σ) fun c u Φ => Fock.destroy_sum σ Φ (fun a _ => (u a).trial.rapid) c
@[irreducible] def ad (σ : ℕ) : Orb →ₗ[ℝ] Op :=
  linOp (Fock.create σ) fun c u Φ => Fock.create_sum σ Φ (fun a _ => (u a).trial.rapid) c
@[irreducible] def ip : BF Fock := innerₗ Fock
@[irreducible] def Ns (σ : ℕ) : Op := Fock.number σ fun _ => 1
section
variable (σ τ : ℕ) (f g : Orb) (x y : Fock)
theorem an_eq : an σ f = Fock.destroy σ f.f := by rw [an]; /-> ⊢ (linOp (Fock.destroy σ) ⋯) f = Fock.destroy σ (TS.f f) -/ rfl
theorem ad_eq : ad σ f = Fock.create σ f.f := by rw [ad]; /-> ⊢ (linOp (Fock.create σ) ⋯) f = Fock.create σ (TS.f f) -/ rfl
theorem ip_eq : ip x y = inner ℝ x y := by rw [ip]; rfl
theorem ip_comm : ip x y = ip y x := by rw [ip_eq, ip_eq, real_inner_comm]
theorem ip_nonneg : 0 ≤ ip x x := by rw [ip_eq]; /-> ⊢ 0 ≤ inner ℝ x x -/ exact real_inner_self_nonneg
theorem ip_null (h : ip x x = 0) : ip x y = 0 := by
  have := real_inner_mul_inner_self_le x y
  --> this : inner ℝ x y * inner ℝ x y ≤ inner ℝ x x * inner ℝ y y
  simp only [← ip_eq, h, zero_mul] at this
  --> this : (ip x) y * (ip x) y ≤ 0
  exact mul_self_eq_zero.1 (le_antisymm this (mul_self_nonneg _))
theorem ip_ad : ip (ad σ f x) y = ip x (an σ f y) := by simp only [ip_eq, an_eq, ad_eq, Fock.inner_create]
theorem ip_an : ip x (ad σ f y) = ip (an σ f x) y := by rw [ip_comm, ip_ad, ip_comm]
theorem an_an : an σ f (an τ g x) = -an τ g (an σ f x) := by simp only [an_eq]; /-> ⊢ (Fock.destroy σ (TS.f f)) ((Fock.destroy τ (TS.f g)) x) = -(Fock.destroy τ (TS.f g)) ((Fock.destroy σ (TS.f f)) x) -/ exact Fock.destroy_destroy ..
theorem ad_ad : ad σ f (ad τ g x) = -ad τ g (ad σ f x) := by simp only [ad_eq]; /-> ⊢ (Fock.create σ (TS.f f)) ((Fock.create τ (TS.f g)) x) = -(Fock.create τ (TS.f g)) ((Fock.create σ (TS.f f)) x) -/ exact Fock.create_create ..
theorem an_ad : an σ f (ad τ g x) = (if σ = τ then ov f g else 0) • x - ad τ g (an σ f x) := by
  simp only [an_eq, ad_eq, ov_eq]; /-> ⊢ (Fock.destroy σ (TS.f f)) ((Fock.create τ (TS.f g)) x) = (if σ = τ then ∫ (x : Space), TS.f f x * TS.f g x else 0) • x - (Fock.create τ (TS.f g)) ((Fock.destroy σ (TS.f f)) x) -/ exact Fock.destroy_create _ _ _ f.trial.rapid g.trial.rapid
theorem Ns_symm : ip (Ns σ x) y = ip x (Ns σ y) := by
  simp only [ip_eq, Ns]; /-> ⊢ inner ℝ ((Fock.number σ fun x => 1) x) y = inner ℝ x ((Fock.number σ fun x => 1) y) -/ exact Fock.inner_number _ _ _ measurable_const fun _ => le_refl |(1 : ℝ)|
theorem Ns_an : Ns σ (an τ f x) = an τ f (Ns σ x) - (if τ = σ then 1 else 0 : ℝ) • an τ f x := by
  rw [Ns, an_eq, Fock.number_destroy _ _ _ f.trial.rapid measurable_const fun _ => le_refl |(1 : ℝ)|]; /-> ⊢ ((Fock.destroy τ (TS.f f)) ((Fock.number σ fun x => 1) x) - if τ = σ then (Fock.destroy τ fun y => 1 * TS.f f y) x else 0) = (Fock.destroy τ (TS.f f)) ((Fock.number σ fun x => 1) x) - (if τ = σ then 1 else 0) • (Fock.destroy τ (TS.f f)) x -/ simp
theorem Ns_ad : Ns σ (ad τ f x) = ad τ f (Ns σ x) + (if τ = σ then 1 else 0 : ℝ) • ad τ f x := by
  rw [Ns, ad_eq, Fock.number_create _ _ _ f.trial.rapid measurable_const fun _ => le_refl |(1 : ℝ)|]; /-> ⊢ ((Fock.create τ (TS.f f)) ((Fock.number σ fun x => 1) x) + if τ = σ then (Fock.create τ fun y => 1 * TS.f f y) x else 0) = (Fock.create τ (TS.f f)) ((Fock.number σ fun x => 1) x) + (if τ = σ then 1 else 0) • (Fock.create τ (TS.f f)) x -/ simp
def Nt : Op := Ns 0 + Ns 1
theorem Nt_an (h : τ < 2) : Nt (an τ f x) = an τ f (Nt x) - an τ f x := by
  interval_cases τ <;> simp [Nt, Ns_an] <;> abel
theorem Nt_ad (h : τ < 2) : Nt (ad τ f x) = ad τ f (Nt x) + ad τ f x := by
  interval_cases τ <;> simp [Nt, Ns_ad] <;> abel
end

def ON (n : ℕ) (φ : ℕ → Orb) : Prop := ∀ p < n, ∀ q < n, ov (φ p) (φ q) = if p = q then 1 else 0
variable {n b p q σ τ : ℕ} {φ : ℕ → Orb} {x y Ψ : Fock} {N : ℝ}
theorem ON.mono (h : ON n φ) (hb : b ≤ n) : ON b φ := fun p hp q hq => h p (by omega) q (by omega)
open FockSpace in
theorem ON.le_Ns (h : ON n φ) (σ x) : ∑ p ∈ range n, ip (an σ (φ p) x) (an σ (φ p) x) ≤ ip x (Ns σ x) := by
  have bounded := (Bounded.const (X := Space) 1).onSpin σ
  --> bounded : Bounded (onSpin σ fun x => 1)
  have hF (p) := tame_orbital ⟨σ, 0⟩ (φ p).trial.rapid
  --> hF : ∀ (p : ℕ), Tame (tag { spin := σ, copy := 0 } (TS.f (φ p)))
  simp only [ip_eq, an_eq, Ns]
  --> ⊢ ∑ x_1 ∈ range n, inner ℝ ((Fock.destroy σ (TS.f (φ x_1))) x) ((Fock.destroy σ (TS.f (φ x_1))) x) ≤ inner ℝ x ((Fock.number σ fun x => 1) x)
  refine sum_remove_le x (fun p _ => hF p) bounded fun w hw => ?_
  --> w : Label × Space → ℝ;  hw : Tame w
  --> ⊢ ∑ i ∈ range n, (∫ (y : Label × Space), tag { spin := σ, copy := 0 } (TS.f (φ i)) y * w y) ^ 2 ≤ ∫ (y : Label × Space), onSpin σ (fun x => 1) y * w y * w y
  refine le_of_eq_of_le (sc fun p hp => ?_) ((bessel (range n) (fun p _ => (hF p).memLp)
    (fun p hp q hq => ?_) (bounded.mul_tame hw).memLp).trans_eq ?_)
  --> p : ℕ;  hp : p < n
  --> ⊢ (∫ (y : Label × Space), tag { spin := σ, copy := 0 } (TS.f (φ p)) y * w y) ^ 2 = (∫ (x : Label × Space), tag { spin := σ, copy := 0 } (TS.f (φ p)) x * (onSpin σ (fun x => 1) x * w x)) ^ 2
  · congr 2; ext z
    --> z : Label × Space
    --> ⊢ tag { spin := σ, copy := 0 } (TS.f (φ p)) z * w z = tag { spin := σ, copy := 0 } (TS.f (φ p)) z * (onSpin σ (fun x => 1) z * w z)
    by_cases e : z.1 = ⟨σ, 0⟩ <;> simp [tag, onSpin, e]
  --> p : ℕ;  hp : p ∈ range n;  q : ℕ;  hq : q ∈ range n
  --> ⊢ ∫ (x : Label × Space), tag { spin := σ, copy := 0 } (TS.f (φ p)) x * tag { spin := σ, copy := 0 } (TS.f (φ q)) x = if p = q then 1 else 0
  · rw [integral_tag (volume_label _), ← h p (mem_range.1 hp) q (mem_range.1 hq), ov_eq]; /-> ⊢ ∫ (y : Space), TS.f (φ p) y * tag { spin := σ, copy := 0 } (TS.f (φ q)) ({ spin := σ, copy := 0 }, y) = ∫ (x : Space), TS.f (φ p) x * TS.f (φ q) x -/ simp [tag]
  --> ⊢ ∫ (x : Label × Space), (onSpin σ (fun x => 1) x * w x) ^ 2 = …
  · simp +contextual [onSpin, sq]

def nn (φ : ℕ → Orb) (σ p : ℕ) : Op := ad σ (φ p) ∘ₗ an σ (φ p)
theorem nn_eq : nn φ σ p x = ad σ (φ p) (an σ (φ p) x) := rfl
theorem nn_symm : ip (nn φ σ p x) y = ip x (nn φ σ p y) := by rw [nn_eq, nn_eq, ip_ad, ip_an]
theorem ON.nn_an (h : ON n φ) (hp : p < n) (hq : q < n) : nn φ σ p (an τ (φ q) x) =
    an τ (φ q) (nn φ σ p x) - if σ = τ then (if p = q then an τ (φ q) x else 0) else 0 := by
  rw [nn_eq, nn_eq, an_ad, h q hq p hp, an_an σ, map_neg]
  --> ⊢ -((ad σ) (φ p)) (((an τ) (φ q)) (((an σ) (φ p)) x)) = (if τ = σ then if q = p then 1 else 0 else 0) • ((an σ) (φ p)) x - ((ad σ) (φ p)) (((an τ) (φ q)) (((an σ) (φ p)) x)) - …
  by_cases a : σ = τ <;> by_cases b : p = q <;> simp [a, b, eq_comm]
theorem ON.nn_ad (h : ON n φ) (hp : p < n) (hq : q < n) : nn φ σ p (ad τ (φ q) x) =
    ad τ (φ q) (nn φ σ p x) + if σ = τ then (if p = q then ad τ (φ q) x else 0) else 0 := by
  rw [nn_eq, nn_eq, an_ad, h p hp q hq, map_sub, ad_ad σ]
  --> ⊢ ((ad σ) (φ p)) ((if σ = τ then if p = q then 1 else 0 else 0) • x) - -((ad τ) (φ q)) (((ad σ) (φ p)) (((an σ) (φ p)) x)) = ((ad τ) (φ q)) (((ad σ) (φ p)) (((an σ) (φ p)) x)) + …
  by_cases a : σ = τ <;> by_cases b : p = q <;> simp [a, b, add_comm]
theorem ON.nn_comm (h : ON n φ) (hp : p < n) (hq : q < n) : nn φ σ p (nn φ τ q x) = nn φ τ q (nn φ σ p x) := by
  rw [nn_eq (σ := τ), h.nn_ad hp hq, h.nn_an hp hq, nn_eq (σ := τ)]; /-> ⊢ (((ad τ) (φ q)) (((an τ) (φ q)) ((nn φ σ p) x) - if σ = τ then if p = q then ((an τ) (φ q)) x else 0 else 0) + if σ = τ then if p = q then ((ad τ) (φ q)) (((an τ) (φ q)) x) else 0 else 0) = ((ad τ) (φ q)) (((an τ) (φ q)) ((nn φ σ p) x)) -/ split_ifs <;> simp
theorem nn_an_self : nn φ σ p (an σ (φ p) x) = 0 := by
  have : an σ (φ p) (an σ (φ p) x) = 0 := by linear_combination (norm := module) (2⁻¹ : ℝ) • an_an σ σ (φ p) (φ p) x
  rw [nn_eq, this, map_zero]
theorem ON.nn_nn (h : ON n φ) (hp : p < n) : nn φ σ p (nn φ σ p x) = nn φ σ p x := by
  rw [nn_eq (x := x), h.nn_ad hp hp, nn_an_self]; /-> ⊢ (((ad σ) (φ p)) 0 + if σ = σ then if p = p then ((ad σ) (φ p)) (((an σ) (φ p)) x) else 0 else 0) = ((ad σ) (φ p)) (((an σ) (φ p)) x) -/ simp
theorem Ns_nn : Ns τ (nn φ σ p x) = nn φ σ p (Ns τ x) := by
  simp only [nn_eq, Ns_ad, Ns_an, map_sub, map_smul, sub_add_cancel]
def Eig (n : ℕ) (φ : ℕ → Orb) (ν : ℕ → ℕ → ℕ) (x : Fock) : Prop :=
  ∀ σ < 2, ∀ p < n, ν σ p ≤ 1 ∧ nn φ σ p x = (ν σ p : ℝ) • x
theorem ON.ind (h : ON n φ) {P : Fock → Prop} (base : ∀ ν x, Eig n φ ν x → P x)
    (step : ∀ x, ∀ σ < 2, ∀ p < n, P (nn φ σ p x) → P (x - nn φ σ p x) → P x) (x) : P x := by
  suffices ∀ (S : Finset (ℕ × ℕ)) x, (∀ σ < 2, ∀ p < n, (σ, p) ∉ S → ∃ k : ℕ, k ≤ 1 ∧ nn φ σ p x = (k : ℝ) • x) → P x from
    this (range 2 ×ˢ range n) x fun σ a p b c => absurd (mem_product.2 ⟨mem_range.2 a, mem_range.2 b⟩) c
  intro S
  --> S : Finset (ℕ × ℕ)
  --> ⊢ ∀ (x : Fock), (∀ σ < 2, ∀ p < n, (σ, p) ∉ S → ∃ k ≤ 1, (nn φ σ p) x = ↑k • x) → P x
  induction S using Finset.induction with
  | empty =>
    --> ⊢ ∀ (x : Fock), (∀ σ < 2, ∀ p < n, (σ, p) ∉ ∅ → ∃ k ≤ 1, (nn φ σ p) x = ↑k • x) → P x
    intro x hx
    --> hx : ∀ σ < 2, ∀ p < n, (σ, p) ∉ ∅ → ∃ k ≤ 1, (nn φ σ p) x = ↑k • x
    choose! ν hν using fun σ a p b => hx σ a p b (by simp)
    --> ν : ℕ → ℕ → ℕ;  hν : ∀ σ < 2, ∀ p < n, ν σ p ≤ 1 ∧ (nn φ σ p) x = ↑(ν σ p) • x
    exact base ν x hν
  | insert a S _ ih =>
    --> a : ℕ × ℕ;  a✝ : a ∉ S
    --> ih : ∀ (x : Fock), (∀ σ < 2, ∀ p < n, (σ, p) ∉ S → ∃ k ≤ 1, (nn φ σ p) x = ↑k • x) → P x
    --> ⊢ ∀ (x : Fock), (∀ σ < 2, ∀ p < n, (σ, p) ∉ insert a S → ∃ k ≤ 1, (nn φ σ p) x = ↑k • x) → P x
    intro x hx
    --> hx : ∀ σ < 2, ∀ p < n, (σ, p) ∉ insert a S → ∃ k ≤ 1, (nn φ σ p) x = ↑k • x
    obtain ⟨τ, q⟩ := a
    --> τ q : ℕ;  a✝ : (τ, q) ∉ S
    --> hx : ∀ σ < 2, ∀ p < n, (σ, p) ∉ insert (τ, q) S → ∃ k ≤ 1, (nn φ σ p) x = ↑k • x
    by_cases r : τ < 2 ∧ q < n; swap
    --> r : ¬(τ < 2 ∧ q < n)
    · exact ih x fun σ a p b c => hx σ a p b (by simp [c]; /-> σ : ℕ;  a : σ < 2;  p : ℕ;  b : p < n;  c : (σ, p) ∉ S  ⊢ σ = τ → ¬p = q -/ omega)
    --> r : τ < 2 ∧ q < n
    refine step x τ r.1 q r.2 (ih _ fun σ a p b c => ?_) (ih _ fun σ a p b c => ?_) <;> by_cases e : (σ, p) = (τ, q)
    --> σ : ℕ;  a : σ < 2;  p : ℕ;  b : p < n;  c : (σ, p) ∉ S;  e : (σ, p) = (τ, q)
    --> ⊢ ∃ k ≤ 1, (nn φ σ p) ((nn φ τ q) x) = ↑k • (nn φ τ q) x
    · cases e; /-> a : τ < 2;  b : q < n;  c : (τ, q) ∉ S  ⊢ ∃ k ≤ 1, (nn φ τ q) ((nn φ τ q) x) = ↑k • (nn φ τ q) x -/ exact ⟨1, le_rfl, by simp [h.nn_nn b]⟩
    --> σ : ℕ;  a : σ < 2;  p : ℕ;  b : p < n;  c : (σ, p) ∉ S;  e : ¬(σ, p) = (τ, q)
    --> ⊢ ∃ k ≤ 1, (nn φ σ p) ((nn φ τ q) x) = ↑k • (nn φ τ q) x
    · obtain ⟨k, k1, k2⟩ := hx σ a p b (by rw [mem_insert]; /-> ⊢ ¬((σ, p) = (τ, q) ∨ (σ, p) ∈ S) -/ tauto)
      --> k : ℕ;  k1 : k ≤ 1;  k2 : (nn φ σ p) x = ↑k • x
      exact ⟨k, k1, by rw [h.nn_comm b r.2, k2, map_smul]⟩
    --> σ : ℕ;  a : σ < 2;  p : ℕ;  b : p < n;  c : (σ, p) ∉ S;  e : (σ, p) = (τ, q)
    --> ⊢ ∃ k ≤ 1, (nn φ σ p) (x - (nn φ τ q) x) = ↑k • (x - (nn φ τ q) x)
    · cases e; /-> a : τ < 2;  b : q < n;  c : (τ, q) ∉ S  ⊢ ∃ k ≤ 1, (nn φ τ q) (x - (nn φ τ q) x) = ↑k • (x - (nn φ τ q) x) -/ exact ⟨0, by simp, by simp [h.nn_nn b]⟩
    --> σ : ℕ;  a : σ < 2;  p : ℕ;  b : p < n;  c : (σ, p) ∉ S;  e : ¬(σ, p) = (τ, q)
    --> ⊢ ∃ k ≤ 1, (nn φ σ p) (x - (nn φ τ q) x) = ↑k • (x - (nn φ τ q) x)
    · obtain ⟨k, k1, k2⟩ := hx σ a p b (by rw [mem_insert]; tauto)
      --> k : ℕ;  k1 : k ≤ 1;  k2 : (nn φ σ p) x = ↑k • x
      exact ⟨k, k1, by rw [map_sub, h.nn_comm b r.2, k2, map_smul, smul_sub]⟩
theorem ON.lin {W : Type} [AddCommGroup W] [Module ℝ W] (h : ON n φ) (A B : Fock →ₗ[ℝ] W)
    (base : ∀ ν x, Eig n φ ν x → A x = B x) (x) : A x = B x :=
  h.ind (P := fun x => A x = B x) base (fun x σ _ p _ a b => by simpa [a] using b) x

def NX (φ : ℕ → Orb) (b : ℕ) : Op := ∑ σ ∈ range 2, ∑ p ∈ range b, nn φ σ p
theorem ip_NX : ip x (NX φ b y) = ∑ σ ∈ range 2, ∑ p ∈ range b, ip (an σ (φ p) x) (an σ (φ p) y) := by
  simp only [NX, LinearMap.sum_apply, map_sum, nn_eq, ip_an]
theorem NX_symm : ip (NX φ b x) y = ip x (NX φ b y) := by rw [ip_comm, ip_NX, ip_NX]; /-> ⊢ ∑ σ ∈ range 2, ∑ p ∈ range b, (ip (((an σ) (φ p)) y)) (((an σ) (φ p)) x) = ∑ σ ∈ range 2, ∑ p ∈ range b, (ip (((an σ) (φ p)) x)) (((an σ) (φ p)) y) -/ simp only [ip_comm (an _ _ x)]
theorem ON.NX_le (h : ON b φ) (x) : ip x (NX φ b x) ≤ ip x (Nt x) := by
  rw [ip_NX]; /-> ⊢ ∑ σ ∈ range 2, ∑ p ∈ range b, (ip (((an σ) (φ p)) x)) (((an σ) (φ p)) x) ≤ (ip x) (Nt x) -/ simpa [sum_range_succ _ 1, Nt] using add_le_add (h.le_Ns 0 x) (h.le_Ns 1 x)
def msk (b q : ℕ) : ℝ := if q < b then 1 else 0
theorem ON.NX_an (h : ON n φ) (hb : b ≤ n) (hτ : τ < 2) (hq : q < n) :
    NX φ b (an τ (φ q) x) = an τ (φ q) (NX φ b x) - msk b q • an τ (φ q) x := by
  simp only [NX, LinearMap.sum_apply, map_sum]
  --> ⊢ ∑ x_1 ∈ range 2, ∑ d ∈ range b, (nn φ x_1 d) (((an τ) (φ q)) x) = ∑ x_1 ∈ range 2, ∑ x_2 ∈ range b, ((an τ) (φ q)) ((nn φ x_1 x_2) x) - msk b q • ((an τ) (φ q)) x
  rw [sc fun σ _ => sc fun p hp => h.nn_an (hp.trans_le hb) hq]; /-> ⊢ ∑ i ∈ range 2, ∑ i_1 ∈ range b, (((an τ) (φ q)) ((nn φ i i_1) x) - if i = τ then if i_1 = q then ((an τ) (φ q)) x else 0 else 0) = … -/ simp [sum_sub_distrib, hτ, msk]
theorem ON.NX_ad (h : ON n φ) (hb : b ≤ n) (hτ : τ < 2) (hq : q < n) :
    NX φ b (ad τ (φ q) x) = ad τ (φ q) (NX φ b x) + msk b q • ad τ (φ q) x := by
  simp only [NX, LinearMap.sum_apply, map_sum]
  --> ⊢ ∑ x_1 ∈ range 2, ∑ d ∈ range b, (nn φ x_1 d) (((ad τ) (φ q)) x) = ∑ x_1 ∈ range 2, ∑ x_2 ∈ range b, ((ad τ) (φ q)) ((nn φ x_1 x_2) x) + msk b q • ((ad τ) (φ q)) x
  rw [sc fun σ _ => sc fun p hp => h.nn_ad (hp.trans_le hb) hq]; /-> ⊢ ∑ i ∈ range 2, ∑ i_1 ∈ range b, (((ad τ) (φ q)) ((nn φ i i_1) x) + if i = τ then if i_1 = q then ((ad τ) (φ q)) x else 0 else 0) = … -/ simp [sum_add_distrib, hτ, msk]
theorem Eig.NX {ν} (e : Eig n φ ν x) (hb : b ≤ n) : ∃ j : ℤ, 0 ≤ j ∧ j ≤ 2 * b ∧ NX φ b x = (j : ℝ) • x := by
  refine ⟨((∑ σ ∈ range 2, ∑ p ∈ range b, ν σ p : ℕ) : ℤ), by positivity, ?_, ?_⟩
  --> ⊢ ↑(∑ σ ∈ range 2, ∑ p ∈ range b, ν σ p) ≤ 2 * ↑b
  · norm_cast
    --> ⊢ ∑ σ ∈ range 2, ∑ p ∈ range b, ν σ p ≤ 2 * b
    exact (sum_le_sum fun σ hσ => sum_le_sum fun p hp => (e σ (mem_range.1 hσ) p ((mem_range.1 hp).trans_le hb)).1).trans (by simp)
  --> ⊢ (HN.NX φ b) x = ↑↑(∑ σ ∈ range 2, ∑ p ∈ range b, ν σ p) • x
  · push_cast; simp only [HN.NX, LinearMap.sum_apply, sum_smul]
    --> ⊢ ∑ x_1 ∈ range 2, ∑ d ∈ range b, (nn φ x_1 d) x = ∑ x_1 ∈ range 2, ∑ i ∈ range b, ↑(ν x_1 i) • x
    exact sc fun σ hσ => sc fun p hp => (e σ hσ p (by omega)).2

/-- The projectors on a given number of electrons in the first `b` orbitals. -/
structure Proj (n : ℕ) (φ : ℕ → Orb) (b : ℕ) (P : ℝ → Op) : Prop where
  symm : ∀ k x y, ip (P k x) y = ip x (P k y)
  idem : ∀ k x, P k (P k x) = P k x
  eig : ∀ k x, NX φ b (P k x) = k • P k x
  val : ∀ (k t : ℝ) y x, NX φ b x = t • x → ip (P k y) x = if t = k then ip y x else 0
  tot : ∀ k x, Nt (P k x) = P k (Nt x)
  an : ∀ k x, ∀ τ < 2, ∀ q < n, an τ (φ q) (P k x) = P (k - msk b q) (an τ (φ q) x)
theorem ON.proj (h : ON n φ) (hb : b ≤ n) : ∃ P, Proj n φ b P := by
  obtain ⟨P, tot, key⟩ : ∃ P : ℝ → Op, (∀ k x, Nt (P k x) = P k (Nt x)) ∧
      ∀ k x (j : ℤ), -1 ≤ j → j ≤ 2 * b → NX φ b x = (j : ℝ) • x → P k x = (if (j : ℝ) = k then 1 else 0 : ℝ) • x := by
    refine ⟨fun k => Polynomial.aeval (NX φ b : Module.End ℝ Fock) (Lagrange.interpolate (Icc (-1 : ℤ) (2 * b)) (Int.cast : ℤ → ℝ)
      fun j => if (j : ℝ) = k then 1 else 0), fun k x => ?_, fun k x j j1 j2 e => ?_⟩
    --> k : ℝ;  x : Fock
    --> ⊢ Nt (((fun k => (Polynomial.aeval (NX φ b)) ((Lagrange.interpolate (Icc (-1) (2 * ↑b)) Int.cast) fun j => if ↑j = k then 1 else 0)) k) x) = ((fun k => (Polynomial.aeval (NX φ b)) ((Lagrange.interpolate (Icc (-1) (2 * ↑b)) Int.cast) fun j => if ↑j = k then 1 else 0)) k) (Nt x)
    · have c : Commute (Nt : Module.End ℝ Fock) (NX φ b) := LinearMap.ext fun x => by
        --> ⊢ (Nt * NX φ b) x = (NX φ b * Nt) x
        simp only [Module.End.mul_apply, Nt, NX, LinearMap.sum_apply, map_sum, LinearMap.add_apply, Ns_nn, map_add, sum_add_distrib]
      exact LinearMap.congr_fun (Algebra.commute_of_mem_adjoin_singleton_of_commute (Polynomial.aeval_mem_adjoin_singleton ℝ _) c) x
    --> k : ℝ;  x : Fock;  j : ℤ;  j1 : -1 ≤ j;  j2 : j ≤ 2 * ↑b;  e : (NX φ b) x = ↑j • x
    --> ⊢ ((fun k => (Polynomial.aeval (NX φ b)) ((Lagrange.interpolate (Icc (-1) (2 * ↑b)) Int.cast) fun j => if ↑j = k then 1 else 0)) k) x = (if ↑j = k then 1 else 0) • x
    · rw [Module.End.aeval_apply_of_mem_apply_eq_smul e, Lagrange.eval_interpolate_at_node _ Int.cast_injective.injOn (mem_Icc.2 ⟨j1, j2⟩)]
  refine ⟨P, fun k x y => ?_, fun k => h.lin (P k ∘ₗ P k) _ fun ν x e => ?_, fun k => h.lin (NX φ b ∘ₗ P k) (k • P k) fun ν x e => ?_,
    fun k t y x c => Eq.trans (h.lin (ip.flip x ∘ₗ P k) ((if t = k then 1 else 0 : ℝ) • ip.flip x) (fun ν y e => by
      --> k t : ℝ;  y✝ x : Fock;  c : (NX φ b) x = t • x;  ν : ℕ → ℕ → ℕ;  y : Fock;  e : Eig n φ ν y
      --> ⊢ ((LinearMap.flip ip) x ∘ₗ P k) y = ((if t = k then 1 else 0) • (LinearMap.flip ip) x) y
      obtain ⟨j, j1, j2, a⟩ := e.NX hb
      --> j : ℤ;  j1 : 0 ≤ j;  j2 : j ≤ 2 * ↑b;  a : (NX φ b) y = ↑j • y
      have := NX_symm (φ := φ) (b := b) (x := y) (y := x)
      --> this : (ip ((NX φ b) y)) x = (ip y) ((NX φ b) x)
      simp only [a, c, LinearMap.comp_apply, key k y j (by omega) j2 a, map_smul, LinearMap.smul_apply, smul_eq_mul, LinearMap.flip_apply] at this ⊢
      --> this : ↑j * (ip y) x = t * (ip y) x
      --> ⊢ (if ↑j = k then 1 else 0) * (ip y) x = (if t = k then 1 else 0) * (ip y) x
      rcases mul_eq_mul_right_iff.1 this with z | z <;> simp [z]) y) (by split_ifs <;> simp), tot,
    fun k x τ hτ q hq => h.lin (an τ (φ q) ∘ₗ P k) (P _ ∘ₗ an τ (φ q)) (fun ν x e => ?_) x⟩
  --> k : ℝ;  x y : Fock  ⊢ (ip ((P k) x)) y = (ip x) ((P k) y)
  · refine h.lin (ip.flip y ∘ₗ P k) (ip.flip (P k y)) (fun ν x e => h.lin (ip (P k x)) (ip x ∘ₗ P k) (fun ν' y e' => ?_) y) x
    --> ν : ℕ → ℕ → ℕ;  e : Eig n φ ν x;  ν' : ℕ → ℕ → ℕ;  e' : Eig n φ ν' y
    --> ⊢ (ip ((P k) x)) y = (ip x ∘ₗ P k) y
    obtain ⟨j, j1, j2, a⟩ := e.NX hb; obtain ⟨i, i1, i2, c⟩ := e'.NX hb
    --> j : ℤ;  j1 : 0 ≤ j;  j2 : j ≤ 2 * ↑b;  a : (NX φ b) x = ↑j • x;  i : ℤ;  i1 : 0 ≤ i;  i2 : i ≤ 2 * ↑b
    --> c : (NX φ b) y = ↑i • y
    have := NX_symm (φ := φ) (b := b) (x := x) (y := y)
    --> this : (ip ((NX φ b) x)) y = (ip x) ((NX φ b) y)
    simp only [a, c, LinearMap.comp_apply, key k x j (by omega) j2 a, key k y i (by omega) i2 c, map_smul, LinearMap.smul_apply, smul_eq_mul] at this ⊢
    --> this : ↑j * (ip x) y = ↑i * (ip x) y
    --> ⊢ (if ↑j = k then 1 else 0) * (ip x) y = (if ↑i = k then 1 else 0) * (ip x) y
    rcases mul_eq_mul_right_iff.1 this with z | z <;> simp [z]
  --> k : ℝ;  ν : ℕ → ℕ → ℕ;  x : Fock;  e : Eig n φ ν x  ⊢ (P k ∘ₗ P k) x = (P k) x
  all_goals obtain ⟨j, j1, j2, a⟩ := e.NX hb; simp only [LinearMap.comp_apply, LinearMap.smul_apply, key k x j (by omega) j2 a, map_smul, a]
  --> j : ℤ;  j1 : 0 ≤ j;  j2 : j ≤ 2 * ↑b;  a : (NX φ b) x = ↑j • x
  --> ⊢ (if ↑j = k then 1 else 0) • (if ↑j = k then 1 else 0) • x = (if ↑j = k then 1 else 0) • x
  · split_ifs <;> simp
  --> j : ℤ;  j1 : 0 ≤ j;  j2 : j ≤ 2 * ↑b;  a : (NX φ b) x = ↑j • x
  --> ⊢ (if ↑j = k then 1 else 0) • ↑j • x = k • (if ↑j = k then 1 else 0) • x
  · split_ifs with z <;> simp [z]
  --> τ : ℕ;  hτ : τ < 2;  q : ℕ;  hq : q < n;  j : ℤ;  j1 : 0 ≤ j;  j2 : j ≤ 2 * ↑b
  --> a : (NX φ b) x = ↑j • x
  --> ⊢ (if ↑j = k then 1 else 0) • ((an τ) (φ q)) x = (P (k - msk b q)) (((an τ) (φ q)) x)
  · by_cases z : q < b
    --> z : q < b
    · rw [key _ _ (j - 1) (by omega) (by omega) (by rw [h.NX_an hb hτ hq, a]; simp [msk, z, sub_smul])]; /-> ⊢ (if ↑j = k then 1 else 0) • ((an τ) (φ q)) x = (if ↑(j - 1) = k - msk b q then 1 else 0) • ((an τ) (φ q)) x -/ simp [msk, z]
    --> z : ¬q < b
    · rw [key _ _ j (by omega) (by omega) (by rw [h.NX_an hb hτ hq, a]; simp [msk, z])]; /-> ⊢ (if ↑j = k then 1 else 0) • ((an τ) (φ q)) x = (if ↑j = k - msk b q then 1 else 0) • ((an τ) (φ q)) x -/ simp [msk, z]
theorem Proj.null {P} (hP : Proj n φ b P) (h : ON b φ) {k t : ℝ} (hx : Nt x = t • x) (hk : t < k) (y) : ip (P k x) y = 0 := by
  have := h.NX_le (P k x)
  --> this : (ip ((P k) x)) ((NX φ b) ((P k) x)) ≤ (ip ((P k) x)) (Nt ((P k) x))
  simp only [hP.eig, hP.tot, hx, map_smul, smul_eq_mul] at this
  --> this : k * (ip ((P k) x)) ((P k) x) ≤ t * (ip ((P k) x)) ((P k) x)
  exact ip_null _ _ (le_antisymm (by nlinarith) (ip_nonneg _))
theorem Nt_down (hΨ : Nt Ψ = N • Ψ) (hσ : σ < 2) (f) : Nt (an σ f Ψ) = (N - 1) • an σ f Ψ := by
  rw [Nt_an _ _ _ hσ, hΨ, map_smul]; /-> ⊢ N • ((an σ) f) Ψ - ((an σ) f) Ψ = (N - 1) • ((an σ) f) Ψ -/ module

def g1 (P : Op) (Ψ : Fock) : BF Orb := ∑ σ ∈ range 2, ip.compl₁₂ (P ∘ₗ (an σ).flip Ψ) ((an σ).flip Ψ)
theorem g1_eq (P : Op) (f g) : g1 P Ψ f g = ∑ σ ∈ range 2, ip (P (an σ f Ψ)) (an σ g Ψ) := by
  simp only [g1, LinearMap.sum_apply]; /-> ⊢ ∑ d ∈ range 2, ((LinearMap.compl₁₂ ip (P ∘ₗ (an d).flip Ψ) ((an d).flip Ψ)) f) g = … -/ rfl
def g2 (P : Op) (Ψ : Fock) (f g f' g' : Orb) : ℝ :=
  ∑ σ ∈ range 2, ∑ τ ∈ range 2, ip (P (an τ g (an σ f Ψ))) (an τ g' (an σ f' Ψ))
theorem g2_swap (P : Op) (f g f' g') : g2 P Ψ f g f' g' = g2 P Ψ g f g' f' := by
  rw [g2, sum_comm]; refine sc fun σ _ => sc fun τ _ => ?_
  --> σ : ℕ;  x✝¹ : σ < 2;  τ : ℕ;  x✝ : τ < 2
  --> ⊢ (ip (P (((an σ) g) (((an τ) f) Ψ)))) (((an σ) g') (((an τ) f') Ψ)) = (ip (P (((an τ) f) (((an σ) g) Ψ)))) (((an τ) f') (((an σ) g') Ψ))
  rw [an_an _ _ g, an_an _ _ g']; /-> ⊢ (ip (P (-((an τ) f) (((an σ) g) Ψ)))) (-((an τ) f') (((an σ) g') Ψ)) = … -/ simp only [map_neg, LinearMap.neg_apply, neg_neg]
theorem one_ap (x : Fock) : (1 : Op) x = x := rfl
theorem sum2 {M : Type*} [AddCommMonoid M] (f : ℕ → M) : ∑ i ∈ range 2, f i = f 0 + f 1 := by simp [sum_range_succ]

theorem posK {V ι : Type} [AddCommGroup V] [Module ℝ V] (B : BF V) (hs : ∀ x y, B x y = B y x) (hp : ∀ x, 0 ≤ B x x) (v : ι → V) :
    PosKernel fun a b => B (v a) (v b) := ⟨fun _ _ => hs _ _, fun n a x => by
  --> ⊢ 0 ≤ ∑ i, ∑ j, a i * (B (v (x i))) (v (x j)) * a j
  refine (hp (∑ i, a i • v (x i))).trans_eq ?_
  --> ⊢ (B (∑ i, a i • v (x i))) (∑ i, a i • v (x i)) = ∑ i, ∑ j, a i * (B (v (x i))) (v (x j)) * a j
  simp only [map_sum, map_smul, LinearMap.sum_apply, LinearMap.smul_apply, smul_eq_mul, mul_sum]
  --> ⊢ ∑ x_1, ∑ i, a x_1 * (a i * (B (v (x i))) (v (x x_1))) = ∑ i, ∑ j, a i * (B (v (x i))) (v (x j)) * a j
  exact sum_congr rfl fun i _ => sum_congr rfl fun j _ => by rw [hs]; /-> i : Fin n;  x✝¹ : i ∈ univ;  j : Fin n;  x✝ : j ∈ univ  ⊢ a i * (a j * (B (v (x i))) (v (x j))) = a i * (B (v (x i))) (v (x j)) * a j -/ ring⟩
def PosOp (P : Op) : Prop := (∀ x y, ip (P x) y = ip (P y) x) ∧ ∀ x, 0 ≤ ip (P x) x
theorem PosOp.ker {P} {ι : Type} (h : PosOp P) (v : ι → Fock) : PosKernel fun a b => ip (P (v a)) (v b) := posK (ip ∘ₗ P) h.1 h.2 v
theorem posOp_one : PosOp 1 := ⟨ip_comm, ip_nonneg⟩
theorem Proj.pos {P} (h : Proj n φ b P) (k) : PosOp (P k) :=
  ⟨fun x y => by rw [h.symm, ip_comm], fun x => by rw [← h.idem, h.symm]; /-> ⊢ 0 ≤ (ip ((P k) x)) ((P k) x) -/ exact ip_nonneg _⟩
theorem Proj.pos' {P} (h : Proj n φ b P) (k) : PosOp (1 - P k) :=
  ⟨fun x y => by simp only [LinearMap.sub_apply, map_sub, one_ap, (h.pos k).1 x y, ip_comm x y], fun x => by
    --> ⊢ 0 ≤ (ip ((1 - P k) x)) x
    have := ip_nonneg (x - P k x)
    --> this : 0 ≤ (ip (x - (P k) x)) (x - (P k) x)
    simp only [LinearMap.sub_apply, map_sub, one_ap, ← h.symm, h.idem] at this ⊢; /-> this : 0 ≤ (ip x) x - (ip ((P k) x)) x - ((ip ((P k) x)) x - (ip ((P k) x)) x)  ⊢ 0 ≤ (ip x) x - (ip ((P k) x)) x -/ linarith⟩
theorem PosOp.g2 {P} (h : PosOp P) (Ψ) (φ : ℕ → Orb) : PosKernel fun a b : ℕ × ℕ => g2 P Ψ (φ a.1) (φ a.2) (φ b.1) (φ b.2) :=
  .sum fun _ _ => .sum fun _ _ => h.ker _

theorem pair_psd {ι : Type} {K : ι → ι → ℝ} (hK : PosKernel K) {m : ℕ} {M : ℕ → ℕ → ℝ} (hM : psd m M) (s : Finset ι)
    (e : ι → ℕ) (w : ι → ℝ) (he : ∀ a ∈ s, e a < m) : 0 ≤ ∑ a ∈ s, ∑ b ∈ s, w a * w b * M (e a) (e b) * K a b := by
  obtain ⟨L, hL⟩ := psd_factor (psd_add hM (psd_transpose hM)) fun _ _ _ _ => add_comm ..
  --> L : ℕ → Fin m → ℝ;  hL : ∀ i < m, ∀ j < m, M i j + M j i = ∑ a, L i a * L j a
  have h := sum_nonneg (s := univ) fun k _ => hK.sum_nonneg s (fun a => w a * L (e a) k) id
  --> h : 0 ≤ ∑ i, ∑ i_1 ∈ s, ∑ j ∈ s, w i_1 * L (e i_1) i * K (id i_1) (id j) * (w j * L (e j) i)
  have e1 : ∑ a ∈ s, ∑ b ∈ s, w a * w b * M (e b) (e a) * K a b = ∑ a ∈ s, ∑ b ∈ s, w a * w b * M (e a) (e b) * K a b := by
    rw [sum_comm]; /-> ⊢ ∑ y ∈ s, ∑ x ∈ s, w x * w y * M (e y) (e x) * K x y = ∑ a ∈ s, ∑ b ∈ s, w a * w b * M (e a) (e b) * K a b -/ exact sum_congr rfl fun a _ => sum_congr rfl fun b _ => by rw [hK.symm]; /-> a : ι;  x✝¹ : a ∈ s;  b : ι;  x✝ : b ∈ s  ⊢ w b * w a * M (e a) (e b) * K a b = w a * w b * M (e a) (e b) * K a b -/ ring
  suffices 0 ≤ ∑ a ∈ s, ∑ b ∈ s, (w a * w b * M (e a) (e b) * K a b + w a * w b * M (e b) (e a) * K a b) by
    --> this : 0 ≤ ∑ a ∈ s, ∑ b ∈ s, (w a * w b * M (e a) (e b) * K a b + w a * w b * M (e b) (e a) * K a b)
    simp only [sum_add_distrib, e1] at this; /-> this : 0 ≤ ∑ x ∈ s, ∑ x_1 ∈ s, w x * w x_1 * M (e x) (e x_1) * K x x_1 + ∑ x ∈ s, ∑ x_1 ∈ s, w x * w x_1 * M (e x) (e x_1) * K x x_1 -/ linarith
  refine h.trans_eq ?_
  --> ⊢ ∑ i, ∑ i_1 ∈ s, ∑ j ∈ s, w i_1 * L (e i_1) i * K (id i_1) (id j) * (w j * L (e j) i) = …
  rw [sum_comm]; refine sum_congr rfl fun a ha => ?_
  --> a : ι;  ha : a ∈ s  ⊢ ∑ x, ∑ j ∈ s, w a * L (e a) x * K (id a) (id j) * (w j * L (e j) x) = …
  rw [sum_comm]; refine sum_congr rfl fun b hb => ?_
  --> b : ι;  hb : b ∈ s
  --> ⊢ ∑ x, w a * L (e a) x * K (id a) (id b) * (w b * L (e b) x) = w a * w b * M (e a) (e b) * K a b + w a * w b * M (e b) (e a) * K a b
  rw [← add_mul, ← mul_add, hL _ (he a ha) _ (he b hb), mul_sum, sum_mul]
  --> ⊢ ∑ x, w a * L (e a) x * K (id a) (id b) * (w b * L (e b) x) = ∑ i, w a * w b * (L (e a) i * L (e b) i) * K a b
  exact sum_congr rfl fun k _ => by simp only [id]; /-> k : Fin m;  x✝ : k ∈ univ  ⊢ w a * L (e a) k * K a b * (w b * L (e b) k) = w a * w b * (L (e a) k * L (e b) k) * K a b -/ ring

abbrev M2 := ℕ → ℕ → ℝ
abbrev M4 := ℕ → ℕ → ℕ → ℕ → ℝ
def d2 (n : ℕ) (A B : M2) : ℝ := ∑ p ∈ range n, ∑ q ∈ range n, A p q * B p q
def d4 (n : ℕ) (A B : M4) : ℝ := ∑ p ∈ range n, ∑ q ∈ range n, ∑ r ∈ range n, ∑ s ∈ range n, A p q r s * B p q r s
theorem d2_psd {K M : M2} (hK : PosKernel K) (hM : psd n M) : 0 ≤ d2 n M K := by
  simpa [d2] using pair_psd hK hM (range n) id 1 (by simp)

/-- A third-order inequality that pays for pair excitations with a one-body energy. -/
theorem T2_ineq {ι : Type} (h : ON b φ) (hΨ : Nt Ψ = N • Ψ) (hN : 2 ≤ N ∧ N ≤ 9) (G : ι → ℕ → Orb) :
    PosKernel fun a c => (∑ I ∈ range (b * b), ∑ J ∈ range (b * b), ov (G a I) (G c J) * g2 1 Ψ (φ (I / b)) (φ (I % b)) (φ (J / b)) (φ (J % b))) +
      56 * (∑ I ∈ range (b * b), g1 1 Ψ (G a I) (G c I)) - ∑ σ ∈ range 2,
        ip (∑ I ∈ range (b * b), ∑ τ ∈ range 2, ad τ (G a I) (an τ (φ (I % b)) (an σ (φ (I / b)) Ψ)))
           (∑ I ∈ range (b * b), ∑ τ ∈ range 2, ad τ (G c I) (an τ (φ (I % b)) (an σ (φ (I / b)) Ψ))) := by
  let A (σ : ℕ) (x : ℕ × ℕ) (Φ : Fock) := an x.2 (φ (x.1 % b)) (an σ (φ (x.1 / b)) Φ)
  let S := range (b * b) ×ˢ range 2
  let pr (I : ℕ) : (ℕ → Orb) →ₗ[ℝ] Orb := LinearMap.proj I
  let C (σ : ℕ) : (ℕ → Orb) →ₗ[ℝ] Fock := ∑ x ∈ S, (ad x.2).flip (A σ x Ψ) ∘ₗ pr x.1
  have Ce (σ G) : C σ G = ∑ x ∈ S, ad x.2 (G x.1) (A σ x Ψ) := by simp only [C, LinearMap.sum_apply]; /-> ⊢ ∑ d ∈ S, ((ad d.2).flip (A σ d Ψ) ∘ₗ pr d.1) G = ∑ x ∈ S, ((ad x.2) (G x.1)) (A σ x Ψ) -/ rfl
  let B : BF (ℕ → Orb) := ∑ I ∈ range (b * b), ∑ J ∈ range (b * b), g2 1 Ψ (φ (I / b)) (φ (I % b)) (φ (J / b)) (φ (J % b)) • ov.compl₁₂ (pr I) (pr J) +
    (56 : ℝ) • ∑ I ∈ range (b * b), (g1 1 Ψ).compl₁₂ (pr I) (pr I) - ∑ σ ∈ range 2, ip.compl₁₂ (C σ) (C σ)
  have Be (G H) : B G H = (∑ I ∈ range (b * b), ∑ J ∈ range (b * b), ov (G I) (H J) * g2 1 Ψ (φ (I / b)) (φ (I % b)) (φ (J / b)) (φ (J % b))) +
      56 * (∑ I ∈ range (b * b), g1 1 Ψ (G I) (H I)) - ∑ σ ∈ range 2, ip (C σ G) (C σ H) := by
    simp only [B, LinearMap.sub_apply, LinearMap.add_apply, LinearMap.sum_apply, LinearMap.smul_apply, LinearMap.compl₁₂_apply, smul_eq_mul, mul_comm (g2 ..)]; /-> ⊢ ∑ x ∈ range (b * b), ∑ d ∈ range (b * b), (ov ((pr x) G)) ((pr d) H) * g2 1 Ψ (φ (x / b)) (φ (x % b)) (φ (d / b)) (φ (d % b)) + 56 * ∑ d ∈ range (b * b), ((g1 1 Ψ) ((pr d) G)) ((pr d) H) - ∑ d ∈ range 2, (ip ((C d) G)) ((C d) H) = … -/ rfl
  have one {Φ : Fock} {t : ℝ} (e : Nt Φ = t • Φ) : ∑ σ ∈ range 2, ∑ p ∈ range b, ip (an σ (φ p) Φ) (an σ (φ p) Φ) ≤ t * ip Φ Φ := by
    simpa only [ip_NX, e, map_smul, smul_eq_mul] using h.NX_le Φ
  have two {Φ : Fock} (e : Nt Φ = (N - 1) • Φ) : ∑ σ ∈ range 2, ∑ x ∈ S, ip (A σ x Φ) (A σ x Φ) ≤ 56 * ip Φ Φ := by
    calc _ ≤ ∑ σ ∈ range 2, ∑ p ∈ range b, 7 * ip (an σ (φ p) Φ) (an σ (φ p) Φ) := sle fun σ hσ => by
            --> σ : ℕ;  hσ : σ < 2
            --> ⊢ ∑ x ∈ S, (ip (A σ x Φ)) (A σ x Φ) ≤ ∑ p ∈ range b, 7 * (ip (((an σ) (φ p)) Φ)) (((an σ) (φ p)) Φ)
            rw [sum_product, sum_range_div_mod b b fun p q => ∑ τ ∈ range 2, ip (an τ (φ q) (an σ (φ p) Φ)) (an τ (φ q) (an σ (φ p) Φ))]
            --> ⊢ ∑ i ∈ range b, ∑ j ∈ range b, ∑ τ ∈ range 2, (ip (((an τ) (φ j)) (((an σ) (φ i)) Φ))) (((an τ) (φ j)) (((an σ) (φ i)) Φ)) ≤ …
            refine sle fun p _ => ?_
            --> p : ℕ;  x✝ : p < b
            --> ⊢ ∑ j ∈ range b, ∑ τ ∈ range 2, (ip (((an τ) (φ j)) (((an σ) (φ p)) Φ))) (((an τ) (φ j)) (((an σ) (φ p)) Φ)) ≤ …
            rw [sum_comm]; /-> ⊢ ∑ y ∈ range 2, ∑ x ∈ range b, (ip (((an y) (φ x)) (((an σ) (φ p)) Φ))) (((an y) (φ x)) (((an σ) (φ p)) Φ)) ≤ … -/ exact (one (Nt_down e hσ _)).trans (mul_le_mul_of_nonneg_right (by linarith) (ip_nonneg _))
      _ ≤ _ := by simp only [← mul_sum]; /-> ⊢ 7 * ∑ i ∈ range 2, ∑ i_1 ∈ range b, (ip (((an i) (φ i_1)) Φ)) (((an i) (φ i_1)) Φ) ≤ 56 * (ip Φ) Φ -/ nlinarith [one e, ip_nonneg Φ]
  have := posK B (fun G H => by
    --> G H : ℕ → Orb  ⊢ (B G) H = (B H) G
    rw [Be, Be, sum_comm]; congr 1; congr 1
    --> ⊢ ∑ y ∈ range (b * b), ∑ x ∈ range (b * b), (ov (G x)) (H y) * g2 1 Ψ (φ (x / b)) (φ (x % b)) (φ (y / b)) (φ (y % b)) = ∑ I ∈ range (b * b), ∑ J ∈ range (b * b), (ov (H I)) (G J) * g2 1 Ψ (φ (I / b)) (φ (I % b)) (φ (J / b)) (φ (J % b))
    · exact sc fun I _ => sc fun J _ => by rw [ov_comm, g2, g2]; /-> I : ℕ;  x✝¹ : I < b * b;  J : ℕ;  x✝ : J < b * b  ⊢ (ov (H I)) (G J) * ∑ σ ∈ range 2, ∑ τ ∈ range 2, (ip (1 (((an τ) (φ (J % b))) (((an σ) (φ (J / b))) Ψ)))) (((an τ) (φ (I % b))) (((an σ) (φ (I / b))) Ψ)) = (ov (H I)) (G J) * ∑ σ ∈ range 2, ∑ τ ∈ range 2, (ip (1 (((an τ) (φ (I % b))) (((an σ) (φ (I / b))) Ψ)))) (((an τ) (φ (J % b))) (((an σ) (φ (J / b))) Ψ)) -/ simp only [one_ap, ip_comm (an _ (φ (I % b)) _)]
    --> ⊢ 56 * ∑ I ∈ range (b * b), ((g1 1 Ψ) (G I)) (H I) = 56 * ∑ I ∈ range (b * b), ((g1 1 Ψ) (H I)) (G I)
    · simp only [g1_eq, one_ap, ip_comm (an _ (G _) _)]
    --> ⊢ ∑ σ ∈ range 2, (ip ((C σ) G)) ((C σ) H) = ∑ σ ∈ range 2, (ip ((C σ) H)) ((C σ) G)
    · simp only [ip_comm (C _ G)]) (fun G => by
    --> G : ℕ → Orb  ⊢ 0 ≤ (B G) G
    have cs (σ) : ip (C σ G) (C σ G) ≤ ∑ x ∈ S, ∑ y ∈ S, (if x.2 = y.2 then ov (G x.1) (G y.1) else 0) * ip (A σ x Ψ) (A σ y Ψ) +
        ∑ y ∈ S, ∑ x ∈ S, ip (A σ x (an y.2 (G y.1) Ψ)) (A σ x (an y.2 (G y.1) Ψ)) := by
      have : ip (C σ G) (C σ G) ≤ ∑ x ∈ S, ∑ y ∈ S, ((if x.2 = y.2 then ov (G x.1) (G y.1) else 0) * ip (A σ x Ψ) (A σ y Ψ) +
          ip (A σ y (an x.2 (G x.1) Ψ)) (A σ y (an x.2 (G x.1) Ψ)) / 2 + ip (A σ x (an y.2 (G y.1) Ψ)) (A σ x (an y.2 (G y.1) Ψ)) / 2) := by
        rw [Ce, LinearMap.map_sum₂]; refine sum_le_sum fun x _ => ?_
        --> x : ℕ × ℕ;  x✝ : x ∈ S
        --> ⊢ (ip (((ad x.2) (G x.1)) (A σ x Ψ))) (∑ x ∈ S, ((ad x.2) (G x.1)) (A σ x Ψ)) ≤ …
        rw [map_sum]; refine sum_le_sum fun y _ => ?_
        --> y : ℕ × ℕ;  x✝ : y ∈ S  ⊢ (ip (((ad x.2) (G x.1)) (A σ x Ψ))) (((ad y.2) (G y.1)) (A σ y Ψ)) ≤ … + …
        have c (τ f x) : an τ f (A σ x Ψ) = A σ x (an τ f Ψ) := by simp only [A]; rw [an_an τ, an_an τ _ f]; /-> ⊢ -((an x.2) (φ (x.1 % b))) (-((an σ) (φ (x.1 / b))) (((an τ) f) Ψ)) = ((an x.2) (φ (x.1 % b))) (((an σ) (φ (x.1 / b))) (((an τ) f) Ψ)) -/ simp
        rw [ip_ad, an_ad, map_sub, map_smul, ip_an, c, c, smul_eq_mul]
        --> ⊢ … - (ip (A σ x (((an y.2) (G y.1)) Ψ))) (A σ y (((an x.2) (G x.1)) Ψ)) ≤ (if x.2 = y.2 then (ov (G x.1)) (G y.1) else 0) * (ip (A σ x Ψ)) (A σ y Ψ) + … + …
        have := ip_nonneg (A σ x (an y.2 (G y.1) Ψ) + A σ y (an x.2 (G x.1) Ψ))
        --> this : 0 ≤ (ip (A σ x (((an y.2) (G y.1)) Ψ) + A σ y (((an x.2) (G x.1)) Ψ))) (A σ x (((an y.2) (G y.1)) Ψ) + A σ y (((an x.2) (G x.1)) Ψ))
        simp only [map_add, LinearMap.add_apply] at this
        --> this : 0 ≤ (ip (A σ x (((an y.2) (G y.1)) Ψ))) (A σ x (((an y.2) (G y.1)) Ψ)) + (ip (A σ y (((an x.2) (G x.1)) Ψ))) (A σ x (((an y.2) (G y.1)) Ψ)) + ((ip (A σ x (((an y.2) (G y.1)) Ψ))) (A σ y (((an x.2) (G x.1)) Ψ)) + (ip (A σ y (((an x.2) (G x.1)) Ψ))) (A σ y (((an x.2) (G x.1)) Ψ)))
        linarith [ip_comm (A σ x (an y.2 (G y.1) Ψ)) (A σ y (an x.2 (G x.1) Ψ))]
      simp only [sum_add_distrib, ← sum_div] at this
      --> this : (ip ((C σ) G)) ((C σ) G) ≤ ∑ x ∈ S, ∑ x_1 ∈ S, (if x.2 = x_1.2 then (ov (G x.1)) (G x_1.1) else 0) * (ip (A σ x Ψ)) (A σ x_1 Ψ) + (∑ i ∈ S, ∑ i_1 ∈ S, (ip (A σ i_1 (((an i.2) (G i.1)) Ψ))) (A σ i_1 (((an i.2) (G i.1)) Ψ))) / 2 + (∑ i ∈ S, ∑ i_1 ∈ S, (ip (A σ i (((an i_1.2) (G i_1.1)) Ψ))) (A σ i (((an i_1.2) (G i_1.1)) Ψ))) / 2
      linarith [sum_comm (s := S) (t := S) (f := fun x y => ip (A σ x (an y.2 (G y.1) Ψ)) (A σ x (an y.2 (G y.1) Ψ)))]
    rw [Be, sub_nonneg]; refine (sle fun σ _ => cs σ).trans ?_
    --> ⊢ ∑ i ∈ range 2, (∑ x ∈ S, ∑ y ∈ S, (if x.2 = y.2 then (ov (G x.1)) (G y.1) else 0) * (ip (A i x Ψ)) (A i y Ψ) + ∑ y ∈ S, ∑ x ∈ S, (ip (A i x (((an y.2) (G y.1)) Ψ))) (A i x (((an y.2) (G y.1)) Ψ))) ≤ ∑ I ∈ range (b * b), ∑ J ∈ range (b * b), (ov (G I)) (G J) * g2 1 Ψ (φ (I / b)) (φ (I % b)) (φ (J / b)) (φ (J % b)) + 56 * ∑ I ∈ range (b * b), ((g1 1 Ψ) (G I)) (G I)
    rw [sum_add_distrib]; refine add_le_add (le_of_eq ?_) ?_
    --> ⊢ ∑ x ∈ range 2, ∑ x_1 ∈ S, ∑ y ∈ S, (if x_1.2 = y.2 then (ov (G x_1.1)) (G y.1) else 0) * (ip (A x x_1 Ψ)) (A x y Ψ) = …
    · simp only [S, sum_product, sum2, g2, ← sum_add_distrib]
      exact sc fun I _ => sc fun J _ => by simp [A]; /-> I : ℕ;  x✝¹ : I < b * b;  J : ℕ;  x✝ : J < b * b  ⊢ (long) -/ ring
    --> ⊢ ∑ x ∈ range 2, ∑ y ∈ S, ∑ x_1 ∈ S, (ip (A x x_1 (((an y.2) (G y.1)) Ψ))) (A x x_1 (((an y.2) (G y.1)) Ψ)) ≤ …
    · rw [sum_comm]; refine (sum_le_sum fun y hy => two (Nt_down hΨ (mem_range.1 (mem_product.1 hy).2) _)).trans_eq ?_
      --> ⊢ ∑ i ∈ range (b * b) ×ˢ range 2, 56 * (ip (((an i.2) (G i.1)) Ψ)) (((an i.2) (G i.1)) Ψ) = …
      simp only [S, sum_product, g1_eq, one_ap, mul_sum]) G
  --> this : PosKernel fun a b => (B (G a)) (G b)
  simpa only [Be, Ce, S, sum_product, A] using this

theorem T2_use (h : ON b φ) (hΨ : Nt Ψ = N • Ψ) (hN : 2 ≤ N ∧ N ≤ 9) (G : ℕ → ℕ → Orb) (u : ℕ → ℕ → Fock) {m : ℕ} {t s : M2}
    (hs : psd m s) (ht : psd (m + m) fun i j => if i < m then (if j < m then t i j else if i = j - m then 1 else 0)
      else (if j < m then (if i - m = j then 1 else 0) else s (i - m) (j - m))) :
    0 ≤ 2 * (∑ I ∈ range (b * b), ∑ a ∈ range m, ∑ σ ∈ range 2, ∑ τ ∈ range 2, ip (an τ (G a I) (u σ a)) (an τ (φ (I % b)) (an σ (φ (I / b)) Ψ))) +
      d2 m t (fun a c => ∑ σ ∈ range 2, ip (u σ a) (u σ c)) +
      d2 (b * b) (fun I J => d2 m s fun a c => ov (G a I) (G c J)) (fun I J => g2 1 Ψ (φ (I / b)) (φ (I % b)) (φ (J / b)) (φ (J % b))) +
      56 * d2 m s fun a c => ∑ I ∈ range (b * b), g1 1 Ψ (G a I) (G c I) := by
  have h1 := d2_psd (T2_ineq h hΨ hN G) hs
  obtain ⟨C, hC⟩ : ∃ C : ℕ → ℕ → Fock, ∀ σ a, ∑ I ∈ range (b * b), ∑ τ ∈ range 2, ad τ (G a I) (an τ (φ (I % b)) (an σ (φ (I / b)) Ψ)) = C σ a :=
    ⟨_, fun _ _ => rfl⟩
  have h2 := d2_psd (PosKernel.sum (s := range 2) fun σ _ => posOp_one.ker fun i => if i < m then u σ i else C σ (i - m)) ht
  --> h2 : 0 ≤ d2 (m + m) (fun i j => if i < m then if j < m then t i j else if i = j - m then 1 else 0 else if j < m then if i - m = j then 1 else 0 else s (i - m) (j - m)) fun x y => ∑ a ∈ range 2, (ip (1 (if x < m then u a x else C a (x - m)))) (if y < m then u a y else C a (y - m))
  have e1 : ∑ I ∈ range (b * b), ∑ a ∈ range m, ∑ σ ∈ range 2, ∑ τ ∈ range 2, ip (an τ (G a I) (u σ a)) (an τ (φ (I % b)) (an σ (φ (I / b)) Ψ)) =
      ∑ a ∈ range m, ∑ σ ∈ range 2, ip (u σ a) (C σ a) := by
    rw [sum_comm]; refine sc fun a _ => ?_
    --> a : ℕ;  x✝ : a < m
    --> ⊢ ∑ x ∈ range (b * b), ∑ σ ∈ range 2, ∑ τ ∈ range 2, (ip (((an τ) (G a x)) (u σ a))) (((an τ) (φ (x % b))) (((an σ) (φ (x / b))) Ψ)) = ∑ σ ∈ range 2, (ip (u σ a)) (C σ a)
    rw [sum_comm]; /-> ⊢ ∑ y ∈ range 2, ∑ x ∈ range (b * b), ∑ τ ∈ range 2, (ip (((an τ) (G a x)) (u y a))) (((an τ) (φ (x % b))) (((an y) (φ (x / b))) Ψ)) = ∑ σ ∈ range 2, (ip (u σ a)) (C σ a) -/ simp only [← hC, map_sum, ip_an]
  have e2 : d2 (b * b) (fun I J => d2 m s fun a c => ov (G a I) (G c J)) (fun I J => g2 1 Ψ (φ (I / b)) (φ (I % b)) (φ (J / b)) (φ (J % b))) =
      d2 m s fun a c => ∑ I ∈ range (b * b), ∑ J ∈ range (b * b), ov (G a I) (G c J) * g2 1 Ψ (φ (I / b)) (φ (I % b)) (φ (J / b)) (φ (J % b)) := by
    simp only [d2, ← sum_product']; simp only [sum_mul, mul_sum, mul_assoc]; /-> ⊢ ∑ x ∈ range (b * b) ×ˢ range (b * b), ∑ x_1 ∈ range m ×ˢ range m, s x_1.1 x_1.2 * ((ov (G x_1.1 x.1)) (G x_1.2 x.2) * g2 1 Ψ (φ (x.1 / b)) (φ (x.1 % b)) (φ (x.2 / b)) (φ (x.2 % b))) = ∑ x ∈ range m ×ˢ range m, ∑ i ∈ range (b * b) ×ˢ range (b * b), s x.1 x.2 * ((ov (G x.1 i.1)) (G x.2 i.2) * g2 1 Ψ (φ (i.1 / b)) (φ (i.1 % b)) (φ (i.2 / b)) (φ (i.2 % b))) -/ exact sum_comm
  rw [e1, e2]
  --> ⊢ 0 ≤ ((2 * ∑ a ∈ range m, ∑ σ ∈ range 2, (ip (u σ a)) (C σ a) + …) + d2 m s fun a c => ∑ I ∈ range (b * b), ∑ J ∈ range (b * b), (ov (G a I)) (G c J) * …) + …
  simp only [d2, sum_range_add, one_ap, Nat.add_sub_cancel_left, (Nat.le_add_right m _).not_gt, if_false] at h2
  simp +contextual only [← mem_range, if_true, ite_mul, one_mul, zero_mul, sum_ite_eq, sum_add_distrib, ip_comm (C _ _) (u _ _)] at h2
  --> h2 : 0 ≤ ∑ x ∈ range m, ∑ x_1 ∈ range m, t x x_1 * ∑ x_2 ∈ range 2, (ip (u x_2 x)) (u x_2 x_1) + ∑ x ∈ range m, ∑ x_1 ∈ range 2, (ip (u x_1 x)) (C x_1 x) + (∑ x ∈ range m, ∑ x_1 ∈ range 2, (ip (u x_1 x)) (C x_1 x) + ∑ x ∈ range m, ∑ x_1 ∈ range m, s x x_1 * ∑ x_2 ∈ range 2, (ip (C x_2 x)) (C x_2 x_1))
  simp only [hC, d2, mul_add, mul_sub, sum_add_distrib, sum_sub_distrib, mul_left_comm _ (56 : ℝ), ← mul_sum _ _ (56 : ℝ)] at h1 ⊢
  --> h1 : 0 ≤ ∑ x ∈ range m, ∑ x_1 ∈ range m, s x x_1 * ∑ I ∈ range (b * b), ∑ J ∈ range (b * b), (ov (G x I)) (G x_1 J) * g2 1 Ψ (φ (I / b)) (φ (I % b)) (φ (J / b)) (φ (J % b)) + 56 * ∑ i ∈ range m, ∑ i_1 ∈ range m, s i i_1 * ∑ I ∈ range (b * b), ((g1 1 Ψ) (G i I)) (G i_1 I) - ∑ x ∈ range m, ∑ x_1 ∈ range m, s x x_1 * ∑ x_2 ∈ range 2, (ip (C x_2 x)) (C x_2 x_1)
  --> ⊢ 0 ≤ … + ∑ x ∈ range m, ∑ x_1 ∈ range m, t x x_1 * ∑ σ ∈ range 2, (ip (u σ x)) (u σ x_1) + ∑ x ∈ range m, ∑ x_1 ∈ range m, s x x_1 * ∑ I ∈ range (b * b), ∑ J ∈ range (b * b), (ov (G x I)) (G x_1 J) * … + 56 * ∑ x ∈ range m, ∑ x_1 ∈ range m, s x x_1 * ∑ I ∈ range (b * b), ((g1 1 Ψ) (G x I)) (G x_1 I)
  linarith
end HN
end
end

-- Module Sdp
section
noncomputable section
namespace HN
open QM Finset
open Numerics (psd)
variable {n b : ℕ} {φ : ℕ → Orb} {Ψ : Fock} {N : ℝ}
section
variable (A B g : M2) (C D G : M4) (t : ℝ)
theorem d2_add : d2 n (fun p q => A p q + B p q) g = d2 n A g + d2 n B g := by simp only [d2, add_mul, sum_add_distrib]
theorem d2_sub : d2 n (fun p q => A p q - B p q) g = d2 n A g - d2 n B g := by simp only [d2, sub_mul, sum_sub_distrib]
theorem d2_mul : d2 n (fun p q => t * A p q) g = t * d2 n A g := by simp only [d2, mul_assoc, mul_sum]
theorem d4_add : d4 n (fun p q r s => C p q r s + D p q r s) G = d4 n C G + d4 n D G := by simp only [d4, add_mul, sum_add_distrib]
theorem d4_sub : d4 n (fun p q r s => C p q r s - D p q r s) G = d4 n C G - d4 n D G := by simp only [d4, sub_mul, sum_sub_distrib]
theorem d4_mul : d4 n (fun p q r s => t * C p q r s) G = t * d4 n C G := by simp only [d4, mul_assoc, mul_sum]
theorem d2_sub' : d2 n g (fun p q => A p q - B p q) = d2 n g A - d2 n g B := by simp only [d2, mul_sub, sum_sub_distrib]
theorem d4_sub' : d4 n G (fun p q r s => C p q r s - D p q r s) = d4 n G C - d4 n G D := by simp only [d4, mul_sub, sum_sub_distrib]
theorem d2_sum (m) (A : ℕ → M2) : d2 n (fun p q => ∑ j ∈ range m, A j p q) g = ∑ j ∈ range m, d2 n (A j) g := by
  induction m with
  --> ⊢ d2 n (fun p q => ∑ j ∈ range 0, A j p q) g = ∑ j ∈ range 0, d2 n (A j) g
  | zero => simp [d2]
  --> ih : d2 n (fun p q => ∑ j ∈ range m, A j p q) g = ∑ j ∈ range m, d2 n (A j) g
  --> ⊢ d2 n (fun p q => ∑ j ∈ range (m + 1), A j p q) g = ∑ j ∈ range (m + 1), d2 n (A j) g
  | succ m ih => simp only [sum_range_succ, d2_add, ih]
theorem d4_sum (m) (A : ℕ → M4) : d4 n (fun p q r s => ∑ j ∈ range m, A j p q r s) G = ∑ j ∈ range m, d4 n (A j) G := by
  induction m with
  --> ⊢ d4 n (fun p q r s => ∑ j ∈ range 0, A j p q r s) G = ∑ j ∈ range 0, d4 n (A j) G
  | zero => simp [d4]
  --> ih : d4 n (fun p q r s => ∑ j ∈ range m, A j p q r s) G = ∑ j ∈ range m, d4 n (A j) G
  --> ⊢ d4 n (fun p q r s => ∑ j ∈ range (m + 1), A j p q r s) G = ∑ j ∈ range (m + 1), d4 n (A j) G
  | succ m ih => simp only [sum_range_succ, d4_add, ih]
variable {A B g C D G}
theorem d2_cg (h : ∀ p < n, ∀ q < n, A p q = B p q) : d2 n g A = d2 n g B := sc fun p hp => sc fun q hq => by rw [h p hp q hq]
theorem d4_cg (h : ∀ p < n, ∀ q < n, ∀ r < n, ∀ s < n, C p q r s = D p q r s) : d4 n G C = d4 n G D :=
  sc fun p hp => sc fun q hq => sc fun r hr => sc fun s hs => by rw [h p hp q hq r hr s hs]
theorem d4_12 : d4 n C G = d4 n (fun p q r s => C q p r s) fun p q r s => G q p r s := sum_comm
theorem d4_23 : d4 n C G = d4 n (fun p q r s => C p r q s) fun p q r s => G p r q s := sc fun _ _ => sum_comm
theorem d4_34 : d4 n C G = d4 n (fun p q r s => C p q s r) fun p q r s => G p q s r := sc fun _ _ => sc fun _ _ => sum_comm
def dl (p q : ℕ) : ℝ := if p = q then 1 else 0
theorem d4_dl : d4 n C (fun p q r s => dl q s * g p r) = d2 n (fun p r => ∑ q ∈ range n, C p q r q) g := by
  refine sc fun p _ => ?_
  --> p : ℕ;  x✝ : p < n
  --> ⊢ ∑ q ∈ range n, ∑ r ∈ range n, ∑ s ∈ range n, C p q r s * (fun p q r s => dl q s * g p r) p q r s = ∑ q ∈ range n, … p q * g p q
  rw [sum_comm]; refine sc fun r _ => ?_
  --> r : ℕ;  x✝ : r < n
  --> ⊢ ∑ x ∈ range n, ∑ s ∈ range n, C p x r s * (fun p q r s => dl q s * g p r) p x r s = … p r * g p r
  rw [sum_mul]; /-> ⊢ … = ∑ i ∈ range n, C p i r i * g p r -/ exact sc fun q hq => by simp [dl, hq]
theorem d4_comm : d4 n C G = d4 n G C := by simp only [d4, mul_comm]
theorem sum_msk (h : b ≤ n) (c : ℕ → ℝ) : ∑ p ∈ range n, msk b p * c p = ∑ p ∈ range b, c p := by
  obtain ⟨k, rfl⟩ := Nat.exists_eq_add_of_le h
  --> k : ℕ;  h : b ≤ b + k  ⊢ ∑ p ∈ range (b + k), msk b p * c p = ∑ p ∈ range b, c p
  rw [sum_range_add, sc (n := b) (g := c) fun p hp => by simp [msk, hp]]; /-> ⊢ ∑ i ∈ range b, c i + ∑ x ∈ range k, msk b (b + x) * c (b + x) = ∑ p ∈ range b, c p -/ simp [msk]
theorem d2_diag (c : ℕ → ℝ) : d2 n (fun p q => if p = q then c p else 0) g = ∑ p ∈ range n, c p * g p p :=
  sc fun p hp => by simp [hp]
theorem d4_ctr (c : ℕ → M2) : d4 n (fun p q r s => if q = s then c q p r else 0) G =
    ∑ q ∈ range n, d2 n (c q) fun p r => G p q r q := by
  rw [d4, sum_comm]; /-> ⊢ ∑ y ∈ range n, ∑ x ∈ range n, ∑ r ∈ range n, ∑ s ∈ range n, (if y = s then c y x r else 0) * G x y r s = … -/ exact sc fun q hq => sc fun p _ => sc fun r _ => by simp [hq]
end

def PD2 (n : ℕ) (Z : M2) : Prop := ∀ K, PosKernel K → 0 ≤ d2 n Z K
def PD4 (n : ℕ) (Z : M4) : Prop := ∀ K : ℕ × ℕ → ℕ × ℕ → ℝ, PosKernel K → 0 ≤ d4 n Z fun p q r s => K (p, q) (r, s)
def PDc (n : ℕ) (Z : M4) (z : M2) (z0 : ℝ) : Prop := ∀ K : ℕ × ℕ → ℕ × ℕ → ℝ, PosKernel K →
  0 ≤ (d4 n Z fun p q r s => K (p, q) (r, s)) + (d2 n z fun p q => K (p, q) (n, n)) + z0 * K (n, n) (n, n)
theorem PD4.add {Z Z'} (h : PD4 n Z) (h' : PD4 n Z') : PD4 n fun p q r s => Z p q r s + Z' p q r s :=
  fun K hK => by rw [d4_add]; /-> ⊢ 0 ≤ (d4 n Z fun p q r s => K (p, q) (r, s)) + d4 n Z' fun p q r s => K (p, q) (r, s) -/ exact add_nonneg (h K hK) (h' K hK)
theorem PDc.add {Z Z' z z' c c'} (h : PDc n Z z c) (h' : PDc n Z' z' c') :
    PDc n (fun p q r s => Z p q r s + Z' p q r s) (fun p q => z p q + z' p q) (c + c') :=
  fun K hK => by rw [d4_add, d2_add]; /-> ⊢ 0 ≤ ((d4 n Z fun p q r s => K (p, q) (r, s)) + d4 n Z' fun p q r s => K (p, q) (r, s)) + ((d2 n z fun p q => K (p, q) (n, n)) + d2 n z' fun p q => K (p, q) (n, n)) + (c + c') * K (n, n) (n, n) -/ linarith [h K hK, h' K hK]
theorem pd4_of {m : ℕ} {M w : M2} {e : ℕ → ℕ → ℕ} (hM : psd m M) (he : ∀ p < n, ∀ q < n, e p q < m) :
    PD4 n fun p q r s => w p q * w r s * M (e p q) (e r s) := fun K hK => by
  --> ⊢ 0 ≤ d4 n (fun p q r s => w p q * w r s * M (e p q) (e r s)) fun p q r s => K (p, q) (r, s)
  simpa only [sum_product, d4] using pair_psd hK hM (range n ×ˢ range n) (fun a => e a.1 a.2) (fun a => w a.1 a.2)
    fun a ha => by simp at ha; /-> a : ℕ × ℕ;  ha : a.1 < n ∧ a.2 < n  ⊢ e a.1 a.2 < m -/ exact he _ ha.1 _ ha.2
theorem pdc_of {m : ℕ} {M w : M2} {e : ℕ → ℕ → ℕ} (hM : psd m M) (h0 : 0 < m) (he : ∀ p < n, ∀ q < n, e p q < m) :
    PDc n (fun p q r s => w p q * w r s * M (e p q) (e r s)) (fun p q => w p q * (M 0 (e p q) + M (e p q) 0)) (M 0 0) := fun K hK => by
  --> ⊢ 0 ≤ ((d4 n (fun p q r s => w p q * w r s * M (e p q) (e r s)) fun p q r s => K (p, q) (r, s)) + d2 n (fun p q => w p q * (M 0 (e p q) + M (e p q) 0)) fun p q => K (p, q) (n, n)) + M 0 0 * K (n, n) (n, n)
  have := pair_psd hK hM (insert (n, n) (range n ×ˢ range n)) (fun a => if a.1 ∈ range n then e a.1 a.2 else 0)
    (fun a => if a.1 ∈ range n then w a.1 a.2 else 1) fun a ha => by
      --> a : ℕ × ℕ;  ha : a ∈ insert (n, n) (range n ×ˢ range n)
      --> ⊢ (if a.1 ∈ range n then e a.1 a.2 else 0) < m
      simp at ha; /-> ha : a = (n, n) ∨ a.1 < n ∧ a.2 < n -/ rcases ha with rfl | ha <;> simp [*]
  --> this : 0 ≤ ∑ a ∈ insert (n, n) (range n ×ˢ range n), ∑ b ∈ insert (n, n) (range n ×ˢ range n), ((if a.1 ∈ range n then w a.1 a.2 else 1) * if b.1 ∈ range n then w b.1 b.2 else 1) * M (if a.1 ∈ range n then e a.1 a.2 else 0) (if b.1 ∈ range n then e b.1 b.2 else 0) * K a b
  simp +contextual only [sum_insert (show (n, n) ∉ range n ×ˢ range n by simp), sum_product, notMem_range_self, if_true, if_false,
    hK.symm (n, n), one_mul, mul_one, sum_add_distrib] at this
  --> this : 0 ≤ M 0 0 * K (n, n) (n, n) + ∑ x ∈ range n, ∑ x_1 ∈ range n, w x x_1 * M 0 (e x x_1) * K (x, x_1) (n, n) + (∑ x ∈ range n, ∑ x_1 ∈ range n, w x x_1 * M (e x x_1) 0 * K (x, x_1) (n, n) + ∑ x ∈ range n, ∑ x_1 ∈ range n, ∑ x_2 ∈ range n, ∑ x_3 ∈ range n, w x x_1 * w x_2 x_3 * M (e x x_1) (e x_2 x_3) * K (x, x_1) (x_2, x_3))
  simp only [d2, d4, mul_add, add_mul, sum_add_distrib]; /-> ⊢ 0 ≤ ∑ x ∈ range n, ∑ x_1 ∈ range n, ∑ x_2 ∈ range n, ∑ x_3 ∈ range n, w x x_1 * w x_2 x_3 * M (e x x_1) (e x_2 x_3) * K (x, x_1) (x_2, x_3) + (∑ x ∈ range n, ∑ x_1 ∈ range n, w x x_1 * M 0 (e x x_1) * K (x, x_1) (n, n) + ∑ x ∈ range n, ∑ x_1 ∈ range n, w x x_1 * M (e x x_1) 0 * K (x, x_1) (n, n)) + M 0 0 * K (n, n) (n, n) -/ linarith

def r1 (P : Op) (Ψ : Fock) (φ : ℕ → Orb) : M2 := fun p q => g1 P Ψ (φ p) (φ q)
def r2 (P : Op) (Ψ : Fock) (φ : ℕ → Orb) : M4 := fun p q r s => g2 P Ψ (φ p) (φ q) (φ r) (φ s)
def Ev (Ψ : Fock) (φ : ℕ → Orb) (σ τ : ℕ) (a : ℕ × ℕ) : Fock := ad τ (φ a.2) (an σ (φ a.1) Ψ)
def V0 (n : ℕ) (Ψ : Fock) (φ : ℕ → Orb) (a : ℕ × ℕ) : Fock := if a.1 < n then Ev Ψ φ 0 0 a + Ev Ψ φ 1 1 a else Ψ
def G1k (P : Op) (Ψ : Fock) (φ : ℕ → Orb) (a c : ℕ × ℕ) : ℝ :=
  ip (P (Ev Ψ φ 0 1 a)) (Ev Ψ φ 0 1 c) + ip (P (Ev Ψ φ 1 0 a)) (Ev Ψ φ 1 0 c) +
    1 / 2 * ip (P (Ev Ψ φ 0 0 a - Ev Ψ φ 1 1 a)) (Ev Ψ φ 0 0 c - Ev Ψ φ 1 1 c)
def GV (n : ℕ) (P : Op) (Ψ : Fock) (φ : ℕ → Orb) (A B : M4) : ℝ :=
  (d4 n A fun p q r s => ip (P (V0 n Ψ φ (p, q))) (V0 n Ψ φ (r, s))) + d4 n B fun p q r s => G1k P Ψ φ (p, q) (r, s)
theorem PosOp.G1k {P} (h : PosOp P) (Ψ φ) : PosKernel (G1k P Ψ φ) :=
  ((h.ker _).add (h.ker _)).add ((h.ker _).const_mul (by norm_num))
theorem GV_eq {P0 P1 P2 : Op} (m : ℕ → ℝ) (h : ∀ σ < 2, ∀ τ < 2, ∀ σ' < 2, ∀ τ' < 2, ∀ p r, ∀ q < n, ∀ s < n,
    ip (P0 (Ev Ψ φ σ τ (p, q))) (Ev Ψ φ σ' τ' (r, s)) = m q * m s * ((if τ = τ' then dl q s else 0) * ip (P1 (an σ (φ p) Ψ)) (an σ' (φ r) Ψ) -
      ip (P2 (an τ' (φ s) (an σ (φ p) Ψ))) (an τ (φ q) (an σ' (φ r) Ψ)))) (A B A' B' : M4)
    (hA : ∀ p q r s, A' p q r s = m q * m s * A p q r s) (hB : ∀ p q r s, B' p q r s = m q * m s * B p q r s) :
    GV n P0 Ψ φ A B = d2 n (fun p r => ∑ q ∈ range n, (A' p q r q + 3 / 2 * B' p q r q)) (r1 P1 Ψ φ) +
      d4 n (fun p q r s => A' p r s q - B' p r s q / 2 - B' p s r q) (r2 P2 Ψ φ) := by
  have e1 : d4 n (fun p q r s => A' p r s q - B' p r s q / 2) (r2 P2 Ψ φ) =
      d4 n (fun p q r s => A' p q r s - B' p q r s / 2) fun p q r s => r2 P2 Ψ φ p s q r := by rw [d4_23, d4_34]
  have e2 : d4 n (fun p q r s => B' p s r q) (r2 P2 Ψ φ) = d4 n B' fun p q r s => r2 P2 Ψ φ p s r q := by rw [d4_23, d4_34, d4_23]
  rw [d4_sub, e1, e2, ← d4_dl (C := fun p q r s => A' p q r s + 3 / 2 * B' p q r s)]
  --> ⊢ GV n P0 Ψ φ A B = (d4 n (fun p q r s => A' p q r s + 3 / 2 * B' p q r s) fun p q r s => dl q s * r1 P1 Ψ φ p r) + ((d4 n (fun p q r s => A' p q r s - B' p q r s / 2) fun p q r s => r2 P2 Ψ φ p s q r) - d4 n B' fun p q r s => r2 P2 Ψ φ p s r q)
  simp only [GV, d4, ← sum_add_distrib, ← sum_sub_distrib]
  refine sc fun p hp => sc fun q hq => sc fun r hr => sc fun s hs => ?_
  --> p : ℕ;  hp : p < n;  q : ℕ;  hq : q < n;  r : ℕ;  hr : r < n;  s : ℕ;  hs : s < n
  --> ⊢ A p q r s * (ip (P0 (V0 n Ψ φ (p, q)))) (V0 n Ψ φ (r, s)) + B p q r s * G1k P0 Ψ φ (p, q) (r, s) = (A' p q r s + 3 / 2 * B' p q r s) * (dl q s * r1 P1 Ψ φ p r) + ((A' p q r s - B' p q r s / 2) * r2 P2 Ψ φ p s q r - B' p q r s * r2 P2 Ψ φ p s r q)
  simp (disch := omega) only [V0, hp, hr, if_true, G1k, r1, r2, g1_eq, g2, sum2, map_add, map_sub, LinearMap.add_apply, LinearMap.sub_apply, h, hA, hB,
    an_an _ _ (φ r) (φ q), map_neg, zero_ne_one, one_ne_zero, if_false]
  ring

variable (on : ON n φ) (h1 : ip Ψ Ψ = 1) (hN : Nt Ψ = N • Ψ)
include on
include h1 in
theorem Q_ineq {Z} (hZ : PD4 n Z) : 0 ≤ (∑ p ∈ range n, ∑ q ∈ range n, (4 * Z p q p q - 2 * Z p q q p)) +
    d2 n (fun p r => ∑ q ∈ range n, (Z q p r q + Z p q q r - 2 * Z q p q r - 2 * Z p q r q)) (r1 1 Ψ φ) + d4 n Z (r2 1 Ψ φ) := by
  refine (hZ _ (PosKernel.sum (s := range 2) fun σ _ => PosKernel.sum (s := range 2) fun τ _ =>
    posOp_one.ker fun a : ℕ × ℕ => ad σ (φ a.1) (ad τ (φ a.2) Ψ))).trans_eq ?_
  --> ⊢ (d4 n Z fun p q r s => ∑ a ∈ range 2, ∑ a_1 ∈ range 2, (ip (1 (((ad a) (φ (p, q).1)) (((ad a_1) (φ (p, q).2)) Ψ)))) (((ad a) (φ (r, s).1)) (((ad a_1) (φ (r, s).2)) Ψ))) = …
  have a1 (g : M2) : d4 n (fun p q r s => Z q p r s) (fun p q r s => dl q s * g p r) = d4 n Z fun p q r s => dl p s * g q r := d4_12
  have a2 (g : M2) : d4 n (fun p q r s => Z p q s r) (fun p q r s => dl q s * g p r) = d4 n Z fun p q r s => dl q r * g p s := d4_34
  have a3 (g : M2) : d4 n (fun p q r s => Z q p s r) (fun p q r s => dl q s * g p r) = d4 n Z fun p q r s => dl p r * g q s := by rw [d4_12, d4_34]
  have a0 : ∑ p ∈ range n, ∑ q ∈ range n, (4 * Z p q p q - 2 * Z p q q p) =
      d4 n (fun p q r s => 4 * Z p q r s - 2 * Z p q s r) fun p q r s => dl q s * dl p r := by
    rw [d4_dl]; /-> ⊢ … = d2 n (fun p r => ∑ q ∈ range n, (4 * Z p q r q - 2 * Z p q q r)) dl -/ exact sc fun p hp => by simp [dl, hp]
  rw [a0, ← d4_dl (C := fun p q r s => Z q p r s + Z p q s r - 2 * Z q p s r - 2 * Z p q r s)]
  --> ⊢ … = ((d4 n (fun p q r s => 4 * Z p q r s - 2 * Z p q s r) fun p q r s => dl q s * dl p r) + d4 n (fun p q r s => Z q p r s + Z p q s r - 2 * Z q p s r - 2 * Z p q r s) fun p q r s => dl q s * r1 1 Ψ φ p r) + d4 n Z (r2 1 Ψ φ)
  simp only [d4_add, d4_sub, d4_mul, a1, a2, a3]
  --> ⊢ (d4 n Z fun p q r s => ∑ x ∈ range 2, ∑ x_1 ∈ range 2, (ip (1 (((ad x) (φ p)) (((ad x_1) (φ q)) Ψ)))) (((ad x) (φ r)) (((ad x_1) (φ s)) Ψ))) = ((4 * d4 n Z fun p q r s => dl q s * dl p r) - 2 * d4 n Z fun p q r s => dl q r * dl p s) + ((((d4 n Z fun p q r s => dl p s * r1 1 Ψ φ q r) + d4 n Z fun p q r s => dl q r * r1 1 Ψ φ p s) - 2 * d4 n Z fun p q r s => dl p r * r1 1 Ψ φ q s) - 2 * d4 n Z …) + d4 n Z (r2 1 Ψ φ)
  simp only [d4, mul_sum _ _ (2 : ℝ), mul_sum _ _ (4 : ℝ), ← sum_add_distrib, ← sum_sub_distrib]
  refine sc fun p hp => sc fun q hq => sc fun r hr => sc fun s hs => ?_
  --> p : ℕ;  hp : p < n;  q : ℕ;  hq : q < n;  r : ℕ;  hr : r < n;  s : ℕ;  hs : s < n
  --> ⊢ Z p q r s * … = 4 * (Z p q r s * (dl q s * dl p r)) - 2 * (Z p q r s * (dl q r * dl p s)) + (Z p q r s * (dl p s * r1 1 Ψ φ q r) + Z p q r s * (dl q r * r1 1 Ψ φ p s) - 2 * (Z p q r s * (dl p r * r1 1 Ψ φ q s)) - 2 * (Z p q r s * (dl q s * r1 1 Ψ φ p r))) + Z p q r s * r2 1 Ψ φ p q r s
  have k (σ τ) : ip (ad σ (φ p) (ad τ (φ q) Ψ)) (ad σ (φ r) (ad τ (φ s) Ψ)) =
      dl p r * dl q s - dl p r * ip (an τ (φ q) Ψ) (an τ (φ s) Ψ) - dl q s * ip (an σ (φ p) Ψ) (an σ (φ r) Ψ) +
      (if σ = τ then dl p s * ip (an σ (φ q) Ψ) (an σ (φ r) Ψ) + dl q r * ip (an σ (φ p) Ψ) (an σ (φ s) Ψ) - dl p s * dl q r else 0) +
      ip (an τ (φ q) (an σ (φ p) Ψ)) (an τ (φ s) (an σ (φ r) Ψ)) := by
    have c (σ τ f g x y) : ip (ad σ f x) (ad τ g y) = (if σ = τ then ov f g else 0) * ip x y - ip (an σ f y) (an τ g x) := by
      rw [ip_ad, an_ad, map_sub, map_smul, ip_an, ip_comm (an τ g x)]; /-> ⊢ (if σ = τ then (ov f) g else 0) • (ip x) y - (ip (((an σ) f) y)) (((an τ) g) x) = … -/ rfl
    rw [c, an_ad, an_ad]
    --> ⊢ (if σ = σ then (ov (φ p)) (φ r) else 0) * (ip (((ad τ) (φ q)) Ψ)) (((ad τ) (φ s)) Ψ) - (ip ((if σ = τ then (ov (φ p)) (φ s) else 0) • Ψ - ((ad τ) (φ s)) (((an σ) (φ p)) Ψ))) ((if σ = τ then (ov (φ r)) (φ q) else 0) • Ψ - ((ad τ) (φ q)) (((an σ) (φ r)) Ψ)) = …
    simp only [map_sub, map_smul, LinearMap.sub_apply, LinearMap.smul_apply, smul_eq_mul, c]
    simp only [ip_ad, ip_an, h1, if_true, ov_comm (φ r) (φ q), ov_comm (φ s) (φ q), on p hp r hr, on q hq s hs, on p hp s hs, on q hq r hr,
      ← dl.eq_1, ip_comm (an _ (φ s) _)]
    split_ifs with e
    --> e : σ = τ  ⊢ (long)
    · subst e; ring
    --> e : ¬σ = τ
    --> ⊢ dl p r * (dl q s * 1 - …) - (0 * (0 * 1 - (ip (((an σ) (φ p)) Ψ)) (((an τ) (φ s)) Ψ)) - (0 * (ip (((an τ) (φ q)) Ψ)) (((an σ) (φ r)) Ψ) - (… - …))) = dl p r * dl q s - dl p r * (ip (((an τ) (φ q)) Ψ)) (((an τ) (φ s)) Ψ) - dl q s * (ip (((an σ) (φ p)) Ψ)) (((an σ) (φ r)) Ψ) + 0 + (ip (((an τ) (φ q)) (((an σ) (φ p)) Ψ))) (((an τ) (φ s)) (((an σ) (φ r)) Ψ))
    · ring
  simp only [one_ap, k, r1, r2, g1_eq, g2, sum2, if_true, zero_ne_one, one_ne_zero, if_false]; ring

include h1 hN in
theorem C_ineq (hb : b ≤ n) {ZN ZM : M2} (pN : psd n ZN) (pM : psd n ZM) (sM : ∀ p < n, ∀ q < n, p < b ∧ q < b ∨ ZM p q = 0) {μ : ℝ} (hμ : 0 ≤ μ) :
    0 ≤ (μ + 2 * ∑ p ∈ range n, ZM p p) * (N - ∑ q ∈ range n, msk b q * r1 1 Ψ φ q q) +
      (N - 1) * d2 n (fun p r => ZN p r - ZM p r) (r1 1 Ψ φ) -
      ∑ q ∈ range n, msk b q * d2 n (fun p r => ZN p r - ZM p r) fun p r => r2 1 Ψ φ p q r q := by
  have sy (x y) : ip (Nt x) y = ip x (Nt y) := by simp only [Nt, LinearMap.add_apply, map_add, Ns_symm]
  have pos : PosOp (Nt - NX φ b) := ⟨fun x y => by
    --> x y : Fock  ⊢ (ip ((Nt - NX φ b) x)) y = (ip ((Nt - NX φ b) y)) x
    simp only [LinearMap.sub_apply, map_sub]; rw [sy, NX_symm, ip_comm x, ip_comm x], fun x => by
    --> x : Fock  ⊢ 0 ≤ (ip ((Nt - NX φ b) x)) x
    simpa only [LinearMap.sub_apply, map_sub, sy, NX_symm, sub_nonneg] using (on.mono hb).NX_le x⟩
  have e0 : ip ((Nt - NX φ b) Ψ) Ψ = N - ∑ q ∈ range n, msk b q * r1 1 Ψ φ q q := by
    simp only [LinearMap.sub_apply, map_sub, hN, LinearMap.map_smul₂, h1, smul_eq_mul, mul_one, NX_symm, ip_NX, sum_msk hb, r1, g1_eq, one_ap]
    --> ⊢ N - ∑ σ ∈ range 2, ∑ p ∈ range b, (ip (((an σ) (φ p)) Ψ)) (((an σ) (φ p)) Ψ) = N - ∑ p ∈ range b, ∑ x ∈ range 2, (ip (((an x) (φ p)) Ψ)) (((an x) (φ p)) Ψ)
    rw [sum_comm]
  set K : M2 := fun p r => ∑ σ ∈ range 2, ip ((Nt - NX φ b) (an σ (φ p) Ψ)) (an σ (φ r) Ψ) with hK
  have e1 (Z : M2) : d2 n Z K = (N - 1) * d2 n Z (r1 1 Ψ φ) - ∑ q ∈ range n, msk b q * d2 n Z fun p r => r2 1 Ψ φ p q r q := by
    have this (p r) : K p r = (N - 1) * r1 1 Ψ φ p r - ∑ q ∈ range b, r2 1 Ψ φ p q r q := by
      simp (disch := omega) only [hK, sum2, LinearMap.sub_apply, map_sub, Nt_down hN, LinearMap.map_smul₂, smul_eq_mul, NX_symm, ip_NX, r1, g1_eq, r2, g2, one_ap, sum_add_distrib]
      ring
    have c (A B : M2) : d2 n A B = d2 n B A := by simp only [d2, mul_comm]
    rw [funext₂ this, sum_msk hb]; /-> ⊢ (d2 n Z fun a b_1 => (N - 1) * r1 1 Ψ φ a b_1 - ∑ q ∈ range b, r2 1 Ψ φ a q b_1 q) = (N - 1) * d2 n Z (r1 1 Ψ φ) - ∑ p ∈ range b, d2 n Z fun p_1 r => r2 1 Ψ φ p_1 p r p -/ simp only [c Z, d2_sub, d2_mul, d2_sum]
  have kp : PosKernel K := PosKernel.sum fun σ _ => pos.ker _
  have i1 := d2_psd kp pN
  --> i1 : 0 ≤ d2 n ZN K
  have i2 := d2_psd (PosKernel.sum (s := range 2) fun σ _ => pos.ker fun p => ad σ (φ p) Ψ) pM
  --> i2 : 0 ≤ d2 n ZM fun x y => ∑ a ∈ range 2, (ip ((Nt - NX φ b) (((ad a) (φ x)) Ψ))) (((ad a) (φ y)) Ψ)
  have e2 : d2 n ZM (fun p r => ∑ σ ∈ range 2, ip ((Nt - NX φ b) (ad σ (φ p) Ψ)) (ad σ (φ r) Ψ)) =
      d2 n ZM fun p r => dl p r * (2 * ip ((Nt - NX φ b) Ψ) Ψ) - K p r := sc fun p hp => sc fun r hr => by
    --> p : ℕ;  hp : p < n;  r : ℕ;  hr : r < n
    --> ⊢ ZM p r * (fun p r => ∑ σ ∈ range 2, (ip ((Nt - NX φ b) (((ad σ) (φ p)) Ψ))) (((ad σ) (φ r)) Ψ)) p r = ZM p r * (fun p r => dl p r * (2 * (ip ((Nt - NX φ b) Ψ)) Ψ) - K p r) p r
    rcases sM p hp r hr with ⟨a, c⟩ | z; swap; /-> z : ZM p r = 0 -/ simp [z]
    --> a : p < b;  c : r < b
    have (σ) (hσ : σ < 2) : ip ((Nt - NX φ b) (ad σ (φ p) Ψ)) (ad σ (φ r) Ψ) =
        dl p r * ip ((Nt - NX φ b) Ψ) Ψ - ip ((Nt - NX φ b) (an σ (φ r) Ψ)) (an σ (φ p) Ψ) := by
      have c1 : (Nt - NX φ b) (ad σ (φ p) Ψ) = ad σ (φ p) ((Nt - NX φ b) Ψ) := by simp [Nt_ad _ _ _ hσ, on.NX_ad hb hσ hp, msk, a]
      have c2 : (Nt - NX φ b) (an σ (φ r) Ψ) = an σ (φ r) ((Nt - NX φ b) Ψ) := by simp [Nt_an _ _ _ hσ, on.NX_an hb hσ hr, msk, c]
      rw [c1, c2, ip_ad, an_ad, map_sub (ip _), map_smul, ip_an, if_pos rfl, on p hp r hr]; /-> ⊢ (if p = r then 1 else 0) • (ip ((Nt - NX φ b) Ψ)) Ψ - (ip (((an σ) (φ r)) ((Nt - NX φ b) Ψ))) (((an σ) (φ p)) Ψ) = dl p r * (ip ((Nt - NX φ b) Ψ)) Ψ - (ip (((an σ) (φ r)) ((Nt - NX φ b) Ψ))) (((an σ) (φ p)) Ψ) -/ rfl
    dsimp only; rw [sc this, kp.symm]; simp only [hK, sum2]; /-> ⊢ ZM p r * (dl p r * (ip ((Nt - NX φ b) Ψ)) Ψ - (ip ((Nt - NX φ b) (((an 0) (φ r)) Ψ))) (((an 0) (φ p)) Ψ) + (dl p r * (ip ((Nt - NX φ b) Ψ)) Ψ - (ip ((Nt - NX φ b) (((an 1) (φ r)) Ψ))) (((an 1) (φ p)) Ψ))) = ZM p r * (… - ((ip ((Nt - NX φ b) (((an 0) (φ r)) Ψ))) (((an 0) (φ p)) Ψ) + (ip ((Nt - NX φ b) (((an 1) (φ r)) Ψ))) (((an 1) (φ p)) Ψ))) -/ ring
  have e3 (t : ℝ) : d2 n ZM (fun p r => dl p r * t) = (∑ p ∈ range n, ZM p p) * t := by
    rw [sum_mul]; /-> ⊢ (d2 n ZM fun p r => dl p r * t) = ∑ i ∈ range n, ZM i i * t -/ exact sc fun p hp => by simp [dl, hp]
  rw [e2, d2_sub', e3] at i2
  --> i2 : 0 ≤ (∑ p ∈ range n, ZM p p) * (2 * (ip ((Nt - NX φ b) Ψ)) Ψ) - d2 n ZM K
  rw [add_sub_assoc, ← e1, d2_sub, ← e0]
  --> ⊢ 0 ≤ (μ + 2 * ∑ p ∈ range n, ZM p p) * (ip ((Nt - NX φ b) Ψ)) Ψ + (d2 n ZN K - d2 n ZM K)
  linarith [mul_nonneg hμ (pos.2 Ψ)]

variable {P : ℝ → Op} (hP : Proj n φ b P) (hb : b ≤ n)
include hP hb
omit on in
theorem E_eq (Z : M2) : (N - 1) * d2 n Z (r1 (P (N - 1)) Ψ φ) =
    ∑ q ∈ range n, msk b q * d2 n Z fun p r => r2 (P (N - 1 - 1)) Ψ φ p q r q := by
  have c (A B : M2) : d2 n A B = d2 n B A := by simp only [d2, mul_comm]
  simp only [sum_msk hb, c Z, ← d2_sum, ← d2_mul]; congr 1; ext p r
  --> p r : ℕ  ⊢ (N - 1) * r1 (P (N - 1)) Ψ φ p r = ∑ p_1 ∈ range b, r2 (P (N - 1 - 1)) Ψ φ p p_1 r p_1
  simp only [r1, r2, g2, g1_eq, mul_sum]; rw [sum_comm]; refine sc fun σ _ => ?_
  --> σ : ℕ;  x✝ : σ < 2
  --> ⊢ (N - 1) * (ip ((P (N - 1)) (((an σ) (φ p)) Ψ))) (((an σ) (φ r)) Ψ) = ∑ x ∈ range b, ∑ τ ∈ range 2, (ip ((P (N - 1 - 1)) (((an τ) (φ x)) (((an σ) (φ p)) Ψ)))) (((an τ) (φ x)) (((an σ) (φ r)) Ψ))
  rw [← smul_eq_mul, ← LinearMap.map_smul₂, ← hP.eig, NX_symm, ip_NX, sum_comm]
  --> ⊢ ∑ y ∈ range b, ∑ x ∈ range 2, (ip (((an x) (φ y)) ((P (N - 1)) (((an σ) (φ p)) Ψ)))) (((an x) (φ y)) (((an σ) (φ r)) Ψ)) = …
  exact sc fun q hq => sc fun τ hτ => by rw [hP.an _ _ τ hτ q (by omega), msk, if_pos hq]

include h1 hN in
theorem G_ineq (N0 : N ≠ 0) {A B Az Bz : M4} {z : M2} {z0 : ℝ} (hA : PDc n A z z0) (hB : PD4 n B) (hAz : PD4 n Az) (hBz : PD4 n Bz)
    (A' B' : M4) (eA : ∀ p q r s, A' p q r s = if q < b ∧ s < b then Az p q r s - A p q r s else 0)
    (eB : ∀ p q r s, B' p q r s = if q < b ∧ s < b then Bz p q r s - B p q r s else 0) :
    0 ≤ z0 + d2 n z (r1 1 Ψ φ) + d2 n (fun p r => ∑ q ∈ range n, (A p q r q + 3 / 2 * B p q r q)) (r1 1 Ψ φ) +
      d4 n (fun p q r s => A p r s q - B p r s q / 2 - B p s r q) (r2 1 Ψ φ) +
      d2 n (fun p r => ∑ q ∈ range n, (A' p q r q + 3 / 2 * B' p q r q)) (r1 (P (N - 1)) Ψ φ) +
      d4 n (fun p q r s => A' p r s q - B' p r s q / 2 - B' p s r q) (r2 (P (N - 1 - 1)) Ψ φ) -
      d2 n (fun p q => msk b q * (z p q + dl p q * (z0 / N))) (r1 (P (N - 1)) Ψ φ) := by
  have t1 := GV_eq (n := n) (Ψ := Ψ) (φ := φ) (P0 := 1) (P1 := 1) (P2 := 1) 1 (fun σ _ τ _ σ' _ τ' _ p r q hq s hs => by
    --> σ : ℕ;  x✝³ : σ < 2;  τ : ℕ;  x✝² : τ < 2;  σ' : ℕ;  x✝¹ : σ' < 2;  τ' : ℕ;  x✝ : τ' < 2;  p r q : ℕ
    --> hq : q < n;  s : ℕ;  hs : s < n
    --> ⊢ (ip (1 (Ev Ψ φ σ τ (p, q)))) (Ev Ψ φ σ' τ' (r, s)) = 1 q * 1 s * ((if τ = τ' then dl q s else 0) * (ip (1 (((an σ) (φ p)) Ψ))) (((an σ') (φ r)) Ψ) - (ip (1 (((an τ') (φ s)) (((an σ) (φ p)) Ψ)))) (((an τ) (φ q)) (((an σ') (φ r)) Ψ)))
    simp only [one_ap, Ev]; rw [ip_ad, an_ad, map_sub, map_smul, ip_an, on q hq s hs]; /-> ⊢ (if τ = τ' then if q = s then 1 else 0 else 0) • (ip (((an σ) (φ p)) Ψ)) (((an σ') (φ r)) Ψ) - (ip …) … = 1 q * 1 s * ((if τ = τ' then dl q s else 0) * (ip (((an σ) (φ p)) Ψ)) (((an σ') (φ r)) Ψ) - (ip (((an τ') (φ s)) (((an σ) (φ p)) Ψ))) (((an τ) (φ q)) (((an σ') (φ r)) Ψ))) -/ simp only [Pi.one_apply, one_mul, dl, smul_eq_mul])
    A B A B (by simp) (by simp)
  --> t1 : GV n 1 Ψ φ A B = d2 n (fun p r => ∑ q ∈ range n, (A p q r q + 3 / 2 * B p q r q)) (r1 1 Ψ φ) + d4 n (fun p q r s => A p r s q - B p r s q / 2 - B p s r q) (r2 1 Ψ φ)
  have k (σ) (hσ : σ < 2) (τ) (hτ : τ < 2) (p q) (hq : q < n) (y) :
      ip (P N (Ev Ψ φ σ τ (p, q))) y = msk b q * ip (P (N - 1) (an σ (φ p) Ψ)) (an τ (φ q) y) := by
    rw [hP.symm, Ev, ip_ad, hP.an _ _ τ hτ q hq, ← hP.symm, msk]
    --> ⊢ (ip ((P (N - if q < b then 1 else 0)) (((an σ) (φ (p, q).1)) Ψ))) (((an τ) (φ q)) y) = (if q < b then 1 else 0) * …
    split_ifs; /-> h✝ : q < b  ⊢ (ip ((P (N - 1)) (((an σ) (φ (p, q).1)) Ψ))) (((an τ) (φ q)) y) = 1 * … -/ simp
    --> h✝ : ¬q < b  ⊢ (ip ((P (N - 0)) (((an σ) (φ (p, q).1)) Ψ))) (((an τ) (φ q)) y) = 0 * …
    rw [hP.null (on.mono hb) (Nt_down hN hσ _) (by simp), zero_mul]
  have t2 := GV_eq (n := n) (Ψ := Ψ) (φ := φ) (P0 := P N) (P1 := P (N - 1)) (P2 := P (N - 1 - 1)) (msk b) (fun σ hσ τ hτ σ' hσ' τ' hτ' p r q hq s hs => by
    --> σ : ℕ;  hσ : σ < 2;  τ : ℕ;  hτ : τ < 2;  σ' : ℕ;  hσ' : σ' < 2;  τ' : ℕ;  hτ' : τ' < 2;  p r q : ℕ
    --> hq : q < n;  s : ℕ;  hs : s < n
    --> ⊢ (ip ((P N) (Ev Ψ φ σ τ (p, q)))) (Ev Ψ φ σ' τ' (r, s)) = msk b q * msk b s * ((if τ = τ' then dl q s else 0) * (ip ((P (N - 1)) (((an σ) (φ p)) Ψ))) (((an σ') (φ r)) Ψ) - (ip ((P (N - 1 - 1)) (((an τ') (φ s)) (((an σ) (φ p)) Ψ)))) (((an τ) (φ q)) (((an σ') (φ r)) Ψ)))
    by_cases e : s < b
    --> e : s < b
    · rw [k σ hσ τ hτ p q hq, Ev, an_ad, map_sub, map_smul, ip_an, on q hq s hs, hP.an _ _ τ' hτ' s hs, show msk b s = 1 from if_pos e, mul_one]; /-> ⊢ msk b q * ((if τ = τ' then if q = s then 1 else 0 else 0) • … (((an σ') (φ (r, s).1)) Ψ) - … (((an τ) (φ q)) (((an σ') (φ (r, s).1)) Ψ))) = msk b q * ((if τ = τ' then dl q s else 0) * (ip ((P (N - 1)) (((an σ) (φ p)) Ψ))) (((an σ') (φ r)) Ψ) - (ip ((P (N - 1 - 1)) (((an τ') (φ s)) (((an σ) (φ p)) Ψ)))) …) -/ rfl
    --> e : ¬s < b
    · rw [(hP.pos N).1, k σ' hσ' τ' hτ' r s hs, show msk b s = 0 from if_neg e]; /-> ⊢ 0 * (ip ((P (N - 1)) (((an σ') (φ r)) Ψ))) (((an τ') (φ s)) (Ev Ψ φ σ τ (p, q))) = msk b q * 0 * … -/ simp)
    (fun p q r s => Az p q r s - A p q r s) (fun p q r s => Bz p q r s - B p q r s) A' B'
    (fun p q r s => by rw [eA]; unfold msk; grind) (fun p q r s => by rw [eB]; unfold msk; /-> p q r s : ℕ  ⊢ (if q < b ∧ s < b then Bz p q r s - B p q r s else 0) = ((if q < b then 1 else 0) * if s < b then 1 else 0) * (Bz p q r s - B p q r s) -/ grind)
  --> t2 : (GV n (P N) Ψ φ (fun p q r s => Az p q r s - A p q r s) fun p q r s => Bz p q r s - B p q r s) = d2 n (fun p r => ∑ q ∈ range n, (A' p q r q + 3 / 2 * B' p q r q)) (r1 (P (N - 1)) Ψ φ) + d4 n (fun p q r s => A' p r s q - B' p r s q / 2 - B' p s r q) (r2 (P (N - 1 - 1)) Ψ φ)
  have i1 := hA _ ((hP.pos' N).ker (V0 n Ψ φ))
  --> i1 : 0 ≤ ((d4 n A fun p q r s => (ip ((1 - P N) (V0 n Ψ φ (p, q)))) (V0 n Ψ φ (r, s))) + d2 n z fun p q => (ip ((1 - P N) (V0 n Ψ φ (p, q)))) (V0 n Ψ φ (n, n))) + z0 * (ip ((1 - P N) (V0 n Ψ φ (n, n)))) (V0 n Ψ φ (n, n))
  have i2 := hB _ ((hP.pos' N).G1k Ψ φ)
  --> i2 : 0 ≤ d4 n B fun p q r s => G1k (1 - P N) Ψ φ (p, q) (r, s)
  have i3 := hAz _ ((hP.pos N).ker (V0 n Ψ φ))
  --> i3 : 0 ≤ d4 n Az fun p q r s => (ip ((P N) (V0 n Ψ φ (p, q)))) (V0 n Ψ φ (r, s))
  have i4 := hBz _ ((hP.pos N).G1k Ψ φ)
  --> i4 : 0 ≤ d4 n Bz fun p q r s => G1k (P N) Ψ φ (p, q) (r, s)
  have g (a c) : G1k (1 - P N) Ψ φ a c = G1k 1 Ψ φ a c - G1k (P N) Ψ φ a c := by
    simp only [G1k, LinearMap.sub_apply, LinearMap.map_sub₂]; ring
  have v : V0 n Ψ φ (n, n) = Ψ := by simp [V0]
  simp only [g, v, LinearMap.sub_apply, LinearMap.map_sub₂, d4_sub', d2_sub'] at i1 i2
  --> i1 : 0 ≤ ((d4 n A fun p q r s => (ip (1 (V0 n Ψ φ (p, q)))) (V0 n Ψ φ (r, s))) - d4 n A fun p q r s => (ip ((P N) (V0 n Ψ φ (p, q)))) (V0 n Ψ φ (r, s))) + ((d2 n z fun p q => (ip (1 (V0 n Ψ φ (p, q)))) Ψ) - d2 n z fun p q => (ip ((P N) (V0 n Ψ φ (p, q)))) Ψ) + z0 * ((ip (1 Ψ)) Ψ - (ip ((P N) Ψ)) Ψ)
  --> i2 : 0 ≤ (d4 n B fun p q r s => G1k 1 Ψ φ (p, q) (r, s)) - d4 n B fun p q r s => G1k (P N) Ψ φ (p, q) (r, s)
  have c1 : d2 n z (fun p q => ip ((1 : Op) (V0 n Ψ φ (p, q))) Ψ) = d2 n z (r1 1 Ψ φ) := d2_cg fun p hp q hq => by
    --> p : ℕ;  hp : p < n;  q : ℕ;  hq : q < n  ⊢ (ip (1 (V0 n Ψ φ (p, q)))) Ψ = r1 1 Ψ φ p q
    simp only [V0, hp, if_true, one_ap, Ev, LinearMap.map_add₂, ip_ad, r1, g1_eq, sum2]
  have c2 : d2 n (fun p q => msk b q * (z p q + dl p q * (z0 / N))) (r1 (P (N - 1)) Ψ φ) =
      d2 n z (fun p q => ip (P N (V0 n Ψ φ (p, q))) Ψ) + z0 / N * (N * ip (P N Ψ) Ψ) := by
    simp only [mul_add, d2_add]; congr 1
    --> ⊢ d2 n (fun p q => msk b q * z p q) (r1 (P (N - 1)) Ψ φ) = d2 n z fun p q => (ip ((P N) (V0 n Ψ φ (p, q)))) Ψ
    · refine sc fun p hp => sc fun q hq => ?_
      --> p : ℕ;  hp : p < n;  q : ℕ;  hq : q < n
      --> ⊢ (fun p q => msk b q * z p q) p q * r1 (P (N - 1)) Ψ φ p q = z p q * (fun p q => (ip ((P N) (V0 n Ψ φ (p, q)))) Ψ) p q
      simp (disch := omega) only [V0, hp, if_true, map_add, LinearMap.add_apply, k, r1, g1_eq, sum2]; /-> ⊢ msk b q * z p q * ((ip ((P (N - 1)) (((an 0) (φ p)) Ψ))) (((an 0) (φ q)) Ψ) + (ip ((P (N - 1)) (((an 1) (φ p)) Ψ))) (((an 1) (φ q)) Ψ)) = z p q * (msk b q * (ip ((P (N - 1)) (((an 0) (φ p)) Ψ))) (((an 0) (φ q)) Ψ) + msk b q * (ip ((P (N - 1)) (((an 1) (φ p)) Ψ))) (((an 1) (φ q)) Ψ)) -/ ring
    --> ⊢ d2 n (fun p q => msk b q * (dl p q * (z0 / N))) (r1 (P (N - 1)) Ψ φ) = z0 / N * (N * (ip ((P N) Ψ)) Ψ)
    · rw [← smul_eq_mul N, ← LinearMap.map_smul₂, ← hP.eig, NX_symm, ip_NX, sum_comm, ← sum_msk hb, mul_sum]
      --> ⊢ … = ∑ i ∈ range n, z0 / N * (msk b i * ∑ x ∈ range 2, (ip (((an x) (φ i)) ((P N) Ψ))) (((an x) (φ i)) Ψ))
      refine sc fun p hp => ?_
      --> p : ℕ;  hp : p < n
      --> ⊢ ∑ q ∈ range n, … p q * r1 (P (N - 1)) Ψ φ p q = z0 / N * (msk b p * ∑ x ∈ range 2, (ip (((an x) (φ p)) ((P N) Ψ))) (((an x) (φ p)) Ψ))
      rw [sum_eq_single p (fun q _ e => by simp [dl, e.symm]) (by simp [hp])]
      --> ⊢ … p p * r1 (P (N - 1)) Ψ φ p p = …
      by_cases e : p < b <;> simp [dl, msk, e, r1, g1_eq, sum2, hP.an _ _ _ _ p hp]
  rw [← mul_assoc, div_mul_cancel₀ _ N0] at c2
  --> c2 : … = … + z0 * (ip ((P N) Ψ)) Ψ
  rw [GV] at t1 t2; rw [d4_sub, d4_sub] at t2; rw [one_ap, h1] at i1
  --> t1 : ((d4 n A fun p q r s => (ip (1 (V0 n Ψ φ (p, q)))) (V0 n Ψ φ (r, s))) + d4 n B fun p q r s => G1k 1 Ψ φ (p, q) (r, s)) = …
  --> t2 : ((d4 n Az fun p q r s => (ip ((P N) (V0 n Ψ φ (p, q)))) (V0 n Ψ φ (r, s))) - d4 n A fun p q r s => (ip ((P N) (V0 n Ψ φ (p, q)))) (V0 n Ψ φ (r, s))) + ((d4 n Bz fun p q r s => G1k (P N) Ψ φ (p, q) (r, s)) - d4 n B fun p q r s => G1k (P N) Ψ φ (p, q) (r, s)) = …
  --> i1 : 0 ≤ … + z0 * (1 - (ip ((P N) Ψ)) Ψ)
  linarith
end HN
end
end

-- Module Tb
section
noncomputable section
namespace HN
open QM Finset
open Numerics (psd)
variable {n m b : ℕ} {φ : ℕ → Orb} {Ψ : Fock} {N : ℝ}

theorem d2_comm (A B : M2) : d2 n A B = d2 n B A := by simp only [d2, mul_comm]
theorem d2_conj (t c d g : M2) : d2 m t (fun z y => ∑ a ∈ range n, c z a * ∑ b ∈ range n, d y b * g a b) =
    d2 n (fun a b => ∑ z ∈ range m, c z a * ∑ y ∈ range m, t z y * d y b) g := by
  simp only [d2, mul_sum, sum_mul]
  --> ⊢ ∑ x ∈ range m, ∑ x_1 ∈ range m, ∑ x_2 ∈ range n, ∑ i ∈ range n, t x x_1 * (c x x_2 * (d x_1 i * g x_2 i)) = ∑ x ∈ range n, ∑ x_1 ∈ range n, ∑ x_2 ∈ range m, ∑ i ∈ range m, c x_2 x * (t x_2 i * d i x_1) * g x x_1
  have (m n) (F : M4) : ∑ a ∈ range m, ∑ b ∈ range m, ∑ c ∈ range n, ∑ d ∈ range n, F a b c d =
      ∑ x ∈ range m ×ˢ range m, ∑ y ∈ range n ×ˢ range n, F x.1 x.2 y.1 y.2 := by simp only [sum_product]
  rw [this, this, sum_comm]; /-> ⊢ ∑ y ∈ range n ×ˢ range n, ∑ x ∈ range m ×ˢ range m, t x.1 x.2 * (c x.1 y.1 * (d x.2 y.2 * g y.1 y.2)) = ∑ x ∈ range n ×ˢ range n, ∑ y ∈ range m ×ˢ range m, c y.1 x.1 * (t y.1 y.2 * d y.2 x.2) * g x.1 x.2 -/ exact sum_congr rfl fun _ _ => sum_congr rfl fun _ _ => by ring
theorem d2_bf {V : Type} [AddCommGroup V] [Module ℝ V] (B : BF V) (u : ℕ → V) (t c d : M2) :
    d2 m t (fun z y => B (comb n (c z) u) (comb n (d y) u)) =
      d2 n (fun a b => ∑ z ∈ range m, c z a * ∑ y ∈ range m, t z y * d y b) fun a b => B (u a) (u b) := by
  rw [← d2_conj]; simp only [comb_l]; /-> ⊢ (d2 m t fun z y => ∑ i ∈ range n, c z i * (B (u i)) (comb n (d y) u)) = d2 m t fun z y => ∑ a ∈ range n, c z a * ∑ b ∈ range n, d y b * (B (u a)) (u b) -/ simp only [comb_r]
theorem sum_guard (h : b ≤ n) (F : M2) : ∑ p ∈ range n, ∑ q ∈ range n, (if p < b ∧ q < b then F p q else 0) =
    ∑ p ∈ range b, ∑ q ∈ range b, F p q := by
  simp only [← sum_msk h, mul_sum]; refine sc fun p _ => sc fun q _ => ?_; unfold msk; /-> p : ℕ;  x✝¹ : p < n;  q : ℕ;  x✝ : q < n  ⊢ (if p < b ∧ q < b then F p q else 0) = (if p < b then 1 else 0) * ((if q < b then 1 else 0) * F p q) -/ grind
theorem d2_guard (h : b ≤ n) (A g : M2) : d2 n (fun p q => if p < b ∧ q < b then A p q else 0) g = d2 b A g := by
  simp only [d2, ite_mul, zero_mul, sum_guard h]
theorem d4_g12 (h : b ≤ n) (A G : M4) : d4 n (fun p q r s => if p < b ∧ q < b then A p q r s else 0) G =
    ∑ p ∈ range b, ∑ q ∈ range b, d2 n (A p q) (G p q) := by
  rw [← sum_guard h]; refine sc fun p _ => sc fun q _ => ?_; dsimp only; /-> p : ℕ;  x✝¹ : p < n;  q : ℕ;  x✝ : q < n  ⊢ ∑ r ∈ range n, ∑ s ∈ range n, (if p < b ∧ q < b then A p q r s else 0) * G p q r s = if p < b ∧ q < b then d2 n (A p q) (G p q) else 0 -/ split_ifs <;> simp [d2]
theorem d4_g34 (h : b ≤ n) (A G : M4) : d4 n (fun p q r s => if r < b ∧ s < b then A r s p q else 0) G =
    ∑ r ∈ range b, ∑ s ∈ range b, d2 n (A r s) fun p q => G p q r s := by
  rw [d4_23, d4_12, d4_34, d4_23]; /-> ⊢ (d4 n (fun p q r s => if p < b ∧ q < b then A p q r s else 0) fun p q r s => G r s p q) = … -/ exact d4_g12 h ..
theorem d4_g32 (h : b ≤ n) (A G : M4) : d4 n (fun p q r s => if r < b ∧ q < b then A r q p s else 0) G =
    ∑ r ∈ range b, ∑ q ∈ range b, d2 n (A r q) fun p s => G p q r s := by
  rw [d4_23, d4_12, d4_23]; /-> ⊢ (d4 n (fun p q r s => if p < b ∧ q < b then A p q r s else 0) fun p q r s => G r q p s) = … -/ exact d4_g12 h ..
theorem d4_g42 (h : b ≤ n) (A G : M4) : d4 n (fun p q r s => if s < b ∧ q < b then A s q p r else 0) G =
    ∑ s ∈ range b, ∑ q ∈ range b, d2 n (A s q) fun p r => G p q r s := by
  rw [d4_34]; /-> ⊢ (d4 n (fun p q r s => if r < b ∧ q < b then A r q p s else 0) fun p q r s => G p q s r) = … -/ exact d4_g32 h ..

theorem T2_core (C u : ℕ → ℕ → Fock) {t s : M2} (ht : psd (m + m) fun i j => if i < m then (if j < m then t i j else if i = j - m then 1 else 0)
      else (if j < m then (if i - m = j then 1 else 0) else s (i - m) (j - m))) :
    0 ≤ 2 * (∑ a ∈ range m, ∑ σ ∈ range 2, ip (u σ a) (C σ a)) + d2 m t (fun a c => ∑ σ ∈ range 2, ip (u σ a) (u σ c)) +
      d2 m s fun a c => ∑ σ ∈ range 2, ip (C σ a) (C σ c) := by
  have h2 := d2_psd (PosKernel.sum (s := range 2) fun σ _ => posOp_one.ker fun i => if i < m then u σ i else C σ (i - m)) ht
  --> h2 : 0 ≤ d2 (m + m) (fun i j => if i < m then if j < m then t i j else if i = j - m then 1 else 0 else if j < m then if i - m = j then 1 else 0 else s (i - m) (j - m)) fun x y => ∑ a ∈ range 2, (ip (1 (if x < m then u a x else C a (x - m)))) (if y < m then u a y else C a (y - m))
  simp only [d2, sum_range_add, one_ap, Nat.add_sub_cancel_left, (Nat.le_add_right m _).not_gt, if_false] at h2
  simp +contextual only [← mem_range, if_true, ite_mul, one_mul, zero_mul, sum_ite_eq, sum_add_distrib, ip_comm (C _ _) (u _ _)] at h2
  --> h2 : 0 ≤ ∑ x ∈ range m, ∑ x_1 ∈ range m, t x x_1 * ∑ x_2 ∈ range 2, (ip (u x_2 x)) (u x_2 x_1) + ∑ x ∈ range m, ∑ x_1 ∈ range 2, (ip (u x_1 x)) (C x_1 x) + (∑ x ∈ range m, ∑ x_1 ∈ range 2, (ip (u x_1 x)) (C x_1 x) + ∑ x ∈ range m, ∑ x_1 ∈ range m, s x x_1 * ∑ x_2 ∈ range 2, (ip (C x_2 x)) (C x_2 x_1))
  simp only [d2]; /-> ⊢ 0 ≤ … + ∑ x ∈ range m, ∑ x_1 ∈ range m, t x x_1 * ∑ σ ∈ range 2, (ip (u σ x)) (u σ x_1) + ∑ x ∈ range m, ∑ x_1 ∈ range m, s x x_1 * ∑ σ ∈ range 2, (ip (C σ x)) (C σ x_1) -/ linarith

def cv (Ψ : Fock) (σ : ℕ) (i j : Orb) : Orb →ₗ[ℝ] Fock := ∑ τ ∈ range 2, (ad τ).flip (an τ j (an σ i Ψ))
theorem cv_eq (σ i j g) : cv Ψ σ i j g = ∑ τ ∈ range 2, ad τ g (an τ j (an σ i Ψ)) := by simp only [cv, LinearMap.sum_apply]; /-> ⊢ ∑ d ∈ range 2, ((ad d).flip (((an d) j) (((an σ) i) Ψ))) g = … -/ rfl
def dv (Ψ : Fock) (σ : ℕ) (i j g : Orb) : Fock := ∑ τ ∈ range 2, ad σ i (ad τ j (an τ g Ψ))
theorem anti_id (i j k l g g' : Orb) : ∑ σ ∈ range 2, (ip (cv Ψ σ i j g) (cv Ψ σ k l g') + ip (dv Ψ σ i j g) (dv Ψ σ k l g')) =
    ov g g' * g2 1 Ψ i j k l + (2 * ov i k * ov j l - ov i l * ov j k) * g1 1 Ψ g g' + 2 * ov i k * g2 1 Ψ g l j g' -
      ov j l * g2 1 Ψ g k g' i - ov i l * g2 1 Ψ g k j g' - ov j k * g2 1 Ψ g l i g' := by
  simp only [cv_eq, dv, g1_eq, g2, sum2, one_ap, map_add, LinearMap.add_apply]
  simp only [ip_ad]
  simp only [an_ad, map_sub, map_smul, if_true, zero_ne_one, one_ne_zero, if_false, smul_eq_mul]
  simp only [ip_an]
  simp only [an_an _ _ g k, an_an _ _ g l, an_an _ _ g' i, an_an _ _ g' j, map_neg, LinearMap.neg_apply, neg_neg]
  simp only [ip_comm (an _ j (an _ i (an _ g' Ψ)))]
  ring

theorem T2_B (on : ON n φ) {P : ℝ → Op} (hP : Proj n φ b P) (hb : b ≤ n) (hN : Nt Ψ = N • Ψ) (β : M4) (z : ∀ i j a, ∀ p < b, β i j a p = 0)
    {t s : M2} (hs : psd n s) (ht : psd (n + n) fun i j => if i < n then (if j < n then t i j else if i = j - n then 1 else 0)
      else (if j < n then (if i - n = j then 1 else 0) else s (i - n) (j - n)))
    (T : ℕ → ℕ → M4) (hT : ∀ i < b, ∀ j < b, ∀ k < b, ∀ l < b, ∀ p < n, ∀ q < n, T i j k l p q = ∑ a ∈ range n, β i j a p * ∑ c ∈ range n, s a c * β k l c q) :
    0 ≤ 2 * (∑ i ∈ range b, ∑ j ∈ range b, d2 n (β i j) fun p q => r2 1 Ψ φ p q i j) + d2 n t (r1 1 Ψ φ) - d2 n t (r1 (P (N - 1)) Ψ φ) +
      d4 b (fun i j k l => ∑ p ∈ range n, T i j k l p p) (r2 1 Ψ φ) +
      d2 n (fun p q => ∑ i ∈ range b, ∑ j ∈ range b, (2 * T i j i j p q - T i j j i p q)) (r1 1 Ψ φ) +
      (∑ j ∈ range b, ∑ l ∈ range b, d2 n (fun p q => ∑ i ∈ range b, (2 * T i j i l p q - T i j l i p q - T j i i l p q)) fun p q => r2 1 Ψ φ p l j q) -
      ∑ i ∈ range b, ∑ k ∈ range b, d2 n (fun p q => ∑ j ∈ range b, T i j k j p q) fun p q => r2 1 Ψ φ p k q i := by
  let mk (v : ℕ → ℕ → ℕ → Fock) (a : ℕ) : Fock := ∑ i ∈ range b, ∑ j ∈ range b, comb n (β i j a) (v i j)
  have ex (v) : d2 n s (fun a c => ip (mk v a) (mk v c)) = ∑ i ∈ range b, ∑ j ∈ range b, ∑ k ∈ range b, ∑ l ∈ range b,
      d2 n (T i j k l) fun p q => ip (v i j p) (v k l q) := by
    simp only [mk, LinearMap.map_sum₂]; simp only [map_sum]
    --> ⊢ (d2 n s fun a c => ∑ x ∈ range b, ∑ x_1 ∈ range b, ∑ x_2 ∈ range b, ∑ x_3 ∈ range b, (ip (comb n (β x x_1 a) (v x x_1))) (comb n (β x_2 x_3 c) (v x_2 x_3))) = …
    rw [d2_comm]; simp only [d2_sum]; simp only [d2_comm _ s]
    --> ⊢ (∑ x ∈ range b, ∑ x_1 ∈ range b, ∑ x_2 ∈ range b, ∑ x_3 ∈ range b, d2 n s fun p q => (ip (comb n (β x x_1 p) (v x x_1))) (comb n (β x_2 x_3 q) (v x_2 x_3))) = …
    exact sc fun i hi => sc fun j hj => sc fun k hk => sc fun l hl => Eq.trans (by simp only [comb_l]; /-> i : ℕ;  hi : i < b;  j : ℕ;  hj : j < b;  k : ℕ;  hk : k < b;  l : ℕ;  hl : l < b  ⊢ (d2 n s fun p q => ∑ i_1 ∈ range n, β i j p i_1 * (ip (v i j i_1)) (comb n (β k l q) (v k l))) = d2 n s fun z y => ∑ a ∈ range n, β i j z a * ∑ b ∈ range n, β k l y b * (ip (v i j a)) (v k l b) -/ simp only [comb_r])
      ((d2_conj (m := n) (n := n) s (β i j) (β k l) fun p q => ip (v i j p) (v k l q)).trans (sc fun p hp => sc fun q hq => by rw [hT i hi j hj k hk l hl p hp q hq]))
  have h1 := T2_core (fun σ => mk fun i j p => cv Ψ σ (φ i) (φ j) (φ p)) (fun σ a => an σ (φ a) Ψ - P (N - 1) (an σ (φ a) Ψ)) ht
  have h2 (σ) := d2_psd (posOp_one.ker (mk fun i j p => dv Ψ σ (φ i) (φ j) (φ p))) hs
  --> h2 : ∀ (σ : ℕ), 0 ≤ d2 n s fun a b => (ip (1 (mk (fun i j p => dv Ψ σ (φ i) (φ j) (φ p)) a))) (mk (fun i j p => dv Ψ σ (φ i) (φ j) (φ p)) b)
  have e1 : ∑ a ∈ range n, ∑ σ ∈ range 2, ip (an σ (φ a) Ψ - P (N - 1) (an σ (φ a) Ψ)) (mk (fun i j p => cv Ψ σ (φ i) (φ j) (φ p)) a) =
      ∑ i ∈ range b, ∑ j ∈ range b, d2 n (β i j) fun p q => r2 1 Ψ φ p q i j := by
    simp only [mk, sum2]; simp only [map_sum, comb_r, ← sum_add_distrib]
    --> ⊢ ∑ x ∈ range n, ∑ x_1 ∈ range b, ∑ x_2 ∈ range b, ∑ x_3 ∈ range n, (β x_1 x_2 x x_3 * (ip (((an 0) (φ x)) Ψ - (P (N - 1)) (((an 0) (φ x)) Ψ))) ((cv Ψ 0 (φ x_1) (φ x_2)) (φ x_3)) + β x_1 x_2 x x_3 * (ip (((an 1) (φ x)) Ψ - (P (N - 1)) (((an 1) (φ x)) Ψ))) ((cv Ψ 1 (φ x_1) (φ x_2)) (φ x_3))) = …
    rw [sum_comm]; refine sc fun i _ => ?_
    --> i : ℕ;  x✝ : i < b
    --> ⊢ ∑ x ∈ range n, ∑ x_1 ∈ range b, ∑ x_2 ∈ range n, (β i x_1 x x_2 * … ((cv Ψ 0 (φ i) (φ x_1)) (φ x_2)) + β i x_1 x x_2 * … ((cv Ψ 1 (φ i) (φ x_1)) (φ x_2))) = …
    rw [sum_comm]; refine sc fun j _ => sc fun a _ => sc fun p hp => ?_
    --> j : ℕ;  x✝¹ : j < b;  a : ℕ;  x✝ : a < n;  p : ℕ;  hp : p < n
    --> ⊢ β i j a p * (ip (((an 0) (φ a)) Ψ - (P (N - 1)) (((an 0) (φ a)) Ψ))) ((cv Ψ 0 (φ i) (φ j)) (φ p)) + β i j a p * (ip (((an 1) (φ a)) Ψ - (P (N - 1)) (((an 1) (φ a)) Ψ))) ((cv Ψ 1 (φ i) (φ j)) (φ p)) = β i j a p * (fun p q => r2 1 Ψ φ p q i j) a p
    by_cases e : p < b; /-> e : p < b -/ simp [z _ _ _ p e]
    --> e : ¬p < b
    have (σ) (hσ : σ < 2) (τ) (hτ : τ < 2) (y) : ip (an τ (φ p) (P (N - 1) (an σ (φ a) Ψ))) y = 0 := by
      rw [hP.an _ _ τ hτ p hp]; /-> ⊢ (ip ((P (N - 1 - msk b p)) (((an τ) (φ p)) (((an σ) (φ a)) Ψ)))) y = 0 -/ exact hP.null (on.mono hb) (Nt_down (Nt_down hN hσ _) hτ _) (by simp [msk, e]) _
    simp (disch := omega) only [cv_eq, r2, g2, sum2, map_add, map_sub, LinearMap.sub_apply, ip_an, this, one_ap]; ring
  have e2 : (fun a c => ∑ σ ∈ range 2, ip (an σ (φ a) Ψ - P (N - 1) (an σ (φ a) Ψ)) (an σ (φ c) Ψ - P (N - 1) (an σ (φ c) Ψ))) =
      fun a c => r1 1 Ψ φ a c - r1 (P (N - 1)) Ψ φ a c := by
    ext a c; simp only [r1, g1_eq, sum2, map_sub, LinearMap.sub_apply, ← hP.symm, hP.idem, one_ap]; /-> a c : ℕ  ⊢ (long) -/ ring
  have ad (A B g : M2) : d2 n g (fun p q => A p q + B p q) = d2 n g A + d2 n g B := by simp only [d2_comm g, d2_add]
  rw [e1, e2, d2_sub'] at h1
  --> h1 : 0 ≤ (2 * ∑ i ∈ range b, ∑ j ∈ range b, d2 n (β i j) fun p q => r2 1 Ψ φ p q i j) + (d2 n t (r1 1 Ψ φ) - d2 n t (r1 (P (N - 1)) Ψ φ)) + d2 n s fun a c => ∑ σ ∈ range 2, (ip (mk (fun i j p => (cv Ψ σ (φ i) (φ j)) (φ p)) a)) (mk (fun i j p => (cv Ψ σ (φ i) (φ j)) (φ p)) c)
  simp only [sum2, ad, one_ap, ex] at h1 h2
  --> h1 : 0 ≤ … + ((∑ i ∈ range b, ∑ j ∈ range b, ∑ k ∈ range b, ∑ l ∈ range b, d2 n (T i j k l) fun p q => (ip ((cv Ψ 0 (φ i) (φ j)) (φ p))) ((cv Ψ 0 (φ k) (φ l)) (φ q))) + ∑ i ∈ range b, ∑ j ∈ range b, ∑ k ∈ range b, ∑ l ∈ range b, d2 n (T i j k l) fun p q => (ip ((cv Ψ 1 (φ i) (φ j)) (φ p))) ((cv Ψ 1 (φ k) (φ l)) (φ q)))
  --> h2 : ∀ (σ : ℕ), 0 ≤ ∑ i ∈ range b, ∑ j ∈ range b, ∑ k ∈ range b, ∑ l ∈ range b, d2 n (T i j k l) fun p q => (ip (dv Ψ σ (φ i) (φ j) (φ p))) (dv Ψ σ (φ k) (φ l) (φ q))
  have e3 := sc (n := b) fun i hi => sc (n := b) fun j hj => sc (n := b) fun k hk => sc (n := b) fun l hl =>
    show d2 n (T i j k l) (fun p q => ∑ σ ∈ range 2, (ip (cv Ψ σ (φ i) (φ j) (φ p)) (cv Ψ σ (φ k) (φ l) (φ q)) + ip (dv Ψ σ (φ i) (φ j) (φ p)) (dv Ψ σ (φ k) (φ l) (φ q)))) =
      (∑ p ∈ range n, T i j k l p p) * r2 1 Ψ φ i j k l + dl i k * (dl j l * (2 * d2 n (T i j k l) (r1 1 Ψ φ))) - dl j k * (dl i l * d2 n (T i j k l) (r1 1 Ψ φ)) +
      dl i k * (2 * d2 n (T i j k l) fun p q => r2 1 Ψ φ p l j q) - dl j l * (d2 n (T i j k l) fun p q => r2 1 Ψ φ p k q i) -
      dl i l * (d2 n (T i j k l) fun p q => r2 1 Ψ φ p k j q) - dl j k * d2 n (T i j k l) fun p q => r2 1 Ψ φ p l i q by
    have : (∑ p ∈ range n, T i j k l p p) * r2 1 Ψ φ i j k l = d2 n (T i j k l) fun p q => dl p q * r2 1 Ψ φ i j k l := by
      rw [sum_mul]; /-> ⊢ ∑ i_1 ∈ range n, T i j k l i_1 i_1 * r2 1 Ψ φ i j k l = d2 n (T i j k l) fun p q => dl p q * r2 1 Ψ φ i j k l -/ exact sc fun p hp => by simp [dl, hp]
    rw [this]; simp only [anti_id]; simp only [d2, mul_sum, ← sum_add_distrib, ← sum_sub_distrib]
    refine sc fun p hp => sc fun q hq => ?_
    --> p : ℕ;  hp : p < n;  q : ℕ;  hq : q < n  ⊢ (long)
    have o : ∀ p < n, ∀ q < n, ov (φ p) (φ q) = dl p q := on
    simp (disch := omega) only [o, r1, r2]; ring
  have ds (i) (hi : i ∈ range b) (F : ℕ → ℝ) : ∑ k ∈ range b, dl i k * F k = F i := by simp [dl, mem_range.1 hi]
  simp only [sum2, ad] at e3
  simp +contextual only [sum_add_distrib, sum_sub_distrib, ← mul_sum _ _ (dl _ _), ds] at e3
  have e4 := sum_comm (s := range b) (t := range b) (f := fun j i => ∑ l ∈ range b, ((2 * d2 n (T i j i l) fun p q => r2 1 Ψ φ p l j q) - d2 n (T i j l i) fun p q => r2 1 Ψ φ p l j q))
  --> e4 : ∑ x ∈ range b, ∑ y ∈ range b, ∑ l ∈ range b, ((2 * d2 n (T y x y l) fun p q => r2 1 Ψ φ p l x q) - d2 n (T y x l y) fun p q => r2 1 Ψ φ p l x q) = ∑ y ∈ range b, ∑ x ∈ range b, ∑ l ∈ range b, ((2 * d2 n (T y x y l) fun p q => r2 1 Ψ φ p l x q) - d2 n (T y x l y) fun p q => r2 1 Ψ φ p l x q)
  have e5 (F : ℕ → M2) : ∑ j ∈ range b, ∑ l ∈ range b, ∑ i ∈ range b, F j l i = ∑ j ∈ range b, ∑ i ∈ range b, ∑ l ∈ range b, F j l i := sc fun _ _ => sum_comm
  simp only [d2_sum, d2_sub, d2_mul]
  rw [e5 fun j l i => (2 * d2 n (T i j i l) fun p q => r2 1 Ψ φ p l j q) - _ - _, e5 fun i k j => d2 n (T i j k j) fun p q => r2 1 Ψ φ p k q i]
  --> ⊢ 0 ≤ … + ∑ x ∈ range b, ∑ x_1 ∈ range b, (2 * d2 n (T x x_1 x x_1) (r1 1 Ψ φ) - d2 n (T x x_1 x_1 x) (r1 1 Ψ φ)) + ∑ j ∈ range b, ∑ i ∈ range b, ∑ l ∈ range b, (((2 * d2 n (T i j i l) fun p q => r2 1 Ψ φ p l j q) - d2 n (T i j l i) fun p q => r2 1 Ψ φ p l j q) - d2 n (T j i i l) fun p q => r2 1 Ψ φ p l j q) - ∑ j ∈ range b, ∑ i ∈ range b, ∑ l ∈ range b, d2 n (T j i l i) fun p q => r2 1 Ψ φ p l q j
  simp only [sum_sub_distrib, d4] at e4 ⊢
  linarith [h2 0, h2 1]
end HN
end
end

-- Module Lift
section
noncomputable section
namespace HN
open QM Finset Numerics

inductive IsLin {V : Type} : ((V → V → ℝ) → ℝ) → Prop
  | ev (f g : V) : IsLin fun B => B f g
  | zero : IsLin fun _ => 0
  | add {A C} : IsLin A → IsLin C → IsLin fun B => A B + C B
  | mul (t : ℝ) {A} : IsLin A → IsLin fun B => t * A B
theorem IsLin.sum {V : Type} (n : ℕ) {A : ℕ → (V → V → ℝ) → ℝ} (h : ∀ i, IsLin (A i)) : IsLin fun B => ∑ i ∈ range n, A i B := by
  induction n with
  --> ⊢ IsLin fun B => ∑ i ∈ range 0, A i B
  | zero => exact .zero
  --> ih : IsLin fun B => ∑ i ∈ range n, A i B  ⊢ IsLin fun B => ∑ i ∈ range (n + 1), A i B
  | succ n ih => simp only [sum_range_succ]; /-> ⊢ IsLin fun B => ∑ i ∈ range n, A i B + A n B -/ exact ih.add (h n)
theorem IsLin.d2 {V : Type} (n : ℕ) (M : M2) (u v : ℕ → V) : IsLin fun B => d2 n M fun i j => B (u i) (v j) :=
  .sum n fun i => .sum n fun j => .mul (M i j) (.ev _ _)
def Lifting {E : Type} [NormedAddCommGroup E] [NormedSpace ℝ E] [MeasureSpace E] [BorelSpace E] [FiniteDimensional ℝ E]
    [(volume : Measure E).IsAddHaarMeasure] (B : BF (TS E)) (R : TS E → ℝ) (H : ℝ) : Prop :=
  ∀ Λ, IsLin Λ → (∀ u, Λ (fun f g => ov f u * ov g u) ≤ R u) → Λ (fun f g => B f g) ≤ H
theorem IsLin.lifts {E F : Type} [NormedAddCommGroup E] [NormedSpace ℝ E] [MeasureSpace E] [BorelSpace E] [FiniteDimensional ℝ E]
    [(volume : Measure E).IsAddHaarMeasure] [NormedAddCommGroup F] [NormedSpace ℝ F] [MeasureSpace F] [BorelSpace F] [FiniteDimensional ℝ F]
    [(volume : Measure F).IsAddHaarMeasure] (s : Slice E F) {ψ : F → ℝ} (hψ : Test ψ) {Λ : (TS E → TS E → ℝ) → ℝ} (h : IsLin Λ) :
    s.Lifts ψ (fun u => Λ fun f g => (∫ y, f.f y * u y) * ∫ y, g.f y * u y) (Λ fun f g => s.rdm ψ f.f g.f) := by
  induction h with
  --> f g : TS E  ⊢ s.Lifts ψ (fun u => (fun B => B f g) …) ((fun B => B f g) fun f g => s.rdm ψ f.f g.f)
  | ev f g => have := f.trial; have := g.trial; /-> this✝ : Trial f.f;  this : Trial g.f -/ exact s.lifts_overlaps hψ.rapid (by fun_prop) (by fun_prop)
  --> ⊢ s.Lifts ψ (fun u => (fun x => 0) …) ((fun x => 0) fun f g => s.rdm ψ f.f g.f)
  | zero => exact .zero
  --> a✝¹ : IsLin A✝;  a✝ : IsLin C✝
  --> a : s.Lifts ψ (fun u => A✝ fun f g => (∫ (y : E), f.f y * u y) * ∫ (y : E), g.f y * u y) (A✝ fun f g => s.rdm ψ f.f g.f)
  --> b : s.Lifts ψ (fun u => C✝ fun f g => (∫ (y : E), f.f y * u y) * ∫ (y : E), g.f y * u y) (C✝ fun f g => s.rdm ψ f.f g.f)
  --> ⊢ s.Lifts ψ (fun u => (fun B => A✝ B + C✝ B) …) ((fun B => A✝ B + C✝ B) fun f g => s.rdm ψ f.f g.f)
  | add _ _ a b => exact a.add b
  --> t : ℝ;  a✝ : IsLin A✝
  --> a : s.Lifts ψ (fun u => A✝ fun f g => (∫ (y : E), f.f y * u y) * ∫ (y : E), g.f y * u y) (A✝ fun f g => s.rdm ψ f.f g.f)
  --> ⊢ s.Lifts ψ (fun u => (fun B => t * A✝ B) …) ((fun B => t * A✝ B) fun f g => s.rdm ψ f.f g.f)
  | mul t _ a => exact a.const_mul t
theorem IsLin.map_sum {V ι : Type} {Λ : (V → V → ℝ) → ℝ} (h : IsLin Λ) (s : Finset ι) (B : ι → V → V → ℝ) :
    Λ (fun f g => ∑ i ∈ s, B i f g) = ∑ i ∈ s, Λ (B i) := by
  induction h <;> simp_all [sum_add_distrib, mul_sum]

theorem dual_step' {B : BF Orb} (hs : ∀ f g, B f g = B g f) {θ κ D : ℝ} (hθ : 0 < θ) (hκ : 0 < κ)
    {N z e res : Orb} (f) (a : θ * kin (f - z) (f - z) ≤ B (f - z) (f - z)) (h1 : ∀ f, ov res f = ov e f - B z f) (h2 : ∀ f, 2 * ov (N - e) f - D ≤ kin f f) :
    2 * ov N f - (ov ((2 : ℝ) • N - e) z + D / θ + ov res res / κ - ov z res) ≤ B f f + κ * ov f f := …  -- left out, as it's much like another proof
def wS (r : ℝ) : ℝ := 1 / r - ETA * softCoulomb (1 / √(WW + WW)) r + EPS0
def R1 (u : Orb) : ℝ := hf AL1 mV u u + KAP * ov u u
def R2 (u : Pair) : ℝ := pot (fun x => wS ‖x 0 - x 1‖) u u
theorem wS_weight {N : ℕ} (i j : Fin N) : Weight fun x : Config N => wS ‖x i - x j‖ := by
  have c : Continuous (softCoulomb (1 / √(WW + WW))) := by
    rw [funext (softCoulomb_eq_boys _)]
    --> ⊢ Continuous fun x => 2 * (1 / √(WW + WW)) / √Real.pi * boys 0 ((1 / √(WW + WW)) ^ 2 * x ^ 2)
    exact continuous_const.mul ((continuous_iff_continuousAt.2 fun s => (Mesh.hasDerivAt_boys 0 s).continuousAt).comp (by fun_prop))
  have : Weight fun x : Config N => softCoulomb (1 / √(WW + WW)) ‖x i - x j‖ := by
    obtain ⟨n, h⟩ := Weight.const (E := Config N) (2 * (1 / √(WW + WW)) / √Real.pi)
    --> n : ℕ;  h : Integrable (fun x => (fun x => 2 * (1 / √(WW + WW)) / √Real.pi) x / (1 + ‖x‖) ^ n) volume
    refine ⟨n, h.mono' (Continuous.aestronglyMeasurable ((c.comp (by fun_prop)).div (by fun_prop) fun _ => by positivity)) (.of_forall fun x => ?_)⟩
    --> x : Config N
    --> ⊢ ‖(fun x => …) x / (1 + ‖x‖) ^ n‖ ≤ (fun x => 2 * (1 / √(WW + WW)) / √Real.pi) x / (1 + ‖x‖) ^ n
    rw [norm_div, Real.norm_of_nonneg (r := _ ^ n) (by positivity)]; gcongr; /-> ⊢ ‖(fun x => softCoulomb (1 / √(WW + WW)) ‖x i - x j‖) x‖ ≤ (fun x => 2 * (1 / √(WW + WW)) / √Real.pi) x -/ exact abs_softCoulomb_le (by positivity) _
  exact (fun (g : Config N → ℝ) (hg : Weight g) => (by fun_prop : Weight fun x : Config N => 1 / ‖x i - x j‖ - ETA * g x + EPS0)) _ this
theorem bazley2 (F : Pot.Facts) (g u : Pair) : 2 * ov g u - mm 6 g g ≤ R2 u := by
  have w := mm_weight (F.2.1 6 (by simp))
  --> w : Weight fun x => gs 6 ‖x 0 - x 1‖
  have i : Integrable fun x => 2 * (g.f x * u.f x) := wint (Weight.const 2) g u
  rw [R2, mm, pot_eq _ _ w, pot_eq _ _ (wS_weight 0 1), ov_eq, ← integral_const_mul, ← integral_sub i (wint w g g)]
  --> ⊢ ∫ (a : Config 2), 2 * (TS.f g a * TS.f u a) - gs 6 ‖a 0 - a 1‖ * (TS.f g a * TS.f g a) ≤ ∫ (x : Config 2), wS ‖x 0 - x 1‖ * (TS.f u x * TS.f u x)
  refine integral_mono_ae (i.sub (wint w g g)) (wint (wS_weight 0 1) u u) (ae_distinct.mono fun x h => ?_)
  --> x : Config 2;  h : ∀ (i j : Fin 2), i ≠ j → x i ≠ x j  ⊢ (fun a => …) x ≤ (fun x => …) x
  obtain ⟨a, b⟩ := boundM F (norm_sub_pos_iff.2 (h 0 1 (by simp)))
  --> a : 0 < gs 6 ‖x 0 - x 1‖
  --> b : 1 ≤ (1 / ‖x 0 - x 1‖ - ETA * softCoulomb (1 / √(WW + WW)) ‖x 0 - x 1‖ + EPS0) * gs 6 ‖x 0 - x 1‖
  refine le_of_mul_le_mul_left ?_ a
  --> ⊢ gs 6 ‖x 0 - x 1‖ * … ≤ gs 6 ‖x 0 - x 1‖ * …
  simp only [wS]; /-> ⊢ gs 6 ‖x 0 - x 1‖ * (2 * (TS.f g x * TS.f u x) - gs 6 ‖x 0 - x 1‖ * (TS.f g x * TS.f g x)) ≤ gs 6 ‖x 0 - x 1‖ * ((1 / ‖x 0 - x 1‖ - ETA * softCoulomb (1 / √(WW + WW)) ‖x 0 - x 1‖ + EPS0) * (TS.f u x * TS.f u x)) -/ nlinarith [mul_le_mul_of_nonneg_right b (mul_self_nonneg (u.f x)), sq_nonneg (gs 6 ‖x 0 - x 1‖ * g.f x - u.f x)]

theorem nuc_sum (y : Space) : (nuclei.map fun n => n.1 / ‖y - n.2‖).sum = ∑ A ∈ range 3, ZN A / ‖y - NP A‖ := by
  simp [nuclei, sum_range_succ, ZN, NP, Numerics.NX, NY, add_assoc]
theorem NP_dist (A B) : ‖NP A - NP B‖ ^ 2 = sq3 (Numerics.NX A - Numerics.NX B) (NY A - NY B) 0 := by
  rw [NP, NP, nsq]; /-> ⊢ sq3 (!₂[Numerics.NX A, NY A, 0].ofLp 0 - Numerics.NX B) (!₂[Numerics.NX A, NY A, 0].ofLp 1 - NY B) (!₂[Numerics.NX A, NY A, 0].ofLp 2 - 0) = … -/ simp
theorem nuc_rep : nuclearRepulsion nuclei = ENUC := by
  have : nuclei = [(ZN 0, NP 0), (ZN 1, NP 1), (ZN 2, NP 2)] := by simp [nuclei, ZN, NP, Numerics.NX, NY]
  simp only [ENUC, ← NP_dist, Real.sqrt_sq (norm_nonneg _), this]
  simp [nuclearRepulsion, sum_range_succ, norm_sub_rev (NP 0), norm_sub_rev (NP 1) (NP 2)]; ring

structure Env (N : ℝ) (Ψ : Fock) (GG : BF Pair) (H1 W2 : ℝ) : Prop where
  one : ip Ψ Ψ = 1
  num : Nt Ψ = N • Ψ
  tens : ∀ f g f' g', GG (tens f g) (tens f' g') = g2 1 Ψ f g f' g'
  l1 : Lifting (g1 1 Ψ) R1 H1
  l2 : Lifting GG R2 W2
variable {N up : ℕ} {ψ : Config N → ℝ}
theorem Ns_embed (hu : up ≤ N) (hψ : Test ψ) (σ) : Ns σ (Fock.embed up ψ) = (spinCount N up σ : ℝ) • Fock.embed up ψ := by
  rw [Ns]; /-> ⊢ (Fock.number σ fun x => 1) (Fock.embed up ψ) = ↑(spinCount N up σ) • Fock.embed up ψ -/ simp [Fock.number_embed σ hψ.rapid measurable_const fun _ => le_refl |(1 : ℝ)|, card_spin hu, Fock.embed_smul hψ.rapid]
theorem sum_erase_pairs (w : Fin N → Fin N → ℝ) : ∑ i, ∑ j ∈ univ.erase i, w i j = ∑ i, ∑ j ∈ Iio i, (w i j + w j i) := by
  have this (i j) : (if j ≠ i then w i j else 0) = (if j < i then w i j else 0) + if i < j then w i j else 0 := by grind
  simp only [← filter_ne', ← filter_gt_eq_Iio, sum_add_distrib]; simp only [sum_filter, this, sum_add_distrib]
  rw [sum_comm (f := fun i j => if i < j then w i j else 0)]

theorem exists_env (F : Pot.Facts) (hu : up ≤ N) (hψ : Test ψ) (hP : Pauli up ψ) (one : ∫ x, ψ x ^ 2 = 1) :
    ∃ GG H1 W2, Env N (Fock.embed up ψ) GG H1 W2 ∧ Econst N + H1 + W2 / 2 ≤ (molecule N up nuclei).energy ψ := by
  have wm : Weight mV := gpot_weight (mvb_ok F)
  have wt {E : Type} [NormedAddCommGroup E] [NormedSpace ℝ E] [MeasureSpace E] [BorelSpace E] [FiniteDimensional ℝ E]
    [(volume : Measure E).IsAddHaarMeasure] (f : TS E) : Weight f.f := by have := f.trial; /-> this : Trial f.f -/ fun_prop
  have ex (i j : Fin N) (h : j ∈ univ.erase i) : ∃ B : BF Pair, ∀ f g, B f g = rdm₂ ψ i j f.f g.f := by
    have he := Slice.injective_pair (ne_of_mem_erase h).symm
    --> he : Function.Injective ![i, j]
    have l (c : Fin 2 → ℝ) (u : Fin 2 → Pair) (g : Pair) := Slice.rdm_sum (s := Slice.several _ he) (t := univ) hψ.rapid (fun a _ => wt (u a)) (wt g) c
    --> l : ∀ (c : Fin 2 → ℝ) (u : Fin 2 → Pair) (g : Pair), (Slice.several ![i, j] he).rdm ψ (fun y => ∑ a, c a * TS.f (u a) y) (TS.f g) = ∑ a, c a * (Slice.several ![i, j] he).rdm ψ (TS.f (u a)) (TS.f g)
    refine ⟨mkBF (fun f g => (Slice.several _ he).rdm ψ f.f g.f) (fun f g => Slice.rdm_comm hψ.rapid (wt f) (wt g)) (fun f g k => ?_) (fun t f k => ?_),
      fun f g => Slice.pair_rdm he ..⟩
    --> f g k : Pair
    --> ⊢ (Slice.several ![i, j] he).rdm ψ (TS.f (f + g)) (TS.f k) = (Slice.several ![i, j] he).rdm ψ (TS.f f) (TS.f k) + (Slice.several ![i, j] he).rdm ψ (TS.f g) (TS.f k)
    · have := l ![1, 1] ![f, g] k; simp [Fin.sum_univ_two, -Slice.pair_rdm] at this; /-> this : (Slice.several ![i, j] he).rdm ψ (fun y => TS.f f y + TS.f g y) (TS.f k) = (Slice.several ![i, j] he).rdm ψ (TS.f f) (TS.f k) + (Slice.several ![i, j] he).rdm ψ (TS.f g) (TS.f k) -/ exact this
    --> t : ℝ;  f k : Pair
    --> ⊢ (Slice.several ![i, j] he).rdm ψ (TS.f (t • f)) (TS.f k) = t * (Slice.several ![i, j] he).rdm ψ (TS.f f) (TS.f k)
    · have := l ![t, 0] ![f, f] k; simp [Fin.sum_univ_two, -Slice.pair_rdm] at this; /-> this : (Slice.several ![i, j] he).rdm ψ (fun y => t * TS.f f y) (TS.f k) = t * (Slice.several ![i, j] he).rdm ψ (TS.f f) (TS.f k) -/ exact this
  choose! B hB using ex
  --> B : Fin N → Fin N → BF Pair
  --> hB : ∀ (i j : Fin N), j ∈ univ.erase i → ∀ (f g : Pair), ((B i j) f) g = rdm₂ ψ i j (TS.f f) (TS.f g)
  have eB (f g) : (∑ i, ∑ j ∈ univ.erase i, B i j) f g = ∑ i, ∑ j ∈ univ.erase i, rdm₂ ψ i j f.f g.f := by
    simp only [LinearMap.sum_apply]; /-> ⊢ ∑ x, ∑ d ∈ univ.erase x, ((B x d) f) g = ∑ i, ∑ j ∈ univ.erase i, rdm₂ ψ i j (TS.f f) (TS.f g) -/ exact sum_congr rfl fun i _ => sum_congr rfl fun j h => hB i j h f g
  refine ⟨∑ i, ∑ j ∈ univ.erase i, B i j, ∑ i, (AL1 * ((∫ x, gradSqOf i ψ x) / 2) + (∫ x, mV (x i) * ψ x ^ 2) + KAP),
    ∑ i, ∑ j ∈ univ.erase i, ∫ x, wS ‖x i - x j‖ * ψ x ^ 2, ⟨?_, ?_, fun f g f' g' => ?_, fun Λ hΛ h => ?_, fun Λ hΛ h => ?_⟩, ?_⟩
  --> ⊢ (ip (Fock.embed up ψ)) (Fock.embed up ψ) = 1
  · simpa only [ip_eq, Fock.inner_embed hP hψ.rapid hψ.rapid, sq] using one
  --> ⊢ Nt (Fock.embed up ψ) = ↑N • Fock.embed up ψ
  · simp [Nt, Ns_embed hu hψ, spinCount, hu, ← add_smul]
  --> f g f' g' : Orb
  --> ⊢ ((∑ i, ∑ j ∈ univ.erase i, B i j) ((tens f) g)) ((tens f') g') = g2 1 (Fock.embed up ψ) f g f' g'
  · rw [eB, sum_erase_pairs, sum_pairs_by_spin up fun i j => rdm₂ ψ i j _ _]
    --> ⊢ ∑ s ∈ range 2, ∑ t ∈ range 2, ∑ i with spin up i = s, ∑ j with spin up j = t ∧ j ≠ i, rdm₂ ψ i j (TS.f ((tens f) g)) (TS.f ((tens f') g')) = g2 1 (Fock.embed up ψ) f g f' g'
    simp only [g2, one_ap, ip_eq, an_eq, Fock.inner_destroy₂ _ _ hP hψ.rapid f.trial.rapid g.trial.rapid f'.trial.rapid g'.trial.rapid,
      spinRdm₂, funext (tens_f f g), funext (tens_f f' g')]
  --> Λ : (TS Space → TS Space → ℝ) → ℝ;  hΛ : IsLin Λ
  --> h : ∀ (u : TS Space), (Λ fun f g => (ov f) u * (ov g) u) ≤ R1 u
  --> ⊢ (Λ fun f g => ((g1 1 (Fock.embed up ψ)) f) g) ≤ ∑ i, ((AL1 * ((∫ (x : Config N), gradSqOf i ψ x) / 2) + ∫ (x : Config N), mV (x i) * ψ x ^ 2) + KAP)
  · have (f g : Orb) : g1 1 (Fock.embed up ψ) f g = ∑ i, rdm₁ ψ i f.f g.f := by
      rw [sum_by_spin up]; /-> ⊢ ((g1 1 (Fock.embed up ψ)) f) g = ∑ s ∈ range 2, ∑ i with spin up i = s, rdm₁ ψ i (TS.f f) (TS.f g) -/ simp only [g1_eq, one_ap, ip_eq, an_eq, Fock.inner_destroy₁ _ hP hψ.rapid f.trial.rapid g.trial.rapid, spinRdm₁]
    simp only [this]; rw [hΛ.map_sum]; refine sum_le_sum fun i _ => ?_
    --> i : Fin N;  x✝ : i ∈ univ  ⊢ (Λ fun f g => rdm₁ ψ i f.f g.f) ≤ … + KAP
    have := (hΛ.lifts (Slice.one i) hψ).le (((((lifts_gradSq hψ i (Weight.const 1)).div_const 2).const_mul AL1).add
      (Slice.lifts_mean _ hψ.rapid wm)).add ((Slice.lifts_sq _ hψ.rapid).const_mul KAP)) fun x => by
        --> x : Config N
        --> ⊢ (Λ fun f g => (∫ (y : Space), f.f y * (fun y => ψ ((Slice.one i).put x y)) y) * ∫ (y : Space), g.f y * (fun y => ψ ((Slice.one i).put x y)) y) ≤ (AL1 * ((∫ (y : Space), 1 * gradSq (fun y => ψ ((Slice.one i).put x y)) y) / 2) + ∫ (y : Space), mV y * (fun y => ψ ((Slice.one i).put x y)) y ^ 2) + KAP * ∫ (y : Space), (fun y => ψ ((Slice.one i).put x y)) y ^ 2
        simpa only [R1, hf_eq, kin_self, pot_eq _ _ wm, ov_eq, f_mk, one_mul, sq] using h (.mk _ ((Slice.one i).test hψ x).trial)
    --> this : (Λ fun f g => (Slice.one i).rdm ψ f.f g.f) ≤ (AL1 * ((∫ (x : Config N), 1 * gradSqOf i ψ x) / 2) + ∫ (x : Config N), mV ((Slice.one i).get x) * ψ x ^ 2) + KAP * ∫ (x : Config N), ψ x ^ 2
    simpa [one] using this
  --> Λ : (TS (Config 2) → TS (Config 2) → ℝ) → ℝ;  hΛ : IsLin Λ
  --> h : ∀ (u : TS (Config 2)), (Λ fun f g => (ov f) u * (ov g) u) ≤ R2 u
  --> ⊢ (Λ fun f g => ((∑ i, ∑ j ∈ univ.erase i, B i j) f) g) ≤ ∑ i, ∑ j ∈ univ.erase i, ∫ (x : Config N), wS ‖x i - x j‖ * ψ x ^ 2
  · simp only [eB]; rw [hΛ.map_sum]; refine sum_le_sum fun i _ => ?_
    --> i : Fin N;  x✝ : i ∈ univ  ⊢ (Λ fun f g => ∑ j ∈ univ.erase i, rdm₂ ψ i j f.f g.f) ≤ …
    rw [hΛ.map_sum]; refine sum_le_sum fun j hj => ?_
    --> j : Fin N;  hj : j ∈ univ.erase i
    --> ⊢ (Λ fun f g => rdm₂ ψ i j f.f g.f) ≤ ∫ (x : Config N), wS ‖x i - x j‖ * ψ x ^ 2
    have he := Slice.injective_pair (ne_of_mem_erase hj).symm
    --> he : Function.Injective ![i, j]
    have := (hΛ.lifts (Slice.several _ he) hψ).le (Slice.lifts_mean _ hψ.rapid (wS_weight 0 1)) fun x => by
      --> x : Config N
      --> ⊢ (Λ fun f g => (∫ (y : Config (Nat.succ 0).succ), f.f y * (fun y => ψ ((Slice.several ![i, j] he).put x y)) y) * ∫ (y : Config (Nat.succ 0).succ), g.f y * (fun y => ψ ((Slice.several ![i, j] he).put x y)) y) ≤ ∫ (y : Config (Nat.succ 0).succ), wS ‖y 0 - y 1‖ * (fun y => ψ ((Slice.several ![i, j] he).put x y)) y ^ 2
      simpa only [R2, pot_eq _ _ (wS_weight 0 1), ov_eq, f_mk, sq] using h (.mk _ ((Slice.several _ he).test hψ x).trial)
    --> this : (Λ fun f g => (Slice.several ![i, j] he).rdm ψ f.f g.f) ≤ ∫ (x : Config N), wS ‖(Slice.several ![i, j] he).get x 0 - (Slice.several ![i, j] he).get x 1‖ * ψ x ^ 2
    simp only [Slice.pair_rdm] at this; /-> this : (Λ fun f g => rdm₂ ψ i j f.f g.f) ≤ … -/ exact this
  --> ⊢ Econst ↑N + ∑ i, ((AL1 * ((∫ (x : Config N), gradSqOf i ψ x) / 2) + ∫ (x : Config N), mV (x i) * ψ x ^ 2) + KAP) + (∑ i, ∑ j ∈ univ.erase i, ∫ (x : Config N), wS ‖x i - x j‖ * ψ x ^ 2) / 2 ≤ (molecule N up nuclei).energy ψ
  have iw (i j : Fin N) : Integrable fun x => wS ‖x i - x j‖ * ψ x ^ 2 := by simpa [sq] using wint (wS_weight i j) (.mk ψ hψ.trial) (.mk ψ hψ.trial)
  have im (i : Fin N) : Integrable fun x => mV (x i) * ψ x ^ 2 := by fun_prop
  have ih (i : Fin N) (A) : Integrable fun x => cst A / 8 * (1 / ‖x i - NP A‖ ^ 2 * ψ x ^ 2) := by fun_prop
  have cp : ∑ i : Fin N, ∑ _ ∈ Iio i, EPS0 = EPS0 * (N * (N - 1) / 2) := by
    have := sum_erase_pairs (N := N) fun _ _ => EPS0
    --> this : ∑ i, ∑ j ∈ univ.erase i, EPS0 = ∑ i, ∑ j < i, (EPS0 + EPS0)
    simp only [sum_add_distrib, sum_erase_eq_sub (mem_univ _)] at this
    --> this : ∑ x, (∑ j, EPS0 - EPS0) = ∑ x, ∑ j < x, EPS0 + ∑ x, ∑ j < x, EPS0
    conv_lhs at this => simp
    --> this : ↑N * (↑N * EPS0) - ↑N * EPS0 = ∑ x, ∑ j < x, EPS0 + ∑ x, ∑ j < x, EPS0
    linarith
  --> cp : ∑ i, ∑ x < i, EPS0 = EPS0 * (↑N * (↑N - 1) / 2)
  have pt : ∫ x, ((Econst N + N * KAP) * ψ x ^ 2 + ∑ i, mV (x i) * ψ x ^ 2 + ∑ i, ∑ j ∈ Iio i, wS ‖x i - x j‖ * ψ x ^ 2) ≤
      ∫ x, ((molecule N up nuclei).potential x * ψ x ^ 2 + ∑ i, ∑ A ∈ range 3, cst A / 8 * (1 / ‖x i - NP A‖ ^ 2 * ψ x ^ 2)) := by
    refine integral_mono_ae (.add (by fun_prop) (integrable_finsetSum _ fun i _ => integrable_finsetSum _ fun j _ => iw i j)) (by fun_prop) ?_
    --> ⊢ (fun x => …) ≤ᵐ[volume] fun x => …
    filter_upwards [ae_all_iff.2 fun i : Fin N => ae_particle (ae_all_iff.2 fun A => volume.ae_ne (NP A)) i] with x hx
    --> x : Config N;  hx : ∀ (i : Fin N) (i_1 : ℕ), x i ≠ NP i_1
    --> ⊢ (Econst ↑N + ↑N * KAP) * ψ x ^ 2 + ∑ i, mV (x i) * ψ x ^ 2 + ∑ i, ∑ j < i, wS ‖x i - x j‖ * ψ x ^ 2 ≤ (molecule N up nuclei).potential x * ψ x ^ 2 + ∑ i, ∑ A ∈ range 3, cst A / 8 * (1 / ‖x i - NP A‖ ^ 2 * ψ x ^ 2)
    simp only [← mul_assoc (cst _ / 8), ← sum_mul, ← add_mul]; refine mul_le_mul_of_nonneg_right ?_ (sq_nonneg _)
    --> ⊢ Econst ↑N + ↑N * KAP + ∑ i, mV (x i) + ∑ i, ∑ i_1 < i, wS ‖x i - x i_1‖ ≤ (molecule N up nuclei).potential x + ∑ i, ∑ i_1 ∈ range 3, cst i_1 / 8 * (1 / ‖x i - NP i_1‖ ^ 2)
    have o := mul_le_mul_of_nonneg_left (onsager_clouds x (w := fun _ => WW) (fun _ => F.1.2.2.2.2.1) (range 3 ×ˢ range 2) (fun a => ZN a.1 * refq a.2)
      (fun a => NP a.1) (v := fun a => refv a.2) fun a ha => F.1.2.2.2.2.2.2.2.2 _ (mem_range.1 (mem_product.1 ha).2)) F.1.2.2.2.1.le
    --> o : ETA * (∑ i, (∑ a ∈ range 3 ×ˢ range 2, ZN a.1 * refq a.2 * softCoulomb (1 / √(WW + refv a.2)) ‖x i - NP a.1‖ - 1 / √(2 * Real.pi * WW)) - (∑ a ∈ range 3 ×ˢ range 2, ∑ b ∈ range 3 ×ˢ range 2, ZN a.1 * refq a.2 * softCoulomb (1 / √(refv a.2 + refv b.2)) ‖NP a.1 - NP b.1‖ * (ZN b.1 * refq b.2)) / 2) ≤ ETA * ∑ i, ∑ j < i, softCoulomb (1 / √(WW + WW)) ‖x i - x j‖
    have sf (μ A B) : softCoulomb μ ‖NP A - NP B‖ = soft μ A B := by rw [softCoulomb_eq_boys, NP_dist]; /-> ⊢ 2 * μ / √Real.pi * boys 0 (μ ^ 2 * sq3 (Numerics.NX A - Numerics.NX B) (NY A - NY B) 0) = soft μ A B -/ rfl
    have b := sum_nonneg (s := univ) fun i _ => sum_nonneg fun A hA => boundA F (mem_range.1 hA) (norm_sub_pos_iff.2 (hx i A))
    --> b : 0 ≤ ∑ i, ∑ i_1 ∈ range 3, (cst i_1 / 8 / ‖x i - NP i_1‖ ^ 2 + -ZN i_1 / ‖x i - NP i_1‖ + ZN i_1 * gs i_1 ‖x i - NP i_1‖ + ∑ m ∈ range 2, ETA * (ZN i_1 * refq m) * softCoulomb (1 / √(WW + refv m)) ‖x i - NP i_1‖)
    simp only [mul_assoc ETA, neg_div, sum_add_distrib, sum_neg_distrib, ← mul_sum _ _ ETA] at b
    --> b : 0 ≤ ∑ x_1, ∑ x_2 ∈ range 3, cst x_2 / 8 / ‖x x_1 - NP x_2‖ ^ 2 + -∑ x_1, ∑ x_2 ∈ range 3, ZN x_2 / ‖x x_1 - NP x_2‖ + ∑ x_1, ∑ x_2 ∈ range 3, ZN x_2 * gs x_2 ‖x x_1 - NP x_2‖ + ETA * ∑ i, ∑ i_1 ∈ range 3, ∑ i_2 ∈ range 2, ZN i_1 * refq i_2 * softCoulomb (1 / √(WW + refv i_2)) ‖x i - NP i_1‖
    simp only [sum_product, sf, sum_sub_distrib, sum_const, card_univ, Fintype.card_fin, nsmul_eq_mul] at o
    --> o : ETA * (∑ x_1, ∑ x_2 ∈ range 3, ∑ x_3 ∈ range 2, ZN x_2 * refq x_3 * softCoulomb (1 / √(WW + refv x_3)) ‖x x_1 - NP x_2‖ - ↑N * (1 / √(2 * Real.pi * WW)) - (∑ x ∈ range 3, ∑ x_1 ∈ range 2, ∑ x_2 ∈ range 3, ∑ x_3 ∈ range 2, ZN x * refq x_1 * soft (1 / √(refv x_1 + refv x_3)) x x_2 * (ZN x_2 * refq x_3)) / 2) ≤ …
    simp only [molecule, coulomb, nuc_sum, nuc_rep, mV_eq, wS, sum_add_distrib, sum_sub_distrib, cp, ← mul_sum _ _ ETA, mul_one_div]
    --> ⊢ Econst ↑N + ↑N * KAP + (∑ x, K1 - ∑ x, RC - ∑ x_1, ∑ A ∈ range 3, ZN A * gs A ‖x x_1 - NP A‖) + (∑ x_1, ∑ x_2 < x_1, 1 / ‖x x_1 - x x_2‖ - ETA * ∑ i, ∑ i_1 < i, softCoulomb (1 / √(WW + WW)) ‖x i - x i_1‖ + EPS0 * (↑N * (↑N - 1) / 2)) ≤ ∑ x_1, ∑ j < x_1, 1 / ‖x x_1 - x j‖ - ∑ x_1, ∑ A ∈ range 3, ZN A / ‖x x_1 - NP A‖ + ENUC + ∑ x_1, ∑ x_2 ∈ range 3, cst x_2 / 8 / ‖x x_1 - NP x_2‖ ^ 2
    simp only [sum_const, card_univ, Fintype.card_fin, nsmul_eq_mul, Econst, EREF]
    --> ⊢ ENUC - (ETA * ∑ A ∈ range 3, ∑ m ∈ range 2, ∑ B ∈ range 3, ∑ k ∈ range 2, ZN A * refq m * soft (1 / √(refv m + refv k)) A B * (ZN B * refq k)) / 2 - ↑N * (ETA / √(2 * Real.pi * WW) + K1 - RC + KAP) - EPS0 * (↑N * (↑N - 1) / 2) + ↑N * KAP + (↑N * K1 - ↑N * RC - …) + … ≤ …
    linear_combination o + b
  rw [integral_add (by fun_prop) (integrable_finsetSum _ fun i _ => integrable_finsetSum _ fun j _ => iw i j),
    integral_add (by fun_prop) (by fun_prop), integral_add (by fun_prop) (by fun_prop),
    integral_finsetSum _ fun i _ => im i, integral_finsetSum _ fun i _ => integrable_finsetSum _ fun j _ => iw i j,
    integral_finsetSum _ fun i _ => integrable_finsetSum _ fun A _ => ih i A] at pt
  --> pt : ((∫ (a : Config N), (Econst ↑N + ↑N * KAP) * ψ a ^ 2) + ∑ i, ∫ (a : Config N), mV (a i) * ψ a ^ 2) + ∑ i, ∫ (a : Config N), ∑ i_1 < i, wS ‖a i - a i_1‖ * ψ a ^ 2 ≤ (∫ (a : Fin N → Space), (molecule N up nuclei).potential a * ψ a ^ 2) + ∑ i, ∫ (a : Config N), ∑ i_1 ∈ range 3, cst i_1 / 8 * (1 / ‖a i - NP i_1‖ ^ 2 * ψ a ^ 2)
  simp only [fun i => integral_finsetSum (Iio i) fun j _ => iw i j, fun i => integral_finsetSum (range 3) fun A _ => ih i A, integral_const_mul, one] at pt
  --> pt : ((Econst ↑N + ↑N * KAP) * 1 + …) + ∑ x, ∑ i < x, ∫ (a : Config N), wS ‖a x - a i‖ * ψ a ^ 2 ≤ … + ∑ x, ∑ x_1 ∈ range 3, cst x_1 / 8 * ∫ (a : Config N), 1 / ‖a x - NP x_1‖ ^ 2 * ψ a ^ 2
  have hd := sum_le_sum (s := univ) fun i _ => sle (n := 3) fun A hA => mul_le_mul_of_nonneg_left (hardy_nucleus hψ i (NP A)) (show 0 ≤ cst A / 8 by linarith [F.1.1 A hA])
  --> hd : ∑ i, ∑ i_1 ∈ range 3, cst i_1 / 8 * ∫ (x : Config N), 1 / ‖x i - NP i_1‖ ^ 2 * ψ x ^ 2 ≤ ∑ i, ∑ i_1 ∈ range 3, cst i_1 / 8 * (4 * ∫ (x : Config N), gradSqOf i ψ x)
  rw [energy_eq (Weight.molecule ..) hψ.trial, sum_erase_pairs]
  --> ⊢ … + (∑ i, ∑ j < i, ((∫ (x : Config N), wS ‖x i - x j‖ * ψ x ^ 2) + ∫ (x : Config N), wS ‖x j - x i‖ * ψ x ^ 2)) / 2 ≤ ∑ i, (∫ (x : Config N), gradSqOf i ψ x) / (2 * (molecule N up nuclei).mass i) + ∫ (x : Fin N → Space), (molecule N up nuclei).potential x * ψ x ^ 2
  have sy (i j : Fin N) : (∫ x, wS ‖x i - x j‖ * ψ x ^ 2) + ∫ x, wS ‖x j - x i‖ * ψ x ^ 2 = 2 * ∫ x, wS ‖x i - x j‖ * ψ x ^ 2 := by
    simp only [fun x : Config N => norm_sub_rev (x j) (x i)]; /-> ⊢ … + … = 2 * ∫ (x : Config N), wS ‖x i - x j‖ * ψ x ^ 2 -/ ring
  simp only [sy]
  --> ⊢ … + (∑ x, ∑ x_1 < x, 2 * ∫ (x_2 : Config N), wS ‖x_2 x - x_2 x_1‖ * ψ x_2 ^ 2) / 2 ≤ …
  simp only [sum_add_distrib, ← mul_sum, ← sum_mul, ← sum_div, sum_const, card_univ, Fintype.card_fin, nsmul_eq_mul, AL1,
    show ∀ i, (molecule N up nuclei).mass i = 1 from fun _ => rfl] at hd ⊢
  --> hd : … ≤ (∑ i ∈ range 3, cst i) / 8 * (4 * ∑ i, ∫ (x : Config N), gradSqOf i ψ x)
  --> ⊢ Econst ↑N + (((1 - ∑ A ∈ range 3, cst A) * ((∑ i, ∫ (x : Config N), gradSqOf i ψ x) / 2) + ∑ x, ∫ (x_1 : Config N), mV (x_1 x) * ψ x_1 ^ 2) + ↑N * KAP) + (2 * ∑ i, ∑ i_1 < i, ∫ (x : Config N), wS ‖x i - x i_1‖ * ψ x ^ 2) / 2 ≤ (∑ i, ∫ (x : Config N), gradSqOf i ψ x) / (2 * 1) + …
  linarith
end HN
end
end

-- Module ERIl
def ERIl.Facts : Prop :=
  ((Numerics.«l_ne» ≤ Numerics.«l_n») ∧ ((Numerics.«l_nC» ≤ Numerics.«l_nB») ∧ ((∀ «p» : ℕ, «p» < Numerics.«l_n» → ((0 : ℝ) < (Numerics.«l_a» «p»))) ∧ (∀ «i» : ℕ, «i» < Numerics.«l_nB» → ((0 : ℝ) < (Numerics.«l_W» «i» «i»)))))) ∧
  (∀ «b» : ℕ, «b» < Numerics.«l_nB» → (∀ «p» … (the rest restates the numerics in Lean)
section
noncomputable section
namespace HN
open QM Finset Numerics
def l_ch (p : ℕ) : Orb := prim (l_s p) (l_a p) (l_X p) (l_Y p) 0
def l_ph (b : ℕ) : Orb := comb l_n (l_U b) l_ch
variable (K : KOK 6) (F : ERIl.Facts) {p q i j m b c d e : ℕ}
include F
theorem l_ok (hp : p < l_n) : OK (l_s p) (l_a p) 0 := ⟨F.1.2.2.1 p hp, by unfold l_s rpar; /-> ⊢ (if p < l_ne then 0 else 1) = 0 ∨ (if p < l_ne then 0 else 1) = 1 ∧ 0 = 0 -/ split_ifs <;> simp⟩
theorem l_cpar (hp : p < l_n) : Par (l_s p) (l_ch p) := by rw [Par, l_ch, prim_rf (l_ok F hp).1, neg_zero]
theorem l_opar (hb : b < l_nB) : Par (l_op b) (l_ph b) := by
  simp only [Par, l_ph, comb, map_sum, map_smul, smul_sum]
  --> ⊢ ∑ x ∈ range l_n, l_U b x • rf (l_ch x) = ∑ x ∈ range l_n, (-1) ^ l_op b • l_U b x • l_ch x
  refine sc fun p hp => ?_
  --> p : ℕ;  hp : p < l_n  ⊢ l_U b p • rf (l_ch p) = (-1) ^ l_op b • l_U b p • l_ch p
  rcases F.2.1 b hb p hp with h | h
  --> h : rpar l_ne p = l_op b
  · rw [l_cpar F hp, ← h, smul_comm]; /-> ⊢ (-1) ^ l_s p • l_U b p • l_ch p = (-1) ^ rpar l_ne p • l_U b p • l_ch p -/ rfl
  --> h : l_U b p = 0
  · simp [h]
theorem l_phf (b) : (l_ph b).f = combine l_n (fun p => (l_ch p).f) l_U b := by ext; /-> x✝ : Space  ⊢ TS.f (l_ph b) x✝ = combine l_n (fun p => TS.f (l_ch p)) l_U b x✝ -/ simp [l_ph, comb, combine]
theorem l_orbs : Orbitals l_nB fun b => (l_ph b).f := by
  simp only [l_phf F]
  --> ⊢ Orbitals l_nB fun b => combine l_n (fun p => TS.f (l_ch p)) l_U b
  exact orbitals_of_gramSchmidt (fun p _ => TS.trial _) l_S l_C l_W
    (fun p hp q hq => (ov_eq _ _).symm.trans (prim_ov (l_ok F hp) (l_ok F hq)))
    (fun j _ i _ => by rw [l_W]; rfl) (fun i p => by rw [l_U]) F.1.2.2.2
theorem l_sum (hb : b < l_nB) (g : ℕ → ℝ) {L : Orb →ₗ[ℝ] ℝ} (h : ∀ p < l_n, l_s p = l_op b → g p = L (l_ch p)) :
    ∑ k ∈ range (rlen l_n l_ne (l_op b)), l_U b (roff l_ne (l_op b) + k) * g (roff l_ne (l_op b) + k) = L (l_ph b) := by
  rw [sum_rng F.1.1 (F.2.1 b hb), l_ph, comb_r]
  --> ⊢ ∑ p ∈ range l_n, l_U b p * g p = ∑ i ∈ range l_n, l_U b i * L (l_ch i)
  refine sc fun p hp => ?_
  --> p : ℕ;  hp : p < l_n  ⊢ l_U b p * g p = l_U b p * L (l_ch p)
  rcases F.2.1 b hb p hp with e | e
  --> e : rpar l_ne p = l_op b
  · rw [h p hp e]
  --> e : l_U b p = 0
  · simp [e]
include K
theorem l_pair (hp : p < l_n) (hq : q < l_n) (f g) :
    er 6 (l_ch (l_pp (l_ix p q))) (l_ch (l_pq (l_ix p q))) f g = er 6 f g (l_ch p) (l_ch q) := by
  rcases (F.2.2.1 p hp q hq).2 with h | h <;> rw [h.1, h.2, er_sw K]; /-> h : l_pp (l_ix p q) = q ∧ l_pq (l_ix p q) = p  ⊢ (er 6 f g (l_ch q)) (l_ch p) = (er 6 f g (l_ch p)) (l_ch q) -/ exact er_34 K ..
omit K in
theorem l_pairs (hp : p < l_n) (hq : q < l_n) : l_s (l_pp (l_ix p q)) + l_s (l_pq (l_ix p q)) = l_s p + l_s q := by
  rcases (F.2.2.1 p hp q hq).2 with h | h <;> rw [h.1, h.2]; /-> h : l_pp (l_ix p q) = q ∧ l_pq (l_ix p q) = p  ⊢ l_s q + l_s p = l_s p + l_s q -/ ring
theorem l_raw_eq (hi : i < l_NP) (hj : j < l_NP) (h : (l_s (l_pp i) + l_s (l_pq i) + (l_s (l_pp j) + l_s (l_pq j))) % 2 = 0) :
    l_raw i j = er 6 (l_ch (l_pp i)) (l_ch (l_pq i)) (l_ch (l_pp j)) (l_ch (l_pq j)) := by
  obtain ⟨a1, a2, a3, a4, a5, -⟩ := F.2.2.2.1 i hi
  --> a1 : l_pp i < l_n;  a2 : l_pq i < l_n;  a3 : l_dd (l_dc i) 0 = l_cl (l_pp i)
  --> a4 : l_dd (l_dc i) 1 = l_cl (l_pq i);  a5 : l_dd (l_dc i) 2 = l_s (l_pp i) + l_s (l_pq i)
  obtain ⟨b1, b2, b3, b4, b5, -⟩ := F.2.2.2.1 j hj
  --> b1 : l_pp j < l_n;  b2 : l_pq j < l_n;  b3 : l_dd (l_dc j) 0 = l_cl (l_pp j)
  --> b4 : l_dd (l_dc j) 1 = l_cl (l_pq j);  b5 : l_dd (l_dc j) 2 = l_s (l_pp j) + l_s (l_pq j)
  have z (a b : ℝ) : mid a 0 b 0 = 0 := by simp [mid]
  simp only [l_ch, er_prim K (l_ok F a1) (l_ok F a2) (l_ok F b1) (l_ok F b2), z, l_raw, l_co, l_dp, a3, a4, a5, b3, b4, b5, h, if_true]; rfl
theorem l_tab_eq (hi : i < l_NP) (hp : p < l_n) (hq : q < l_n) (h : (l_s (l_pp i) + l_s (l_pq i) + l_s p + l_s q) % 2 = 0) :
    l_tab (if i < l_NE then max i (l_ix p q) else min i (l_ix p q) - l_NE) (if i < l_NE then min i (l_ix p q) else max i (l_ix p q) - l_NE + 1) =
      er 6 (l_ch (l_pp i)) (l_ch (l_pq i)) (l_ch p) (l_ch q) := by
  have hj := (F.2.2.1 p hp q hq).1
  --> hj : l_ix p q < l_NP
  have s := l_pairs F hp hq
  --> s : l_s (l_pp (l_ix p q)) + l_s (l_pq (l_ix p q)) = l_s p + l_s q
  have r1 := (l_raw_eq K F hi hj (by omega)).trans ((er_sw K ..).trans (l_pair K F hp hq ..))
  --> r1 : l_raw i (l_ix p q) = (er 6 (l_ch (l_pp i)) (l_ch (l_pq i)) (l_ch p)) (l_ch q)
  have r2 := (l_raw_eq K F hj hi (by omega)).trans (l_pair K F hp hq ..)
  --> r2 : l_raw (l_ix p q) i = (er 6 (l_ch (l_pp i)) (l_ch (l_pq i)) (l_ch p)) (l_ch q)
  have a := (F.2.2.2.1 i hi).2.2.2.2.2; have b := (F.2.2.2.1 _ hj).2.2.2.2.2
  --> a : (l_s (l_pp i) + l_s (l_pq i)) % 2 = rpar l_NE i
  --> b : (l_s (l_pp (l_ix p q)) + l_s (l_pq (l_ix p q))) % 2 = rpar l_NE (l_ix p q)
  generalize l_ix p q = j at *
  --> j : ℕ;  hj : j < l_NP;  s : l_s (l_pp j) + l_s (l_pq j) = l_s p + l_s q
  --> r1 : l_raw i j = (er 6 (l_ch (l_pp i)) (l_ch (l_pq i)) (l_ch p)) (l_ch q)
  --> r2 : l_raw j i = (er 6 (l_ch (l_pp i)) (l_ch (l_pq i)) (l_ch p)) (l_ch q)
  --> b : (l_s (l_pp j) + l_s (l_pq j)) % 2 = rpar l_NE j
  --> ⊢ l_tab (if i < l_NE then max i j else min i j - l_NE) (if i < l_NE then min i j else max i j - l_NE + 1) = …
  have : i < l_NE ↔ j < l_NE := by unfold rpar at a b; /-> a : (l_s (l_pp i) + l_s (l_pq i)) % 2 = if i < l_NE then 0 else 1;  b : (l_s (l_pp j) + l_s (l_pq j)) % 2 = if j < l_NE then 0 else 1 -/ split_ifs at a b <;> omega
  rw [l_tab]
  --> ⊢ (if … ≤ if i < l_NE then max i j else min i j - l_NE then l_raw (if i < l_NE then max i j else min i j - l_NE) (if i < l_NE then min i j else max i j - l_NE + 1) else if (l_NE + if i < l_NE then min i j else max i j - l_NE + 1) - 1 < l_NP then l_raw (l_NE + if i < l_NE then max i j else min i j - l_NE) ((l_NE + if i < l_NE then min i j else max i j - l_NE + 1) - 1) else 0) = …
  by_cases e : i < l_NE <;> simp only [e, if_true, if_false]
  --> e : i < l_NE
  --> ⊢ (if min i j ≤ max i j then l_raw (max i j) (min i j) else if l_NE + min i j - 1 < l_NP then l_raw (l_NE + max i j) (l_NE + min i j - 1) else 0) = …
  · rw [if_pos (by omega)]; /-> ⊢ l_raw (max i j) (min i j) = (er 6 (l_ch (l_pp i)) (l_ch (l_pq i)) (l_ch p)) (l_ch q) -/ rcases le_total i j with l | l <;> simp [l, r1, r2]
  --> e : ¬i < l_NE
  --> ⊢ (if max i j - l_NE + 1 ≤ min i j - l_NE then l_raw (min i j - l_NE) (max i j - l_NE + 1) else if l_NE + (max i j - l_NE + 1) - 1 < l_NP then l_raw (l_NE + (min i j - l_NE)) (l_NE + (max i j - l_NE + 1) - 1) else 0) = …
  · rw [if_neg (by omega), if_pos (by omega), show l_NE + (min i j - l_NE) = min i j by omega, show l_NE + (max i j - l_NE + 1) - 1 = max i j by omega]
    --> ⊢ l_raw (min i j) (max i j) = (er 6 (l_ch (l_pp i)) (l_ch (l_pq i)) (l_ch p)) (l_ch q)
    rcases le_total i j with l | l <;> simp [l, r1, r2]
theorem l_T1_eq (hi : i < l_NP) (hm : m < l_n) (hc : c < l_nB) :
    l_T1 i m c = er 6 (l_ch (l_pp i)) (l_ch (l_pq i)) (l_ch m) (l_ph c) := by
  obtain ⟨a1, a2, -⟩ := F.2.2.2.1 i hi
  --> a1 : l_pp i < l_n;  a2 : l_pq i < l_n
  by_cases h : (l_s (l_pp i) + l_s (l_pq i) + l_s m + l_op c) % 2 = 0
  --> h : (l_s (l_pp i) + l_s (l_pq i) + l_s m + l_op c) % 2 = 0
  · exact (if_pos h).trans (l_sum F hc _ fun q hq e => l_tab_eq K F hi hm hq (by omega))
  --> h : ¬(l_s (l_pp i) + l_s (l_pq i) + l_s m + l_op c) % 2 = 0
  · exact (if_neg h).trans (er_zero K (l_cpar F a1) (l_cpar F a2) (l_cpar F hm) (l_opar F hc) h)
theorem l_J_eq (hi : i < l_NP) (hc : c < l_nB) (hd : d < l_nB) (l : c ≤ d) :
    l_J i c d = er 6 (l_ch (l_pp i)) (l_ch (l_pq i)) (l_ph c) (l_ph d) := by
  obtain ⟨a1, a2, -⟩ := F.2.2.2.1 i hi
  --> a1 : l_pp i < l_n;  a2 : l_pq i < l_n
  simp only [l_J, l, true_and]; split_ifs with h
  --> h : (l_s (l_pp i) + l_s (l_pq i) + l_op c + l_op d) % 2 = 0
  --> ⊢ ∑ k ∈ range (rlen l_n l_ne (l_op d)), l_U d (roff l_ne (l_op d) + k) * l_T1 i (roff l_ne (l_op d) + k) c = …
  · exact l_sum F hd (l_T1 i · c) fun q hq _ => (l_T1_eq K F hi hq hc).trans (er_34 K ..)
  --> h : ¬(l_s (l_pp i) + l_s (l_pq i) + l_op c + l_op d) % 2 = 0
  --> ⊢ 0 = (er 6 (l_ch (l_pp i)) (l_ch (l_pq i)) (l_ph c)) (l_ph d)
  · exact er_zero K (l_cpar F a1) (l_cpar F a2) (l_opar F hc) (l_opar F hd) h
theorem l_JJ_eq (hm : m < l_n) (hc : c < l_nB) (hd : d < l_nB) (hb : b < l_nB) (l : c ≤ d) :
    l_JJ m c d b = er 6 (l_ph c) (l_ph d) (l_ch m) (l_ph b) := by
  simp only [l_JJ, l, true_and]; split_ifs with h
  --> h : (l_op c + l_op d + l_s m + l_op b) % 2 = 0
  --> ⊢ ∑ k ∈ range (rlen l_n l_ne (l_op b)), l_U b (roff l_ne (l_op b) + k) * l_J (l_ix m (roff l_ne (l_op b) + k)) c d = …
  · exact l_sum F hb (fun q => l_J (l_ix m q) c d) fun q hq _ => (l_J_eq K F (F.2.2.1 m hm q hq).1 hc hd l).trans (l_pair K F hm hq ..)
  --> h : ¬(l_op c + l_op d + l_s m + l_op b) % 2 = 0  ⊢ 0 = (er 6 (l_ph c) (l_ph d) (l_ch m)) (l_ph b)
  · exact er_zero K (l_opar F hc) (l_opar F hd) (l_cpar F hm) (l_opar F hb) h
theorem l_E4_eq (hc : c < l_nB) (hd : d < l_nB) (hb : b < l_nB) (he : e < l_nB) :
    l_E4 c d b e = er 6 (l_ph c) (l_ph d) (l_ph b) (l_ph e) := by
  simp only [l_E4]; split_ifs with h
  --> h : (l_op c + l_op d + l_op b + l_op e) % 2 = 0
  --> ⊢ ∑ k ∈ range (rlen l_n l_ne (l_op e)), l_U e (roff l_ne (l_op e) + k) * l_JJ (roff l_ne (l_op e) + k) (min c d) (max c d) b = …
  · refine l_sum F he (l_JJ · (min c d) (max c d) b) fun q hq _ => ?_
    --> q : ℕ;  hq : q < l_n;  x✝ : l_s q = l_op e
    --> ⊢ l_JJ q (min c d) (max c d) b = (er 6 (l_ph c) (l_ph d) (l_ph b)) (l_ch q)
    rw [l_JJ_eq K F hq (by omega) (by omega) hb (by omega), er_34 K]
    --> ⊢ (er 6 (l_ph (min c d)) (l_ph (max c d)) (l_ph b)) (l_ch q) = (er 6 (l_ph c) (l_ph d) (l_ph b)) (l_ch q)
    rcases le_total c d with l | l <;> simp only [l, min_eq_left, min_eq_right, max_eq_left, max_eq_right]; /-> l : d ≤ c  ⊢ (er 6 (l_ph d) (l_ph c) (l_ph b)) (l_ch q) = (er 6 (l_ph c) (l_ph d) (l_ph b)) (l_ch q) -/ exact er_12 K ..
  --> h : ¬(l_op c + l_op d + l_op b + l_op e) % 2 = 0  ⊢ 0 = (er 6 (l_ph c) (l_ph d) (l_ph b)) (l_ph e)
  · exact er_zero K (l_opar F hc) (l_opar F hd) (l_opar F hb) (l_opar F he) h
end HN
end
end

-- Module LW
def LW.Facts : Prop :=
  ((Numerics.«nBB» = Numerics.«l_nB») ∧ ((Numerics.«nPe» ≤ Numerics.«nP») ∧ ((∀ «z» : ℕ, «z» < Numerics.«nL» → ((0 : ℝ) < (Numerics.«za» «z»))) ∧ ((∀ «p» : ℕ, «p» < Numerics.«l_n» → ((Numerics.«l_cs» (Numerics.«l_cl» «p»)) = (Numerics.«l_s» «p»))) ∧ (∀ «i» : ℕ, «i» < … (the rest restates the numerics in Lean)
section
noncomputable section
namespace HN
open QM Finset Numerics

def zf (z : ℕ) : Orb := prim 0 (za z) (zX z) (zY z) (zZ z)
def t2 (n : ℕ) (y : M2) (u : ℕ → Orb) : Pair := ∑ p ∈ range n, ∑ q ∈ range n, y p q • tens (u p) (u q)
theorem t2_map (L : Pair →ₗ[ℝ] ℝ) (n y u) : L (t2 n y u) = d2 n y fun p q => L (tens (u p) (u q)) := by
  simp only [t2, map_sum, map_smul]; /-> ⊢ ∑ x ∈ range n, ∑ x_1 ∈ range n, y x x_1 • L ((tens (u x)) (u x_1)) = d2 n y fun p q => L ((tens (u p)) (u q)) -/ rfl
def ef (i j : ℕ) : Pair := t2 l_nB (ybb i j) l_ph + (2 : ℝ) • comb nL (alf · i j) fun z => tens (zf z) (zf z)
theorem ef_map (L : Pair →ₗ[ℝ] ℝ) (i j) : L (ef i j) = (d2 l_nB (ybb i j) fun p q => L (tens (l_ph p) (l_ph q))) +
    2 * ∑ z ∈ range nL, alf z i j * L (tens (zf z) (zf z)) := by rw [ef, map_add, map_smul, t2_map, comb_r]; /-> ⊢ … + 2 • ∑ i_1 ∈ range nL, alf i_1 i j * L ((tens (zf i_1)) (zf i_1)) = (d2 l_nB (ybb i j) fun p q => L ((tens (l_ph p)) (l_ph q))) + … -/ rfl
theorem ef_map' (L : Pair →ₗ[ℝ] ℝ) (i j) : L (ef i j) = (d2 l_n (yp i j) fun p q => L (tens (l_ch p) (l_ch q))) +
    2 * ∑ z ∈ range nL, alf z i j * L (tens (zf z) (zf z)) := by
  rw [ef_map]; congr 1; /-> ⊢ (d2 l_nB (ybb i j) fun p q => L ((tens (l_ph p)) (l_ph q))) = d2 l_n (yp i j) … -/ exact d2_bf (tens.compr₂ L) l_ch (ybb i j) l_U l_U
theorem alf_comm (z i j) : alf z i j = alf z j i := by simp only [alf, add_comm]
theorem ypp_eq (i j p q) : ypp i j p q = ∑ z ∈ range nL, alf z i j * (pj z p * pj z q) := by
  simp only [alf, pj, nL]
  --> ⊢ ypp i j p q = ∑ z ∈ range (nZ * 2), sgn (z % 2) (l_op i + l_op j) * (al0 (z / 2) i j + al0 (z / 2) j i) * (sgn (z % 2) (l_op p) * pj0 (z / 2) p * (sgn (z % 2) (l_op q) * pj0 (z / 2) q))
  rw [sum_range_div_mod nZ 2 fun z e => sgn e (l_op i + l_op j) * (al0 z i j + al0 z j i) * (sgn e (l_op p) * pj0 z p * (sgn e (l_op q) * pj0 z q))]
  --> ⊢ ypp i j p q = ∑ i_1 ∈ range nZ, ∑ j_1 ∈ range 2, sgn j_1 (l_op i + l_op j) * (al0 i_1 i j + al0 i_1 j i) * (sgn j_1 (l_op p) * pj0 i_1 p * (sgn j_1 (l_op q) * pj0 i_1 q))
  have k (t x : ℝ) : (if t = 0 then 0 else t * x) = t * x := by split_ifs with h <;> simp [h]
  simp only [ypp, k]; simp only [apj, sum2, mul_sum]; exact sc fun z _ => by ring
theorem inp_comm (p q) : inp p q = inp q p := by unfold inp; /-> ⊢ (if p < 7 ∨ q < 7 ∨ p < l_nC ∧ q < l_nC then 1 else 0) = if q < 7 ∨ p < 7 ∨ q < l_nC ∧ p < l_nC then 1 else 0 -/ grind
theorem sw_ef (i j) : sw (ef i j) = ef j i := by
  simp only [ef, map_add, map_smul, map_comb, t2, map_sum, sw_tens, alf_comm _ i j]; congr 1
  --> ⊢ ∑ x ∈ range l_nB, ∑ x_1 ∈ range l_nB, ybb i j x x_1 • (tens (l_ph x_1)) (l_ph x) = ∑ p ∈ range l_nB, ∑ q ∈ range l_nB, ybb j i p q • (tens (l_ph p)) (l_ph q)
  rw [sum_comm]; refine sc fun p _ => sc fun q _ => ?_
  --> p : ℕ;  x✝¹ : p < l_nB;  q : ℕ;  x✝ : q < l_nB
  --> ⊢ ybb i j q p • (tens (l_ph p)) (l_ph q) = ybb j i p q • (tens (l_ph p)) (l_ph q)
  simp only [ybb, ypp_eq, alf_comm _ i j, mul_comm (pj _ q), ysy, inp_comm q p, add_comm (ys0 i j q p), add_comm (bet i j q p)]
def bP (e i : ℕ) : Pair := tens (l_ph (pa i)) (l_ph (pb i)) + (-1 : ℝ) ^ e • tens (l_ph (pb i)) (l_ph (pa i))
theorem blk_mul {n ne s t : ℕ} (h : ne ≤ n) {c d : ℕ → ℝ} (a : ∀ p < n, rpar ne p = s ∨ c p = 0) (b : ∀ p < n, rpar ne p = t ∨ d p = 0) :
    (if t = s then ∑ k ∈ range (rlen n ne s), c (roff ne s + k) * d (roff ne s + k) else 0) = ∑ p ∈ range n, c p * d p := by
  split_ifs with e; /-> e : t = s  ⊢ ∑ k ∈ range (rlen n ne s), c (roff ne s + k) * d (roff ne s + k) = ∑ p ∈ range n, c p * d p -/ exact sum_rng h a d
  --> e : ¬t = s  ⊢ 0 = ∑ p ∈ range n, c p * d p
  refine (sum_eq_zero fun p hp => ?_).symm
  --> p : ℕ;  hp : p ∈ range n  ⊢ c p * d p = 0
  rcases a p (mem_range.1 hp) with a | a <;> rcases b p (mem_range.1 hp) with b | b <;> first | omega | simp [a, b]

theorem quad_low {n : ℕ} {A : M2} (h : ∀ i j, A i j = A j i) (x) :
    quad n A x = quad n (fun i j => if j < i then 2 * A i j else if i = j then A i j else 0) x := by
  have : (fun i j => if j < i then 2 * A i j else if i = j then A i j else 0) =
      fun i j => A i j + (if j < i then A i j else 0) - if i < j then A j i else 0 := by
    funext i j; rw [h j i]; /-> i j : ℕ  ⊢ (if j < i then 2 * A i j else if i = j then A i j else 0) = … - if i < j then A i j else 0 -/ split_ifs <;> first | omega | ring
  rw [this, quad_sub, quad_add, quad_transpose (A := fun i j => if j < i then A i j else 0)]; /-> ⊢ quad n A x = quad n A x + quad n (fun i j => if j < i then A i j else 0) x - quad n (fun i j => if j < i then A i j else 0) x -/ ring
variable (K : KOK 6) (FE : ERIl.Facts) (F : LW.Facts) {i j r s z : ℕ}
include K FE F
theorem ZI_eq (hs : s < l_n) (l : r ≤ s) (hz : z < nL) : ZI r s z = er 6 (l_ch r) (zf z) (l_ch s) (zf z) := by
  have o : OK 0 (za z) (zZ z) := ⟨F.1.2.2.1 z hz, .inl rfl⟩
  have hr := l.trans_lt hs
  --> hr : r < l_n
  simp only [l_ch, zf, er_prim K (l_ok FE hr) o (l_ok FE hs) o, ZI, l, if_true, zc, F.2.2.2.1 s hs r (by omega), F.1.2.2.2.1 r hr, F.1.2.2.2.1 s hs]; rfl
theorem R0_eq (hi : i < 7) (hj : j < 7) (hs : s < l_n) (l : r ≤ s) : R0 r s i j = mm 6 (tens (l_ch r) (l_ch s)) (ef i j) := by
  have hr := l.trans_lt hs
  --> hr : r < l_n
  have y := F.2.2.1 i hi j hj
  --> y : ∀ m < l_n, ∀ v < l_n, rpar l_ne v = (l_op i + l_op j + l_s m) % 2 ∨ yp i j m v = 0
  rw [ef_map', R0, if_pos l]; refine congrArg₂ _ ?_ (congrArg _ (sc fun z hz => by rw [ZI_eq K FE F hs l hz, mm_tens]))
  --> ⊢ (if (l_s r + l_s s + l_op i + l_op j) % 2 = 0 ∧ yact i j ≠ 0 then ∑ m ∈ range l_n, Rrow (l_ix r m) s i j m else 0) = d2 l_n (yp i j) fun p q => ((mm 6) ((tens (l_ch r)) (l_ch s))) ((tens (l_ch p)) (l_ch q))
  simp only [mm_tens]; split_ifs with e
  --> e : (l_s r + l_s s + l_op i + l_op j) % 2 = 0 ∧ yact i j ≠ 0
  --> ⊢ … = d2 l_n (yp i j) fun p q => (er 6 (l_ch r) (l_ch p) (l_ch s)) (l_ch q)
  · refine sc fun m hm => (sum_rng FE.1.1 (y m hm) fun v => l_tab (if l_ix r m < l_NE then max (l_ix r m) (l_ix s v) else min (l_ix r m) (l_ix s v) - l_NE)
      (if l_ix r m < l_NE then min (l_ix r m) (l_ix s v) else max (l_ix r m) (l_ix s v) - l_NE + 1)).trans (sc fun v hv => ?_)
    --> m : ℕ;  hm : m < l_n;  v : ℕ;  hv : v < l_n
    --> ⊢ yp i j m v * l_tab (if l_ix r m < l_NE then max (l_ix r m) (l_ix s v) else min (l_ix r m) (l_ix s v) - l_NE) (if l_ix r m < l_NE then min (l_ix r m) (l_ix s v) else max (l_ix r m) (l_ix s v) - l_NE + 1) = yp i j m v * (fun p q => …) m v
    rcases y m hm v hv with h | h; swap; /-> h : yp i j m v = 0 -/ simp [h]
    --> h : rpar l_ne v = (l_op i + l_op j + l_s m) % 2
    rw [l_tab_eq K FE (FE.2.2.1 r hr m hm).1 hs hv (by have := l_pairs FE hr hm; change l_s v = _ at h; omega), l_pair K FE hr hm, er_sw K]
  --> e : ¬((l_s r + l_s s + l_op i + l_op j) % 2 = 0 ∧ yact i j ≠ 0)
  --> ⊢ 0 = d2 l_n (yp i j) fun p q => (er 6 (l_ch r) (l_ch p) (l_ch s)) (l_ch q)
  · refine (sum_eq_zero fun m hm => sum_eq_zero fun v hv => ?_).symm
    --> m : ℕ;  hm : m ∈ range l_n;  v : ℕ;  hv : v ∈ range l_n
    --> ⊢ yp i j m v * (fun p q => (er 6 (l_ch r) (l_ch p) (l_ch s)) (l_ch q)) m v = 0
    rw [mem_range] at hm hv
    --> hm : m < l_n;  hv : v < l_n
    --> ⊢ (fun q => yp i j m q * (fun p q => (er 6 (l_ch r) (l_ch p) (l_ch s)) (l_ch q)) m q) v = 0
    rcases F.2.2.2.2.2.2.2.1 i hi j hj m hm v hv with ac | h; swap; simp [h]
    --> ac : yact i j ≠ 0
    rcases y m hm v hv with h | h; swap; simp [h]
    --> h : rpar l_ne v = (l_op i + l_op j + l_s m) % 2
    exact mul_eq_zero_of_right _ (er_zero K (l_cpar FE hr) (l_cpar FE hm) (l_cpar FE hs) (l_cpar FE hv) (by change l_s v = _ at h; omega)).symm
theorem RBB_eq (hi : i < 7) (hj : j < 7) (p q) : RBB i j p q = mm 6 (tens (l_ph p) (l_ph q)) (ef i j) := by
  refine cl (B := tens.compr₂ ((mm 6).flip (ef i j))) (g := l_ph q) fun r hr => cr fun s hs => ?_
  --> r : ℕ;  hr : r < l_n;  s : ℕ;  hs : s < l_n
  --> ⊢ (if r ≤ s then R0 r s i j else R0 s r j i) = ((tens.compr₂ ((LinearMap.flip (mm 6)) (ef i j))) (l_ch r)) (l_ch s)
  change _ = mm 6 (tens _ _) (ef i j); split_ifs with l
  --> l : r ≤ s  ⊢ R0 r s i j = ((mm 6) ((tens (l_ch r)) (l_ch s))) (ef i j)
  · exact R0_eq K FE F hi hj hs l
  --> l : ¬r ≤ s  ⊢ R0 s r j i = ((mm 6) ((tens (l_ch r)) (l_ch s))) (ef i j)
  · rw [R0_eq K FE F hj hi hr (by omega), ← mm_sw K, sw_tens, sw_ef]
theorem RZ_eq (hi : i < 7) (hj : j < 7) (hz : z < nL) : RZ z i j = mm 6 (tens (zf z) (zf z)) (ef i j) := by
  have o (z) (hz : z < nL) : OK 0 (za z) (zZ z) := ⟨F.1.2.2.1 z hz, .inl rfl⟩
  rw [ef_map', RZ]; simp only [mm_tens]
  --> ⊢ ∑ m ∈ range l_n, RZrow z i j m + 2 * ∑ y ∈ range nL, alf y i j * ZZ z y = (d2 l_n (yp i j) fun p q => (er 6 (zf z) (l_ch p) (zf z)) (l_ch q)) + 2 * ∑ z_1 ∈ range nL, alf z_1 i j * (er 6 (zf z) (zf z_1) (zf z)) (zf z_1)
  refine congrArg₂ _ (sc fun m hm => (sum_rng FE.1.1 (F.2.2.1 i hi j hj m hm) fun v => ZI (min m v) (max m v) z).trans (sc fun v hv => ?_))
    (congrArg _ (sc fun y hy => ?_)) <;> congr 1
  --> m : ℕ;  hm : m < l_n;  v : ℕ;  hv : v < l_n
  --> ⊢ ZI (min m v) (max m v) z = (fun p q => (er 6 (zf z) (l_ch p) (zf z)) (l_ch q)) m v
  · rw [ZI_eq K FE F (by omega) (by omega) hz, er_12 K, er_34 K]
    --> ⊢ (er 6 (zf z) (l_ch (min m v)) (zf z)) (l_ch (max m v)) = …
    rcases le_total m v with l | l <;> simp only [l, min_eq_left, min_eq_right, max_eq_left, max_eq_right]; /-> l : v ≤ m  ⊢ (er 6 (zf z) (l_ch v) (zf z)) (l_ch m) = (er 6 (zf z) (l_ch m) (zf z)) (l_ch v) -/ exact er_sw K ..
  --> y : ℕ;  hy : y < nL  ⊢ ZZ z y = (er 6 (zf z) (zf y) (zf z)) (zf y)
  · simp only [zf, er_prim K (o z hz) (o y hy) (o z hz) (o y hy), ZZ, sub_self, sq2, mul_zero, add_zero, Real.exp_zero, mul_one]
theorem GP_eq (e) (hi : i < nP) (hj : j < nP) : GP e i j = mm 6 (bP e i) (bP e j) + if i = j then GEPS else 0 := by
  obtain ⟨p, q⟩ := F.1.2.2.2.2 i hi; obtain ⟨r, s⟩ := F.1.2.2.2.2 j hj
  --> p : pa i < l_nB;  q : pb i < l_nB;  r : pa j < l_nB;  s : pb j < l_nB
  have x : EX i j = er 6 (l_ph (pa i)) (l_ph (pb j)) (l_ph (pb i)) (l_ph (pa j)) := by
    unfold EX; split_ifs
    --> h✝ : pb i < l_nC
    --> ⊢ l_E4 (pb i) (pa j) (pa i) (pb j) = (er 6 (l_ph (pa i)) (l_ph (pb j)) (l_ph (pb i))) (l_ph (pa j))
    · rw [l_E4_eq K FE q r p s, er_sw K]
    --> h✝¹ : ¬pb i < l_nC;  h✝ : pb j < l_nC
    --> ⊢ l_E4 (pa i) (pb j) (pb i) (pa j) = (er 6 (l_ph (pa i)) (l_ph (pb j)) (l_ph (pb i))) (l_ph (pa j))
    · exact l_E4_eq K FE p s q r
    --> h✝¹ : ¬pb i < l_nC;  h✝ : ¬pb j < l_nC
    --> ⊢ ∑ v ∈ range l_n, l_U (pb j) v * X3 v (pa i) (pa j) (pb i) = …
    rw [er_sw K]; refine cr fun v hv => ?_
    --> v : ℕ;  hv : v < l_n
    --> ⊢ X3 v (pa i) (pa j) (pb i) = (er 6 (l_ph (pb i)) (l_ph (pa j)) (l_ph (pa i))) (l_ch v)
    rw [er_sw K, er_34 K]; refine cr fun m hm => ?_
    --> m : ℕ;  hm : m < l_n  ⊢ X2 v m (pa i) (pa j) = (er 6 (l_ph (pa i)) (l_ch v) (l_ph (pa j))) (l_ch m)
    rw [er_34 K]; refine cr fun k hk => ?_
    --> k : ℕ;  hk : k < l_n  ⊢ l_T1 (l_ix m k) v (pa i) = (er 6 (l_ph (pa i)) (l_ch v) (l_ch m)) (l_ch k)
    rw [l_T1_eq K FE (FE.2.2.1 m hm k hk).1 hv p, l_pair K FE hm hk, er_12 K]
  simp only [GP, DI, x, l_E4_eq K FE p r q s, bP, map_add, map_smul, LinearMap.add_apply, LinearMap.smul_apply, mm_tens, smul_eq_mul]
  rw [er_sw K (l_ph (pb i)), er_sw K (l_ph (pb i))]
  rcases neg_one_pow_eq_or ℝ e with h | h <;> rw [h] <;> ring

theorem pair_bound (F0 : Pot.Facts) {GG : BF Pair} {W2 : ℝ} (l2 : Lifting GG R2 W2) :
    (∑ e ∈ range 2, d2 nP (WP e) fun i j => GG (bP e i) (bP e j)) +
      2 * ∑ I ∈ range (7 * 7), GG (ef (I / 7) (I % 7)) (tens (l_ph (I / 7)) (l_ph (I % 7))) +
      -1 * d2 (7 * 7) (fun I J => GII (I / 7) (I % 7) (J / 7) (J % 7)) (fun I J => GG (tens (l_ph (I / 7)) (l_ph (I % 7))) (tens (l_ph (J / 7)) (l_ph (J % 7)))) ≤ W2 := by
  refine l2 _ (((IsLin.sum 2 fun e => .d2 nP (WP e) (bP e) (bP e)).add (.mul 2 (.sum (7 * 7) fun I => .ev (ef (I / 7) (I % 7)) (tens (l_ph (I / 7)) (l_ph (I % 7)))))).add
    (.mul (-1) (.d2 (7 * 7) (fun I J => GII (I / 7) (I % 7) (J / 7) (J % 7)) (fun I => tens (l_ph (I / 7)) (l_ph (I % 7))) fun I => tens (l_ph (I / 7)) (l_ph (I % 7))))) fun u => ?_
  --> u : TS (Config 2)
  --> ⊢ ((∑ i ∈ range 2, d2 nP (WP i) fun i_1 j => (fun f g => (ov f) u * (ov g) u) (bP i i_1) (bP i j)) + 2 * ∑ i ∈ range (7 * 7), (fun f g => (ov f) u * (ov g) u) (ef (i / 7) (i % 7)) ((tens (l_ph (i / 7))) (l_ph (i % 7))) + -1 * d2 (7 * 7) … fun i j => (fun f g => (ov f) u * (ov g) u) ((tens (l_ph (i / 7))) (l_ph (i % 7))) ((tens (l_ph (j / 7))) (l_ph (j % 7)))) ≤ R2 u
  have dq (n M) (x : ℕ → ℝ) : (d2 n M fun i j => x i * x j) = quad n M x := sc fun _ _ => sc fun _ _ => by ring
  simp only [dq]
  --> ⊢ ((∑ x ∈ range 2, quad nP (WP x) fun i => (ov (bP x i)) u) + 2 * ∑ x ∈ range (7 * 7), (ov (ef (x / 7) (x % 7))) u * (ov ((tens (l_ph (x / 7))) (l_ph (x % 7)))) u + -1 * quad (7 * 7) … fun i => (ov …) u) ≤ R2 u
  let x (I : ℕ) := ov (tens (l_ph (I / 7)) (l_ph (I % 7))) u
  let y (e k : ℕ) := ∑ i ∈ range nP, ov (bP e i) u * WP e i k
  let E := comb (7 * 7) x fun I => ef (I / 7) (I % 7)
  have ge : 0 < GEPS := F.2.2.2.2.2.2.1
  have h1 (e) (he : e < 2) : mm 6 (comb nP (y e) (bP e)) (comb nP (y e) (bP e)) + ∑ i ∈ range nP, GEPS * y e i ^ 2 ≤ quad nP (WP e) fun i => ov (bP e i) u := by
    refine le_of_eq_of_le ?_ (quad_le (F.2.2.2.2.2.1 e he) _)
    --> ⊢ … = quad nP (fun i j => if j < i then 2 * WGW e i j else if i = j then WGW e i j else 0) fun i => (ov (bP e i)) u
    rw [← quad_bf fun _ _ _ _ => rfl, ← quad_diagonal, ← quad_add, ← quad_congr fun i hi j hj => GP_eq K FE F e hi hj, quad_conj]
    --> ⊢ ∑ a ∈ range nP, ∑ b ∈ range nP, ((ov (bP e a)) u * ∑ i ∈ range nP, ∑ j ∈ range nP, WP e a i * GP e i j * WP e b j) * (ov (bP e b)) u = …
    suffices k : ∀ i j, ∑ k ∈ range nP, ∑ l ∈ range nP, WP e i k * GP e k l * WP e j l = WGW e i j by
      --> k : ∀ (i j : ℕ), ∑ k ∈ range nP, ∑ l ∈ range nP, WP e i k * GP e k l * WP e j l = WGW e i j
      simp only [k]; refine quad_low (fun i j => ?_) _
      --> i j : ℕ  ⊢ WGW e i j = WGW e j i
      rw [← k, ← k, sum_comm]; refine sc fun a ha => sc fun b hb => ?_
      --> a : ℕ;  ha : a < nP;  b : ℕ;  hb : b < nP
      --> ⊢ WP e i b * GP e b a * WP e j a = WP e j a * GP e a b * WP e i b
      rw [GP_eq K FE F e ha hb, GP_eq K FE F e hb ha, mm_comm]; simp only [eq_comm (a := b)]; /-> ⊢ WP e i b * (((mm 6) (bP e a)) (bP e b) + if a = b then GEPS else 0) * WP e j a = WP e j a * (((mm 6) (bP e a)) (bP e b) + if a = b then GEPS else 0) * WP e i b -/ ring
    have w (i) : ∀ p < nP, rpar nPe p = rpar nPe i ∨ WP e i p = 0 := fun p _ => or_iff_not_imp_left.2 fun h => if_neg h
    intro i j
    --> i j : ℕ
    refine Eq.trans (sc fun k hk => ?_) (blk_mul (d := GW e j) F.1.2.1 (w i) fun p _ => or_iff_not_imp_left.2 fun h => if_neg h).symm
    --> k : ℕ;  hk : k < nP  ⊢ ∑ l ∈ range nP, WP e i k * GP e k l * WP e j l = WP e i k * GW e j k
    rw [show GW e j k = _ from blk_mul F.1.2.1 (w j) (F.2.2.2.2.1 e he k hk), mul_sum]; /-> ⊢ ∑ l ∈ range nP, WP e i k * GP e k l * WP e j l = ∑ i_1 ∈ range nP, WP e i k * (WP e j i_1 * GP e k i_1) -/ exact sc fun l _ => by ring
  have h2 (e) : ov (comb nP (y e) (bP e)) u = quad nP (WP e) fun i => ov (bP e i) u := by
    rw [comb_l, quad, sum_comm]; /-> ⊢ ∑ i ∈ range nP, y e i * (ov (bP e i)) u = ∑ y ∈ range nP, ∑ x ∈ range nP, (ov (bP e x)) u * WP e x y * (ov (bP e y)) u -/ simp only [y, sum_mul]
  have h3 (e) : 2 * mm 6 (comb nP (y e) (bP e)) E ≤ ∑ i ∈ range nP, GEPS * y e i ^ 2 + 1 / GEPS * ∑ i ∈ range nP, mm 6 (bP e i) E * mm 6 (bP e i) E := by
    rw [comb_l, mul_sum, mul_sum, ← sum_add_distrib]; refine sle fun i _ => ?_
    --> i : ℕ;  x✝ : i < nP
    --> ⊢ 2 * (y e i * ((mm 6) (bP e i)) E) ≤ GEPS * y e i ^ 2 + 1 / GEPS * (((mm 6) (bP e i)) E * ((mm 6) (bP e i)) E)
    have := div_nonneg (sq_nonneg (GEPS * y e i - mm 6 (bP e i) E)) ge.le
    --> this : 0 ≤ (GEPS * y e i - ((mm 6) (bP e i)) E) ^ 2 / GEPS
    rw [← sub_nonneg]; /-> ⊢ 0 ≤ … - 2 * (y e i * ((mm 6) (bP e i)) E) -/ exact this.trans_eq (by field_simp; /-> ⊢ (GEPS * y e i - ((mm 6) (bP e i)) E) ^ 2 = GEPS ^ 2 * y e i ^ 2 + ((mm 6) (bP e i)) E ^ 2 - GEPS * y e i * ((mm 6) (bP e i)) E * 2 -/ ring)
  have h4 : quad (7 * 7) (fun I J => GII (I / 7) (I % 7) (J / 7) (J % 7)) x =
      mm 6 E E + 1 / GEPS * ∑ e ∈ range 2, ∑ i ∈ range nP, mm 6 (bP e i) E * mm 6 (bP e i) E := by
    unfold GII; rw [quad_add, quad_mul]; refine congrArg₂ (· + ·) (quad_bf (B := mm 6) (u := fun I => ef (I / 7) (I % 7)) (v := fun I => ef (I / 7) (I % 7)) (fun I _ J hJ => ?_) x) ?_
    --> I : ℕ;  x✝ : I < 7 * 7;  J : ℕ;  hJ : J < 7 * 7
    --> ⊢ ∑ p ∈ range l_nB, ∑ q ∈ range l_nB, ybb (I / 7) (I % 7) p q * RBB (J / 7) (J % 7) p q + 2 * ∑ z ∈ range nL, alf z (I / 7) (I % 7) * RZ z (J / 7) (J % 7) = ((mm 6) (ef (I / 7) (I % 7))) (ef (J / 7) (J % 7))
    · refine Eq.trans (congrArg₂ _ (sc fun p _ => sc fun q _ => ?_) (congrArg _ (sc fun z hz => ?_))) (ef_map ((mm 6).flip _) _ _).symm
      --> p : ℕ;  x✝¹ : p < l_nB;  q : ℕ;  x✝ : q < l_nB
      --> ⊢ … = ybb (I / 7) (I % 7) p q * (fun p q => ((LinearMap.flip (mm 6)) (ef (J / 7) (J % 7))) ((tens (l_ph p)) (l_ph q))) p q
      · rw [RBB_eq K FE F (by omega) (by omega)]; /-> ⊢ ybb (I / 7) (I % 7) p q * ((mm 6) ((tens (l_ph p)) (l_ph q))) (ef (J / 7) (J % 7)) = … -/ rfl
      --> z : ℕ;  hz : z < nL
      --> ⊢ … = alf z (I / 7) (I % 7) * ((LinearMap.flip (mm 6)) (ef (J / 7) (J % 7))) ((tens (zf z)) (zf z))
      · rw [RZ_eq K FE F (by omega) (by omega) hz]; /-> ⊢ alf z (I / 7) (I % 7) * ((mm 6) ((tens (zf z)) (zf z))) (ef (J / 7) (J % 7)) = … -/ rfl
    --> ⊢ 1 / GEPS * quad (7 * 7) (fun I J => ∑ e ∈ range 2, ∑ a ∈ range nP, Cx e a (I / 7) (I % 7) * Cx e a (J / 7) (J % 7)) x = …
    have k (e i) : ∑ I ∈ range (7 * 7), Cx e i (I / 7) (I % 7) * x I = mm 6 (bP e i) E := by
      simp only [mul_comm _ (x _)]; refine cr fun I hI => ?_
      --> I : ℕ;  hI : I < 7 * 7  ⊢ Cx e i (I / 7) (I % 7) = ((mm 6) (bP e i)) (ef (I / 7) (I % 7))
      rw [Cx, RBB_eq K FE F (by omega) (by omega), RBB_eq K FE F (by omega) (by omega), bP, LinearMap.map_add₂, LinearMap.map_smul₂]; /-> ⊢ ((mm 6) ((tens (l_ph (pa i))) (l_ph (pb i)))) (ef (I / 7) (I % 7)) + (-1) ^ e * ((mm 6) ((tens (l_ph (pb i))) (l_ph (pa i)))) (ef (I / 7) (I % 7)) = ((mm 6) ((tens (l_ph (pa i))) (l_ph (pb i)))) (ef (I / 7) (I % 7)) + (-1) ^ e • ((mm 6) ((tens (l_ph (pb i))) (l_ph (pa i)))) (ef (I / 7) (I % 7)) -/ rfl
    simp only [quad_sum, quad_outer, k]
  have h5 : mm 6 (comb nP (y 0) (bP 0)) (comb nP (y 1) (bP 1)) = 0 := by
    have k (i j) : mm 6 (bP 0 i) (bP 1 j) = 0 := by
      simp only [bP, map_add, map_smul, LinearMap.add_apply, LinearMap.smul_apply, mm_tens, smul_eq_mul]
      --> ⊢ (er 6 (l_ph (pa i)) (l_ph (pa j)) (l_ph (pb i))) (l_ph (pb j)) + (-1) ^ 0 * (er 6 (l_ph (pb i)) (l_ph (pa j)) (l_ph (pa i))) (l_ph (pb j)) + (-1) ^ 1 * ((er 6 (l_ph (pa i)) (l_ph (pb j)) (l_ph (pb i))) (l_ph (pa j)) + (-1) ^ 0 * (er 6 (l_ph (pb i)) (l_ph (pb j)) (l_ph (pa i))) (l_ph (pa j))) = 0
      rw [er_sw K (l_ph (pb i)), er_sw K (l_ph (pb i))]; /-> ⊢ … + (-1) ^ 0 * … + (-1) ^ 1 * ((er 6 (l_ph (pa i)) (l_ph (pb j)) (l_ph (pb i))) (l_ph (pa j)) + (-1) ^ 0 * (er 6 (l_ph (pa i)) (l_ph (pa j)) (l_ph (pb i))) (l_ph (pb j))) = 0 -/ ring
    rw [comb_l]; /-> ⊢ ∑ i ∈ range nP, y 0 i * ((mm 6) (bP 0 i)) (comb nP (y 1) (bP 1)) = 0 -/ simp [comb_r, k]
  have h6 : ov E u = ∑ I ∈ range (7 * 7), ov (ef (I / 7) (I % 7)) u * x I := by simp only [E, comb_l, mul_comm]
  have b := bazley2 F0 (comb nP (y 0) (bP 0) + comb nP (y 1) (bP 1) + E) u
  --> b : 2 * (ov (comb nP (y 0) (bP 0) + comb nP (y 1) (bP 1) + E)) u - ((mm 6) (comb nP (y 0) (bP 0) + comb nP (y 1) (bP 1) + E)) (comb nP (y 0) (bP 0) + comb nP (y 1) (bP 1) + E) ≤ R2 u
  simp only [map_add, LinearMap.add_apply, h2, h6, mm_comm 6 E (comb ..), mm_comm 6 (comb _ (y 1) _) (comb _ (y 0) _), h5] at b
  rw [sum2] at h4 ⊢
  --> h4 : … = ((mm 6) E) E + 1 / GEPS * (∑ i ∈ range nP, ((mm 6) (bP 0 i)) E * ((mm 6) (bP 0 i)) E + ∑ i ∈ range nP, ((mm 6) (bP 1 i)) E * ((mm 6) (bP 1 i)) E)
  --> ⊢ (((quad nP (WP 0) fun i => (ov (bP 0 i)) u) + quad nP (WP 1) fun i => (ov (bP 1 i)) u) + … + …) ≤ R2 u
  linarith [h1 0 (by simp), h1 1 (by simp), h3 0, h3 1]
end HN
end
end

-- Module MD
def MD.Facts : Prop :=
  ((7 : ℕ) ≤ Numerics.«l_nB») ∧
  (Numerics.psd Numerics.«l_nB» fun «a» «c» : ℕ => (Numerics.«stB» (0 : ℕ) «a» «c»)) ∧
  (Numerics.psd (Numerics.«l_nB» + Numerics.«l_nB») fun «i» «j» : ℕ => (if («i» < Numerics.«l_nB») then (if («j» < Numerics.«l_nB») then (Numerics.«stB» (1 : … (the rest restates the numerics in Lean)
section
noncomputable section
namespace HN
open QM Finset Numerics

def md (a : ℕ) : Orb := if a < l_nB then l_ph a else zf (a - l_nB)
def WG (G : M4) : ℝ := ∑ e ∈ range 2, d2 nP (WP e) fun i j => G (pa i) (pb i) (pa j) (pb j) + (-1) ^ e * G (pa i) (pb i) (pb j) (pa j)
theorem l_on (FE : ERIl.Facts) : ON l_nB l_ph := fun p hp q hq => (ov_eq _ _).trans ((l_orbs FE).overlap p hp q hq)
theorem d2_flat (b : ℕ) (A G : M4) : d2 (b * b) (fun I J => A (I / b) (I % b) (J / b) (J % b)) (fun I J => G (I / b) (I % b) (J / b) (J % b)) = d4 b A G := by
  rw [d4, ← sum_range_div_mod]; /-> ⊢ … = ∑ p ∈ range (b * b), ∑ r ∈ range b, ∑ s ∈ range b, A (p / b) (p % b) r s * G (p / b) (p % b) r s -/ exact sc fun I _ => sum_range_div_mod b b fun k l => A _ _ k l * G _ _ k l

theorem model (F0 : Pot.Facts) (FE : ERIl.Facts) (FL : LW.Facts) (F : MD.Facts) {N H1 W2 : ℝ} {Ψ GG} (env : Env N Ψ GG H1 W2) (hN : 2 ≤ N ∧ N ≤ 9)
    {P} (hP : Proj l_nB l_ph 7 P) :
    WG (r2 1 Ψ l_ph) + d2 l_nB (stB 1) (r1 (P (N - 1)) Ψ l_ph) ≤
      W2 / 2 + d4 l_nB YT (r2 1 Ψ l_ph) + d2 l_nB MB (r1 1 Ψ l_ph) + d2 nF MF (r1 1 Ψ md) := by
  have on := l_on FE
  --> on : ON l_nB l_ph
  have h7 := F.1
  --> h7 : 7 ≤ l_nB
  have h1 := pair_bound (F0.2.1 6 (by simp)) FE FL F0 env.l2
  --> h1 : ((∑ e ∈ range 2, d2 nP (WP e) fun i j => (GG (bP e i)) (bP e j)) + 2 * ∑ I ∈ range (7 * 7), (GG (ef (I / 7) (I % 7))) ((tens (l_ph (I / 7))) (l_ph (I % 7))) + -1 * d2 (7 * 7) (fun I J => GII (I / 7) (I % 7) (J / 7) (J % 7)) fun I J => (GG ((tens (l_ph (I / 7))) (l_ph (I % 7)))) ((tens (l_ph (J / 7))) (l_ph (J % 7)))) ≤ W2
  have h2 := T2_B on hP h7 env.num bet (fun _ _ _ _ h => if_pos h) F.2.1 F.2.2.1 Th fun i hi j hj k hk l hl p hp q hq => by
    --> i : ℕ;  hi : i < 7;  j : ℕ;  hj : j < 7;  k : ℕ;  hk : k < 7;  l : ℕ;  hl : l < 7;  p : ℕ
    --> hp : p < l_nB;  q : ℕ;  hq : q < l_nB
    --> ⊢ Th i j k l p q = ∑ a ∈ range l_nB, bet i j a p * ∑ c ∈ range l_nB, stB 0 a c * bet k l c q
    unfold Th; split_ifs with e; /-> e : (l_op i + l_op j + l_op p) % 2 = (l_op k + l_op l + l_op q) % 2 ∧ yact i j ≠ 0 ∧ yact k l ≠ 0  ⊢ ∑ a ∈ range l_nB, beT i j p a * sbe k l q a = … -/ rfl
    --> e : ¬((l_op i + l_op j + l_op p) % 2 = (l_op k + l_op l + l_op q) % 2 ∧ yact i j ≠ 0 ∧ yact k l ≠ 0)
    --> ⊢ 0 = ∑ a ∈ range l_nB, bet i j a p * ∑ c ∈ range l_nB, stB 0 a c * bet k l c q
    refine (sum_eq_zero fun a ha => show beT i j p a * sbe k l q a = 0 from ?_).symm
    --> a : ℕ;  ha : a ∈ range l_nB  ⊢ beT i j p a * sbe k l q a = 0
    rcases F.2.2.2.2.2.1 i hi j hj p hp a (mem_range.1 ha) with x | x <;> rcases F.2.2.2.2.2.1 k hk l hl q hq a (mem_range.1 ha) with y | y
    --> x : (l_op i + l_op j + l_op p) % 2 = l_op a ∧ yact i j ≠ 0
    --> y : (l_op k + l_op l + l_op q) % 2 = l_op a ∧ yact k l ≠ 0
    · exact absurd ⟨x.1.trans y.1.symm, x.2, y.2⟩ e
    --> x : (l_op i + l_op j + l_op p) % 2 = l_op a ∧ yact i j ≠ 0;  y : beT k l q a = 0 ∧ sbe k l q a = 0
    · rw [y.2, mul_zero]
    --> x : beT i j p a = 0 ∧ sbe i j p a = 0;  y : (l_op k + l_op l + l_op q) % 2 = l_op a ∧ yact k l ≠ 0
    · rw [x.1, zero_mul]
    --> x : beT i j p a = 0 ∧ sbe i j p a = 0;  y : beT k l q a = 0 ∧ sbe k l q a = 0
    · rw [x.1, zero_mul]
  let Pz (z : ℕ) := comb l_nB (pj z) l_ph
  have h3 := T2_use (on.mono h7) env.num hN (fun z I => alf z (I / 7) (I % 7) • (zf z + Pz z)) (fun σ z => an σ (zf z - Pz z) Ψ) F.2.2.2.1 F.2.2.2.2.1
  have fe (w z) (hz : z < nL) : comb nF (fg w z) md = zf z + (-1 : ℝ) ^ w • Pz z := by
    unfold fg; rw [comb_add, comb_single (by unfold nF; omega), comb_mul, comb_pad (by unfold nF; omega), comb_congr (n := l_nB) (u := md) (v := l_ph) fun i hi => if_pos hi]
    --> ⊢ 1 • md (l_nB + z) + (-1) ^ w • comb l_nB (pj z) l_ph = zf z + (-1) ^ w • Pz z
    simp [md, Pz]
  have e1 : d2 nF MF (r1 1 Ψ md) = 56 * (d2 nL (fun a c => stZ 0 a c) fun a c => ∑ I ∈ range (7 * 7),
      g1 1 Ψ (alf a (I / 7) (I % 7) • (zf a + Pz a)) (alf c (I / 7) (I % 7) • (zf c + Pz c))) +
      d2 nL (stZ 1) fun a c => ∑ σ ∈ range 2, ip (an σ (zf a - Pz a) Ψ) (an σ (zf c - Pz c) Ψ) := by
    unfold MF tf r1; rw [d2_sum, sum2, ← d2_bf, ← d2_bf, ← d2_mul]
    --> ⊢ ((d2 nL (tz 0) fun z y => ((g1 1 Ψ) (comb nF (fg 0 z) md)) (comb nF (fg 0 y) md)) + d2 nL (tz 1) fun z y => ((g1 1 Ψ) (comb nF (fg 1 z) md)) (comb nF (fg 1 y) md)) = (d2 nL (fun p q => 56 * stZ 0 p q) …) + …
    congr 1 <;> refine sc fun z hz => sc fun y hy => ?_ <;> dsimp only <;> rw [fe _ z hz, fe _ y hy]
    --> z : ℕ;  hz : z < nL;  y : ℕ;  hy : y < nL
    --> ⊢ tz 0 z y * ((g1 1 Ψ) (zf z + (-1) ^ 0 • Pz z)) (zf y + (-1) ^ 0 • Pz y) = 56 * stZ 0 z y * ∑ I ∈ range (7 * 7), ((g1 1 Ψ) (alf z (I / 7) (I % 7) • (zf z + Pz z))) (alf y (I / 7) (I % 7) • (zf y + Pz y))
    · simp only [tz, if_true, pow_zero, one_smul, map_smul, LinearMap.smul_apply, smul_eq_mul, mul_sum, sum_mul]; /-> ⊢ ∑ i ∈ range (7 * 7), 56 * (stZ 0 z y * (alf z (i / 7) (i % 7) * alf y (i / 7) (i % 7))) * ((g1 1 Ψ) (zf z + Pz z)) (zf y + Pz y) = ∑ i ∈ range (7 * 7), 56 * stZ 0 z y * (alf y (i / 7) (i % 7) * (alf z (i / 7) (i % 7) * ((g1 1 Ψ) (zf z + Pz z)) (zf y + Pz y))) -/ exact sc fun _ _ => by ring
    --> z : ℕ;  hz : z < nL;  y : ℕ;  hy : y < nL
    --> ⊢ tz 1 z y * ((g1 1 Ψ) (zf z + (-1) ^ 1 • Pz z)) (zf y + (-1) ^ 1 • Pz y) = stZ 1 z y * ∑ σ ∈ range 2, (ip (((an σ) (zf z - Pz z)) Ψ)) (((an σ) (zf y - Pz y)) Ψ)
    · simp only [tz, one_ne_zero, if_false, pow_one, neg_one_smul, ← sub_eq_add_neg, g1_eq, one_ap]
  have e2 (I J) : (d2 nL (fun a c => stZ 0 a c) fun a c => ov (alf a (I / 7) (I % 7) • (zf a + Pz a)) (alf c (J / 7) (J % 7) • (zf c + Pz c))) =
      ∑ z ∈ range nL, alf z (I / 7) (I % 7) * sga z (J / 7) (J % 7) := by
    have o (z) (hz : z < nL) : OK 0 (za z) (zZ z) := ⟨FL.1.2.2.1 z hz, .inl rfl⟩
    have s (z) (hz : z < nL) (b) : Szb z b = ov (zf z) (l_ph b) := cr fun p hp => (prim_ov (o z hz) (l_ok FE hp)).symm
    refine sc fun z hz => ?_
    --> z : ℕ;  hz : z < nL  ⊢ ∑ q ∈ range nL, (fun a c => stZ 0 a c) z q * (fun a c => …) z q = …
    rw [sga, mul_sum]; refine sc fun y hy => ?_
    --> y : ℕ;  hy : y < nL
    --> ⊢ (fun a c => stZ 0 a c) z y * … z y = alf z (I / 7) (I % 7) * (sgg z y * alf y (J / 7) (J % 7))
    rw [sgg, ← prim_ov (o z hz) (o y hy), cr fun b _ => s z hz b, cl (B := ov) (u := l_ph) (g := zf y + Pz y) fun b hb => by
      --> b : ℕ;  hb : b < l_nB  ⊢ Szb y b + pj y b = (ov (l_ph b)) (zf y + Pz y)
      rw [map_add, s y hy, ov_comm, comb_r, sc fun c hc => by rw [on b hb c hc]]; /-> ⊢ (ov (l_ph b)) (zf y) + pj y b = (ov (l_ph b)) (zf y) + ∑ i ∈ range l_nB, pj y i * if b = i then 1 else 0 -/ simp [hb]]
    --> ⊢ … = alf z (I / 7) (I % 7) * (stZ 0 z y * ((ov (prim 0 (za z) (zX z) (zY z) (zZ z))) (prim 0 (za y) (zX y) (zY y) (zZ y)) + (ov (zf z)) (comb l_nB (pj y) l_ph) + (ov (comb l_nB (pj z) l_ph)) (zf y + Pz y)) * alf y (J / 7) (J % 7))
    simp only [map_add, map_smul, LinearMap.add_apply, LinearMap.smul_apply, smul_eq_mul, Pz, zf]; ring
  let S (f g : ℕ → Orb) := ∑ i ∈ range 7, ∑ j ∈ range 7, ∑ z ∈ range nL, alf z i j * g2 1 Ψ (f z) (g z) (l_ph i) (l_ph j)
  have ss : S zf Pz = S Pz zf := sum_comm.trans (sc fun i _ => sc fun j _ => sc fun z _ => by rw [alf_comm, g2_swap])
  have e3 : ∑ I ∈ range (7 * 7), ∑ a ∈ range nL, ∑ σ ∈ range 2, ∑ τ ∈ range 2, ip (an τ (alf a (I / 7) (I % 7) • (zf a + Pz a)) (an σ (zf a - Pz a) Ψ))
      (an τ (l_ph (I % 7)) (an σ (l_ph (I / 7)) Ψ)) = S zf zf + S zf Pz - S Pz zf - S Pz Pz := by
    simp only [S, ← sum_add_distrib, ← sum_sub_distrib]; rw [← sum_range_div_mod 7 7]
    --> ⊢ … = ∑ p ∈ range (7 * 7), ∑ x ∈ range nL, (alf x (p / 7) (p % 7) * g2 1 Ψ (zf x) (zf x) (l_ph (p / 7)) (l_ph (p % 7)) + alf x (p / 7) (p % 7) * g2 1 Ψ (zf x) (Pz x) (l_ph (p / 7)) (l_ph (p % 7)) - alf x (p / 7) (p % 7) * g2 1 Ψ (Pz x) (zf x) (l_ph (p / 7)) (l_ph (p % 7)) - alf x (p / 7) (p % 7) * g2 1 Ψ (Pz x) (Pz x) (l_ph (p / 7)) (l_ph (p % 7)))
    refine sc fun I _ => sc fun z _ => ?_
    --> I : ℕ;  x✝¹ : I < 7 * 7;  z : ℕ;  x✝ : z < nL  ⊢ (long)
    simp only [g2, sum2, one_ap, map_add, map_sub, map_smul, LinearMap.add_apply, LinearMap.sub_apply, LinearMap.smul_apply, smul_eq_mul]; ring
  have e4 : ∑ I ∈ range (7 * 7), GG (ef (I / 7) (I % 7)) (tens (l_ph (I / 7)) (l_ph (I % 7))) =
      2 * (∑ i ∈ range 7, ∑ j ∈ range 7, d2 l_nB (bet i j) fun p q => r2 1 Ψ l_ph p q i j) +
      (∑ i ∈ range 7, ∑ j ∈ range 7, d2 l_nB (ysy i j) fun p q => r2 1 Ψ l_ph p q i j) + 2 * S zf zf - 2 * S Pz Pz := by
    have a : (∑ i ∈ range 7, ∑ j ∈ range 7, d2 l_nB (fun p q => bet j i q p) fun p q => r2 1 Ψ l_ph p q i j) =
        ∑ i ∈ range 7, ∑ j ∈ range 7, d2 l_nB (bet i j) fun p q => r2 1 Ψ l_ph p q i j :=
      sum_comm.trans (sc fun i _ => sc fun j _ => sum_comm.trans (sc fun p _ => sc fun q _ => congrArg _ (g2_swap ..)))
    have b (i j) : GG (ef i j) (tens (l_ph i) (l_ph j)) = (d2 l_nB (bet i j) fun p q => r2 1 Ψ l_ph p q i j) +
        (d2 l_nB (fun p q => bet j i q p) fun p q => r2 1 Ψ l_ph p q i j) + (d2 l_nB (ysy i j) fun p q => r2 1 Ψ l_ph p q i j) -
        2 * ∑ z ∈ range nL, alf z i j * g2 1 Ψ (Pz z) (Pz z) (l_ph i) (l_ph j) + 2 * ∑ z ∈ range nL, alf z i j * g2 1 Ψ (zf z) (zf z) (l_ph i) (l_ph j) := by
      refine (ef_map (GG.flip _) i j).trans ?_
      --> ⊢ (d2 l_nB (ybb i j) fun p q => ((LinearMap.flip GG) ((tens (l_ph i)) (l_ph j))) ((tens (l_ph p)) (l_ph q))) + 2 * ∑ z ∈ range nL, alf z i j * ((LinearMap.flip GG) ((tens (l_ph i)) (l_ph j))) ((tens (zf z)) (zf z)) = …
      unfold ybb; simp only [LinearMap.flip_apply, env.tens, ypp_eq, d2_add, d2_sub, d2_mul, d2_sum, r2]
      congr 3; refine sc fun z _ => ?_; congr 1
      --> z : ℕ;  x✝ : z < nL
      --> ⊢ (d2 l_nB (fun p q => pj z p * pj z q) fun p q => g2 1 Ψ (l_ph p) (l_ph q) (l_ph i) (l_ph j)) = …
      simp only [← env.tens, Pz, comb, map_sum, map_smul, LinearMap.sum_apply, LinearMap.smul_apply, smul_eq_mul, mul_sum]
      --> ⊢ (d2 l_nB (fun p q => pj z p * pj z q) fun p q => (GG ((tens (l_ph p)) (l_ph q))) ((tens (l_ph i)) (l_ph j))) = ∑ x ∈ range l_nB, ∑ i_1 ∈ range l_nB, pj z x * (pj z i_1 * (GG ((tens (l_ph i_1)) (l_ph x))) ((tens (l_ph i)) (l_ph j)))
      exact sum_comm.trans (sc fun _ _ => sc fun _ _ => by ring)
    rw [sum_range_div_mod 7 7 fun i j => GG (ef i j) (tens (l_ph i) (l_ph j))]
    --> ⊢ ∑ i ∈ range 7, ∑ j ∈ range 7, (GG (ef i j)) ((tens (l_ph i)) (l_ph j)) = …
    simp only [b, sum_add_distrib, sum_sub_distrib, a, ← mul_sum _ _ (2 : ℝ), S]; ring
  have e5 : (∑ e ∈ range 2, d2 nP (WP e) fun i j => GG (bP e i) (bP e j)) = 2 * WG (r2 1 Ψ l_ph) := by
    simp only [WG, d2, mul_sum]; refine sc fun e _ => sc fun i _ => sc fun j _ => ?_
    --> e : ℕ;  x✝² : e < 2;  i : ℕ;  x✝¹ : i < nP;  j : ℕ;  x✝ : j < nP
    --> ⊢ WP e i j * (GG (bP e i)) (bP e j) = 2 * (WP e i j * (r2 1 Ψ l_ph (pa i) (pb i) (pa j) (pb j) + (-1) ^ e * r2 1 Ψ l_ph (pa i) (pb i) (pb j) (pa j)))
    simp only [bP, map_add, map_smul, LinearMap.add_apply, LinearMap.smul_apply, env.tens, smul_eq_mul, r2]
    rw [g2_swap 1 (l_ph (pb i)), g2_swap 1 (l_ph (pb i))]
    rcases neg_one_pow_eq_or ℝ e with h | h <;> rw [h] <;> ring
  have e6 := d2_flat 7 GII (r2 1 Ψ l_ph)
  --> e6 : (d2 (7 * 7) (fun I J => GII (I / 7) (I % 7) (J / 7) (J % 7)) fun I J => r2 1 Ψ l_ph (I / 7) (I % 7) (J / 7) (J % 7)) = d4 7 GII (r2 1 Ψ l_ph)
  have e7 := d2_flat 7 (fun i j k l => ∑ z ∈ range nL, alf z i j * sga z k l) (r2 1 Ψ l_ph)
  --> e7 : (d2 (7 * 7) (fun I J => ∑ z ∈ range nL, alf z (I / 7) (I % 7) * sga z (J / 7) (J % 7)) fun I J => r2 1 Ψ l_ph (I / 7) (I % 7) (J / 7) (J % 7)) = d4 7 (fun i j k l => ∑ z ∈ range nL, alf z i j * sga z k l) (r2 1 Ψ l_ph)
  have e8 : (∑ p ∈ range 7, ∑ q ∈ range 7, d2 7 (OOc p q) (r2 1 Ψ l_ph p q)) = 1 / 2 * d4 7 GII (r2 1 Ψ l_ph) +
      d4 7 (fun i j k l => ∑ z ∈ range nL, alf z i j * sga z k l) (r2 1 Ψ l_ph) + d4 7 (fun i j k l => ∑ p ∈ range l_nB, Th i j k l p p) (r2 1 Ψ l_ph) := by
    rw [← d4_mul, ← d4_add, ← d4_add]; /-> ⊢ … = d4 7 (fun p q r s => 1 / 2 * GII p q r s + ∑ z ∈ range nL, alf z p q * sga z r s + ∑ p_1 ∈ range l_nB, Th p q r s p_1 p_1) (r2 1 Ψ l_ph) -/ rfl
  rw [e5, e4] at h1; simp only [env.tens] at h1
  --> h1 : (2 * WG (r2 1 Ψ l_ph) + 2 * (((2 * ∑ i ∈ range 7, ∑ j ∈ range 7, d2 l_nB (bet i j) fun p q => r2 1 Ψ l_ph p q i j) + ∑ i ∈ range 7, ∑ j ∈ range 7, d2 l_nB (ysy i j) fun p q => r2 1 Ψ l_ph p q i j) + 2 * S zf zf - 2 * S Pz Pz) + -1 * d2 (7 * 7) … fun I J => g2 1 Ψ (l_ph (I / 7)) (l_ph (I % 7)) (l_ph (J / 7)) (l_ph (J % 7))) ≤ W2
  rw [e3] at h3; simp only [e2] at h3
  conv_lhs at e6 => simp only [r2]
  --> e6 : (d2 (7 * 7) … fun I J => g2 1 Ψ (l_ph (I / 7)) (l_ph (I % 7)) (l_ph (J / 7)) (l_ph (J % 7))) = d4 7 GII (r2 1 Ψ l_ph)
  conv_lhs at e7 => simp only [r2]
  --> e7 : (d2 (7 * 7) … fun I J => g2 1 Ψ (l_ph (I / 7)) (l_ph (I % 7)) (l_ph (J / 7)) (l_ph (J % 7))) = …
  rw [e6] at h1; rw [e7] at h3
  --> h1 : … + -1 * d4 7 GII (r2 1 Ψ l_ph) ≤ W2
  --> h3 : 0 ≤ (2 * (S zf zf + S zf Pz - S Pz zf - S Pz Pz) + d2 nL (stZ 1) fun a c => ∑ σ ∈ range 2, (ip (((an σ) (zf a - Pz a)) Ψ)) (((an σ) (zf c - Pz c)) Ψ)) + d4 7 (fun i j k l => ∑ z ∈ range nL, alf z i j * sga z k l) (r2 1 Ψ l_ph) + 56 * d2 nL (fun a c => stZ 0 a c) fun a c => ∑ I ∈ range (7 * 7), ((g1 1 Ψ) (alf a (I / 7) (I % 7) • (zf a + Pz a))) (alf c (I / 7) (I % 7) • (zf c + Pz c))
  unfold YT MB; rw [d4_sub, d4_add, d4_sub, d4_g12 h7, d4_g34 h7, d4_g32 h7, d4_g42 h7, d2_add]; simp only [d2_guard h7]
  rw [e8, e1]; unfold Xe Xd
  linarith

theorem pat_le (FL : LW.Facts) {Y G : M4} (sy : ∀ p q r s, G p q r s = G q p s r) (pos : PosKernel fun a b : ℕ × ℕ => G a.1 a.2 b.1 b.2)
    (sup : ∀ p < l_nB, ∀ q < l_nB, ∀ r < l_nB, ∀ s < l_nB, inp p q = 0 ∨ inp r s = 0 → Y p q r s = 0)
    (h : ∀ e < 2, psd nP fun i j => WP e i j - (pw i : ℝ) * pw j / 8 * (Y (pa i) (pb i) (pa j) (pb j) + Y (pb i) (pa i) (pb j) (pa j) +
      (-1) ^ e * (Y (pa i) (pb i) (pb j) (pa j) + Y (pb i) (pa i) (pa j) (pb j)))) : d4 l_nB Y G ≤ WG G := by
  have red (A : M2) (z : ∀ p < l_nB, ∀ q < l_nB, inp p q = 0 → A p q = 0) :
      ∑ p ∈ range l_nB, ∑ q ∈ range l_nB, A p q = ∑ i ∈ range nP, (pw i : ℝ) / 2 * (A (pa i) (pb i) + A (pb i) (pa i)) := by
    have : ∑ p ∈ range l_nB, ∑ q ∈ range l_nB, A p q = d2 l_nB (fun p q => ∑ i ∈ range nP,
        (((if pa i = p ∧ pb i = q then pw i else 0) + if pb i = p ∧ pa i = q then pw i else 0 : ℕ) : ℝ)) fun p q => A p q / 2 := by
      refine sc fun p hp => sc fun q hq => ?_
      --> p : ℕ;  hp : p < l_nB;  q : ℕ;  hq : q < l_nB  ⊢ A p q = … p q * (fun p q => A p q / 2) p q
      rcases FL.2.1 p hp q hq with e | e
      --> e : inp p q = 0
      · simp [z p hp q hq e]
      --> e : ∑ i ∈ range nP, ((if pa i = p ∧ pb i = q then pw i else 0) + if pb i = p ∧ pa i = q then pw i else 0) = 2
      · dsimp only; rw [← Nat.cast_sum, e]; push_cast; /-> ⊢ A p q = 2 * (A p q / 2) -/ ring
    rw [this, d2_sum]; refine sc fun i hi => ?_
    --> i : ℕ;  hi : i < nP
    --> ⊢ (d2 l_nB (fun p q => ↑((if pa i = p ∧ pb i = q then pw i else 0) + if pb i = p ∧ pa i = q then pw i else 0)) fun p q => A p q / 2) = …
    simp [d2, add_mul, sum_add_distrib, ite_and, FL.1.2.2.2.2 i hi]; /-> ⊢ ↑(pw i) * (A (pa i) (pb i) / 2) + ↑(pw i) * (A (pb i) (pa i) / 2) = … -/ ring
  have k (e) (he : e < 2) := pair_psd (pos.comp fun a : ℕ × ℕ => if a.2 = 0 then (pa a.1, pb a.1) else (pb a.1, pa a.1)) (h e he)
    (range nP ×ˢ range 2) (·.1) (fun a => ((-1) ^ e) ^ a.2) fun a ha => mem_range.1 (mem_product.1 ha).1
  have k2 := div_nonneg (add_nonneg (k 0 (by simp)) (k 1 (by simp))) zero_le_two
  rw [d4, sc fun p hp => sc fun q hq => red _ fun r hr s hs z => by simp [sup p hp q hq r hr s hs (.inr z)],
    red _ fun p hp q hq z => sum_eq_zero fun j hj => by
      --> p : ℕ;  hp : p < l_nB;  q : ℕ;  hq : q < l_nB;  z : inp p q = 0;  j : ℕ;  hj : j ∈ range nP
      --> ⊢ ↑(pw j) / 2 * (Y p q (pa j) (pb j) * G p q (pa j) (pb j) + Y p q (pb j) (pa j) * G p q (pb j) (pa j)) = 0
      obtain ⟨a, b⟩ := FL.1.2.2.2.2 j (mem_range.1 hj)
      --> a : pa j < l_nB;  b : pb j < l_nB
      simp [sup p hp q hq _ a _ b (.inl z), sup p hp q hq _ b _ a (.inl z)], ← sub_nonneg]
  --> ⊢ 0 ≤ WG G - ∑ i ∈ range nP, ↑(pw i) / 2 * (∑ x ∈ range nP, ↑(pw x) / 2 * (Y (pa i) (pb i) (pa x) (pb x) * G (pa i) (pb i) (pa x) (pb x) + Y (pa i) (pb i) (pb x) (pa x) * G (pa i) (pb i) (pb x) (pa x)) + ∑ x ∈ range nP, ↑(pw x) / 2 * (Y (pb i) (pa i) (pa x) (pb x) * G (pb i) (pa i) (pa x) (pb x) + Y (pb i) (pa i) (pb x) (pa x) * G (pb i) (pa i) (pb x) (pa x)))
  refine k2.trans_eq ?_
  simp only [sum_product, WG, sum2, d2]
  simp only [← sum_add_distrib, mul_sum, ← sum_sub_distrib, sum_div]
  refine sc fun i _ => sc fun j _ => ?_
  --> i : ℕ;  x✝¹ : i < nP;  j : ℕ;  x✝ : j < nP  ⊢ (long)
  simp only [if_true, one_ne_zero, if_false]; rw [sy (pb i), sy (pb i)]; ring
end HN
end
end

-- Module LKa
def LKa.Facts : Prop :=
  ((Numerics.«ma_mm» = (Numerics.«ma_m1» + (Numerics.«ma_nG» + (Numerics.«ma_sz» (6 : ℕ))))) ∧ (((Numerics.«ma_n1» + Numerics.«nZ») ≤ Numerics.«ma_n») ∧ (∀ «j» : ℕ, «j» < Numerics.«ma_nb» → (((Numerics.«ma_bi» «j») < Numerics.«l_nB») ∧ ((Numerics.«l_op» (Numerics.«ma_bi» … (the rest restates the numerics in Lean)
section
noncomputable section
namespace HN
open QM Finset Numerics
def ma_Nf (j : ℕ) : Orb := comb ma_n (ma_Nc j) ma_el
theorem ma_link (FE : ERIl.Facts) (F : HMa.Facts) (F2 : LKa.Facts) {j : ℕ} (hj : j < ma_m1) : comb nF (ma_Pm j) md = ma_Nf j := by
  have le := F2.1.2.1
  --> le : ma_n1 + nZ ≤ ma_n
  unfold ma_Nf ma_Nc ma_Pm; by_cases h : j < ma_nb <;> simp only [hj, h, if_true, if_false]
  --> h : j < ma_nb
  --> ⊢ comb nF (fun a => if a = ma_bi j then 1 else 0) md = comb ma_n (fun p => ∑ k ∈ range (rlen l_n l_ne 0), if p = ma_ng + k then l_U (ma_bi j) (roff l_ne 0 + k) else 0) ma_el
  · obtain ⟨b1, b2⟩ := F2.1.2.2 j h
    --> b1 : ma_bi j < l_nB;  b2 : l_op (ma_bi j) = 0
    unfold ma_n1 at le
    --> le : ma_ng + rlen l_n l_ne 0 + nZ ≤ ma_n
    rw [comb_single (by unfold nF; omega), comb_scatter (e := (ma_ng + ·)) fun k hk => by omega, one_smul, md, if_pos b1,
      comb_congr (v := fun k => l_ch (roff l_ne 0 + k)) fun k hk => ?_]
    --> ⊢ l_ph (ma_bi j) = comb (rlen l_n l_ne 0) (fun k => l_U (ma_bi j) (roff l_ne 0 + k)) fun k => l_ch (roff l_ne 0 + k)
    · ext x; simp only [l_ph, comb, f_sum, f_smul]
      --> x : Space
      --> ⊢ ∑ i ∈ range l_n, l_U (ma_bi j) i * TS.f (l_ch i) x = ∑ i ∈ range (rlen l_n l_ne 0), l_U (ma_bi j) (roff l_ne 0 + i) * TS.f (l_ch (roff l_ne 0 + i)) x
      exact (sum_rng (s := 0) FE.1.1 (fun p hp => (FE.2.1 _ b1 p hp).imp_left (·.trans b2)) fun p => (l_ch p).f x).symm
    --> k : ℕ;  hk : k < rlen l_n l_ne 0  ⊢ ma_el (ma_ng + k) = l_ch (roff l_ne 0 + k)
    obtain ⟨a1, a2, a3, a4, a5, a6⟩ := F2.2.1 k hk
    --> a1 : ma_s (ma_ng + k) = 0;  a2 : ma_a (ma_ng + k) = l_a (roff l_ne 0 + k)
    --> a3 : ma_X (ma_ng + k) = l_X (roff l_ne 0 + k);  a4 : ma_Y (ma_ng + k) = l_Y (roff l_ne 0 + k)
    --> a5 : ma_Z (ma_ng + k) = 0;  a6 : l_s (roff l_ne 0 + k) = 0
    rw [ma_el, l_ch, a1, ← a2, a3, a4, a5, a6]
    --> ⊢ (prj 0) (prim 0 (ma_a (ma_ng + k)) (l_X (roff l_ne 0 + k)) (l_Y (roff l_ne 0 + k)) 0) = prim 0 (ma_a (ma_ng + k)) (l_X (roff l_ne 0 + k)) (l_Y (roff l_ne 0 + k)) 0
    exact Par.prj (by rw [Par, prim_rf (ma_ok F (by omega)).1, neg_zero])
  --> h : ¬j < ma_nb
  --> ⊢ comb nF (fun a => (if a = l_nB + 2 * (j - ma_nb) then 1 / 2 else 0) + if a = l_nB + (2 * (j - ma_nb) + 1) then (-1) ^ 0 / 2 else 0) md = comb ma_n (fun p => if p = ma_n1 + (j - ma_nb) then 1 else 0) ma_el
  · have hz : j - ma_nb < nZ := by unfold ma_m1 at hj; /-> hj : j < ma_nb + nZ -/ omega
    generalize j - ma_nb = z at *
    --> z : ℕ;  hz : z < nZ
    --> ⊢ comb nF (fun a => (if a = l_nB + 2 * z then 1 / 2 else 0) + if a = l_nB + (2 * z + 1) then (-1) ^ 0 / 2 else 0) md = comb ma_n (fun p => if p = ma_n1 + z then 1 else 0) ma_el
    obtain ⟨a1, a2, a3, a4, a5⟩ := F2.2.2.1 z hz
    --> a1 : ma_s (ma_n1 + z) = 0;  a2 : ma_a (ma_n1 + z) = zd z 0;  a3 : ma_X (ma_n1 + z) = zd z 1
    --> a4 : ma_Y (ma_n1 + z) = zd z 2;  a5 : ma_Z (ma_n1 + z) = zd z 3
    rw [comb_add, comb_single (by unfold nF nL; omega), comb_single (by unfold nF nL; omega), comb_single (by omega), ma_el, prj_eq,
      prim_rf (ma_ok F (by omega)).1, a1, a2, a3, a4, a5]
    --> ⊢ (1 / 2) • md (l_nB + 2 * z) + ((-1) ^ 0 / 2) • md (l_nB + (2 * z + 1)) = 1 • 2⁻¹ • (prim 0 (zd z 0) (zd z 1) (zd z 2) (zd z 3) + (-1) ^ 0 • (-1) ^ 0 • prim 0 (zd z 0) (zd z 1) (zd z 2) (-zd z 3))
    simp [md, zf, za, zX, zY, zZ, show (2 * z + 1) / 2 = z by omega] <;> module

theorem ma_dual (F0 : Pot.Facts) (Fa : HCa.Facts ∧ CRa.Facts) (Fb : HCb.Facts ∧ CRb.Facts) (F : HMa.Facts) (F1 : OBa.Facts) (F2 : LKa.Facts)
    {f : Orb} (pf : Par 0 f) (y : ℕ → ℝ) : 2 * ∑ j ∈ range ma_mm, y j * ov (ma_Nf j) f - quad ma_mm ma_Gs y ≤
      R1 f + ∑ j ∈ range ma_mm, (if j < ma_m1 then 0 else if j - ma_m1 < ma_nG then ma_w (j - ma_m1) else 0) * ov (ma_Nf j) f ^ 2 := by
  have e1 : ∑ j ∈ range ma_mm, (if j < ma_m1 then 0 else if j - ma_m1 < ma_nG then ma_w (j - ma_m1) else 0) * ov (ma_Nf j) f ^ 2 =
      ∑ k ∈ range ma_nG, ma_w k * ov (ma_Gf k) f ^ 2 := by
    rw [F2.1.1, sum_range_add, sum_range_add, sc (n := ma_m1) (g := fun _ => 0) fun j hj => by simp [hj],
      sc (n := ma_sz 6) (g := fun _ => 0) fun j hj => by simp, sum_const_zero, sum_const_zero, zero_add, add_zero]
    --> ⊢ ∑ x ∈ range ma_nG, (if ma_m1 + x < ma_m1 then 0 else if ma_m1 + x - ma_m1 < ma_nG then ma_w (ma_m1 + x - ma_m1) else 0) * (ov (ma_Nf (ma_m1 + x))) f ^ 2 = …
    refine sc fun k hk => ?_; unfold ma_Nf ma_Nc; /-> k : ℕ;  hk : k < ma_nG  ⊢ (long) -/ simp [hk, comb_pad F1.1.2.1, ma_Gf]
  obtain ⟨B, hB⟩ : ∃ B : BF Orb, ∀ f g, B f g = hf AL1 mV f g + ∑ k ∈ range ma_nG, ma_w k * (ov (ma_Gf k) f * ov (ma_Gf k) g) :=
    ⟨hf AL1 mV + ∑ k ∈ range ma_nG, ma_w k • (LinearMap.mul ℝ ℝ).compl₁₂ (ov (ma_Gf k)) (ov (ma_Gf k)), fun f g => by
      --> pf : Par 0 f✝
      --> e1 : ∑ j ∈ range ma_mm, … * (ov (ma_Nf j)) f✝ ^ 2 = ∑ k ∈ range ma_nG, ma_w k * (ov (ma_Gf k)) f✝ ^ 2
      --> g : Orb
      --> ⊢ ((hf AL1 mV + ∑ k ∈ range ma_nG, ma_w k • (LinearMap.mul ℝ ℝ).compl₁₂ (ov (ma_Gf k)) (ov (ma_Gf k))) f) g = ((hf AL1 mV) f) g + ∑ k ∈ range ma_nG, ma_w k * ((ov (ma_Gf k)) f * (ov (ma_Gf k)) g)
      simp only [LinearMap.add_apply, LinearMap.sum_apply]; /-> ⊢ ((hf AL1 mV) f) g + ∑ d ∈ range ma_nG, ((ma_w d • (LinearMap.mul ℝ ℝ).compl₁₂ (ov (ma_Gf d)) (ov (ma_Gf d))) f) g = … -/ rfl⟩
  let z (j) := comb ma_nz (ma_z j) ma_el
  let e (j) := comb ma_n (ma_e j) ma_el
  let u (j) := comb ma_n (ma_u j) ma_el
  let h (j) := comb ma_nz (ma_z j) ma_he
  have r1 (j p) (hp : p < ma_n) : ma_R1 j p = ov (ma_el p) (u j - h j) := by
    rw [map_sub]; exact congrArg₂ _ (cr fun q hq => ma_S_eq F hp hq)
      (cr fun q hq => by rw [ov_comm, ma_he_ov F0 F (ma_lt F hq)]; /-> q : ℕ;  hq : q < ma_nz  ⊢ ma_HT p q = ((hf AL1 mV) (ma_el q)) (ma_el p) -/ exact ma_H_eq F0 F (ma_lt F hq) hp)
  have r3 (i j) : ∑ p ∈ range ma_nz, ma_z i p * ma_R3 j p = ov (z i) ((2 : ℝ) • ma_Nf j - e j) - ov (z i) (u j - h j) - 1 / KAP * ov (h i) (u j - h j) := by
    rw [comb_l ov (c := ma_z i), comb_l ov (c := ma_z i), comb_l ov (c := ma_z i), mul_sum, ← sum_sub_distrib, ← sum_sub_distrib]
    --> ⊢ … = ∑ x ∈ range ma_nz, (ma_z i x * (ov (ma_el x)) (2 • ma_Nf j - e j) - ma_z i x * (ov (ma_el x)) (u j - h j) - 1 / KAP * (ma_z i x * (ov (ma_he x)) (u j - h j)))
    refine sc fun p hp => ?_
    --> p : ℕ;  hp : p < ma_nz
    --> ⊢ ma_z i p * ma_R3 j p = ma_z i p * (ov (ma_el p)) (2 • ma_Nf j - e j) - ma_z i p * (ov (ma_el p)) (u j - h j) - 1 / KAP * (ma_z i p * (ov (ma_he p)) (u j - h j))
    have l := ma_lt F hp; have := F0.1.2.2.2.2.2.2.1
    --> l : p < ma_n;  this : 0 < KAP
    rw [ma_R3, ma_R2, r1 j p l, cr fun q hq => ma_S_eq F l hq, cr fun q hq => (ma_H_eq F0 F l hq).trans (ma_he_ov F0 F l _).symm, cr fun q hq => ma_Q_eq F0 F hp hq]
    --> ⊢ ma_z i p * ((ov (ma_el p)) (comb ma_n (ma_r2 j) fun q => ma_el q) - ((ov (ma_he p)) (comb ma_n (ma_u j) ma_el) - (ov (ma_he p)) (comb ma_nz (ma_z j) fun q => ma_he q) + KAP * (ov (ma_el p)) (u j - h j)) / KAP) = …
    unfold ma_r2; rw [comb_sub, comb_mul]; simp only [map_sub, ma_Nf, e, u, h]; field_simp; ring
  have rs (j g) : ov (u j - h j) g = ov (e j) g - B (z j) g := by
    simp only [u, h]; unfold ma_u
    --> ⊢ (ov (comb ma_n (fun p => ma_e j p - if p < ma_ng then ∑ k ∈ range ma_nG, ma_Gz j k * ma_g k p else 0) ma_el - comb ma_nz (ma_z j) ma_he)) g = (ov (e j)) g - (B (z j)) g
    rw [comb_sub, comb_pad F1.1.2.1, comb_comb, LinearMap.map_sub₂, LinearMap.map_sub₂, ma_he_comb F0 F, hB, comb_l (n := ma_nG), sub_sub, add_comm]
    --> ⊢ (ov (comb ma_n (ma_e j) ma_el)) g - (((hf AL1 mV) (comb ma_nz (ma_z j) ma_el)) g + ∑ i ∈ range ma_nG, ma_Gz j i * (ov (comb ma_ng (ma_g i) ma_el)) g) = (ov (e j)) g - (((hf AL1 mV) (z j)) g + ∑ k ∈ range ma_nG, ma_w k * ((ov (ma_Gf k)) (z j) * (ov (ma_Gf k)) g))
    congr 2; refine sc fun k _ => ?_
    --> k : ℕ;  x✝ : k < ma_nG
    --> ⊢ ma_Gz j k * (ov (comb ma_ng (ma_g k) ma_el)) g = ma_w k * ((ov (ma_Gf k)) (z j) * (ov (ma_Gf k)) g)
    rw [ma_Gz, cl fun p hp => ma_Sg_eq F F1 (ma_lt F hp), ov_comm, mul_assoc]; /-> ⊢ ma_w k * ((ov (ma_Gf k)) (comb ma_nz (ma_z j) fun p => ma_el p) * (ov (comb ma_ng (ma_g k) ma_el)) g) = … -/ rfl
  have pc (c : M2) (n) : Par 0 (comb ma_mm y fun j => comb n (c j) ma_el) := Par.comb fun _ => Par.comb ma_par
  have main := dual_step' (B := B) (fun f g => by simp only [hB, hf_comm f, mul_comm (ov _ f)]) F0.1.2.2.2.2.2.2.2.1 F0.1.2.2.2.2.2.2.1
    (N := comb ma_mm y ma_Nf) (z := comb ma_mm y z) (e := comb ma_mm y e) (res := comb ma_mm y fun j => u j - h j)
    (D := quad ma_n ma_D fun p => ∑ j ∈ range ma_mm, y j * ma_r j p) f
    (by simpa only [hB, sq] using ma_crude F0 Fa Fb F F1 (f := f - comb ma_mm y z) (by rw [Par, map_sub, pf, pc, smul_sub]))
    (fun g => by simp only [comb_l (c := y), rs, mul_sub, sum_sub_distrib]) fun g => by
      --> g : TS Space
      --> ⊢ (2 * (ov (comb ma_mm y ma_Nf - comb ma_mm y e)) g - quad ma_n ma_D fun p => ∑ j ∈ range ma_mm, y j * ma_r j p) ≤ (kin g) g
      refine le_of_eq_of_le ?_ (ma_coul F (fun p => ∑ j ∈ range ma_mm, y j * ma_r j p) g)
      --> ⊢ … = 2 * (ov (comb ma_n (fun p => ∑ j ∈ range ma_mm, y j * ma_r j p) ma_el)) g - quad ma_n ma_D fun p => ∑ j ∈ range ma_mm, y j * ma_r j p
      rw [comb_comb, ← comb_sub']; congr 5; funext j; /-> j : ℕ  ⊢ ma_Nf j - e j = comb ma_n (ma_r j) ma_el -/ exact comb_sub.symm
  --> main : 2 * (ov (comb ma_mm y ma_Nf)) f - ((ov (2 • comb ma_mm y ma_Nf - comb ma_mm y e)) (comb ma_mm y z) + (quad ma_n ma_D fun p => ∑ j ∈ range ma_mm, y j * ma_r j p) / TH + (ov (comb ma_mm y fun j => u j - h j)) (comb ma_mm y fun j => u j - h j) / KAP - (ov (comb ma_mm y z)) (comb ma_mm y fun j => u j - h j)) ≤ (B f) f + KAP * (ov f) f
  rw [e1, R1, ← comb_l]; simp only [sq]; rw [add_right_comm, ← hB]
  --> ⊢ 2 * (ov (comb ma_mm y ma_Nf)) f - quad ma_mm ma_Gs y ≤ (B f) f + KAP * (ov f) f
  refine le_trans (sub_le_sub_left ?_ _) main
  --> ⊢ (ov (2 • comb ma_mm y ma_Nf - comb ma_mm y e)) (comb ma_mm y z) + (quad ma_n ma_D fun p => ∑ j ∈ range ma_mm, y j * ma_r j p) / TH + (ov (comb ma_mm y fun j => u j - h j)) (comb ma_mm y fun j => u j - h j) / KAP - (ov (comb ma_mm y z)) (comb ma_mm y fun j => u j - h j) ≤ quad ma_mm ma_Gs y
  have q0 : quad ma_mm ma_G0 y ≤ quad ma_mm ma_Gs y := by
    unfold ma_Gs; rw [quad_add, quad_mul, quad_add, quad_transpose (A := ma_G0), quad_diagonal]
    --> ⊢ quad ma_mm ma_G0 y ≤ 1 / 2 * (quad ma_mm ma_G0 y + quad ma_mm ma_G0 y) + ∑ i ∈ range ma_mm, |cst 13 * ma_G0 i i| * y i ^ 2
    linarith [show 0 ≤ ∑ i ∈ range ma_mm, |cst 13 * ma_G0 i i| * y i ^ 2 by positivity]
  refine le_of_eq_of_le ?_ q0
  --> ⊢ … = quad ma_mm ma_G0 y
  have qd : quad ma_mm (fun i j => ∑ p ∈ range ma_n, ma_r i p * ma_Dr j p) y = quad ma_n ma_D fun p => ∑ j ∈ range ma_mm, y j * ma_r j p := by
    rw [quad_conj]; /-> ⊢ … = ∑ a ∈ range ma_mm, ∑ b ∈ range ma_mm, (y a * ∑ i ∈ range ma_n, ∑ j ∈ range ma_n, ma_r a i * ma_D i j * ma_r b j) * y b -/ simp only [quad, ma_Dr, mul_sum _ _ (ma_r _ _), mul_assoc (ma_r _ _)]
  have c2 : comb ma_mm y (fun j => (2 : ℝ) • ma_Nf j - e j) = (2 : ℝ) • comb ma_mm y ma_Nf - comb ma_mm y e := by
    rw [comb_sub']; congr 1; /-> ⊢ (comb ma_mm y fun j => 2 • ma_Nf j) = 2 • comb ma_mm y ma_Nf -/ simp only [comb, smul_sum, smul_comm (2 : ℝ)]
  have qb (a b : ℕ → Orb) : quad ma_mm (fun i j => ov (a i) (b j)) y = ov (comb ma_mm y a) (comb ma_mm y b) := quad_bf (fun _ _ _ _ => rfl) y
  unfold ma_G0; simp only [r3, fun j i => cl (c := ma_u i) (r1 j), quad_add, quad_sub, quad_mul, qd, qb, c2]
  --> ⊢ … = ((ov (comb ma_mm y z)) (2 • comb ma_mm y ma_Nf - comb ma_mm y e) - (ov (comb ma_mm y z)) (comb ma_mm y fun j => u j - h j) - 1 / KAP * (ov (comb ma_mm y h)) (comb ma_mm y fun j => u j - h j) + 1 / TH * quad ma_n ma_D fun p => ∑ j ∈ range ma_mm, y j * ma_r j p) + 1 / KAP * (ov (comb ma_mm y fun i => comb ma_n (ma_u i) ma_el)) (comb ma_mm y fun j => u j - h j)
  rw [comb_sub' (u := u), LinearMap.map_sub₂ ov (comb _ _ u), ov_comm _ (comb _ _ z)]; simp only [u]; ring
end HN
end
end

-- Module LKb
def LKb.Facts : Prop :=
  ((Numerics.«mb_mm» = (Numerics.«mb_m1» + (Numerics.«mb_nG» + (Numerics.«mb_sz» (6 : ℕ))))) ∧ (((Numerics.«mb_n1» + Numerics.«nZ») ≤ Numerics.«mb_n») ∧ (∀ «j» : ℕ, «j» < Numerics.«mb_nb» → (((Numerics.«mb_bi» «j») < Numerics.«l_nB») ∧ ((Numerics.«l_op» (Numerics.«mb_bi» … (the rest restates the numerics in Lean)
section
noncomputable section
namespace HN
open QM Finset Numerics
def mb_Nf (j : ℕ) : Orb := comb mb_n (mb_Nc j) mb_el
theorem mb_link (FE : ERIl.Facts) (F : HMb.Facts) (F2 : LKb.Facts) {j : ℕ} (hj : j < mb_m1) : comb nF (mb_Pm j) md = mb_Nf j := by
  have le := F2.1.2.1
  --> le : mb_n1 + nZ ≤ mb_n
  unfold mb_Nf mb_Nc mb_Pm; by_cases h : j < mb_nb <;> simp only [hj, h, if_true, if_false]
  --> h : j < mb_nb
  --> ⊢ comb nF (fun a => if a = mb_bi j then 1 else 0) md = comb mb_n (fun p => ∑ k ∈ range (rlen l_n l_ne 1), if p = mb_ng + k then l_U (mb_bi j) (roff l_ne 1 + k) else 0) mb_el
  · obtain ⟨b1, b2⟩ := F2.1.2.2 j h
    --> b1 : mb_bi j < l_nB;  b2 : l_op (mb_bi j) = 1
    unfold mb_n1 at le
    --> le : mb_ng + rlen l_n l_ne 1 + nZ ≤ mb_n
    rw [comb_single (by unfold nF; omega), comb_scatter (e := (mb_ng + ·)) fun k hk => by omega, one_smul, md, if_pos b1,
      comb_congr (v := fun k => l_ch (roff l_ne 1 + k)) fun k hk => ?_]
    --> ⊢ l_ph (mb_bi j) = comb (rlen l_n l_ne 1) (fun k => l_U (mb_bi j) (roff l_ne 1 + k)) fun k => l_ch (roff l_ne 1 + k)
    · ext x; simp only [l_ph, comb, f_sum, f_smul]
      --> x : Space
      --> ⊢ ∑ i ∈ range l_n, l_U (mb_bi j) i * TS.f (l_ch i) x = ∑ i ∈ range (rlen l_n l_ne 1), l_U (mb_bi j) (roff l_ne 1 + i) * TS.f (l_ch (roff l_ne 1 + i)) x
      exact (sum_rng (s := 1) FE.1.1 (fun p hp => (FE.2.1 _ b1 p hp).imp_left (·.trans b2)) fun p => (l_ch p).f x).symm
    --> k : ℕ;  hk : k < rlen l_n l_ne 1  ⊢ mb_el (mb_ng + k) = l_ch (roff l_ne 1 + k)
    obtain ⟨a1, a2, a3, a4, a5, a6⟩ := F2.2.1 k hk
    --> a1 : mb_s (mb_ng + k) = 1;  a2 : mb_a (mb_ng + k) = l_a (roff l_ne 1 + k)
    --> a3 : mb_X (mb_ng + k) = l_X (roff l_ne 1 + k);  a4 : mb_Y (mb_ng + k) = l_Y (roff l_ne 1 + k)
    --> a5 : mb_Z (mb_ng + k) = 0;  a6 : l_s (roff l_ne 1 + k) = 1
    rw [mb_el, l_ch, a1, ← a2, a3, a4, a5, a6]
    --> ⊢ (prj 1) (prim 1 (mb_a (mb_ng + k)) (l_X (roff l_ne 1 + k)) (l_Y (roff l_ne 1 + k)) 0) = prim 1 (mb_a (mb_ng + k)) (l_X (roff l_ne 1 + k)) (l_Y (roff l_ne 1 + k)) 0
    exact Par.prj (by rw [Par, prim_rf (mb_ok F (by omega)).1, neg_zero])
  --> h : ¬j < mb_nb
  --> ⊢ comb nF (fun a => (if a = l_nB + 2 * (j - mb_nb) then 1 / 2 else 0) + if a = l_nB + (2 * (j - mb_nb) + 1) then (-1) ^ 1 / 2 else 0) md = comb mb_n (fun p => if p = mb_n1 + (j - mb_nb) then 1 else 0) mb_el
  · have hz : j - mb_nb < nZ := by unfold mb_m1 at hj; /-> hj : j < mb_nb + nZ -/ omega
    generalize j - mb_nb = z at *
    --> z : ℕ;  hz : z < nZ
    --> ⊢ comb nF (fun a => (if a = l_nB + 2 * z then 1 / 2 else 0) + if a = l_nB + (2 * z + 1) then (-1) ^ 1 / 2 else 0) md = comb mb_n (fun p => if p = mb_n1 + z then 1 else 0) mb_el
    obtain ⟨a1, a2, a3, a4, a5⟩ := F2.2.2.1 z hz
    --> a1 : mb_s (mb_n1 + z) = 0;  a2 : mb_a (mb_n1 + z) = zd z 0;  a3 : mb_X (mb_n1 + z) = zd z 1
    --> a4 : mb_Y (mb_n1 + z) = zd z 2;  a5 : mb_Z (mb_n1 + z) = zd z 3
    rw [comb_add, comb_single (by unfold nF nL; omega), comb_single (by unfold nF nL; omega), comb_single (by omega), mb_el, prj_eq,
      prim_rf (mb_ok F (by omega)).1, a1, a2, a3, a4, a5]
    --> ⊢ (1 / 2) • md (l_nB + 2 * z) + ((-1) ^ 1 / 2) • md (l_nB + (2 * z + 1)) = 1 • 2⁻¹ • (prim 0 (zd z 0) (zd z 1) (zd z 2) (zd z 3) + (-1) ^ 1 • (-1) ^ 0 • prim 0 (zd z 0) (zd z 1) (zd z 2) (-zd z 3))
    simp [md, zf, za, zX, zY, zZ, show (2 * z + 1) / 2 = z by omega] <;> module

theorem mb_dual (F0 : Pot.Facts) (Fa : HCa.Facts ∧ CRa.Facts) (Fb : HCb.Facts ∧ CRb.Facts) (F : HMb.Facts) (F1 : OBb.Facts) (F2 : LKb.Facts)
    {f : Orb} (pf : Par 1 f) (y : ℕ → ℝ) : 2 * ∑ j ∈ range mb_mm, y j * ov (mb_Nf j) f - quad mb_mm mb_Gs y ≤
      R1 f + ∑ j ∈ range mb_mm, (if j < mb_m1 then 0 else if j - mb_m1 < mb_nG then mb_w (j - mb_m1) else 0) * ov (mb_Nf j) f ^ 2 := by
  have e1 : ∑ j ∈ range mb_mm, (if j < mb_m1 then 0 else if j - mb_m1 < mb_nG then mb_w (j - mb_m1) else 0) * ov (mb_Nf j) f ^ 2 =
      ∑ k ∈ range mb_nG, mb_w k * ov (mb_Gf k) f ^ 2 := by
    rw [F2.1.1, sum_range_add, sum_range_add, sc (n := mb_m1) (g := fun _ => 0) fun j hj => by simp [hj],
      sc (n := mb_sz 6) (g := fun _ => 0) fun j hj => by simp, sum_const_zero, sum_const_zero, zero_add, add_zero]
    --> ⊢ ∑ x ∈ range mb_nG, (if mb_m1 + x < mb_m1 then 0 else if mb_m1 + x - mb_m1 < mb_nG then mb_w (mb_m1 + x - mb_m1) else 0) * (ov (mb_Nf (mb_m1 + x))) f ^ 2 = …
    refine sc fun k hk => ?_; unfold mb_Nf mb_Nc; /-> k : ℕ;  hk : k < mb_nG  ⊢ (long) -/ simp [hk, comb_pad F1.1.2.1, mb_Gf]
  obtain ⟨B, hB⟩ : ∃ B : BF Orb, ∀ f g, B f g = hf AL1 mV f g + ∑ k ∈ range mb_nG, mb_w k * (ov (mb_Gf k) f * ov (mb_Gf k) g) :=
    ⟨hf AL1 mV + ∑ k ∈ range mb_nG, mb_w k • (LinearMap.mul ℝ ℝ).compl₁₂ (ov (mb_Gf k)) (ov (mb_Gf k)), fun f g => by
      --> pf : Par 1 f✝
      --> e1 : ∑ j ∈ range mb_mm, … * (ov (mb_Nf j)) f✝ ^ 2 = ∑ k ∈ range mb_nG, mb_w k * (ov (mb_Gf k)) f✝ ^ 2
      --> g : Orb
      --> ⊢ ((hf AL1 mV + ∑ k ∈ range mb_nG, mb_w k • (LinearMap.mul ℝ ℝ).compl₁₂ (ov (mb_Gf k)) (ov (mb_Gf k))) f) g = ((hf AL1 mV) f) g + ∑ k ∈ range mb_nG, mb_w k * ((ov (mb_Gf k)) f * (ov (mb_Gf k)) g)
      simp only [LinearMap.add_apply, LinearMap.sum_apply]; /-> ⊢ ((hf AL1 mV) f) g + ∑ d ∈ range mb_nG, ((mb_w d • (LinearMap.mul ℝ ℝ).compl₁₂ (ov (mb_Gf d)) (ov (mb_Gf d))) f) g = … -/ rfl⟩
  let z (j) := comb mb_nz (mb_z j) mb_el
  let e (j) := comb mb_n (mb_e j) mb_el
  let u (j) := comb mb_n (mb_u j) mb_el
  let h (j) := comb mb_nz (mb_z j) mb_he
  have r1 (j p) (hp : p < mb_n) : mb_R1 j p = ov (mb_el p) (u j - h j) := by
    rw [map_sub]; exact congrArg₂ _ (cr fun q hq => mb_S_eq F hp hq)
      (cr fun q hq => by rw [ov_comm, mb_he_ov F0 F (mb_lt F hq)]; /-> q : ℕ;  hq : q < mb_nz  ⊢ mb_HT p q = ((hf AL1 mV) (mb_el q)) (mb_el p) -/ exact mb_H_eq F0 F (mb_lt F hq) hp)
  have r3 (i j) : ∑ p ∈ range mb_nz, mb_z i p * mb_R3 j p = ov (z i) ((2 : ℝ) • mb_Nf j - e j) - ov (z i) (u j - h j) - 1 / KAP * ov (h i) (u j - h j) := by
    rw [comb_l ov (c := mb_z i), comb_l ov (c := mb_z i), comb_l ov (c := mb_z i), mul_sum, ← sum_sub_distrib, ← sum_sub_distrib]
    --> ⊢ … = ∑ x ∈ range mb_nz, (mb_z i x * (ov (mb_el x)) (2 • mb_Nf j - e j) - mb_z i x * (ov (mb_el x)) (u j - h j) - 1 / KAP * (mb_z i x * (ov (mb_he x)) (u j - h j)))
    refine sc fun p hp => ?_
    --> p : ℕ;  hp : p < mb_nz
    --> ⊢ mb_z i p * mb_R3 j p = mb_z i p * (ov (mb_el p)) (2 • mb_Nf j - e j) - mb_z i p * (ov (mb_el p)) (u j - h j) - 1 / KAP * (mb_z i p * (ov (mb_he p)) (u j - h j))
    have l := mb_lt F hp; have := F0.1.2.2.2.2.2.2.1
    --> l : p < mb_n;  this : 0 < KAP
    rw [mb_R3, mb_R2, r1 j p l, cr fun q hq => mb_S_eq F l hq, cr fun q hq => (mb_H_eq F0 F l hq).trans (mb_he_ov F0 F l _).symm, cr fun q hq => mb_Q_eq F0 F hp hq]
    --> ⊢ mb_z i p * ((ov (mb_el p)) (comb mb_n (mb_r2 j) fun q => mb_el q) - ((ov (mb_he p)) (comb mb_n (mb_u j) mb_el) - (ov (mb_he p)) (comb mb_nz (mb_z j) fun q => mb_he q) + KAP * (ov (mb_el p)) (u j - h j)) / KAP) = …
    unfold mb_r2; rw [comb_sub, comb_mul]; simp only [map_sub, mb_Nf, e, u, h]; field_simp; ring
  have rs (j g) : ov (u j - h j) g = ov (e j) g - B (z j) g := by
    simp only [u, h]; unfold mb_u
    --> ⊢ (ov (comb mb_n (fun p => mb_e j p - if p < mb_ng then ∑ k ∈ range mb_nG, mb_Gz j k * mb_g k p else 0) mb_el - comb mb_nz (mb_z j) mb_he)) g = (ov (e j)) g - (B (z j)) g
    rw [comb_sub, comb_pad F1.1.2.1, comb_comb, LinearMap.map_sub₂, LinearMap.map_sub₂, mb_he_comb F0 F, hB, comb_l (n := mb_nG), sub_sub, add_comm]
    --> ⊢ (ov (comb mb_n (mb_e j) mb_el)) g - (((hf AL1 mV) (comb mb_nz (mb_z j) mb_el)) g + ∑ i ∈ range mb_nG, mb_Gz j i * (ov (comb mb_ng (mb_g i) mb_el)) g) = (ov (e j)) g - (((hf AL1 mV) (z j)) g + ∑ k ∈ range mb_nG, mb_w k * ((ov (mb_Gf k)) (z j) * (ov (mb_Gf k)) g))
    congr 2; refine sc fun k _ => ?_
    --> k : ℕ;  x✝ : k < mb_nG
    --> ⊢ mb_Gz j k * (ov (comb mb_ng (mb_g k) mb_el)) g = mb_w k * ((ov (mb_Gf k)) (z j) * (ov (mb_Gf k)) g)
    rw [mb_Gz, cl fun p hp => mb_Sg_eq F F1 (mb_lt F hp), ov_comm, mul_assoc]; /-> ⊢ mb_w k * ((ov (mb_Gf k)) (comb mb_nz (mb_z j) fun p => mb_el p) * (ov (comb mb_ng (mb_g k) mb_el)) g) = … -/ rfl
  have pc (c : M2) (n) : Par 1 (comb mb_mm y fun j => comb n (c j) mb_el) := Par.comb fun _ => Par.comb mb_par
  have main := dual_step' (B := B) (fun f g => by simp only [hB, hf_comm f, mul_comm (ov _ f)]) F0.1.2.2.2.2.2.2.2.1 F0.1.2.2.2.2.2.2.1
    (N := comb mb_mm y mb_Nf) (z := comb mb_mm y z) (e := comb mb_mm y e) (res := comb mb_mm y fun j => u j - h j)
    (D := quad mb_n mb_D fun p => ∑ j ∈ range mb_mm, y j * mb_r j p) f
    (by simpa only [hB, sq] using mb_crude F0 Fa Fb F F1 (f := f - comb mb_mm y z) (by rw [Par, map_sub, pf, pc, smul_sub]))
    (fun g => by simp only [comb_l (c := y), rs, mul_sub, sum_sub_distrib]) fun g => by
      --> g : TS Space
      --> ⊢ (2 * (ov (comb mb_mm y mb_Nf - comb mb_mm y e)) g - quad mb_n mb_D fun p => ∑ j ∈ range mb_mm, y j * mb_r j p) ≤ (kin g) g
      refine le_of_eq_of_le ?_ (mb_coul F (fun p => ∑ j ∈ range mb_mm, y j * mb_r j p) g)
      --> ⊢ … = 2 * (ov (comb mb_n (fun p => ∑ j ∈ range mb_mm, y j * mb_r j p) mb_el)) g - quad mb_n mb_D fun p => ∑ j ∈ range mb_mm, y j * mb_r j p
      rw [comb_comb, ← comb_sub']; congr 5; funext j; /-> j : ℕ  ⊢ mb_Nf j - e j = comb mb_n (mb_r j) mb_el -/ exact comb_sub.symm
  --> main : 2 * (ov (comb mb_mm y mb_Nf)) f - ((ov (2 • comb mb_mm y mb_Nf - comb mb_mm y e)) (comb mb_mm y z) + (quad mb_n mb_D fun p => ∑ j ∈ range mb_mm, y j * mb_r j p) / TH + (ov (comb mb_mm y fun j => u j - h j)) (comb mb_mm y fun j => u j - h j) / KAP - (ov (comb mb_mm y z)) (comb mb_mm y fun j => u j - h j)) ≤ (B f) f + KAP * (ov f) f
  rw [e1, R1, ← comb_l]; simp only [sq]; rw [add_right_comm, ← hB]
  --> ⊢ 2 * (ov (comb mb_mm y mb_Nf)) f - quad mb_mm mb_Gs y ≤ (B f) f + KAP * (ov f) f
  refine le_trans (sub_le_sub_left ?_ _) main
  --> ⊢ (ov (2 • comb mb_mm y mb_Nf - comb mb_mm y e)) (comb mb_mm y z) + (quad mb_n mb_D fun p => ∑ j ∈ range mb_mm, y j * mb_r j p) / TH + (ov (comb mb_mm y fun j => u j - h j)) (comb mb_mm y fun j => u j - h j) / KAP - (ov (comb mb_mm y z)) (comb mb_mm y fun j => u j - h j) ≤ quad mb_mm mb_Gs y
  have q0 : quad mb_mm mb_G0 y ≤ quad mb_mm mb_Gs y := by
    unfold mb_Gs; rw [quad_add, quad_mul, quad_add, quad_transpose (A := mb_G0), quad_diagonal]
    --> ⊢ quad mb_mm mb_G0 y ≤ 1 / 2 * (quad mb_mm mb_G0 y + quad mb_mm mb_G0 y) + ∑ i ∈ range mb_mm, |cst 13 * mb_G0 i i| * y i ^ 2
    linarith [show 0 ≤ ∑ i ∈ range mb_mm, |cst 13 * mb_G0 i i| * y i ^ 2 by positivity]
  refine le_of_eq_of_le ?_ q0
  --> ⊢ … = quad mb_mm mb_G0 y
  have qd : quad mb_mm (fun i j => ∑ p ∈ range mb_n, mb_r i p * mb_Dr j p) y = quad mb_n mb_D fun p => ∑ j ∈ range mb_mm, y j * mb_r j p := by
    rw [quad_conj]; /-> ⊢ … = ∑ a ∈ range mb_mm, ∑ b ∈ range mb_mm, (y a * ∑ i ∈ range mb_n, ∑ j ∈ range mb_n, mb_r a i * mb_D i j * mb_r b j) * y b -/ simp only [quad, mb_Dr, mul_sum _ _ (mb_r _ _), mul_assoc (mb_r _ _)]
  have c2 : comb mb_mm y (fun j => (2 : ℝ) • mb_Nf j - e j) = (2 : ℝ) • comb mb_mm y mb_Nf - comb mb_mm y e := by
    rw [comb_sub']; congr 1; /-> ⊢ (comb mb_mm y fun j => 2 • mb_Nf j) = 2 • comb mb_mm y mb_Nf -/ simp only [comb, smul_sum, smul_comm (2 : ℝ)]
  have qb (a b : ℕ → Orb) : quad mb_mm (fun i j => ov (a i) (b j)) y = ov (comb mb_mm y a) (comb mb_mm y b) := quad_bf (fun _ _ _ _ => rfl) y
  unfold mb_G0; simp only [r3, fun j i => cl (c := mb_u i) (r1 j), quad_add, quad_sub, quad_mul, qd, qb, c2]
  --> ⊢ … = ((ov (comb mb_mm y z)) (2 • comb mb_mm y mb_Nf - comb mb_mm y e) - (ov (comb mb_mm y z)) (comb mb_mm y fun j => u j - h j) - 1 / KAP * (ov (comb mb_mm y h)) (comb mb_mm y fun j => u j - h j) + 1 / TH * quad mb_n mb_D fun p => ∑ j ∈ range mb_mm, y j * mb_r j p) + 1 / KAP * (ov (comb mb_mm y fun i => comb mb_n (mb_u i) mb_el)) (comb mb_mm y fun j => u j - h j)
  rw [comb_sub' (u := u), LinearMap.map_sub₂ ov (comb _ _ u), ov_comm _ (comb _ _ z)]; simp only [u]; ring
end HN
end
end

-- Module ERIu
def ERIu.Facts : Prop :=
  ((Numerics.«u_ne» ≤ Numerics.«u_n») ∧ ((Numerics.«u_nC» ≤ Numerics.«u_nB») ∧ ((∀ «p» : ℕ, «p» < Numerics.«u_n» → ((0 : ℝ) < (Numerics.«u_a» «p»))) ∧ (∀ «i» : ℕ, «i» < Numerics.«u_nB» → ((0 : ℝ) < (Numerics.«u_W» «i» «i»)))))) ∧
  (∀ «b» : ℕ, «b» < Numerics.«u_nB» → (∀ «p» … (the rest restates the numerics in Lean)
section
noncomputable section
namespace HN
open QM Finset Numerics
def u_ch (p : ℕ) : Orb := prim (u_s p) (u_a p) (u_X p) (u_Y p) 0
def u_ph (b : ℕ) : Orb := comb u_n (u_U b) u_ch
variable (K : KOK 4) (F : ERIu.Facts) {p q i j m b c d e : ℕ}
include F
theorem u_ok (hp : p < u_n) : OK (u_s p) (u_a p) 0 := ⟨F.1.2.2.1 p hp, by unfold u_s rpar; /-> ⊢ (if p < u_ne then 0 else 1) = 0 ∨ (if p < u_ne then 0 else 1) = 1 ∧ 0 = 0 -/ split_ifs <;> simp⟩
theorem u_cpar (hp : p < u_n) : Par (u_s p) (u_ch p) := by rw [Par, u_ch, prim_rf (u_ok F hp).1, neg_zero]
theorem u_opar (hb : b < u_nB) : Par (u_op b) (u_ph b) := by
  simp only [Par, u_ph, comb, map_sum, map_smul, smul_sum]
  --> ⊢ ∑ x ∈ range u_n, u_U b x • rf (u_ch x) = ∑ x ∈ range u_n, (-1) ^ u_op b • u_U b x • u_ch x
  refine sc fun p hp => ?_
  --> p : ℕ;  hp : p < u_n  ⊢ u_U b p • rf (u_ch p) = (-1) ^ u_op b • u_U b p • u_ch p
  rcases F.2.1 b hb p hp with h | h
  --> h : rpar u_ne p = u_op b
  · rw [u_cpar F hp, ← h, smul_comm]; /-> ⊢ (-1) ^ u_s p • u_U b p • u_ch p = (-1) ^ rpar u_ne p • u_U b p • u_ch p -/ rfl
  --> h : u_U b p = 0
  · simp [h]
theorem u_phf (b) : (u_ph b).f = combine u_n (fun p => (u_ch p).f) u_U b := by ext; /-> x✝ : Space  ⊢ TS.f (u_ph b) x✝ = combine u_n (fun p => TS.f (u_ch p)) u_U b x✝ -/ simp [u_ph, comb, combine]
theorem u_orbs : Orbitals u_nB fun b => (u_ph b).f := by
  simp only [u_phf F]
  --> ⊢ Orbitals u_nB fun b => combine u_n (fun p => TS.f (u_ch p)) u_U b
  exact orbitals_of_gramSchmidt (fun p _ => TS.trial _) u_S u_C u_W
    (fun p hp q hq => (ov_eq _ _).symm.trans (prim_ov (u_ok F hp) (u_ok F hq)))
    (fun j _ i _ => by rw [u_W]; rfl) (fun i p => by rw [u_U]) F.1.2.2.2
theorem u_sum (hb : b < u_nB) (g : ℕ → ℝ) {L : Orb →ₗ[ℝ] ℝ} (h : ∀ p < u_n, u_s p = u_op b → g p = L (u_ch p)) :
    ∑ k ∈ range (rlen u_n u_ne (u_op b)), u_U b (roff u_ne (u_op b) + k) * g (roff u_ne (u_op b) + k) = L (u_ph b) := by
  rw [sum_rng F.1.1 (F.2.1 b hb), u_ph, comb_r]
  --> ⊢ ∑ p ∈ range u_n, u_U b p * g p = ∑ i ∈ range u_n, u_U b i * L (u_ch i)
  refine sc fun p hp => ?_
  --> p : ℕ;  hp : p < u_n  ⊢ u_U b p * g p = u_U b p * L (u_ch p)
  rcases F.2.1 b hb p hp with e | e
  --> e : rpar u_ne p = u_op b
  · rw [h p hp e]
  --> e : u_U b p = 0
  · simp [e]
include K
theorem u_pair (hp : p < u_n) (hq : q < u_n) (f g) :
    er 4 (u_ch (u_pp (u_ix p q))) (u_ch (u_pq (u_ix p q))) f g = er 4 f g (u_ch p) (u_ch q) := by
  rcases (F.2.2.1 p hp q hq).2 with h | h <;> rw [h.1, h.2, er_sw K]; /-> h : u_pp (u_ix p q) = q ∧ u_pq (u_ix p q) = p  ⊢ (er 4 f g (u_ch q)) (u_ch p) = (er 4 f g (u_ch p)) (u_ch q) -/ exact er_34 K ..
omit K in
theorem u_pairs (hp : p < u_n) (hq : q < u_n) : u_s (u_pp (u_ix p q)) + u_s (u_pq (u_ix p q)) = u_s p + u_s q := by
  rcases (F.2.2.1 p hp q hq).2 with h | h <;> rw [h.1, h.2]; /-> h : u_pp (u_ix p q) = q ∧ u_pq (u_ix p q) = p  ⊢ u_s q + u_s p = u_s p + u_s q -/ ring
theorem u_raw_eq (hi : i < u_NP) (hj : j < u_NP) (h : (u_s (u_pp i) + u_s (u_pq i) + (u_s (u_pp j) + u_s (u_pq j))) % 2 = 0) :
    u_raw i j = er 4 (u_ch (u_pp i)) (u_ch (u_pq i)) (u_ch (u_pp j)) (u_ch (u_pq j)) := by
  obtain ⟨a1, a2, a3, a4, a5, -⟩ := F.2.2.2.1 i hi
  --> a1 : u_pp i < u_n;  a2 : u_pq i < u_n;  a3 : u_dd (u_dc i) 0 = u_cl (u_pp i)
  --> a4 : u_dd (u_dc i) 1 = u_cl (u_pq i);  a5 : u_dd (u_dc i) 2 = u_s (u_pp i) + u_s (u_pq i)
  obtain ⟨b1, b2, b3, b4, b5, -⟩ := F.2.2.2.1 j hj
  --> b1 : u_pp j < u_n;  b2 : u_pq j < u_n;  b3 : u_dd (u_dc j) 0 = u_cl (u_pp j)
  --> b4 : u_dd (u_dc j) 1 = u_cl (u_pq j);  b5 : u_dd (u_dc j) 2 = u_s (u_pp j) + u_s (u_pq j)
  have z (a b : ℝ) : mid a 0 b 0 = 0 := by simp [mid]
  simp only [u_ch, er_prim K (u_ok F a1) (u_ok F a2) (u_ok F b1) (u_ok F b2), z, u_raw, u_co, u_dp, a3, a4, a5, b3, b4, b5, h, if_true]; rfl
theorem u_tab_eq (hi : i < u_NP) (hp : p < u_n) (hq : q < u_n) (h : (u_s (u_pp i) + u_s (u_pq i) + u_s p + u_s q) % 2 = 0) :
    u_tab (if i < u_NE then max i (u_ix p q) else min i (u_ix p q) - u_NE) (if i < u_NE then min i (u_ix p q) else max i (u_ix p q) - u_NE + 1) =
      er 4 (u_ch (u_pp i)) (u_ch (u_pq i)) (u_ch p) (u_ch q) := by
  have hj := (F.2.2.1 p hp q hq).1
  --> hj : u_ix p q < u_NP
  have s := u_pairs F hp hq
  --> s : u_s (u_pp (u_ix p q)) + u_s (u_pq (u_ix p q)) = u_s p + u_s q
  have r1 := (u_raw_eq K F hi hj (by omega)).trans ((er_sw K ..).trans (u_pair K F hp hq ..))
  --> r1 : u_raw i (u_ix p q) = (er 4 (u_ch (u_pp i)) (u_ch (u_pq i)) (u_ch p)) (u_ch q)
  have r2 := (u_raw_eq K F hj hi (by omega)).trans (u_pair K F hp hq ..)
  --> r2 : u_raw (u_ix p q) i = (er 4 (u_ch (u_pp i)) (u_ch (u_pq i)) (u_ch p)) (u_ch q)
  have a := (F.2.2.2.1 i hi).2.2.2.2.2; have b := (F.2.2.2.1 _ hj).2.2.2.2.2
  --> a : (u_s (u_pp i) + u_s (u_pq i)) % 2 = rpar u_NE i
  --> b : (u_s (u_pp (u_ix p q)) + u_s (u_pq (u_ix p q))) % 2 = rpar u_NE (u_ix p q)
  generalize u_ix p q = j at *
  --> j : ℕ;  hj : j < u_NP;  s : u_s (u_pp j) + u_s (u_pq j) = u_s p + u_s q
  --> r1 : u_raw i j = (er 4 (u_ch (u_pp i)) (u_ch (u_pq i)) (u_ch p)) (u_ch q)
  --> r2 : u_raw j i = (er 4 (u_ch (u_pp i)) (u_ch (u_pq i)) (u_ch p)) (u_ch q)
  --> b : (u_s (u_pp j) + u_s (u_pq j)) % 2 = rpar u_NE j
  --> ⊢ u_tab (if i < u_NE then max i j else min i j - u_NE) (if i < u_NE then min i j else max i j - u_NE + 1) = …
  have : i < u_NE ↔ j < u_NE := by unfold rpar at a b; /-> a : (u_s (u_pp i) + u_s (u_pq i)) % 2 = if i < u_NE then 0 else 1;  b : (u_s (u_pp j) + u_s (u_pq j)) % 2 = if j < u_NE then 0 else 1 -/ split_ifs at a b <;> omega
  rw [u_tab]
  --> ⊢ (if … ≤ if i < u_NE then max i j else min i j - u_NE then u_raw (if i < u_NE then max i j else min i j - u_NE) (if i < u_NE then min i j else max i j - u_NE + 1) else if (u_NE + if i < u_NE then min i j else max i j - u_NE + 1) - 1 < u_NP then u_raw (u_NE + if i < u_NE then max i j else min i j - u_NE) ((u_NE + if i < u_NE then min i j else max i j - u_NE + 1) - 1) else 0) = …
  by_cases e : i < u_NE <;> simp only [e, if_true, if_false]
  --> e : i < u_NE
  --> ⊢ (if min i j ≤ max i j then u_raw (max i j) (min i j) else if u_NE + min i j - 1 < u_NP then u_raw (u_NE + max i j) (u_NE + min i j - 1) else 0) = …
  · rw [if_pos (by omega)]; /-> ⊢ u_raw (max i j) (min i j) = (er 4 (u_ch (u_pp i)) (u_ch (u_pq i)) (u_ch p)) (u_ch q) -/ rcases le_total i j with l | l <;> simp [l, r1, r2]
  --> e : ¬i < u_NE
  --> ⊢ (if max i j - u_NE + 1 ≤ min i j - u_NE then u_raw (min i j - u_NE) (max i j - u_NE + 1) else if u_NE + (max i j - u_NE + 1) - 1 < u_NP then u_raw (u_NE + (min i j - u_NE)) (u_NE + (max i j - u_NE + 1) - 1) else 0) = …
  · rw [if_neg (by omega), if_pos (by omega), show u_NE + (min i j - u_NE) = min i j by omega, show u_NE + (max i j - u_NE + 1) - 1 = max i j by omega]
    --> ⊢ u_raw (min i j) (max i j) = (er 4 (u_ch (u_pp i)) (u_ch (u_pq i)) (u_ch p)) (u_ch q)
    rcases le_total i j with l | l <;> simp [l, r1, r2]
theorem u_T1_eq (hi : i < u_NP) (hm : m < u_n) (hc : c < u_nB) :
    u_T1 i m c = er 4 (u_ch (u_pp i)) (u_ch (u_pq i)) (u_ch m) (u_ph c) := by
  obtain ⟨a1, a2, -⟩ := F.2.2.2.1 i hi
  --> a1 : u_pp i < u_n;  a2 : u_pq i < u_n
  by_cases h : (u_s (u_pp i) + u_s (u_pq i) + u_s m + u_op c) % 2 = 0
  --> h : (u_s (u_pp i) + u_s (u_pq i) + u_s m + u_op c) % 2 = 0
  · exact (if_pos h).trans (u_sum F hc _ fun q hq e => u_tab_eq K F hi hm hq (by omega))
  --> h : ¬(u_s (u_pp i) + u_s (u_pq i) + u_s m + u_op c) % 2 = 0
  · exact (if_neg h).trans (er_zero K (u_cpar F a1) (u_cpar F a2) (u_cpar F hm) (u_opar F hc) h)
theorem u_J_eq (hi : i < u_NP) (hc : c < u_nB) (hd : d < u_nB) (l : c ≤ d) :
    u_J i c d = er 4 (u_ch (u_pp i)) (u_ch (u_pq i)) (u_ph c) (u_ph d) := by
  obtain ⟨a1, a2, -⟩ := F.2.2.2.1 i hi
  --> a1 : u_pp i < u_n;  a2 : u_pq i < u_n
  simp only [u_J, l, true_and]; split_ifs with h
  --> h : (u_s (u_pp i) + u_s (u_pq i) + u_op c + u_op d) % 2 = 0
  --> ⊢ ∑ k ∈ range (rlen u_n u_ne (u_op d)), u_U d (roff u_ne (u_op d) + k) * u_T1 i (roff u_ne (u_op d) + k) c = …
  · exact u_sum F hd (u_T1 i · c) fun q hq _ => (u_T1_eq K F hi hq hc).trans (er_34 K ..)
  --> h : ¬(u_s (u_pp i) + u_s (u_pq i) + u_op c + u_op d) % 2 = 0
  --> ⊢ 0 = (er 4 (u_ch (u_pp i)) (u_ch (u_pq i)) (u_ph c)) (u_ph d)
  · exact er_zero K (u_cpar F a1) (u_cpar F a2) (u_opar F hc) (u_opar F hd) h
theorem u_JJ_eq (hm : m < u_n) (hc : c < u_nB) (hd : d < u_nB) (hb : b < u_nB) (l : c ≤ d) :
    u_JJ m c d b = er 4 (u_ph c) (u_ph d) (u_ch m) (u_ph b) := by
  simp only [u_JJ, l, true_and]; split_ifs with h
  --> h : (u_op c + u_op d + u_s m + u_op b) % 2 = 0
  --> ⊢ ∑ k ∈ range (rlen u_n u_ne (u_op b)), u_U b (roff u_ne (u_op b) + k) * u_J (u_ix m (roff u_ne (u_op b) + k)) c d = …
  · exact u_sum F hb (fun q => u_J (u_ix m q) c d) fun q hq _ => (u_J_eq K F (F.2.2.1 m hm q hq).1 hc hd l).trans (u_pair K F hm hq ..)
  --> h : ¬(u_op c + u_op d + u_s m + u_op b) % 2 = 0  ⊢ 0 = (er 4 (u_ph c) (u_ph d) (u_ch m)) (u_ph b)
  · exact er_zero K (u_opar F hc) (u_opar F hd) (u_cpar F hm) (u_opar F hb) h
theorem u_E4_eq (hc : c < u_nB) (hd : d < u_nB) (hb : b < u_nB) (he : e < u_nB) :
    u_E4 c d b e = er 4 (u_ph c) (u_ph d) (u_ph b) (u_ph e) := by
  simp only [u_E4]; split_ifs with h
  --> h : (u_op c + u_op d + u_op b + u_op e) % 2 = 0
  --> ⊢ ∑ k ∈ range (rlen u_n u_ne (u_op e)), u_U e (roff u_ne (u_op e) + k) * u_JJ (roff u_ne (u_op e) + k) (min c d) (max c d) b = …
  · refine u_sum F he (u_JJ · (min c d) (max c d) b) fun q hq _ => ?_
    --> q : ℕ;  hq : q < u_n;  x✝ : u_s q = u_op e
    --> ⊢ u_JJ q (min c d) (max c d) b = (er 4 (u_ph c) (u_ph d) (u_ph b)) (u_ch q)
    rw [u_JJ_eq K F hq (by omega) (by omega) hb (by omega), er_34 K]
    --> ⊢ (er 4 (u_ph (min c d)) (u_ph (max c d)) (u_ph b)) (u_ch q) = (er 4 (u_ph c) (u_ph d) (u_ph b)) (u_ch q)
    rcases le_total c d with l | l <;> simp only [l, min_eq_left, min_eq_right, max_eq_left, max_eq_right]; /-> l : d ≤ c  ⊢ (er 4 (u_ph d) (u_ph c) (u_ph b)) (u_ch q) = (er 4 (u_ph c) (u_ph d) (u_ph b)) (u_ch q) -/ exact er_12 K ..
  --> h : ¬(u_op c + u_op d + u_op b + u_op e) % 2 = 0  ⊢ 0 = (er 4 (u_ph c) (u_ph d) (u_ph b)) (u_ph e)
  · exact er_zero K (u_opar F hc) (u_opar F hd) (u_opar F hb) (u_opar F he) h
end HN
end
end

-- Module Spin
section
noncomputable section
namespace HN
open QM Finset Equiv Matrix
open FockSpace (parity parity_mul parity_sq parity_swap)

theorem mat_proj {ι : Type} [Fintype ι] [DecidableEq ι] (T : Matrix ι ι ℝ) :
    ∃ P R : Matrix ι ι ℝ, (∀ C, Commute (Tᵀ * T) C → Commute P C ∧ Commute R C) ∧ Pᵀ = P ∧ P * P = P ∧ T * P = 0 ∧
      Pᵀ * P + (T * R)ᵀ * (T * R) = 1 := by
  have hA : (Tᵀ * T).PosSemidef := by simpa using posSemidef_conjTranspose_mul_self T
  have sa : IsSelfAdjoint (Tᵀ * T) := hA.1
  have c (f : ℝ → ℝ) : ContinuousOn f (spectrum ℝ (Tᵀ * T)) := (Matrix.finite_spectrum _).continuousOn f
  have t (f : ℝ → ℝ) : (cfc f (Tᵀ * T))ᵀ = cfc f (Tᵀ * T) := by
    rw [← conjTranspose_eq_transpose_of_trivial]; /-> ⊢ (cfc f (Tᵀ * T))ᴴ = cfc f (Tᵀ * T) -/ exact (cfc_predicate f (Tᵀ * T) : IsSelfAdjoint _)
  have m (f g : ℝ → ℝ) := (cfc_mul f g (Tᵀ * T) (c f) (c g)).symm
  --> m : ∀ (f g : ℝ → ℝ), cfc f (Tᵀ * T) * cfc g (Tᵀ * T) = cfc (fun x => f x * g x) (Tᵀ * T)
  have i := cfc_id' ℝ (Tᵀ * T)
  --> i : cfc (fun x => x) (Tᵀ * T) = Tᵀ * T
  refine ⟨cfc (fun x : ℝ => if x = 0 then 1 else 0) (Tᵀ * T), cfc (fun x : ℝ => (√x)⁻¹) (Tᵀ * T),
    fun C h => ⟨h.cfc_real _, h.cfc_real _⟩, t _, by rw [m]; congr 1; ext x; split_ifs <;> simp, ?_, ?_⟩
  --> ⊢ T * cfc (fun x => if x = 0 then 1 else 0) (Tᵀ * T) = 0
  · rw [← conjTranspose_mul_self_mul_eq_zero, conjTranspose_eq_transpose_of_trivial]
    --> ⊢ Tᵀ * T * cfc (fun x => if x = 0 then 1 else 0) (Tᵀ * T) = 0
    nth_rw 1 [← i]; rw [m, ← cfc_zero ℝ (Tᵀ * T)]; congr 1; ext x; /-> x : ℝ  ⊢ (x * if x = 0 then 1 else 0) = 0 x -/ simp
  --> ⊢ (cfc (fun x => if x = 0 then 1 else 0) (Tᵀ * T))ᵀ * cfc (fun x => if x = 0 then 1 else 0) (Tᵀ * T) + (T * cfc (fun x => (√x)⁻¹) (Tᵀ * T))ᵀ * (T * cfc (fun x => (√x)⁻¹) (Tᵀ * T)) = 1
  · rw [transpose_mul, t, t, mul_assoc, ← mul_assoc Tᵀ]; nth_rw 4 [← i]
    --> ⊢ … * cfc (fun x => if x = 0 then 1 else 0) (Tᵀ * T) + cfc (fun x => (√x)⁻¹) (Tᵀ * T) * (cfc (fun x => x) (Tᵀ * T) * cfc (fun x => (√x)⁻¹) (Tᵀ * T)) = 1
    rw [m, m, m, ← cfc_add (a := Tᵀ * T) _ _ (c _) (c _), ← cfc_one ℝ (Tᵀ * T)]
    --> ⊢ cfc (fun x => ((if x = 0 then 1 else 0) * if x = 0 then 1 else 0) + (√x)⁻¹ * (x * (√x)⁻¹)) (Tᵀ * T) = cfc 1 (Tᵀ * T)
    refine cfc_congr fun x hx => ?_
    --> x : ℝ;  hx : x ∈ spectrum ℝ (Tᵀ * T)
    --> ⊢ ((if x = 0 then 1 else 0) * if x = 0 then 1 else 0) + (√x)⁻¹ * (x * (√x)⁻¹) = 1 x
    have p : 0 ≤ x := by rw [hA.1.spectrum_real_eq_range_eigenvalues] at hx; obtain ⟨i, rfl⟩ := hx; /-> i : ι  ⊢ 0 ≤ ⋯.eigenvalues i -/ exact hA.eigenvalues_nonneg i
    by_cases z : x = 0 <;> simp [z]
    --> z : ¬x = 0  ⊢ (√x)⁻¹ * (x * (√x)⁻¹) = 1
    have : 0 < √x := by positivity
    field_simp; /-> ⊢ x = √x ^ 2 -/ exact (Real.sq_sqrt p).symm
theorem mat_inv {ι : Type} [Fintype ι] [DecidableEq ι] (T : Matrix ι ι ℝ) :
    ∃ R : Matrix ι ι ℝ, (∀ C, Commute (Tᵀ * T) C → Commute R C) ∧ Rᵀ * R + (T * R)ᵀ * (T * R) = 1 := by
  have hA : (Tᵀ * T).PosSemidef := by simpa using posSemidef_conjTranspose_mul_self T
  have sa : IsSelfAdjoint (Tᵀ * T) := hA.1
  have c (f : ℝ → ℝ) : ContinuousOn f (spectrum ℝ (Tᵀ * T)) := (Matrix.finite_spectrum _).continuousOn f
  have t (f : ℝ → ℝ) : (cfc f (Tᵀ * T))ᵀ = cfc f (Tᵀ * T) := by
    rw [← conjTranspose_eq_transpose_of_trivial]; exact (cfc_predicate f (Tᵀ * T) : IsSelfAdjoint _)
  have m (f g : ℝ → ℝ) := (cfc_mul f g (Tᵀ * T) (c f) (c g)).symm
  --> m : ∀ (f g : ℝ → ℝ), cfc f (Tᵀ * T) * cfc g (Tᵀ * T) = cfc (fun x => f x * g x) (Tᵀ * T)
  have i := cfc_id' ℝ (Tᵀ * T)
  --> i : cfc (fun x => x) (Tᵀ * T) = Tᵀ * T
  refine ⟨cfc (fun x : ℝ => (√(1 + x))⁻¹) (Tᵀ * T), fun C h => h.cfc_real _, ?_⟩
  --> ⊢ (cfc (fun x => (√(1 + x))⁻¹) (Tᵀ * T))ᵀ * cfc (fun x => (√(1 + x))⁻¹) (Tᵀ * T) + (T * cfc (fun x => (√(1 + x))⁻¹) (Tᵀ * T))ᵀ * (T * cfc (fun x => (√(1 + x))⁻¹) (Tᵀ * T)) = 1
  rw [transpose_mul, t, mul_assoc, ← mul_assoc Tᵀ]; nth_rw 4 [← i]
  --> ⊢ … * … + … * (cfc (fun x => x) (Tᵀ * T) * cfc (fun x => (√(1 + x))⁻¹) (Tᵀ * T)) = 1
  rw [m, m, m, ← cfc_add (a := Tᵀ * T) _ _ (c _) (c _), ← cfc_one ℝ (Tᵀ * T)]
  --> ⊢ cfc (fun x => (√(1 + x))⁻¹ * (√(1 + x))⁻¹ + (√(1 + x))⁻¹ * (x * (√(1 + x))⁻¹)) (Tᵀ * T) = cfc 1 (Tᵀ * T)
  refine cfc_congr fun x hx => ?_
  --> x : ℝ;  hx : x ∈ spectrum ℝ (Tᵀ * T)
  --> ⊢ (√(1 + x))⁻¹ * (√(1 + x))⁻¹ + (√(1 + x))⁻¹ * (x * (√(1 + x))⁻¹) = 1 x
  have p : 0 ≤ x := by rw [hA.1.spectrum_real_eq_range_eigenvalues] at hx; obtain ⟨i, rfl⟩ := hx; exact hA.eigenvalues_nonneg i
  have : 0 < √(1 + x) := by positivity
  simp only [Pi.one_apply]; field_simp; /-> ⊢ 1 + x = √(1 + x) ^ 2 -/ exact (Real.sq_sqrt (by positivity)).symm

variable {N u : ℕ}
abbrev Wf (N : ℕ) := TS (Config N)
abbrev Sg (N : ℕ) := Fin N → Bool
def pm (π : Perm (Fin N)) : Wf N →ₗ[ℝ] Wf N := TS.comp (· ∘ π) (.perm π)
@[simp] theorem pm_f (π) (f : Wf N) (x) : (pm π f).f x = f.f (x ∘ π) := rfl
theorem pm_pm (π ρ) (f : Wf N) : pm π (pm ρ f) = pm (π * ρ) f := rfl
def cnt (σ : Sg N) : ℕ := ∑ i, if σ i then 1 else 0
theorem cnt_perm (σ : Sg N) (π : Perm (Fin N)) : cnt (σ ∘ π) = cnt σ := Equiv.sum_comp π fun i => if σ i then 1 else 0
theorem cnt_eq {σ τ : Sg N} (h : cnt σ = cnt τ) : ∃ π : Perm (Fin N), σ ∘ π = τ := by
  have t : Fintype.card {i // τ i = true} = Fintype.card {i // σ i = true} := by
    simpa only [Fintype.card_subtype, card_filter, cnt] using h.symm
  have this (b) : Fintype.card {i // τ i = b} = Fintype.card {i // σ i = b} := by
    cases b; swap; /-> ⊢ Fintype.card { i // τ i = true } = Fintype.card { i // σ i = true } -/ exact t
    --> ⊢ Fintype.card { i // τ i = false } = Fintype.card { i // σ i = false }
    simp only [← Bool.not_eq_true, Fintype.card_subtype_compl, t]
  exact ⟨ofFiberEquiv fun b => Fintype.equivOfCardEq (this b), funext (ofFiberEquiv_map _)⟩
def act (π : Perm (Fin N)) (Ψ : Sg N → Wf N) (σ : Sg N) : Wf N := parity π • pm π (Ψ (σ ∘ π))
def asym (Ψ : Sg N → Wf N) (σ : Sg N) : Wf N := ∑ π, act π Ψ σ
def Good (u : ℕ) (Ψ : Sg N → Wf N) : Prop := (∀ π σ, act π Ψ σ = Ψ σ) ∧ ∀ σ, cnt σ ≠ u → Ψ σ = 0
theorem good_asym {Ψ : Sg N → Wf N} (h : ∀ σ, cnt σ ≠ u → Ψ σ = 0) : Good u (asym Ψ) := by
  refine ⟨fun π σ => ?_, fun σ e => sum_eq_zero fun π _ => by simp [act, h _ ((cnt_perm σ π).trans_ne e)]⟩
  --> π : Perm (Fin N);  σ : Sg N  ⊢ act π (asym Ψ) σ = asym Ψ σ
  simp only [act, asym, map_sum, smul_sum, map_smul, smul_smul, pm_pm, ← parity_mul]
  --> ⊢ ∑ x, parity (π * x) • (pm (π * x)) (Ψ ((σ ∘ ⇑π) ∘ ⇑x)) = ∑ π, parity π • (pm π) (Ψ (σ ∘ ⇑π))
  exact Fintype.sum_equiv (Equiv.mulLeft π) _ _ fun _ => rfl
def std (N u : ℕ) : Sg N := fun i => decide (i.val < u)
def BB (B : BF (Wf N)) (Ψ Φ : Sg N → Wf N) : ℝ := ∑ σ, B (Ψ σ) (Φ σ)
def PInv (B : BF (Wf N)) : Prop := ∀ π f g, B (pm π f) (pm π g) = B f g
variable {B : BF (Wf N)} {Ψ Φ : Sg N → Wf N}
theorem PInv.act (hB : PInv B) (π σ) : B (act π Ψ σ) (act π Φ σ) = B (Ψ (σ ∘ π)) (Φ (σ ∘ π)) := by
  simp only [HN.act, map_smul, LinearMap.smul_apply, smul_smul, parity_sq, one_smul, hB π]
theorem Good.sign (h : Good u Ψ) (hB : PInv B) {τ} (hτ : cnt τ = u) : BB B Ψ Ψ < 0 ↔ B (Ψ τ) (Ψ τ) < 0 := by
  have this (σ) : B (Ψ σ) (Ψ σ) = 0 ∨ B (Ψ σ) (Ψ σ) = B (Ψ τ) (Ψ τ) := by
    by_cases e : cnt σ = u
    --> e : cnt σ = u
    · obtain ⟨π, rfl⟩ := cnt_eq (e.trans hτ.symm)
      --> π : Perm (Fin N);  hτ : cnt (σ ∘ ⇑π) = u
      --> ⊢ (B (Ψ σ)) (Ψ σ) = 0 ∨ (B (Ψ σ)) (Ψ σ) = (B (Ψ (σ ∘ ⇑π))) (Ψ (σ ∘ ⇑π))
      right; /-> ⊢ (B (Ψ σ)) (Ψ σ) = (B (Ψ (σ ∘ ⇑π))) (Ψ (σ ∘ ⇑π)) -/ rw [← hB.act, h.1]
    --> e : ¬cnt σ = u
    · simp [h.2 σ e]
  constructor
  --> ⊢ BB B Ψ Ψ < 0 → (B (Ψ τ)) (Ψ τ) < 0
  · contrapose!; /-> ⊢ 0 ≤ (B (Ψ τ)) (Ψ τ) → 0 ≤ BB B Ψ Ψ -/ exact fun p => sum_nonneg fun σ _ => by rcases this σ with e | e <;> linarith
  --> ⊢ (B (Ψ τ)) (Ψ τ) < 0 → BB B Ψ Ψ < 0
  · exact fun p => sum_neg' (fun σ _ => by rcases this σ with e | e <;> linarith) ⟨τ, mem_univ _, p⟩
theorem BB_asym (hB : PInv B) (h : Good u Φ) : BB B (asym Ψ) Φ = ∑ _ : Perm (Fin N), BB B Ψ Φ := by
  simp only [BB, asym, LinearMap.map_sum₂]; rw [sum_comm]
  --> ⊢ ∑ y, ∑ x, (B (act y Ψ x)) (Φ x) = ∑ x, ∑ σ, (B (Ψ σ)) (Φ σ)
  refine sum_congr rfl fun π _ => Fintype.sum_equiv (arrowCongr π.symm (.refl _)) _ _ fun σ => ?_
  --> π : Perm (Fin N);  x✝ : π ∈ univ;  σ : Fin N → Bool
  --> ⊢ (B (act π Ψ σ)) (Φ σ) = (B (Ψ (((Equiv.symm π).arrowCongr (Equiv.refl Bool)) σ))) (Φ (((Equiv.symm π).arrowCongr (Equiv.refl Bool)) σ))
  rw [← h.1 π σ, hB.act]; /-> ⊢ (B (Ψ (σ ∘ ⇑π))) (Φ (σ ∘ ⇑π)) = … -/ rfl

abbrev SM (N : ℕ) := Matrix (Sg N) (Sg N) ℝ
def mv (M : SM N) (Ψ : Sg N → Wf N) (σ : Sg N) : Wf N := ∑ τ, M σ τ • Ψ τ
theorem mv_mul (M L : SM N) : mv (M * L) Ψ = mv M (mv L Ψ) := by
  funext σ; simp only [mv, mul_apply, sum_smul, smul_sum, mul_smul]; /-> σ : Sg N  ⊢ ∑ x, ∑ x_1, M σ x_1 • L x_1 x • Ψ x = ∑ τ, ∑ x, M σ τ • L τ x • Ψ x -/ exact sum_comm
theorem mv_one : mv 1 Ψ = Ψ := by funext σ; /-> σ : Sg N  ⊢ mv 1 Ψ σ = Ψ σ -/ simp [mv, one_apply]
theorem BB_mv (M : SM N) : BB B (mv M Ψ) Φ = BB B Ψ (mv Mᵀ Φ) := by
  simp only [BB, mv, map_sum, map_smul, LinearMap.sum_apply, LinearMap.smul_apply]; /-> ⊢ ∑ x, ∑ x_1, M x x_1 • (B (Ψ x_1)) (Φ x) = ∑ σ, ∑ x, Mᵀ σ x • (B (Ψ σ)) (Φ x) -/ exact sum_comm
theorem BB_split {M L : SM N} (h : Mᵀ * M + Lᵀ * L = 1) (Ψ) : BB B (mv M Ψ) (mv M Ψ) + BB B (mv L Ψ) (mv L Ψ) = BB B Ψ Ψ := by
  conv_rhs => arg 3; rw [← mv_one (Ψ := Ψ), ← h]
  --> ⊢ BB B (mv M Ψ) (mv M Ψ) + BB B (mv L Ψ) (mv L Ψ) = BB B Ψ (mv (Mᵀ * M + Lᵀ * L) Ψ)
  rw [BB_mv, BB_mv, ← mv_mul, ← mv_mul]
  --> ⊢ BB B Ψ (mv (Mᵀ * M) Ψ) + BB B Ψ (mv (Lᵀ * L) Ψ) = BB B Ψ (mv (Mᵀ * M + Lᵀ * L) Ψ)
  simp only [BB, mv, Matrix.add_apply, add_smul, sum_add_distrib, map_add]
def MI (a b : ℕ) (M : SM N) : Prop := (∀ (π : Perm (Fin N)) σ τ, M (σ ∘ π) (τ ∘ π) = M σ τ) ∧ ∀ σ τ, cnt σ + b ≠ cnt τ + a → M σ τ = 0
theorem MI.mul {a b c d} {M L : SM N} (h : MI a b M) (g : MI c d L) : MI (a + c) (b + d) (M * L) := by
  refine ⟨fun π σ τ => (Fintype.sum_equiv (arrowCongr π.symm (.refl _)) _ _ fun ρ => ?_).symm, fun σ τ e => sum_eq_zero fun ρ _ => ?_⟩
  --> π : Perm (Fin N);  σ τ ρ : Fin N → Bool
  --> ⊢ (fun j => M σ j) ρ * (fun j => L j τ) ρ = (fun j => M (σ ∘ ⇑π) j) (((Equiv.symm π).arrowCongr (Equiv.refl Bool)) ρ) * (fun j => L j (τ ∘ ⇑π)) (((Equiv.symm π).arrowCongr (Equiv.refl Bool)) ρ)
  · dsimp only; rw [← h.1 π, ← g.1 π]; /-> ⊢ M (σ ∘ ⇑π) (ρ ∘ ⇑π) * L (ρ ∘ ⇑π) (τ ∘ ⇑π) = M (σ ∘ ⇑π) … * L … (τ ∘ ⇑π) -/ rfl
  --> σ τ : Sg N;  e : cnt σ + (b + d) ≠ cnt τ + (a + c);  ρ : Sg N;  x✝ : ρ ∈ univ
  --> ⊢ (fun j => M σ j) ρ * (fun j => L j τ) ρ = 0
  · by_cases z : cnt σ + b = cnt ρ + a
    --> z : cnt σ + b = cnt ρ + a
    · simp [g.2 ρ τ (by omega)]
    --> z : ¬cnt σ + b = cnt ρ + a
    · simp [h.2 _ _ z]
theorem MI.gram {a} {T R : SM N} (h : MI a 0 T) (c : ∀ C, Commute (Tᵀ * T) C → Commute R C) : MI 0 0 R := by
  have g := MI.mul (show MI 0 a Tᵀ from ⟨fun π σ τ => h.1 π τ σ, fun σ τ e => h.2 τ σ e.symm⟩) h
  --> g : MI (0 + a) (a + 0) (Tᵀ * T)
  generalize Tᵀ * T = A at *
  --> A : Matrix (Sg N) (Sg N) ℝ;  c : ∀ (C : Matrix (Sg N) (Sg N) ℝ), Commute A C → Commute R C
  --> g : MI (0 + a) (a + 0) A
  refine ⟨fun π => ?_, fun σ τ e => ?_⟩
  --> π : Perm (Fin N)  ⊢ ∀ (σ τ : Fin N → Bool), R (σ ∘ ⇑π) (τ ∘ ⇑π) = R σ τ
  · let e : Perm (Sg N) := arrowCongr π.symm (.refl _)
    have k (M : SM N) : Commute M e.toPEquiv.toMatrix ↔ ∀ σ τ, M (e σ) (e τ) = M σ τ := by
      rw [commute_iff_eq, PEquiv.mul_toMatrix_toPEquiv, PEquiv.toMatrix_toPEquiv_mul, ← Matrix.ext_iff]
      --> ⊢ (∀ (i j : Sg N), submatrix M id (⇑(Equiv.symm e)) i j = submatrix M (⇑e) id i j) ↔ …
      exact ⟨fun h σ τ => by simpa using (h σ (e τ)).symm, fun h σ τ => by simpa using (h σ (e.symm τ)).symm⟩
    exact (k R).1 (c _ ((k A).2 (g.1 π)))
  --> σ τ : Sg N;  e : cnt σ + 0 ≠ cnt τ + 0  ⊢ R σ τ = 0
  · have := congrFun₂ (c (diagonal fun σ => (cnt σ : ℝ)) (Matrix.ext fun σ τ => by
      --> e : cnt σ✝ + 0 ≠ cnt τ✝ + 0
      --> ⊢ (A * diagonal fun σ => ↑(cnt σ)) σ τ = ((diagonal fun σ => ↑(cnt σ)) * A) σ τ
      rw [mul_diagonal, diagonal_mul]
      --> ⊢ A σ τ * ↑(cnt τ) = ↑(cnt σ) * A σ τ
      by_cases z : cnt σ = cnt τ
      --> z : cnt σ = cnt τ
      · rw [z, mul_comm]
      --> z : ¬cnt σ = cnt τ
      · simp [g.2 σ τ (by omega)])).eq σ τ
    --> this : (R * diagonal fun σ => ↑(cnt σ)) σ τ = ((diagonal fun σ => ↑(cnt σ)) * R) σ τ
    rw [mul_diagonal, diagonal_mul, mul_comm] at this
    --> this : ↑(cnt τ) * R σ τ = ↑(cnt σ) * R σ τ
    exact (mul_eq_mul_right_iff.1 this).resolve_left (by norm_cast; /-> ⊢ ¬cnt τ = cnt σ -/ omega)
theorem Good.mv {a} {M : SM N} (h : Good u Ψ) (g : MI a 0 M) : Good (u + a) (mv M Ψ) := by
  refine ⟨fun π σ => ?_, fun σ e => sum_eq_zero fun τ _ => ?_⟩
  --> π : Perm (Fin N);  σ : Sg N  ⊢ act π (HN.mv M Ψ) σ = HN.mv M Ψ σ
  · simp only [act, HN.mv, map_sum, smul_sum, map_smul]
    --> ⊢ ∑ x, parity π • M (σ ∘ ⇑π) x • (pm π) (Ψ x) = ∑ τ, M σ τ • Ψ τ
    refine (Fintype.sum_equiv (arrowCongr π.symm (.refl _)) _ _ fun τ => ?_).symm
    --> τ : Fin N → Bool
    --> ⊢ M σ τ • Ψ τ = parity π • M (σ ∘ ⇑π) (((Equiv.symm π).arrowCongr (Equiv.refl Bool)) τ) • (pm π) (Ψ (((Equiv.symm π).arrowCongr (Equiv.refl Bool)) τ))
    rw [← h.1 π τ, ← g.1 π, act, smul_comm]; /-> ⊢ parity π • M (σ ∘ ⇑π) (τ ∘ ⇑π) • (pm π) (Ψ (τ ∘ ⇑π)) = … -/ rfl
  --> σ : Sg N;  e : cnt σ ≠ u + a;  τ : Sg N;  x✝ : τ ∈ univ  ⊢ M σ τ • Ψ τ = 0
  · by_cases z : cnt τ = u
    --> z : cnt τ = u
    · simp [g.2 σ τ (by omega)]
    --> z : ¬cnt τ = u
    · simp [h.2 τ z]
def Sp (N : ℕ) : SM N := fun σ τ => ∑ i, if σ i then (if Function.update σ i false = τ then 1 else 0) else 0
theorem mv_Sp (σ) : mv (Sp N) Ψ σ = ∑ i, if σ i then Ψ (Function.update σ i false) else 0 := by
  simp only [mv, Sp, sum_smul]; rw [sum_comm]; /-> ⊢ ∑ y, ∑ x, (if σ y = true then if Function.update σ y false = x then 1 else 0 else 0) • Ψ x = … -/ exact sum_congr rfl fun i _ => by cases σ i <;> simp
theorem upd_perm (σ : Sg N) (π : Perm (Fin N)) (i) : Function.update (σ ∘ π) i false = Function.update σ (π i) false ∘ π :=
  (Function.update_comp_eq_of_injective _ π.injective _ _).symm
theorem Sp_MI : MI 1 0 (Sp N) := by
  refine ⟨fun π σ τ => Fintype.sum_equiv π _ _ fun i => ?_, fun σ τ e => sum_eq_zero fun i _ => ?_⟩
  --> π : Perm (Fin N);  σ τ : Fin N → Bool;  i : Fin N
  --> ⊢ (if (σ ∘ ⇑π) i = true then if Function.update (σ ∘ ⇑π) i false = τ ∘ ⇑π then 1 else 0 else 0) = if σ (π i) = true then if Function.update σ (π i) false = τ then 1 else 0 else 0
  · simp only [upd_perm, π.surjective.injective_comp_right.eq_iff, Function.comp_apply]
  --> σ τ : Sg N;  e : cnt σ + 0 ≠ cnt τ + 1;  i : Fin N;  x✝ : i ∈ univ
  --> ⊢ (if σ i = true then if Function.update σ i false = τ then 1 else 0 else 0) = 0
  · split_ifs with a b <;> try rfl
    --> a : σ i = true;  b : Function.update σ i false = τ  ⊢ 1 = 0
    refine absurd ?_ e
    --> ⊢ cnt σ + 0 = cnt τ + 1
    simp only [← b, cnt, add_zero]
    --> ⊢ (∑ i, if σ i = true then 1 else 0) = (∑ x, if Function.update σ i false x = true then 1 else 0) + 1
    rw [← sum_erase_add _ _ (mem_univ i), ← sum_erase_add _ _ (mem_univ i)]
    --> ⊢ ((∑ x ∈ univ.erase i, if σ x = true then 1 else 0) + if σ i = true then 1 else 0) = ((∑ x ∈ univ.erase i, …) + if Function.update σ i false i = true then 1 else 0) + 1
    simp only [a, if_true, Function.update_self, Bool.false_eq_true, if_false, add_zero]; congr 1
    --> ⊢ … = ∑ x ∈ univ.erase i, …
    exact sum_congr rfl fun j hj => by rw [Function.update_of_ne (ne_of_mem_erase hj)]
theorem Sp_asym (h : ∀ σ, mv (Sp N) Ψ σ = 0) (σ) : mv (Sp N) (asym Ψ) σ = 0 := by
  simp only [mv, asym, smul_sum]; rw [sum_comm]; refine sum_eq_zero fun π _ => ?_
  --> π : Perm (Fin N);  x✝ : π ∈ univ  ⊢ ∑ x, Sp N σ x • act π Ψ x = 0
  have : parity π • pm π (mv (Sp N) Ψ (σ ∘ π)) = 0 := by simp [h]
  rw [← this]; simp only [mv, map_sum, smul_sum, map_smul]
  --> ⊢ ∑ x, Sp N σ x • act π Ψ x = ∑ x, parity π • Sp N (σ ∘ ⇑π) x • (pm π) (Ψ x)
  refine Fintype.sum_equiv (arrowCongr π.symm (.refl _)) _ _ fun τ => ?_
  --> τ : Fin N → Bool
  --> ⊢ Sp N σ τ • act π Ψ τ = parity π • Sp N (σ ∘ ⇑π) (((Equiv.symm π).arrowCongr (Equiv.refl Bool)) τ) • (pm π) (Ψ (((Equiv.symm π).arrowCongr (Equiv.refl Bool)) τ))
  rw [← Sp_MI.1 π, act, smul_comm]; /-> ⊢ parity π • Sp N (σ ∘ ⇑π) (τ ∘ ⇑π) • (pm π) (Ψ (τ ∘ ⇑π)) = … -/ rfl
theorem Good.swap (h : Good u Ψ) {i j} (e : i ≠ j) (σ x) : (Ψ (σ ∘ swap i j)).f x = -(Ψ σ).f (x ∘ swap i j) := by
  rw [← h.1 (Equiv.swap i j) σ]; /-> ⊢ TS.f (Ψ (σ ∘ ⇑(Equiv.swap i j))) x = -TS.f (act (Equiv.swap i j) Ψ σ) (x ∘ ⇑(Equiv.swap i j)) -/ simp [act, parity_swap, e, Function.comp_def]
theorem Good.pauli (h : Good u Ψ) : Pauli u (Ψ (std N u)).f := fun i j e s x => by
  --> ⊢ TS.f (Ψ (std N u)) (x ∘ ⇑(Equiv.swap i j)) = -TS.f (Ψ (std N u)) x
  have : std N u ∘ Equiv.swap i j = std N u := by funext k; simp only [Function.comp, std, swap_apply_def]; /-> k : Fin N  ⊢ decide (↑(if k = i then j else if k = j then i else k) < u) = decide (↑k < u) -/ grind
  have k := h.swap e (std N u) x
  --> k : TS.f (Ψ (std N u ∘ ⇑(Equiv.swap i j))) x = -TS.f (Ψ (std N u)) (x ∘ ⇑(Equiv.swap i j))
  rw [this] at k; /-> k : TS.f (Ψ (std N u)) x = -TS.f (Ψ (std N u)) (x ∘ ⇑(Equiv.swap i j)) -/ linarith
theorem Good.pure (h : Good u Ψ) (z : ∀ σ, HN.mv (Sp N) Ψ σ = 0) : PureSpin u (Ψ (std N u)).f := fun j hj x => by
  --> ⊢ TS.f (Ψ (std N u)) x = ∑ i with ↑i < u, TS.f (Ψ (std N u)) (x ∘ ⇑(Equiv.swap i j))
  have k := congrArg (fun f : Wf N => f.f x) (z (Function.update (std N u) j true))
  --> k : TS.f (HN.mv (Sp N) Ψ (Function.update (std N u) j true)) x = TS.f 0 x
  simp only [mv_Sp, f_sum, f_zero] at k
  --> k : ∑ i, TS.f (if Function.update (std N u) j true i = true then Ψ (Function.update (Function.update (std N u) j true) i false) else 0) x = 0
  rw [← sub_eq_zero, ← k, sum_filter, ← Fintype.sum_ite_eq' j fun _ => (Ψ (std N u)).f x, ← sum_sub_distrib]
  --> ⊢ ∑ x_1, ((if x_1 = j then TS.f (Ψ (std N u)) x else 0) - if ↑x_1 < u then TS.f (Ψ (std N u)) (x ∘ ⇑(Equiv.swap x_1 j)) else 0) = ∑ i, TS.f (if Function.update (std N u) j true i = true then Ψ (Function.update (Function.update (std N u) j true) i false) else 0) x
  refine sum_congr rfl fun i _ => ?_
  --> i : Fin N;  x✝ : i ∈ univ
  --> ⊢ ((if i = j then TS.f (Ψ (std N u)) x else 0) - if ↑i < u then TS.f (Ψ (std N u)) (x ∘ ⇑(Equiv.swap i j)) else 0) = …
  by_cases e : i = j
  --> e : i = j
  · have : Function.update (std N u) j false = std N u := by simp [std, hj]
    simp [e, this, hj.not_gt]
  --> e : ¬i = j
  by_cases l : i.val < u
  --> l : ↑i < u
  · have : Function.update (Function.update (std N u) j true) i false = std N u ∘ Equiv.swap i j := by
      funext k; simp only [Function.comp, std, swap_apply_def, Function.update_apply]; /-> k : Fin N  ⊢ (if k = i then false else if k = j then true else decide (↑k < u)) = decide (↑(if k = i then j else if k = j then i else k) < u) -/ grind
    simp [this, e, l, std, h.swap e]
  --> l : ¬↑i < u
  · simp [e, l, std]

/-- Removing the high spins, and preparing the two parts of a doublet. -/
theorem low_spin (hB : PInv B) (c0 : cnt (std N u) = u) (c2 : cnt (std N (u + 2)) = u + 2)
    (hi : ∀ f : Wf N, Pauli (u + 2) f.f → 0 ≤ B f f) {ψ : Wf N} (hψ : Pauli u ψ.f) (neg : B ψ ψ < 0) {r : ℝ}
    (sup : ∀ x i, r < ‖x i‖ → ψ.f x = 0) : ∃ Ψ, Good u Ψ ∧ (∀ σ, mv (Sp N) (mv (Sp N) Ψ) σ = 0) ∧
      BB B Ψ Ψ + BB B (mv (Sp N) Ψ) (mv (Sp N) Ψ) < 0 ∧ ∀ x i, r < ‖x i‖ → ∀ σ, (Ψ σ).f x = 0 := by
  obtain ⟨Ψ, g, n, s⟩ : ∃ Ψ, Good u Ψ ∧ BB B Ψ Ψ < 0 ∧ ∀ x i, r < ‖x i‖ → ∀ σ, (Ψ σ).f x = 0 := by
    have g := good_asym (u := u) (Ψ := fun σ => if σ = std N u then ψ else 0) fun σ e => if_neg (show σ ≠ std N u from fun z => e (z ▸ c0))
    --> g : Good u (asym fun σ => if σ = std N u then ψ else 0)
    refine ⟨_, g, (g.sign hB c0).2 ?_, fun x i hx σ => ?_⟩
    --> ⊢ (B (asym (fun σ => if σ = std N u then ψ else 0) (std N u))) (asym (fun σ => if σ = std N u then ψ else 0) (std N u)) < 0
    · have : asym (fun σ => if σ = std N u then ψ else 0) (std N u) = (∑ π : Perm (Fin N), if std N u ∘ π = std N u then (1 : ℝ) else 0) • ψ := by
        rw [sum_smul]; refine sum_congr rfl fun π _ => ?_
        --> π : Perm (Fin N);  x✝ : π ∈ univ
        --> ⊢ act π (fun σ => if σ = std N u then ψ else 0) (std N u) = (if std N u ∘ ⇑π = std N u then 1 else 0) • ψ
        simp only [act]; split_ifs with e; swap; /-> e : ¬std N u ∘ ⇑π = std N u  ⊢ parity π • (pm π) 0 = 0 • ψ -/ simp
        --> e : std N u ∘ ⇑π = std N u  ⊢ parity π • (pm π) ψ = 1 • ψ
        ext x; rw [f_smul, pm_f, FockSpace.pauli_perm hψ π fun i => by have := congrFun e i; simp [std] at this; simp [spin, this], ← mul_assoc, parity_sq]; /-> x : Config N  ⊢ 1 * TS.f ψ x = TS.f (1 • ψ) x -/ rfl
      have p : 0 < ∑ π : Perm (Fin N), if std N u ∘ π = std N u then (1 : ℝ) else 0 :=
        sum_pos' (fun _ _ => by positivity) ⟨1, mem_univ _, by simp⟩
      rw [this, LinearMap.map_smul₂, map_smul]; /-> ⊢ (∑ π, if std N u ∘ ⇑π = std N u then 1 else 0) • (∑ π, if std N u ∘ ⇑π = std N u then 1 else 0) • (B ψ) ψ < 0 -/ exact mul_neg_of_pos_of_neg p (mul_neg_of_pos_of_neg p neg)
    --> x : Config N;  i : Fin N;  hx : r < ‖x i‖;  σ : Sg N
    --> ⊢ TS.f (asym (fun σ => if σ = std N u then ψ else 0) σ) x = 0
    · rw [asym, f_sum]; refine sum_eq_zero fun π _ => ?_
      --> π : Perm (Fin N);  x✝ : π ∈ univ  ⊢ TS.f (act π (fun σ => if σ = std N u then ψ else 0) σ) x = 0
      simp only [act]; /-> ⊢ TS.f (parity π • (pm π) (if σ ∘ ⇑π = std N u then ψ else 0)) x = 0 -/ split_ifs <;> simp [sup (x ∘ π) (π.symm i) (by simpa)]
  obtain ⟨P, R, c, pt, pp, tp, one⟩ := mat_proj (Sp N * Sp N)
  --> P R : Matrix (Sg N) (Sg N) ℝ
  --> c : ∀ (C : Matrix (Sg N) (Sg N) ℝ), Commute ((Sp N * Sp N)ᵀ * (Sp N * Sp N)) C → Commute P C ∧ Commute R C
  --> pt : Pᵀ = P;  pp : P * P = P;  tp : Sp N * Sp N * P = 0
  --> one : Pᵀ * P + (Sp N * Sp N * R)ᵀ * (Sp N * Sp N * R) = 1
  have T := (Sp_MI (N := N)).mul Sp_MI
  --> T : MI (1 + 1) (0 + 0) (Sp N * Sp N)
  have mP := T.gram fun C h => (c C h).1
  --> mP : MI 0 0 P
  have g2 := g.mv (T.mul (T.gram fun C h => (c C h).2))
  --> g2 : Good (u + (1 + 1 + 0)) (mv (Sp N * Sp N * R) Ψ)
  have n2 := mt (g2.sign hB c2).1 (hi _ g2.pauli).not_gt
  --> n2 : ¬BB B (mv (Sp N * Sp N * R) Ψ) (mv (Sp N * Sp N * R) Ψ) < 0
  obtain ⟨R', c', one'⟩ := mat_inv (Sp N * P)
  --> R' : Matrix (Sg N) (Sg N) ℝ
  --> c' : ∀ (C : Matrix (Sg N) (Sg N) ℝ), Commute ((Sp N * P)ᵀ * (Sp N * P)) C → Commute R' C
  --> one' : R'ᵀ * R' + (Sp N * P * R')ᵀ * (Sp N * P * R') = 1
  have cm : R' * P = P * R' := c' P (by
    --> ⊢ Commute ((Sp N * P)ᵀ * (Sp N * P)) P
    rw [commute_iff_eq, transpose_mul, pt]; simp only [mul_assoc, pp]; /-> ⊢ P * ((Sp N)ᵀ * (Sp N * P)) = P * (P * ((Sp N)ᵀ * (Sp N * P))) -/ rw [← mul_assoc P P, pp])
  refine ⟨mv R' (mv P Ψ), (g.mv mP).mv ((Sp_MI.mul mP).gram c'), fun σ => ?_, ?_, fun x i hx σ => by simp [mv, s x i hx]⟩
  --> σ : Sg N  ⊢ mv (Sp N) (mv (Sp N) (mv R' (mv P Ψ))) σ = 0
  · rw [← mv_mul R', cm, mv_mul, ← mv_mul, ← mv_mul, tp]; /-> ⊢ mv 0 (mv R' Ψ) σ = 0 -/ simp [mv]
  --> ⊢ BB B (mv R' (mv P Ψ)) (mv R' (mv P Ψ)) + BB B (mv (Sp N) (mv R' (mv P Ψ))) (mv (Sp N) (mv R' (mv P Ψ))) < 0
  · have a := BB_split (B := B) one Ψ
    --> a : BB B (mv P Ψ) (mv P Ψ) + BB B (mv (Sp N * Sp N * R) Ψ) (mv (Sp N * Sp N * R) Ψ) = BB B Ψ Ψ
    have b := BB_split (B := B) one' (mv P Ψ)
    --> b : BB B (mv R' (mv P Ψ)) (mv R' (mv P Ψ)) + BB B (mv (Sp N * P * R') (mv P Ψ)) (mv (Sp N * P * R') (mv P Ψ)) = BB B (mv P Ψ) (mv P Ψ)
    have e : mv (Sp N * P * R') (mv P Ψ) = mv (Sp N) (mv R' (mv P Ψ)) := by
      simp only [← mv_mul]; rw [mul_assoc (Sp N), ← cm]; /-> ⊢ mv (Sp N * (R' * P) * P) Ψ = mv (Sp N * (R' * P)) Ψ -/ simp only [mul_assoc, pp]
    rw [e] at b; /-> b : … + BB B (mv (Sp N) (mv R' (mv P Ψ))) (mv (Sp N) (mv R' (mv P Ψ))) = BB B (mv P Ψ) (mv P Ψ) -/ linarith
end HN
end
end

-- Module Hvz
section
noncomputable section
namespace HN
open QM Finset Equiv
open FockSpace (parity parity_swap)
variable {N : ℕ} (nu : List (ℝ × Space))

def EN (N : ℕ) : BF (Wf N) := mkBF (fun f g => form (molecule N 0 nu) f.f g.f) (fun _ _ => form_comm)
  (fun f g h => form_add (Weight.molecule ..) f.trial g.trial h.trial) fun t f g => form_const_mul t
theorem EN_eq (f g : Wf N) : EN nu N f g = form (molecule N 0 nu) f.f g.f := rfl
theorem EN_self (u) (f : Wf N) : EN nu N f f = (molecule N u nu).energy f.f := form_self (molecule N 0 nu) _
def QN (N : ℕ) (E : ℝ) : BF (Wf N) := EN nu N - E • ov
theorem QN_eq (E) (f g : Wf N) : QN nu N E f g = EN nu N f g - E * ov f g := rfl
theorem sum_pairs (w : Fin N → Fin N → ℝ) (hs : ∀ i j, w i j = w j i) :
    ∑ i, ∑ j ∈ Iio i, w i j = (∑ i, ∑ j, if j = i then 0 else w i j) / 2 := by
  have this (i j) : (if j = i then 0 else w i j) = (if j < i then w i j else 0) + if i < j then w j i else 0 := by rw [hs j i]; grind
  simp only [this, sum_add_distrib]; rw [sum_comm (f := fun i j => if i < j then w j i else 0), add_self_div_two]
  simp only [← sum_filter, filter_gt_eq_Iio]
theorem coulomb_perm (π : Perm (Fin N)) (x : Config N) : coulomb nu (x ∘ π) = coulomb nu x := by
  simp only [coulomb, sum_sub_distrib]; congr 1
  · rw [sum_pairs _ fun i j => by rw [norm_sub_rev], sum_pairs _ fun i j => by rw [norm_sub_rev]]; congr 1
    exact Fintype.sum_equiv π _ _ fun i => Fintype.sum_equiv π _ _ fun j => by simp
  · exact Fintype.sum_equiv π _ _ fun i => rfl
theorem QN_inv (E) : PInv (QN nu N E) := fun π f g => by
  --> ⊢ ((QN nu N E) ((pm π) f)) ((pm π) g) = ((QN nu N E) f) g
  simp only [QN_eq, ov_eq, pm_f, integral_relabel π fun x => f.f x * g.f x, EN_eq]; congr 1
  --> ⊢ form (molecule N 0 nu) (TS.f ((pm π) f)) (TS.f ((pm π) g)) = form (molecule N 0 nu) (TS.f f) (TS.f g)
  conv_rhs => rw [form, ← integral_relabel π]
  --> ⊢ … = ∫ (x : Config N), ∑ i, ∑ k, pd (unitOf i k) (TS.f f) (x ∘ ⇑π) * pd (unitOf i k) (TS.f g) (x ∘ ⇑π) / (2 * (molecule N 0 nu).mass i) + (molecule N 0 nu).potential (x ∘ ⇑π) * (TS.f f (x ∘ ⇑π) * TS.f g (x ∘ ⇑π))
  rw [form]; congr 1; ext x; congr 1
  --> x : Config N
  --> ⊢ ∑ i, ∑ k, pd (unitOf i k) (TS.f ((pm π) f)) x * pd (unitOf i k) (TS.f ((pm π) g)) x / (2 * (molecule N 0 nu).mass i) = …
  · refine (Fintype.sum_equiv π _ _ fun i => ?_).symm
    --> i : Fin N
    --> ⊢ … = ∑ k, pd (unitOf (π i) k) (TS.f ((pm π) f)) x * pd (unitOf (π i) k) (TS.f ((pm π) g)) x / (2 * (molecule N 0 nu).mass (π i))
    simp only [← pd_relabel]; /-> ⊢ ∑ x_1, pd (unitOf (π i) x_1) (fun x => TS.f f (x ∘ ⇑π)) x * pd (unitOf (π i) x_1) (fun x => TS.f g (x ∘ ⇑π)) x / (2 * (molecule N 0 nu).mass i) = … -/ rfl
  --> x : Config N  ⊢ (molecule N 0 nu).potential x * (TS.f ((pm π) f) x * TS.f ((pm π) g) x) = …
  · simp only [molecule, coulomb_perm, pm_f]
theorem pd_local {E : Type} [NormedAddCommGroup E] [NormedSpace ℝ E] {f : E → ℝ} {U : Set E} (o : IsOpen U) (h : ∀ x ∈ U, f x = 0)
    {x} (hx : x ∈ U) (v) : pd v f x = 0 := by
  rw [pd, Filter.EventuallyEq.fderiv_eq (f := fun _ => 0) (Filter.eventually_of_mem (o.mem_nhds hx) h)]; /-> ⊢ (fderiv ℝ (fun x => 0) x) v = 0 -/ simp
theorem QN_disj (E) {f g : Wf N} {r : ℝ} (i) (hf : ∀ x, ‖x i‖ < r + 1 → f.f x = 0) (hg : ∀ x, r < ‖x i‖ → g.f x = 0) : QN nu N E f g = 0 := by
  have a (x) : f.f x * g.f x = 0 := by by_cases h : r < ‖x i‖; simp [hg x h]; /-> h : ¬r < ‖x i‖ -/ simp [hf x (by linarith)]
  have b (x v) : pd v f.f x * pd v g.f x = 0 := by
    by_cases h : r < ‖x i‖
    --> h : r < ‖x i‖
    · simp [pd_local (isOpen_lt continuous_const (continuous_apply i).norm) hg h]
    --> h : ¬r < ‖x i‖
    · simp [pd_local (isOpen_lt (continuous_apply i).norm continuous_const) hf (x := x) (by simp; /-> ⊢ ‖x i‖ < r + 1 -/ linarith)]
  simp only [QN_eq, ov_eq, EN_eq, form, a, b]; /-> ⊢ (∫ (x : Config N), ∑ x, ∑ x_1, 0 / (2 * (molecule N 0 nu).mass x) + (molecule N 0 nu).potential x * 0) - E * ∫ (x : Config N), 0 = 0 -/ simp

theorem join_trial (g : Orb) (f : Wf N) : Trial fun x : Config (N + 1) => g.f (x 0) * f.f (Fin.tail x) :=
  (g.trial.tensor f.trial).comp (Proper.equiv (Fin.consEquivL ℝ fun _ : Fin (N + 1) => Space).symm)
def join : Orb →ₗ[ℝ] Wf N →ₗ[ℝ] Wf (N + 1) := LinearMap.mk₂ ℝ
  (fun g f => .mk (fun x => g.f (x 0) * f.f (Fin.tail x)) (join_trial g f))
  (by intros; ext; simp [add_mul]) (by intros; ext; simp [mul_assoc]) (by intros; ext; simp [mul_add]) (by intros; ext; /-> c✝ : ℝ;  m✝ : Orb;  n✝ : Wf N;  x✝ : Config (N + 1)  ⊢ (TS.mk (fun x => TS.f m✝ (x 0) * TS.f (c✝ • n✝) (Fin.tail x)) ⋯).f x✝ = TS.f (c✝ • TS.mk (fun x => TS.f m✝ (x 0) * TS.f n✝ (Fin.tail x)) ⋯) x✝ -/ simp [mul_left_comm])
@[simp] theorem join_f (g) (f : Wf N) (x) : (join g f).f x = g.f (x 0) * f.f (Fin.tail x) := rfl
attribute [irreducible] join
theorem int_join (g : Space → ℝ) (f : Config N → ℝ) : ∫ x : Config (N + 1), g (x 0) * f (Fin.tail x) = (∫ y, g y) * ∫ z, f z := by
  rw [← integral_prod_mul]
  exact (volume_preserving_piFinSuccAbove (fun _ : Fin (N + 1) => Space) 0).integral_comp' fun p => g p.1 * f p.2
theorem join_energy (hn : ∀ n ∈ nu, 0 ≤ n.1) {g : Orb} {f : Wf N} {r d : ℝ} (hd : 0 < d) (hg : ∀ y, ‖y‖ < r + d → g.f y = 0) (hf : ∀ x i, r < ‖x i‖ → f.f x = 0) :
    ov (join g f) (join g f) = ov g g * ov f f ∧
    EN nu (N + 1) (join g f) (join g f) ≤ ov g g * EN nu N f f + (kin g g + N / d * ov g g) * ov f f := by
  have gt := g.trial; have ft := f.trial; have jt := (join g f).trial
  --> gt : Trial (TS.f g);  ft : Trial (TS.f f);  jt : Trial (TS.f ((join g) f))
  have mp := volume_preserving_piFinSuccAbove (fun _ : Fin (N + 1) => Space) 0
  --> mp : MeasurePreserving (⇑(MeasurableEquiv.piFinSuccAbove (fun x => Space) 0)) volume volume
  refine ⟨by simp only [ov_eq, ← int_join, join_f, mul_mul_mul_comm], ?_⟩
  --> ⊢ ((EN nu (N + 1)) ((join g) f)) ((join g) f) ≤ (ov g) g * ((EN nu N) f) f + ((kin g) g + ↑N / d * (ov g) g) * (ov f) f
  have dv : ∀ᵐ x : Config (N + 1), ∀ v, pd v (join g f).f x = pd (v 0) g.f (x 0) * f.f (Fin.tail x) + g.f (x 0) * pd (Fin.tail v) f.f (Fin.tail x) := by
    filter_upwards [ae_particle gt.ae_differentiableAt (0 : Fin (N + 1)),
      (Measure.quasiMeasurePreserving_snd.comp mp.quasiMeasurePreserving).ae ft.ae_differentiableAt] with x a b v
    --> x : Config (N + 1);  a : DifferentiableAt ℝ (TS.f g) (x 0)
    --> b : DifferentiableAt ℝ (TS.f f) ((Prod.snd ∘ ⇑(MeasurableEquiv.piFinSuccAbove (fun x => Space) 0)) x)
    --> v : Config (N + 1)
    let L : Config (N + 1) →L[ℝ] Config N := .pi fun i => .proj i.succ
    have b : DifferentiableAt ℝ f.f (L x) := b
    have := (a.hasFDerivAt.comp x (hasFDerivAt_apply (𝕜 := ℝ) 0 x)).fun_mul (b.hasFDerivAt.comp x L.hasFDerivAt)
    --> this : HasFDerivAt (fun i => (TS.f g ∘ fun f => f 0) i * (TS.f f ∘ ⇑L) i) ((TS.f g ∘ fun f => f 0) x • fderiv ℝ (TS.f f) (L x) ∘SL L + (TS.f f ∘ ⇑L) x • fderiv ℝ (TS.f g) (x 0) ∘SL ContinuousLinearMap.proj 0) x
    rw [pd, (this.congr_of_eventuallyEq (.of_forall (join_f g f))).fderiv, add_comm (pd _ _ _ * _), mul_comm (pd _ _ _)]; /-> ⊢ ((TS.f g ∘ fun f => f 0) x • fderiv ℝ (TS.f f) (L x) ∘SL L + (TS.f f ∘ ⇑L) x • fderiv ℝ (TS.f g) (x 0) ∘SL ContinuousLinearMap.proj 0) v = … + TS.f f (Fin.tail x) * pd (v 0) (TS.f g) (x 0) -/ rfl
  have k0 : ∫ x, gradSqOf 0 (join g f).f x = (∫ y, gradSq g.f y) * ∫ z, f.f z ^ 2 := by
    rw [← int_join]; refine integral_congr_ae (dv.mono fun x h => ?_)
    --> x : Config (N + 1)
    --> h : ∀ (v : Config (N + 1)), pd v (TS.f ((join g) f)) x = pd (v 0) (TS.f g) (x 0) * TS.f f (Fin.tail x) + TS.f g (x 0) * pd (Fin.tail v) (TS.f f) (Fin.tail x)
    --> ⊢ gradSqOf 0 (TS.f ((join g) f)) x = (fun x => gradSq (TS.f g) (x 0) * TS.f f (Fin.tail x) ^ 2) x
    have this (k) : Fin.tail (unitOf (0 : Fin (N + 1)) k) = 0 := by funext i; /-> i : Fin N  ⊢ Fin.tail (unitOf 0 k) i = 0 i -/ simp [Fin.tail, unitOf]
    simp only [gradSqOf, h, this]; /-> ⊢ ∑ x_1, (pd (unitOf 0 x_1 0) (TS.f g) (x 0) * TS.f f (Fin.tail x) + TS.f g (x 0) * pd 0 (TS.f f) (Fin.tail x)) ^ 2 = … -/ simp [gradSq, unitOf, pd, mul_pow, sum_mul]
  have k1 (i : Fin N) : ∫ x, gradSqOf i.succ (join g f).f x = (∫ y, g.f y ^ 2) * ∫ z, gradSqOf i f.f z := by
    rw [← int_join]; refine integral_congr_ae (dv.mono fun x h => ?_)
    --> x : Config (N + 1)
    --> h : ∀ (v : Config (N + 1)), pd v (TS.f ((join g) f)) x = pd (v 0) (TS.f g) (x 0) * TS.f f (Fin.tail x) + TS.f g (x 0) * pd (Fin.tail v) (TS.f f) (Fin.tail x)
    --> ⊢ gradSqOf i.succ (TS.f ((join g) f)) x = (fun x => TS.f g (x 0) ^ 2 * gradSqOf i (TS.f f) (Fin.tail x)) x
    have this (k) : Fin.tail (unitOf i.succ k) = unitOf i k := by funext j; /-> j : Fin N  ⊢ Fin.tail (unitOf i.succ k) j = unitOf i k j -/ simp [Fin.tail, unitOf, Pi.single_apply]
    simp only [gradSqOf, h, this]; /-> ⊢ ∑ x_1, (pd (unitOf i.succ x_1 0) (TS.f g) (x 0) * TS.f f (Fin.tail x) + TS.f g (x 0) * pd (unitOf i x_1) (TS.f f) (Fin.tail x)) ^ 2 = TS.f g (x 0) ^ 2 * ∑ k, pd (unitOf i k) (TS.f f) (Fin.tail x) ^ 2 -/ simp [unitOf, pd, mul_pow, mul_sum, (Fin.succ_ne_zero i).symm]
  have w := Weight.molecule (N := N) 0 nu
  --> w : Weight (molecule N 0 nu).potential
  have i1 : Integrable fun z => (molecule N 0 nu).potential z * f.f z ^ 2 := by fun_prop
  have i2 : Integrable fun z => N / d * f.f z ^ 2 := by fun_prop
  have i3 := mp.integrable_comp_of_integrable ((by fun_prop : Integrable fun y => g.f y ^ 2).mul_prod (i1.add i2))
  --> i3 : Integrable ((fun z => TS.f g z.1 ^ 2 * ((fun z => (molecule N 0 nu).potential z * TS.f f z ^ 2) + fun z => ↑N / d * TS.f f z ^ 2) z.2) ∘ ⇑(MeasurableEquiv.piFinSuccAbove (fun x => Space) 0)) volume
  have p : ∫ x, (molecule (N + 1) 0 nu).potential x * (join g f).f x ^ 2 ≤
      (∫ y, g.f y ^ 2) * ∫ z, (molecule N 0 nu).potential z * f.f z ^ 2 + N / d * f.f z ^ 2 := by
    rw [← int_join]
    --> ⊢ … ≤ ∫ (x : Config (N + 1)), TS.f g (x 0) ^ 2 * ((molecule N 0 nu).potential (Fin.tail x) * TS.f f (Fin.tail x) ^ 2 + ↑N / d * TS.f f (Fin.tail x) ^ 2)
    refine integral_mono (by generalize (join g f).f = J at *; /-> J : Config (N + 1) → ℝ;  jt : Trial J;  dv : ∀ᵐ (x : Config (N + 1)), ∀ (v : Config (N + 1)), pd v J x = …;  k0 : ∫ (x : Config (N + 1)), gradSqOf 0 J x = (∫ (y : Space), gradSq (TS.f g) y) * ∫ (z : Config N), TS.f f z ^ 2;  k1 : ∀ (i : Fin N), ∫ (x : Config (N + 1)), gradSqOf i.succ J x = …  ⊢ Integrable (fun x => (molecule (N + 1) 0 nu).potential x * J x ^ 2) volume -/ fun_prop)
      (by exact i3) fun x => ?_
    --> x : Fin (N + 1) → Space
    --> ⊢ (molecule (N + 1) 0 nu).potential x * TS.f ((join g) f) x ^ 2 ≤ TS.f g (x 0) ^ 2 * ((molecule N 0 nu).potential (Fin.tail x) * TS.f f (Fin.tail x) ^ 2 + ↑N / d * TS.f f (Fin.tail x) ^ 2)
    simp only [join_f]
    --> ⊢ (molecule (N + 1) 0 nu).potential x * (TS.f g (x 0) * TS.f f (Fin.tail x)) ^ 2 ≤ …
    by_cases a : ‖x 0‖ < r + d; /-> a : ‖x 0‖ < r + d -/ simp [hg _ a]
    --> a : ¬‖x 0‖ < r + d
    by_cases b : ∃ i, r < ‖Fin.tail x i‖; obtain ⟨i, b⟩ := b; /-> i : Fin N;  b : r < ‖Fin.tail x i‖ -/ simp [hf _ i b]
    --> b : ¬∃ i, r < ‖Fin.tail x i‖
    have : (molecule (N + 1) 0 nu).potential x ≤ (molecule N 0 nu).potential (Fin.tail x) + N / d := by
      have s : ∑ i : Fin N, 1 / ‖x i.succ - x 0‖ ≤ N / d := (sum_le_sum fun i _ => one_div_le_one_div_of_le hd (by
        --> i : Fin N;  x✝ : i ∈ univ  ⊢ d ≤ ‖x i.succ - x 0‖
        have : ‖x i.succ‖ ≤ r := not_lt.1 fun h => b ⟨i, h⟩
        rw [norm_sub_rev]; linarith [norm_sub_norm_le (x 0) (x i.succ)])).trans_eq (by simp [div_eq_mul_inv])
      simp only [molecule, coulomb, ← filter_gt_eq_Iio, sum_filter, Fin.sum_univ_succ, Fin.not_lt_zero, if_false, Fin.succ_pos, if_true,
        Fin.succ_lt_succ_iff, sum_const_zero, sum_sub_distrib, sum_add_distrib, Fin.tail]
      --> ⊢ 0 + ∑ x_1, 1 / ‖x x_1.succ - x 0‖ + (0 + ∑ x_1, ∑ x_2, if x_2 < x_1 then 1 / ‖x x_1.succ - x x_2.succ‖ else 0) - ((List.map (fun n => n.1 / ‖x 0 - n.2‖) nu).sum + ∑ i, (List.map (fun n => n.1 / ‖x i.succ - n.2‖) nu).sum) + nuclearRepulsion nu ≤ (∑ x_1, ∑ a, if a < x_1 then 1 / ‖x x_1.succ - x a.succ‖ else 0) - ∑ i, (List.map (fun n => n.1 / ‖x i.succ - n.2‖) nu).sum + nuclearRepulsion nu + ↑N / d
      linarith [show 0 ≤ (nu.map fun n => n.1 / ‖x 0 - n.2‖).sum from List.sum_nonneg (List.forall_mem_map.2 fun n h => div_nonneg (hn n h) (norm_nonneg _))]
    linear_combination (g.f (x 0) * f.f (Fin.tail x)) ^ 2 * this
  rw [integral_add i1 i2, integral_const_mul] at p
  --> p : … ≤ (∫ (y : Space), TS.f g y ^ 2) * ((∫ (a : Fin N → Space), (molecule N 0 nu).potential a * TS.f f a ^ 2) + ↑N / d * ∫ (a : Fin N → Space), TS.f f a ^ 2)
  rw [EN_self nu 0, EN_self nu 0, energy_eq (Weight.molecule ..) jt, energy_eq w ft, Fin.sum_univ_succ, k0, kin_self]
  simp only [k1, ov_eq, ← sq, mul_div_assoc, ← mul_sum, show ∀ n i, (molecule n 0 nu).mass i = 1 from fun _ _ => rfl]
  linarith

theorem exists_far {δ D : ℝ} (hδ : 0 < δ) (hD : 0 ≤ D) : ∃ g : Fin 100 → Orb, (∀ k y, ‖y‖ < D → (g k).f y = 0) ∧
    ∀ c : Fin 100 → ℝ, c ≠ 0 → kin (∑ k, c k • g k) (∑ k, c k • g k) < δ * ov (∑ k, c k • g k) (∑ k, c k • g k) := by
  obtain ⟨b, r, hr, sup, lt⟩ : ∃ (b : Orb) (r : ℝ), 0 < r ∧ (∀ y, r ≤ ‖y‖ → b.f y = 0) ∧ 100 * kin b b < δ * ov b b := by
    have b : ContDiffBump (0 : Space) := default
    have bt : Test b := ⟨b.contDiff, b.hasCompactSupport⟩
    have pos : 0 < ∫ y, b y * b y := (b.continuous.mul b.continuous).integral_pos_of_hasCompactSupport_nonneg_nonzero
      (x := 0) b.hasCompactSupport.mul_left (fun _ => mul_self_nonneg _) (by simp [b.one_of_mem_closedBall, b.rIn_pos.le])
    obtain ⟨t, lt, ht⟩ := ((ContinuousAt.eventually_lt (f := fun t : ℝ => t ^ 2 * (50 * ∫ y, gradSq b y)) (g := fun _ => δ * ∫ y, b y * b y) (x₀ := 0)
      (by fun_prop) continuousAt_const (by simpa using mul_pos hδ pos)).filter_mono (nhdsWithin_le_nhds (s := Set.Ioi 0))).and self_mem_nhdsWithin |>.exists
    --> t : ℝ;  lt : t ^ 2 * (50 * ∫ (y : Space), gradSq (↑b) y) < δ * ∫ (y : Space), ↑b y * ↑b y;  ht : 0 < t
    have ht : 0 < t := ht
    have s := similarity₁ (.refl ℝ _) 0 ht
    --> s : ∀ (f : Space → ℝ), ∫ (y : Space), f (t • (LinearIsometryEquiv.refl ℝ Space) y + 0) = (∫ (y : Space), f y) / t ^ 3 ∧ (Test f → Test fun y => f (t • (LinearIsometryEquiv.refl ℝ Space) y + 0)) ∧ ∀ (y : Space), gradSq (fun y => f (t • (LinearIsometryEquiv.refl ℝ Space) y + 0)) y = t ^ 2 * gradSq f (t • (LinearIsometryEquiv.refl ℝ Space) y + 0)
    simp only [LinearIsometryEquiv.coe_refl, id, add_zero] at s
    --> s : ∀ (f : Space → ℝ), ∫ (y : Space), f (t • y) = (∫ (y : Space), f y) / t ^ 3 ∧ (Test f → Test fun y => f (t • y)) ∧ ∀ (y : Space), gradSq (fun y => f (t • y)) y = t ^ 2 * gradSq f (t • y)
    refine ⟨.mk _ ((s b).2.1 bt).trial, b.rOut / t, div_pos b.rOut_pos ht, fun y h => b.zero_of_le_dist ?_, ?_⟩
    --> y : Space;  h : b.rOut / t ≤ ‖y‖  ⊢ b.rOut ≤ dist (t • y) 0
    · rwa [dist_zero_right, norm_smul, Real.norm_of_nonneg ht.le, ← div_le_iff₀' ht]
    --> ⊢ 100 * (kin (TS.mk (fun y => ↑b (t • y)) ⋯)) (TS.mk (fun y => ↑b (t • y)) ⋯) < δ * (ov (TS.mk (fun y => ↑b (t • y)) ⋯)) (TS.mk (fun y => ↑b (t • y)) ⋯)
    · simp only [kin_self, ov_eq, f_mk, (s b).2.2, integral_const_mul, (s (gradSq b)).1, (s fun y => b y * b y).1]
      --> ⊢ 100 * (t ^ 2 * ((∫ (y : Space), gradSq (↑b) y) / t ^ 3) / 2) < δ * ((∫ (y : Space), ↑b y * ↑b y) / t ^ 3)
      have := div_lt_div_of_pos_right lt (pow_pos ht 3)
      --> this : t ^ 2 * (50 * ∫ (y : Space), gradSq (↑b) y) / t ^ 3 < (δ * ∫ (y : Space), ↑b y * ↑b y) / t ^ 3
      exact lt_of_eq_of_lt (by ring) (this.trans_eq (by ring))
  let a (k : Fin 100) : Space := (D + r + 2 * r * k.val) • unit 0
  have un : ‖unit 0‖ = 1 := by simp [unit]
  refine ⟨fun k => tr (a k) b, fun k y h => sup _ ?_, fun c hc => ?_⟩
  --> k : Fin 100;  y : Space;  h : ‖y‖ < D  ⊢ r ≤ ‖(fun x => x + a k) y‖
  · have : ‖a k‖ = D + r + 2 * r * k.val := by simp only [a]; /-> ⊢ ‖(D + r + 2 * r * ↑↑k) • unit 0‖ = D + r + 2 * r * ↑↑k -/ rw [norm_smul, un, mul_one, Real.norm_of_nonneg (by positivity)]
    have t := norm_sub_le (y + a k) y
    --> t : ‖y + a k - y‖ ≤ ‖y + a k‖ + ‖y‖
    rw [add_sub_cancel_left] at t
    --> t : ‖a k‖ ≤ ‖y + a k‖ + ‖y‖
    linarith [show 0 ≤ 2 * r * k.val by positivity]
  --> c : Fin 100 → ℝ;  hc : c ≠ 0
  --> ⊢ (kin (∑ k, c k • (fun k => (tr (a k)) b) k)) (∑ k, c k • (fun k => (tr (a k)) b) k) < δ * (ov (∑ k, c k • (fun k => (tr (a k)) b) k)) (∑ k, c k • (fun k => (tr (a k)) b) k)
  have o (k l) : ov (tr (a k) b) (tr (a l) b) = if k = l then ov b b else 0 := by
    split_ifs with e; /-> e : k = l  ⊢ (ov ((tr (a k)) b)) ((tr (a l)) b) = (ov b) b -/ rw [e, ov_tr]
    --> e : ¬k = l  ⊢ (ov ((tr (a k)) b)) ((tr (a l)) b) = 0
    have : 2 * r ≤ ‖a k - a l‖ := by
      simp only [a]; rw [← sub_smul, norm_smul, un, mul_one, add_sub_add_left_eq_sub, ← mul_sub, norm_mul, Real.norm_of_nonneg (by positivity)]
      --> ⊢ 2 * r ≤ 2 * r * ‖↑↑k - ↑↑l‖
      refine le_mul_of_one_le_right (by positivity) ?_
      --> ⊢ 1 ≤ ‖↑↑k - ↑↑l‖
      exact (Nat.pairwise_one_le_dist (Fin.val_ne_of_ne e))
    rw [ov_eq]; refine integral_eq_zero_of_ae (.of_forall fun y => ?_)
    --> y : Space  ⊢ (fun x => TS.f ((tr (a k)) b) x * TS.f ((tr (a l)) b) x) y = 0 y
    have t := norm_sub_le (y + a k) (y + a l)
    --> t : ‖y + a k - (y + a l)‖ ≤ ‖y + a k‖ + ‖y + a l‖
    rw [add_sub_add_left_eq_sub] at t
    --> t : ‖a k - a l‖ ≤ ‖y + a k‖ + ‖y + a l‖
    by_cases h : r ≤ ‖y + a k‖
    --> h : r ≤ ‖y + a k‖
    · simp [sup _ h]
    --> h : ¬r ≤ ‖y + a k‖
    · simp [sup (y + a l) (by linarith)]
  have k (k l) : c k * (c l * kin (tr (a l) b) (tr (a k) b)) ≤ (c k ^ 2 + c l ^ 2) * (kin b b / 2) := by
    have := kin_nonneg (c k • tr (a k) b - c l • tr (a l) b)
    --> this : 0 ≤ (kin (c k • (tr (a k)) b - c l • (tr (a l)) b)) (c k • (tr (a k)) b - c l • (tr (a l)) b)
    simp only [map_sub, map_smul, LinearMap.sub_apply, LinearMap.smul_apply, smul_eq_mul, kin_comm (tr (a k) b) (tr (a l) b)] at this
    --> this : 0 ≤ c k * (c k * (kin ((tr (a k)) b)) ((tr (a k)) b) - c l * (kin ((tr (a l)) b)) ((tr (a k)) b)) - c l * (c k * (kin ((tr (a l)) b)) ((tr (a k)) b) - c l * (kin ((tr (a l)) b)) ((tr (a l)) b))
    rw [kin_tr, kin_tr] at this; /-> this : 0 ≤ c k * (c k * (kin b) b - …) - c l * (… - c l * (kin b) b) -/ linarith
  have p : 0 < ∑ k, c k ^ 2 := by
    obtain ⟨k, hk⟩ := Function.ne_iff.1 hc
    --> k : Fin 100;  hk : c k ≠ 0 k
    exact sum_pos' (fun _ _ => sq_nonneg _) ⟨k, mem_univ _, sq_pos_of_ne_zero hk⟩
  simp only [map_sum, map_smul, LinearMap.sum_apply, LinearMap.smul_apply, smul_eq_mul, mul_sum _ _ (c _)]
  --> ⊢ ∑ x, ∑ i, c x * (c i * (kin ((tr (a i)) b)) ((tr (a x)) b)) < δ * ∑ x, ∑ i, c x * (c i * (ov ((tr (a i)) b)) ((tr (a x)) b))
  refine (sum_le_sum fun i _ => sum_le_sum fun j _ => k i j).trans_lt ?_
  --> ⊢ ∑ i, ∑ i_1, (c i ^ 2 + c i_1 ^ 2) * ((kin b) b / 2) < …
  simp only [o, mul_ite, mul_zero, sum_ite_eq', mem_univ, if_true, ← mul_assoc, ← sq, ← sum_mul, sum_add_distrib, sum_const, card_univ, Fintype.card_fin,
    nsmul_eq_mul, ← mul_sum]
  --> ⊢ (↑100 * ∑ x, c x ^ 2 + ↑100 * ∑ x, c x ^ 2) * ((kin b) b / 2) < (δ * ∑ x, c x ^ 2) * (ov b) b
  push_cast; /-> ⊢ (100 * ∑ x, c x ^ 2 + 100 * ∑ x, c x ^ 2) * ((kin b) b / 2) < (δ * ∑ x, c x ^ 2) * (ov b) b -/ nlinarith

theorem doublet (hn : ∀ n ∈ nu, 0 ≤ n.1) {u : ℕ} {Ψ : Sg N → Wf N} (g0 : Good u Ψ) (z : ∀ σ, mv (Sp N) (mv (Sp N) Ψ) σ = 0) {E r d δ : ℝ} (hd : 1 ≤ d)
    (neg : BB (QN nu N E) Ψ Ψ + BB (QN nu N E) (mv (Sp N) Ψ) (mv (Sp N) Ψ) < 0) (sup : ∀ x i, r < ‖x i‖ → ∀ σ, (Ψ σ).f x = 0)
    (c1 : cnt (std (N + 1) (u + 1)) = u + 1) :
    ∃ L : Orb →ₗ[ℝ] Wf (N + 1), ∀ g, (Pauli (u + 1) (L g).f ∧ PureSpin (u + 1) (L g).f) ∧
      ((∀ y, ‖y‖ < r + d → g.f y = 0) → kin g g < δ * ov g g → QN nu (N + 1) (E + δ + N / d) (L g) (L g) < 0) := by
  have g1 := g0.mv Sp_MI
  --> g1 : Good (u + 1) (mv (Sp N) Ψ)
  let X (σ : Sg (N + 1)) : Wf N := if σ 0 then Ψ (Fin.tail σ) else -mv (Sp N) Ψ (Fin.tail σ)
  have sX (σ x i) (h : r < ‖x i‖) : (X σ).f x = 0 := by simp only [X]; /-> ⊢ TS.f (if σ 0 = true then Ψ (Fin.tail σ) else -mv (Sp N) Ψ (Fin.tail σ)) x = 0 -/ split_ifs <;> simp [mv, sup x i h]
  refine ⟨∑ π : Perm (Fin (N + 1)), parity π • pm π ∘ₗ join.flip (X (std _ (u + 1) ∘ π)), fun g => ?_⟩
  --> g : Orb
  --> ⊢ (Pauli (u + 1) (TS.f ((∑ π, parity π • pm π ∘ₗ join.flip (X (std (N + 1) (u + 1) ∘ ⇑π))) g)) ∧ PureSpin (u + 1) (TS.f ((∑ π, parity π • pm π ∘ₗ join.flip (X (std (N + 1) (u + 1) ∘ ⇑π))) g))) ∧ (… → (kin g) g < δ * (ov g) g → ((QN nu (N + 1) (E + δ + ↑N / d)) ((∑ π, parity π • pm π ∘ₗ join.flip (X (std (N + 1) (u + 1) ∘ ⇑π))) g)) ((∑ π, parity π • pm π ∘ₗ join.flip (X (std (N + 1) (u + 1) ∘ ⇑π))) g) < 0)
  let F (σ) := join g (X σ)
  rw [show (∑ π : Perm (Fin (N + 1)), parity π • pm π ∘ₗ join.flip (X (std _ (u + 1) ∘ π))) g = asym F (std _ (u + 1)) from LinearMap.sum_apply ..]
  --> ⊢ (Pauli (u + 1) (TS.f (asym F (std (N + 1) (u + 1)))) ∧ PureSpin (u + 1) (TS.f (asym F (std (N + 1) (u + 1))))) ∧ (… → (kin g) g < δ * (ov g) g → ((QN nu (N + 1) (E + δ + ↑N / d)) (asym F (std (N + 1) (u + 1)))) (asym F (std (N + 1) (u + 1))) < 0)
  have gF : Good (u + 1) (asym F) := good_asym fun σ e => by
    --> σ : Sg (N + 1);  e : cnt σ ≠ u + 1  ⊢ F σ = 0
    rw [show cnt σ = (if σ 0 then 1 else 0) + cnt (Fin.tail σ) from Fin.sum_univ_succ _] at e
    --> e : (if σ 0 = true then 1 else 0) + cnt (Fin.tail σ) ≠ u + 1
    simp only [F, X]; split_ifs at e ⊢
    --> h✝ : σ 0 = true;  e : 1 + cnt (Fin.tail σ) ≠ u + 1  ⊢ (join g) (Ψ (Fin.tail σ)) = 0
    · rw [g0.2 _ (by omega), map_zero]
    --> h✝ : ¬σ 0 = true;  e : 0 + cnt (Fin.tail σ) ≠ u + 1  ⊢ (join g) (-mv (Sp N) Ψ (Fin.tail σ)) = 0
    · rw [g1.2 _ (by omega), neg_zero, map_zero]
  refine ⟨⟨gF.pauli, gF.pure (Sp_asym fun σ => ?_)⟩, fun hg lt => (gF.sign (QN_inv nu _) c1).1 ?_⟩
  --> σ : Sg (N + 1)  ⊢ mv (Sp (N + 1)) F σ = 0
  · have : mv (Sp (N + 1)) F σ = join g (∑ i, if σ i then X (Function.update σ i false) else 0) := by
      simp only [mv_Sp, map_sum, apply_ite (join g), map_zero, F]
    rw [this, ← map_zero (join g), Fin.sum_univ_succ]; congr 1
    --> ⊢ ((if σ 0 = true then X (Function.update σ 0 false) else 0) + ∑ i, if σ i.succ = true then X (Function.update σ i.succ false) else 0) = 0
    simp only [X, Function.update_self, Fin.tail_update_zero, Fin.tail_update_succ, Function.update_of_ne (Fin.succ_ne_zero _).symm]
    --> ⊢ ((if σ 0 = true then if false = true then Ψ (Fin.tail σ) else -mv (Sp N) Ψ (Fin.tail σ) else 0) + ∑ x, if σ x.succ = true then if σ 0 = true then Ψ (Function.update (Fin.tail σ) x false) else -mv (Sp N) Ψ (Function.update (Fin.tail σ) x false) else 0) = 0
    cases σ 0 <;> simp only [Bool.false_eq_true, if_false, if_true, zero_add]
    --> ⊢ (∑ x, if σ x.succ = true then -mv (Sp N) Ψ (Function.update (Fin.tail σ) x false) else 0) = 0
    · rw [← neg_eq_zero, ← sum_neg_distrib]; refine Eq.trans ?_ (z (Fin.tail σ))
      --> ⊢ (∑ x, -…) = mv (Sp N) (mv (Sp N) Ψ) (Fin.tail σ)
      rw [mv_Sp]; simp only [neg_ite, neg_neg, neg_zero]; /-> ⊢ (∑ x, if σ x.succ = true then … else 0) = ∑ i, if Fin.tail σ i = true then mv (Sp N) Ψ (Function.update (Fin.tail σ) i false) else 0 -/ rfl
    --> ⊢ (-mv (Sp N) Ψ (Fin.tail σ) + ∑ x, if σ x.succ = true then Ψ (Function.update (Fin.tail σ) x false) else 0) = 0
    · rw [mv_Sp]; /-> ⊢ ((-∑ i, if Fin.tail σ i = true then Ψ (Function.update (Fin.tail σ) i false) else 0) + …) = 0 -/ exact neg_add_cancel _
  --> hg : ∀ (y : Space), ‖y‖ < r + d → TS.f g y = 0;  lt : (kin g) g < δ * (ov g) g
  --> ⊢ BB (QN nu (N + 1) (E + δ + ↑N / d)) (asym F) (asym F) < 0
  rw [BB_asym (QN_inv nu _) gF]
  --> ⊢ ∑ x, BB (QN nu (N + 1) (E + δ + ↑N / d)) F (asym F) < 0
  refine sum_neg (fun _ _ => ?_) univ_nonempty
  --> x✝¹ : Perm (Fin (N + 1));  x✝ : x✝¹ ∈ univ
  have gp : 0 < ov g g := (ov_nonneg g).lt_of_ne fun e => by rw [← e] at lt; /-> lt : (kin g) g < δ * 0;  e : 0 = (ov g) g  ⊢ False -/ linarith [kin_nonneg g]
  have n : BB (QN nu (N + 1) (E + δ + N / d)) F F < 0 := by
    refine lt_of_le_of_lt (b := ∑ σ, ov g g * QN nu N E (X σ) (X σ)) (sum_le_sum fun σ _ => ?_) ?_
    --> x✝¹ : x✝² ∈ univ;  σ : Sg (N + 1);  x✝ : σ ∈ univ
    --> ⊢ ((QN nu (N + 1) (E + δ + ↑N / d)) (F σ)) (F σ) ≤ (ov g) g * ((QN nu N E) (X σ)) (X σ)
    · obtain ⟨a, b⟩ := join_energy nu hn (by linarith) hg (sX σ)
      --> a : (ov ((join g) (X σ))) ((join g) (X σ)) = (ov g) g * (ov (X σ)) (X σ)
      --> b : ((EN nu (N + 1)) ((join g) (X σ))) ((join g) (X σ)) ≤ (ov g) g * ((EN nu N) (X σ)) (X σ) + ((kin g) g + ↑N / d * (ov g) g) * (ov (X σ)) (X σ)
      simp only [QN_eq, F, a]; /-> ⊢ ((EN nu (N + 1)) ((join g) (X σ))) ((join g) (X σ)) - (E + δ + ↑N / d) * ((ov g) g * (ov (X σ)) (X σ)) ≤ (ov g) g * (((EN nu N) (X σ)) (X σ) - E * (ov (X σ)) (X σ)) -/ nlinarith [mul_le_mul_of_nonneg_right lt.le (ov_nonneg (X σ))]
    --> ⊢ ∑ σ, (ov g) g * ((QN nu N E) (X σ)) (X σ) < 0
    · rw [← mul_sum]; refine mul_neg_of_pos_of_neg gp (lt_of_eq_of_lt ?_ neg)
      --> ⊢ ∑ i, ((QN nu N E) (X i)) (X i) = BB (QN nu N E) Ψ Ψ + BB (QN nu N E) (mv (Sp N) Ψ) (mv (Sp N) Ψ)
      rw [← (Fin.consEquiv fun _ => Bool).sum_comp, Fintype.sum_prod_type, Fintype.sum_bool]
      --> ⊢ ∑ y, ((QN nu N E) (X ((Fin.consEquiv fun x => Bool) (true, y)))) (X ((Fin.consEquiv fun x => Bool) (true, y))) + ∑ y, ((QN nu N E) (X ((Fin.consEquiv fun x => Bool) (false, y)))) (X ((Fin.consEquiv fun x => Bool) (false, y))) = …
      simp [X, Fin.consEquiv, BB]
  have this (π) : BB (QN nu (N + 1) (E + δ + N / d)) F (act π F) ≤ 0 := by
    obtain ⟨⟨p, ρ⟩, rfl⟩ := Perm.decomposeFin.symm.surjective π
    --> p : Fin N.succ;  ρ : Perm (Fin N)
    --> ⊢ BB (QN nu (N + 1) (E + δ + ↑N / d)) F (act (Perm.decomposeFin.symm (p, ρ)) F) ≤ 0
    by_cases e : p = 0
    --> e : p = 0
    · refine le_of_eq_of_le ?_ n.le; congr 1; funext σ; subst e
      --> σ : Sg (N + 1)  ⊢ act (Perm.decomposeFin.symm (0, ρ)) F σ = F σ
      have t {α : Type} (x : Fin (N + 1) → α) : Fin.tail (x ∘ Perm.decomposeFin.symm (0, ρ)) = Fin.tail x ∘ ρ := by funext i; /-> i : Fin N  ⊢ Fin.tail (x ∘ ⇑(Perm.decomposeFin.symm (0, ρ))) i = (Fin.tail x ∘ ⇑ρ) i -/ simp [Fin.tail]
      have : X σ = parity ρ • pm ρ (X (σ ∘ Perm.decomposeFin.symm (0, ρ))) := by
        simp only [X, t, Function.comp_apply, Perm.decomposeFin_symm_apply_zero]; split_ifs
        --> h✝ : σ 0 = true  ⊢ Ψ (Fin.tail σ) = parity ρ • (pm ρ) (Ψ (Fin.tail σ ∘ ⇑ρ))
        · exact (g0.1 ρ _).symm
        --> h✝ : ¬σ 0 = true  ⊢ -mv (Sp N) Ψ (Fin.tail σ) = parity ρ • (pm ρ) (-mv (Sp N) Ψ (Fin.tail σ ∘ ⇑ρ))
        · rw [map_neg, smul_neg]; /-> ⊢ -mv (Sp N) Ψ (Fin.tail σ) = -(parity ρ • (pm ρ) (mv (Sp N) Ψ (Fin.tail σ ∘ ⇑ρ))) -/ exact congrArg _ (g1.1 ρ _).symm
      ext x; simp only [act, F]; rw [this]; /-> x : Config (N + 1)  ⊢ TS.f (parity (Perm.decomposeFin.symm (0, ρ)) • (pm (Perm.decomposeFin.symm (0, ρ))) ((join g) (X (σ ∘ ⇑(Perm.decomposeFin.symm (0, ρ)))))) x = TS.f ((join g) (parity ρ • (pm ρ) (X (σ ∘ ⇑(Perm.decomposeFin.symm (0, ρ)))))) x -/ simp [FockSpace.parity_decompose, t, parity]
    --> e : ¬p = 0
    · refine (sum_eq_zero fun σ _ => QN_disj nu _ (r := r) 0 (fun x h => by simp [F, hg (x 0) (by linarith)]) fun x h => ?_).le
      --> x✝¹ : x✝² ∈ univ;  σ : Sg (N + 1);  x✝ : σ ∈ univ;  x : Config (N + 1);  h : r < ‖x 0‖
      --> ⊢ TS.f (act (Perm.decomposeFin.symm (p, ρ)) F σ) x = 0
      obtain ⟨j, hj⟩ := (Perm.decomposeFin.symm (p, ρ)).surjective 0
      --> j : Fin N.succ;  hj : (Perm.decomposeFin.symm (p, ρ)) j = 0
      cases j using Fin.cases with
      --> hj : (Perm.decomposeFin.symm (p, ρ)) 0 = 0
      | zero => exact absurd (by simpa using hj) e
      --> j : Fin N;  hj : (Perm.decomposeFin.symm (p, ρ)) j.succ = 0
      | succ j => simp [act, F, sX _ (Fin.tail (x ∘ Perm.decomposeFin.symm (p, ρ))) j (by rwa [Fin.tail, Function.comp, hj])]
  simp only [BB, asym, map_sum]; rw [sum_comm]
  --> ⊢ ∑ y, ∑ x, ((QN nu (N + 1) (E + δ + ↑N / d)) (F x)) (act y F x) < 0
  refine sum_neg' (fun π _ => this π) ⟨1, mem_univ _, lt_of_eq_of_lt (sum_congr rfl fun σ _ => ?_) n⟩
  --> x✝¹ : x✝² ∈ univ;  σ : Sg (N + 1);  x✝ : σ ∈ univ
  --> ⊢ ((QN nu (N + 1) (E + δ + ↑N / d)) (F σ)) (act 1 F σ) = ((QN nu (N + 1) (E + δ + ↑N / d)) (F σ)) (F σ)
  congr 1; ext x; /-> x : Config (N + 1)  ⊢ TS.f (act 1 F σ) x = TS.f (F σ) x -/ simp [act, parity]

theorem hvz (hn : ∀ n ∈ nu, 0 ≤ n.1) {N u : ℕ} (c0 : cnt (std N u) = u) (c1 : cnt (std (N + 1) (u + 1)) = u + 1) (c2 : cnt (std N (u + 2)) = u + 2)
    {L : ℝ} (hL : AtLeast (molecule N (u + 2) nu) L) (lt : (molecule N u nu).groundEnergy < L) :
    ((molecule (N + 1) (u + 1) nu).restrict fun ψ => PureSpin (u + 1) ψ).level 99 ≤ (molecule N u nu).groundEnergy := by
  by_contra! con
  --> con : (molecule N u nu).groundEnergy < ((molecule (N + 1) (u + 1) nu).restrict fun ψ => PureSpin (u + 1) ψ).level 99
  --> ⊢ False
  obtain ⟨E, e1, e2⟩ := exists_between (lt_min con lt)
  --> E : ℝ;  e1 : (molecule N u nu).groundEnergy < E
  --> e2 : E < min (((molecule (N + 1) (u + 1) nu).restrict fun ψ => PureSpin (u + 1) ψ).level 99) L
  rw [lt_min_iff] at e2
  --> e2 : E < ((molecule (N + 1) (u + 1) nu).restrict fun ψ => PureSpin (u + 1) ψ).level 99 ∧ E < L
  generalize hρ : Particles.level _ 99 = ρ at *
  --> ρ : ℝ;  hρ : ((molecule (N + 1) (u + 1) nu).restrict fun ψ => PureSpin (u + 1) ψ).level 99 = ρ
  --> con : (molecule N u nu).groundEnergy < ρ;  e2 : E < ρ ∧ E < L
  obtain ⟨ψ, ⟨sm, cp, pa, one⟩, en⟩ : ∃ ψ, (molecule N u nu).IsState ψ ∧ (molecule N u nu).energy ψ < E := by
    simpa using mt (regular_molecule N u nu).le_groundEnergy_iff_states.2 e1.not_ge
  obtain ⟨r, r0, hr⟩ := cp.exists_pos_le_norm
  --> r : ℝ;  r0 : 0 < r;  hr : ∀ (x : Fin N → Space), r ≤ ‖x‖ → ψ x = 0
  obtain ⟨Ψ, g, z, neg, sup⟩ := low_spin (ψ := .mk ψ (Test.trial ⟨sm, cp⟩)) (QN_inv nu E) c0 c2 (fun f p => by
      --> f : Wf N;  p : Pauli (u + 2) (TS.f f)  ⊢ 0 ≤ ((QN nu N E) f) f
      have := hL.admits (Weight.molecule ..) ((smoothable_pauli _).admits f.trial p)
      --> this : L * ∫ (x : Config N), TS.f f x ^ 2 ≤ (molecule N (u + 2) nu).energy (TS.f f)
      have q := ov_nonneg f
      --> q : 0 ≤ (ov f) f
      simp only [QN_eq, EN_self nu (u + 2), ov_eq, ← sq] at q ⊢; nlinarith) pa
    (by simp only [QN_eq, EN_self nu u, ov_eq, ← sq, f_mk, one]; linarith) (r := r) fun x i h => hr x (h.le.trans (norm_le_pi_norm x i))
  --> Ψ : Sg N → Wf N;  g : Good u Ψ;  z : ∀ (σ : Sg N), mv (Sp N) (mv (Sp N) Ψ) σ = 0
  --> neg : BB (QN nu N E) Ψ Ψ + BB (QN nu N E) (mv (Sp N) Ψ) (mv (Sp N) Ψ) < 0
  --> sup : ∀ (x : Config N) (i : Fin N), r < ‖x i‖ → ∀ (σ : Sg N), TS.f (Ψ σ) x = 0
  have δ0 : 0 < (ρ - E) / 2 := by linarith
  obtain ⟨d, d1, d2⟩ := ((Filter.eventually_ge_atTop (1 : ℝ)).and ((Filter.tendsto_id.const_div_atTop (N : ℝ)).eventually (gt_mem_nhds δ0))).exists
  --> d : ℝ;  d1 : 1 ≤ d;  d2 : ↑N / id d < (ρ - E) / 2
  obtain ⟨T, hT⟩ := doublet nu hn (δ := (ρ - E) / 2) g z d1 neg sup c1
  --> T : Orb →ₗ[ℝ] Wf (N + 1)
  --> hT : ∀ (g : Orb), (Pauli (u + 1) (TS.f (T g)) ∧ PureSpin (u + 1) (TS.f (T g))) ∧ ((∀ (y : Space), ‖y‖ < r + d → TS.f g y = 0) → (kin g) g < (ρ - E) / 2 * (ov g) g → ((QN nu (N + 1) (E + (ρ - E) / 2 + ↑N / d)) (T g)) (T g) < 0)
  obtain ⟨b, far, slow⟩ := exists_far δ0 (D := r + d) (by linarith)
  --> b : Fin 100 → Orb;  far : ∀ (k : Fin 100) (y : Space), ‖y‖ < r + d → TS.f (b k) y = 0
  --> slow : ∀ (c : Fin 100 → ℝ), c ≠ 0 → (kin (∑ k, c k • b k)) (∑ k, c k • b k) < (ρ - E) / 2 * (ov (∑ k, c k • b k)) (∑ k, c k • b k)
  have adm (g) : Admits ((molecule (N + 1) (u + 1) nu).restrict fun ψ => PureSpin (u + 1) ψ).Allowed (T g).f :=
    ((smoothable_pauli _).and (smoothable_spin _)).admits (TS.trial _) (hT g).1
  have ng (c : Fin 100 → ℝ) (hc : c ≠ 0) := (hT (∑ k, c k • b k)).2 (fun y h => by simp [far _ y h]) (slow c hc)
  --> ng : ∀ (c : Fin 100 → ℝ), c ≠ 0 → ((QN nu (N + 1) (E + (ρ - E) / 2 + ↑N / d)) (T (∑ k, c k • b k))) (T (∑ k, c k • b k)) < 0
  have reg := (regular_molecule (N + 1) (u + 1) nu).restrict (adm (∑ k, (1 : Fin 100 → ℝ) k • b k)) (by
    --> ⊢ 0 < ∫ (x : Config (N + 1)), TS.f (T (∑ k, 1 k • b k)) x ^ 2
    obtain ⟨E', h⟩ := (regular_molecule (N + 1) (u + 1) nu).bounded
    --> E' : ℝ;  h : AtLeast (molecule (N + 1) (u + 1) nu) E'
    have a := h.admits (Weight.molecule ..) ((smoothable_pauli _).admits (TS.trial _) (hT (∑ k, (1 : Fin 100 → ℝ) k • b k)).1.1)
    --> a : E' * ∫ (x : Config (N + 1)), TS.f (T (∑ k, 1 k • b k)) x ^ 2 ≤ (molecule (N + 1) (u + 1) nu).energy (TS.f (T (∑ k, 1 k • b k)))
    have n := ng 1 one_ne_zero
    --> n : ((QN nu (N + 1) (E + (ρ - E) / 2 + ↑N / d)) (T (∑ k, 1 k • b k))) (T (∑ k, 1 k • b k)) < 0
    simp only [QN_eq, EN_self nu (u + 1), ov_eq, ← sq] at n
    --> n : (molecule (N + 1) (u + 1) nu).energy (TS.f (T (∑ k, 1 k • b k))) - (E + (ρ - E) / 2 + ↑N / d) * ∫ (x : Config (N + 1)), TS.f (T (∑ k, 1 k • b k)) x ^ 2 < 0
    exact (integral_nonneg fun _ => sq_nonneg _).lt_of_ne fun e => by rw [← e] at a n; /-> a : E' * 0 ≤ (molecule (N + 1) (u + 1) nu).energy (TS.f (T (∑ k, 1 k • b k)));  n : (molecule (N + 1) (u + 1) nu).energy (TS.f (T (∑ k, 1 k • b k))) - (E + (ρ - E) / 2 + ↑N / d) * 0 < 0;  e : 0 = ∫ (x : Config (N + 1)), TS.f (T (∑ k, 1 k • b k)) x ^ 2  ⊢ False -/ linarith)
    fun t f g _ _ a b j hj x => by simp only [sum_add_distrib, ← mul_sum, ← a j hj, ← b j hj]
  --> reg : Regular ((molecule (N + 1) (u + 1) nu).restrict fun ψ => PureSpin (u + 1) ψ)
  obtain ⟨ℓ, hℓ⟩ := reg.fewBelow hρ.ge
  --> ℓ : (Config (N + 1) → ℝ) →ₗ[ℝ] Fin 99 → ℝ
  --> hℓ : ∀ (f : Config (N + 1) → ℝ), Admits ((molecule (N + 1) (u + 1) nu).restrict fun ψ => PureSpin (u + 1) ψ).Allowed f → ℓ f = 0 → 0 ≤ (fun f => form ((molecule (N + 1) (u + 1) nu).restrict fun ψ => PureSpin (u + 1) ψ) f f - ρ * ∫ (x : Config (N + 1)), f x ^ 2) f
  obtain ⟨c, hc, c0⟩ := (Submodule.ne_bot_iff _).1 (LinearMap.ker_ne_bot_of_finrank_lt
    (f := ℓ ∘ₗ (⟨⟨TS.f, fun _ _ => rfl⟩, fun _ _ => rfl⟩ : Wf (N + 1) →ₗ[ℝ] Config (N + 1) → ℝ) ∘ₗ T ∘ₗ Fintype.linearCombination ℝ b) (by simp))
  --> c : Fin 100 → ℝ
  --> hc : c ∈ (ℓ ∘ₗ { toFun := TS.f, map_add' := ⋯, map_smul' := ⋯ } ∘ₗ T ∘ₗ Fintype.linearCombination ℝ b).ker
  --> c0 : c ≠ 0
  have a := hℓ _ (adm (∑ k, c k • b k)) hc
  --> a : 0 ≤ (fun f => form ((molecule (N + 1) (u + 1) nu).restrict fun ψ => PureSpin (u + 1) ψ) f f - ρ * ∫ (x : Config (N + 1)), f x ^ 2) (TS.f (T (∑ k, c k • b k)))
  have n := ng c c0
  --> n : ((QN nu (N + 1) (E + (ρ - E) / 2 + ↑N / d)) (T (∑ k, c k • b k))) (T (∑ k, c k • b k)) < 0
  have q := ov_nonneg (T (∑ k, c k • b k))
  --> q : 0 ≤ (ov (T (∑ k, c k • b k))) (T (∑ k, c k • b k))
  simp only [QN_eq, EN_self nu (u + 1), ov_eq, ← sq, form_self, id] at n a q d2
  --> d2 : ↑N / d < (ρ - E) / 2
  --> n : (molecule (N + 1) (u + 1) nu).energy (TS.f (T (∑ k, c k • b k))) - (E + (ρ - E) / 2 + ↑N / d) * ∫ (x : Config (N + 1)), TS.f (T (∑ k, c k • b k)) x ^ 2 < 0
  --> a : 0 ≤ ….energy (TS.f (T (∑ k, c k • b k))) - ρ * ∫ (x : Config (N + 1)), TS.f (T (∑ k, c k • b k)) x ^ 2
  --> q : 0 ≤ ∫ (x : Config (N + 1)), TS.f (T (∑ k, c k • b k)) x ^ 2
  change 0 ≤ (molecule (N + 1) (u + 1) nu).energy _ - _ at a
  --> a : 0 ≤ (molecule (N + 1) (u + 1) nu).energy (TS.f (T (∑ k, c k • b k))) - …
  nlinarith
end HN
end
end

-- Module Hvz2
section
noncomputable section
namespace HN
open QM Finset Equiv Matrix
open FockSpace (parity parity_mul parity_sq parity_swap)
variable {N u : ℕ} {B : BF (Wf N)} {Ψ : Sg N → Wf N}
def Low (u : ℕ) (h : Wf N) : Prop := ∀ π (f : Wf N), Pauli (u + 2) f.f → ov (pm π h) f = 0
def emb (u : ℕ) (ψ : Wf N) : Sg N → Wf N := asym fun σ => if σ = std N u then ψ else 0
theorem good_emb (c0 : cnt (std N u) = u) (ψ : Wf N) : Good u (emb u ψ) :=
  good_asym fun σ e => if_neg (show σ ≠ std N u from fun z => e (z ▸ c0))
theorem emb_std {ψ : Wf N} (hψ : Pauli u ψ.f) : emb u ψ (std N u) = (∑ π : Perm (Fin N), if std N u ∘ π = std N u then (1 : ℝ) else 0) • ψ := …  -- left out, as it's much like another proof
theorem Good.card (h : Good u Ψ) (hB : PInv B) {τ} (hτ : cnt τ = u) :
    BB B Ψ Ψ = (∑ σ : Sg N, if cnt σ = u then (1 : ℝ) else 0) * B (Ψ τ) (Ψ τ) := by
  rw [BB, sum_mul]; refine sum_congr rfl fun σ _ => ?_
  --> σ : Sg N;  x✝ : σ ∈ univ  ⊢ (B (Ψ σ)) (Ψ σ) = (if cnt σ = u then 1 else 0) * (B (Ψ τ)) (Ψ τ)
  split_ifs with e
  --> e : cnt σ = u  ⊢ (B (Ψ σ)) (Ψ σ) = 1 * (B (Ψ τ)) (Ψ τ)
  · obtain ⟨π, rfl⟩ := cnt_eq (e.trans hτ.symm)
    --> π : Perm (Fin N);  hτ : cnt (σ ∘ ⇑π) = u  ⊢ (B (Ψ σ)) (Ψ σ) = 1 * (B (Ψ (σ ∘ ⇑π))) (Ψ (σ ∘ ⇑π))
    rw [← hB.act, h.1, one_mul]
  --> e : ¬cnt σ = u  ⊢ (B (Ψ σ)) (Ψ σ) = 0 * (B (Ψ τ)) (Ψ τ)
  · simp [h.2 σ e]
theorem low_spin2 (hB : PInv B) (c0 : cnt (std N u) = u) (c2 : cnt (std N (u + 2)) = u + 2) {t : ℝ} (t0 : 0 ≤ t)
    (hi : ∀ f : Wf N, Pauli (u + 2) f.f → 0 ≤ B f f + t * ov f f) {ψ h : Wf N} (hψ : Pauli u ψ.f) (hh : Pauli u h.f) (lo : Low u h)
    (neg : B ψ ψ + t * ov (ψ - h) (ψ - h) < 0) {r : ℝ}
    (sup : ∀ x i, r < ‖x i‖ → ψ.f x = 0) : ∃ Ψ, Good u Ψ ∧ (∀ σ, mv (Sp N) (mv (Sp N) Ψ) σ = 0) ∧
      BB B Ψ Ψ + BB B (mv (Sp N) Ψ) (mv (Sp N) Ψ) < 0 ∧ ∀ x i, r < ‖x i‖ → ∀ σ, (Ψ σ).f x = 0 := by
  have hO : PInv (ov : BF (Wf N)) := fun π f g => by simp only [ov_eq, pm_f, integral_relabel π fun x => f.f x * g.f x]
  have g := good_emb c0 ψ
  --> g : Good u (emb u ψ)
  have gd := good_emb c0 (ψ - h)
  --> gd : Good u (emb u (ψ - h))
  have n : BB B (emb u ψ) (emb u ψ) + t * BB ov (emb u (ψ - h)) (emb u (ψ - h)) < 0 := by
    have p : 0 < ∑ π : Perm (Fin N), if std N u ∘ π = std N u then (1 : ℝ) else 0 := sum_pos' (fun _ _ => by positivity) ⟨1, mem_univ _, by simp⟩
    have q : 0 < ∑ σ : Sg N, if cnt σ = u then (1 : ℝ) else 0 := sum_pos' (fun _ _ => by positivity) ⟨std N u, mem_univ _, by simp [c0]⟩
    rw [g.card hB c0, gd.card hO c0, emb_std hψ, emb_std (ψ := ψ - h) fun i j a b x => by simp only [f_sub, hψ i j a b x, hh i j a b x]; /-> i j : Fin N;  a : i ≠ j;  b : ↑i < u ↔ ↑j < u;  x : Fin N → Space  ⊢ -TS.f ψ x - -TS.f h x = -(TS.f ψ x - TS.f h x) -/ ring]
    --> ⊢ (∑ σ, if cnt σ = u then 1 else 0) * (B ((∑ π, if std N u ∘ ⇑π = std N u then 1 else 0) • ψ)) ((∑ π, if std N u ∘ ⇑π = std N u then 1 else 0) • ψ) + t * ((∑ σ, if cnt σ = u then 1 else 0) * (ov ((∑ π, if std N u ∘ ⇑π = std N u then 1 else 0) • (ψ - h))) ((∑ π, if std N u ∘ ⇑π = std N u then 1 else 0) • (ψ - h))) < 0
    simp only [map_smul, LinearMap.smul_apply, smul_eq_mul]
    --> ⊢ (∑ σ, if cnt σ = u then 1 else 0) * (… * (… * (B ψ) ψ)) + t * ((∑ σ, if cnt σ = u then 1 else 0) * (… * (… * (ov (ψ - h)) (ψ - h)))) < 0
    linarith [mul_neg_of_pos_of_neg (mul_pos q (mul_pos p p)) neg]
  have s : ∀ x i, r < ‖x i‖ → ∀ σ, (emb u ψ σ).f x = 0 := fun x i hx σ => by
    --> x : Config N;  i : Fin N;  hx : r < ‖x i‖;  σ : Sg N  ⊢ TS.f (emb u ψ σ) x = 0
    rw [emb, asym, f_sum]; refine sum_eq_zero fun π _ => ?_
    --> π : Perm (Fin N);  x✝ : π ∈ univ  ⊢ TS.f (act π (fun σ => if σ = std N u then ψ else 0) σ) x = 0
    simp only [act]; split_ifs <;> simp [sup (x ∘ π) (π.symm i) (by simpa)]
  have same (M : SM N) (τ) (f : Wf N) (p : Pauli (u + 2) f.f) : ov (mv M (emb u (ψ - h)) τ) f = ov (mv M (emb u ψ) τ) f := by
    simp only [mv, emb, asym, act, LinearMap.map_sum₂, LinearMap.map_smul₂]
    --> ⊢ ∑ x, M τ x • ∑ x_1, parity x_1 • (ov ((pm x_1) (if x ∘ ⇑x_1 = std N u then ψ - h else 0))) f = ∑ x, M τ x • ∑ x_1, parity x_1 • (ov ((pm x_1) (if x ∘ ⇑x_1 = std N u then ψ else 0))) f
    refine sum_congr rfl fun σ _ => congrArg (M τ σ • ·) (sum_congr rfl fun π _ => ?_)
    --> σ : Sg N;  x✝¹ : σ ∈ univ;  π : Perm (Fin N);  x✝ : π ∈ univ
    --> ⊢ parity π • (ov ((pm π) (if σ ∘ ⇑π = std N u then ψ - h else 0))) f = parity π • (ov ((pm π) (if σ ∘ ⇑π = std N u then ψ else 0))) f
    split_ifs <;> simp only [map_sub, LinearMap.sub_apply, lo π f p, sub_zero]
  generalize emb u ψ = Ψ at *; generalize emb u (ψ - h) = Δ at *
  --> Ψ : Sg N → Wf N;  g : Good u Ψ
  --> s : ∀ (x : Config N) (i : Fin N), r < ‖x i‖ → ∀ (σ : Sg N), TS.f (Ψ σ) x = 0;  Δ : Sg N → Wf N
  --> gd : Good u Δ;  n : BB B Ψ Ψ + t * BB ov Δ Δ < 0
  --> same : ∀ (M : SM N) (τ : Sg N) (f : Wf N), Pauli (u + 2) (TS.f f) → (ov (mv M Δ τ)) f = (ov (mv M Ψ τ)) f
  obtain ⟨P, R, c, pt, pp, tp, one⟩ := mat_proj (Sp N * Sp N)
  --> P R : Matrix (Sg N) (Sg N) ℝ
  --> c : ∀ (C : Matrix (Sg N) (Sg N) ℝ), Commute ((Sp N * Sp N)ᵀ * (Sp N * Sp N)) C → Commute P C ∧ Commute R C
  --> pt : Pᵀ = P;  pp : P * P = P;  tp : Sp N * Sp N * P = 0
  --> one : Pᵀ * P + (Sp N * Sp N * R)ᵀ * (Sp N * Sp N * R) = 1
  have T := (Sp_MI (N := N)).mul Sp_MI
  --> T : MI (1 + 1) (0 + 0) (Sp N * Sp N)
  have mP := T.gram fun C h => (c C h).1
  --> mP : MI 0 0 P
  have g2 := g.mv (T.mul (T.gram fun C h => (c C h).2))
  --> g2 : Good (u + (1 + 1 + 0)) (mv (Sp N * Sp N * R) Ψ)
  have g3 := gd.mv (T.mul (T.gram fun C h => (c C h).2))
  --> g3 : Good (u + (1 + 1 + 0)) (mv (Sp N * Sp N * R) Δ)
  have n2 : 0 ≤ BB B (mv (Sp N * Sp N * R) Ψ) (mv (Sp N * Sp N * R) Ψ) + t * BB ov (mv (Sp N * Sp N * R) Δ) (mv (Sp N * Sp N * R) Δ) := by
    have g2 : Good (u + 2) (mv (Sp N * Sp N * R) Ψ) := g2
    have g3 : Good (u + 2) (mv (Sp N * Sp N * R) Δ) := g3
    rw [g2.card hB c2, g3.card hO c2, same _ _ _ g3.pauli, ov_comm, same _ _ _ g2.pauli, mul_left_comm t, ← mul_add]
    --> ⊢ 0 ≤ (∑ σ, if cnt σ = u + 2 then 1 else 0) * ((B (mv (Sp N * Sp N * R) Ψ (std N (u + 2)))) (mv (Sp N * Sp N * R) Ψ (std N (u + 2))) + t * (ov (mv (Sp N * Sp N * R) Ψ (std N (u + 2)))) (mv (Sp N * Sp N * R) Ψ (std N (u + 2))))
    exact mul_nonneg (by positivity) (hi _ g2.pauli)
  obtain ⟨R', c', one'⟩ := mat_inv (Sp N * P)
  --> R' : Matrix (Sg N) (Sg N) ℝ
  --> c' : ∀ (C : Matrix (Sg N) (Sg N) ℝ), Commute ((Sp N * P)ᵀ * (Sp N * P)) C → Commute R' C
  --> one' : R'ᵀ * R' + (Sp N * P * R')ᵀ * (Sp N * P * R') = 1
  have cm : R' * P = P * R' := c' P (by
    --> ⊢ Commute ((Sp N * P)ᵀ * (Sp N * P)) P
    rw [commute_iff_eq, transpose_mul, pt]; simp only [mul_assoc, pp]; rw [← mul_assoc P P, pp])
  refine ⟨mv R' (mv P Ψ), (g.mv mP).mv ((Sp_MI.mul mP).gram c'), fun σ => ?_, ?_, fun x i hx σ => by simp [mv, s x i hx]⟩
  --> σ : Sg N  ⊢ mv (Sp N) (mv (Sp N) (mv R' (mv P Ψ))) σ = 0
  · rw [← mv_mul R', cm, mv_mul, ← mv_mul, ← mv_mul, tp]; simp [mv]
  --> ⊢ BB B (mv R' (mv P Ψ)) (mv R' (mv P Ψ)) + BB B (mv (Sp N) (mv R' (mv P Ψ))) (mv (Sp N) (mv R' (mv P Ψ))) < 0
  · have a := BB_split (B := B) one Ψ
    --> a : BB B (mv P Ψ) (mv P Ψ) + BB B (mv (Sp N * Sp N * R) Ψ) (mv (Sp N * Sp N * R) Ψ) = BB B Ψ Ψ
    have b := BB_split (B := B) one' (mv P Ψ)
    --> b : BB B (mv R' (mv P Ψ)) (mv R' (mv P Ψ)) + BB B (mv (Sp N * P * R') (mv P Ψ)) (mv (Sp N * P * R') (mv P Ψ)) = BB B (mv P Ψ) (mv P Ψ)
    have e : mv (Sp N * P * R') (mv P Ψ) = mv (Sp N) (mv R' (mv P Ψ)) := by
      simp only [← mv_mul]; rw [mul_assoc (Sp N), ← cm]; simp only [mul_assoc, pp]
    rw [e] at b; rw [← BB_split (B := ov) one Δ] at n
    --> n : BB B Ψ Ψ + t * (BB ov (mv P Δ) (mv P Δ) + BB ov (mv (Sp N * Sp N * R) Δ) (mv (Sp N * Sp N * R) Δ)) < 0
    --> b : … + BB B (mv (Sp N) (mv R' (mv P Ψ))) (mv (Sp N) (mv R' (mv P Ψ))) = BB B (mv P Ψ) (mv P Ψ)
    linarith [mul_nonneg t0 (show 0 ≤ BB ov (mv P Δ) (mv P Δ) from sum_nonneg fun σ _ => ov_nonneg _)]
theorem hvz2 (nu : List (ℝ × Space)) (hn : ∀ n ∈ nu, 0 ≤ n.1) {N u : ℕ} (c0 : cnt (std N u) = u) (c1 : cnt (std (N + 1) (u + 1)) = u + 1) (c2 : cnt (std N (u + 2)) = u + 2)
    {L : ℝ} (hL : AtLeast (molecule N (u + 2) nu) L) {E t : ℝ} (t0 : 0 ≤ t) (hE : E ≤ L + t) {ψ h : Wf N} (tψ : Test ψ.f) (pψ : Pauli u ψ.f) (ph : Pauli u h.f) (lo : Low u h)
    (ng0 : QN nu N E ψ ψ + t * ov (ψ - h) (ψ - h) < 0) :
    ((molecule (N + 1) (u + 1) nu).restrict fun ψ => PureSpin (u + 1) ψ).level 99 ≤ E := by
  by_contra! con
  --> con : E < ((molecule (N + 1) (u + 1) nu).restrict fun ψ => PureSpin (u + 1) ψ).level 99  ⊢ False
  generalize hρ : Particles.level _ 99 = ρ at *
  --> ρ : ℝ;  hρ : ((molecule (N + 1) (u + 1) nu).restrict fun ψ => PureSpin (u + 1) ψ).level 99 = ρ
  --> con : E < ρ
  obtain ⟨r, r0, hr⟩ := tψ.compact.exists_pos_le_norm
  --> r : ℝ;  r0 : 0 < r;  hr : ∀ (x : Config N), r ≤ ‖x‖ → TS.f ψ x = 0
  obtain ⟨Ψ, g, z, neg, sup⟩ := low_spin2 (t := t) (QN_inv nu E) c0 c2 t0 (fun f p => by
      --> f : Wf N;  p : Pauli (u + 2) (TS.f f)  ⊢ 0 ≤ ((QN nu N E) f) f + t * (ov f) f
      have := hL.admits (Weight.molecule ..) ((smoothable_pauli _).admits f.trial p)
      --> this : L * ∫ (x : Config N), TS.f f x ^ 2 ≤ (molecule N (u + 2) nu).energy (TS.f f)
      have q := mul_le_mul_of_nonneg_right hE (ov_nonneg f)
      --> q : E * (ov f) f ≤ (L + t) * (ov f) f
      simp only [QN_eq, EN_self nu (u + 2), ov_eq, ← sq] at q ⊢; linarith) pψ ph lo ng0
    (r := r) fun x i h => hr x (h.le.trans (norm_le_pi_norm x i))
  --> Ψ : Sg N → Wf N;  g : Good u Ψ;  z : ∀ (σ : Sg N), mv (Sp N) (mv (Sp N) Ψ) σ = 0
  --> neg : BB (QN nu N E) Ψ Ψ + BB (QN nu N E) (mv (Sp N) Ψ) (mv (Sp N) Ψ) < 0
  --> sup : ∀ (x : Config N) (i : Fin N), r < ‖x i‖ → ∀ (σ : Sg N), TS.f (Ψ σ) x = 0
  clear ng0
  have δ0 : 0 < (ρ - E) / 2 := by linarith
  obtain ⟨d, d1, d2⟩ := ((Filter.eventually_ge_atTop (1 : ℝ)).and ((Filter.tendsto_id.const_div_atTop (N : ℝ)).eventually (gt_mem_nhds δ0))).exists
  --> d : ℝ;  d1 : 1 ≤ d;  d2 : ↑N / id d < (ρ - E) / 2
  obtain ⟨T, hT⟩ := doublet nu hn (δ := (ρ - E) / 2) g z d1 neg sup c1
  --> T : Orb →ₗ[ℝ] Wf (N + 1)
  --> hT : ∀ (g : Orb), (Pauli (u + 1) (TS.f (T g)) ∧ PureSpin (u + 1) (TS.f (T g))) ∧ ((∀ (y : Space), ‖y‖ < r + d → TS.f g y = 0) → (kin g) g < (ρ - E) / 2 * (ov g) g → ((QN nu (N + 1) (E + (ρ - E) / 2 + ↑N / d)) (T g)) (T g) < 0)
  obtain ⟨b, far, slow⟩ := exists_far δ0 (D := r + d) (by linarith)
  --> b : Fin 100 → Orb;  far : ∀ (k : Fin 100) (y : Space), ‖y‖ < r + d → TS.f (b k) y = 0
  --> slow : ∀ (c : Fin 100 → ℝ), c ≠ 0 → (kin (∑ k, c k • b k)) (∑ k, c k • b k) < (ρ - E) / 2 * (ov (∑ k, c k • b k)) (∑ k, c k • b k)
  have adm (g) : Admits ((molecule (N + 1) (u + 1) nu).restrict fun ψ => PureSpin (u + 1) ψ).Allowed (T g).f :=
    ((smoothable_pauli _).and (smoothable_spin _)).admits (TS.trial _) (hT g).1
  have ng (c : Fin 100 → ℝ) (hc : c ≠ 0) := (hT (∑ k, c k • b k)).2 (fun y h => by simp [far _ y h]) (slow c hc)
  --> ng : ∀ (c : Fin 100 → ℝ), c ≠ 0 → ((QN nu (N + 1) (E + (ρ - E) / 2 + ↑N / d)) (T (∑ k, c k • b k))) (T (∑ k, c k • b k)) < 0
  have reg := (regular_molecule (N + 1) (u + 1) nu).restrict (adm (∑ k, (1 : Fin 100 → ℝ) k • b k)) (by
    --> ⊢ 0 < ∫ (x : Config (N + 1)), TS.f (T (∑ k, 1 k • b k)) x ^ 2
    obtain ⟨E', h⟩ := (regular_molecule (N + 1) (u + 1) nu).bounded
    --> ph : Pauli u (TS.f h✝);  lo : Low u h✝;  E' : ℝ;  h : AtLeast (molecule (N + 1) (u + 1) nu) E'
    have a := h.admits (Weight.molecule ..) ((smoothable_pauli _).admits (TS.trial _) (hT (∑ k, (1 : Fin 100 → ℝ) k • b k)).1.1)
    --> a : E' * ∫ (x : Config (N + 1)), TS.f (T (∑ k, 1 k • b k)) x ^ 2 ≤ (molecule (N + 1) (u + 1) nu).energy (TS.f (T (∑ k, 1 k • b k)))
    have n := ng 1 one_ne_zero
    --> n : ((QN nu (N + 1) (E + (ρ - E) / 2 + ↑N / d)) (T (∑ k, 1 k • b k))) (T (∑ k, 1 k • b k)) < 0
    simp only [QN_eq, EN_self nu (u + 1), ov_eq, ← sq] at n
    --> n : (molecule (N + 1) (u + 1) nu).energy (TS.f (T (∑ k, 1 k • b k))) - (E + (ρ - E) / 2 + ↑N / d) * ∫ (x : Config (N + 1)), TS.f (T (∑ k, 1 k • b k)) x ^ 2 < 0
    exact (integral_nonneg fun _ => sq_nonneg _).lt_of_ne fun e => by rw [← e] at a n; linarith)
    fun t f g _ _ a b j hj x => by simp only [sum_add_distrib, ← mul_sum, ← a j hj, ← b j hj]
  --> reg : Regular ((molecule (N + 1) (u + 1) nu).restrict fun ψ => PureSpin (u + 1) ψ)
  obtain ⟨ℓ, hℓ⟩ := reg.fewBelow hρ.ge
  --> ℓ : (Config (N + 1) → ℝ) →ₗ[ℝ] Fin 99 → ℝ
  --> hℓ : ∀ (f : Config (N + 1) → ℝ), Admits ((molecule (N + 1) (u + 1) nu).restrict fun ψ => PureSpin (u + 1) ψ).Allowed f → ℓ f = 0 → 0 ≤ (fun f => form ((molecule (N + 1) (u + 1) nu).restrict fun ψ => PureSpin (u + 1) ψ) f f - ρ * ∫ (x : Config (N + 1)), f x ^ 2) f
  obtain ⟨c, hc, c0⟩ := (Submodule.ne_bot_iff _).1 (LinearMap.ker_ne_bot_of_finrank_lt
    (f := ℓ ∘ₗ (⟨⟨TS.f, fun _ _ => rfl⟩, fun _ _ => rfl⟩ : Wf (N + 1) →ₗ[ℝ] Config (N + 1) → ℝ) ∘ₗ T ∘ₗ Fintype.linearCombination ℝ b) (by simp))
  --> c : Fin 100 → ℝ
  --> hc : c ∈ (ℓ ∘ₗ { toFun := TS.f, map_add' := ⋯, map_smul' := ⋯ } ∘ₗ T ∘ₗ Fintype.linearCombination ℝ b).ker
  --> c0 : c ≠ 0
  have a := hℓ _ (adm (∑ k, c k • b k)) hc
  --> a : 0 ≤ (fun f => form ((molecule (N + 1) (u + 1) nu).restrict fun ψ => PureSpin (u + 1) ψ) f f - ρ * ∫ (x : Config (N + 1)), f x ^ 2) (TS.f (T (∑ k, c k • b k)))
  have n := ng c c0
  --> n : ((QN nu (N + 1) (E + (ρ - E) / 2 + ↑N / d)) (T (∑ k, c k • b k))) (T (∑ k, c k • b k)) < 0
  have q := ov_nonneg (T (∑ k, c k • b k))
  --> q : 0 ≤ (ov (T (∑ k, c k • b k))) (T (∑ k, c k • b k))
  simp only [QN_eq, EN_self nu (u + 1), ov_eq, ← sq, form_self, id] at n a q d2
  --> d2 : ↑N / d < (ρ - E) / 2
  --> n : (molecule (N + 1) (u + 1) nu).energy (TS.f (T (∑ k, c k • b k))) - (E + (ρ - E) / 2 + ↑N / d) * ∫ (x : Config (N + 1)), TS.f (T (∑ k, c k • b k)) x ^ 2 < 0
  --> a : 0 ≤ ….energy (TS.f (T (∑ k, c k • b k))) - ρ * ∫ (x : Config (N + 1)), TS.f (T (∑ k, c k • b k)) x ^ 2
  --> q : 0 ≤ ∫ (x : Config (N + 1)), TS.f (T (∑ k, c k • b k)) x ^ 2
  change 0 ≤ (molecule (N + 1) (u + 1) nu).energy _ - _ at a
  --> a : 0 ≤ (molecule (N + 1) (u + 1) nu).energy (TS.f (T (∑ k, c k • b k))) - …
  nlinarith
theorem low_slater (φ : ℕ → Orb) (k : Fin 8 → ℕ) (hk : ∀ i, k i < 4) :
    Low 4 (.mk (slater 4 fun i => (φ (k i)).f) (trial_slater fun _ => TS.trial _)) := fun π f p => by
  --> ⊢ (ov ((pm π) (TS.mk (slater 4 fun i => TS.f (φ (k i))) ⋯))) f = 0
  let pr (ρ : Perm (Fin 8)) : Wf 8 := .mk (fun x => ∏ i, (φ (k (ρ i))).f (x i)) (Trial.prod fun _ => TS.trial _)
  have z (ρ) : ov (pr ρ) f = 0 := by
    obtain ⟨i, hi, j, hj, ne, e⟩ := exists_ne_map_eq_of_card_lt_of_maps_to (s := {i : Fin 8 | i.val < 6}) (t := range 4) (f := fun i => k (ρ i))
      (by decide) fun i _ => mem_range.2 (hk _)
    --> i : Fin 8;  hi : i ∈ {i | ↑i < 6};  j : Fin 8;  hj : j ∈ {i | ↑i < 6};  ne : i ≠ j
    --> e : k (ρ i) = k (ρ j)
    have a (x : Config 8) : (pr ρ).f (x ∘ Equiv.swap i j) = (pr ρ).f x := by
      simp only [pr, f_mk]; rw [← Equiv.prod_comp (Equiv.swap i j) fun l => (φ (k (ρ l))).f (x l)]
      --> ⊢ ∏ i_1, TS.f (φ (k (ρ i_1))) ((x ∘ ⇑(Equiv.swap i j)) i_1) = ∏ i_1, TS.f (φ (k (ρ ((Equiv.swap i j) i_1)))) (x ((Equiv.swap i j) i_1))
      exact prod_congr rfl fun l _ => by rw [Equiv.apply_swap_eq_self (v := fun i => k (ρ i)) e]; /-> l : Fin 8;  x✝ : l ∈ univ  ⊢ TS.f (φ (k (ρ l))) ((x ∘ ⇑(Equiv.swap i j)) l) = TS.f (φ (k (ρ l))) (x ((Equiv.swap i j) l)) -/ rfl
    have := integral_relabel (Equiv.swap i j) fun x => (pr ρ).f x * f.f x
    --> this : ∫ (x : Config 8), TS.f (pr ρ) (x ∘ ⇑(Equiv.swap i j)) * TS.f f (x ∘ ⇑(Equiv.swap i j)) = ∫ (x : Config 8), TS.f (pr ρ) x * TS.f f x
    simp only [a, p i j ne (by simp at hi hj; omega) _, mul_neg, integral_neg] at this
    --> this : -∫ (a : Config 8), TS.f (pr ρ) a * TS.f f a = ∫ (x : Config 8), TS.f (pr ρ) x * TS.f f x
    rw [ov_eq]; /-> ⊢ ∫ (x : Config 8), TS.f (pr ρ) x * TS.f f x = 0 -/ linarith
  have : pm π (.mk (slater 4 fun i => (φ (k i)).f) (trial_slater fun _ => TS.trial _)) =
      ∑ σ : Perm (Fin 8), (((Perm.sign σ : ℤ) : ℝ) * (∏ i, sameSpin 4 (σ i) i) / √(Slater.count 8 4)) • pr (π * σ).symm := by
    ext x; simp only [pm_f, f_mk, f_sum, f_smul, slater, det_apply', sum_div, of_apply, prod_mul_distrib, pr]
    --> x : Config 8
    --> ⊢ ∑ i, ↑↑(Perm.sign i) * ((∏ x, sameSpin 4 (i x) x) * ∏ x_1, TS.f (φ (k x_1)) ((x ∘ ⇑π) (i x_1))) / √(Slater.count 8 4) = ∑ i, (↑↑(Perm.sign i) * ∏ i_1, sameSpin 4 (i i_1) i_1) / √(Slater.count 8 4) * ∏ i_1, TS.f (φ (k ((Equiv.symm (π * i)) i_1))) (x i_1)
    refine sum_congr rfl fun σ _ => ?_
    --> σ : Perm (Fin 8);  x✝ : σ ∈ univ
    --> ⊢ ↑↑(Perm.sign σ) * ((∏ x, sameSpin 4 (σ x) x) * ∏ x_1, TS.f (φ (k x_1)) ((x ∘ ⇑π) (σ x_1))) / √(Slater.count 8 4) = (↑↑(Perm.sign σ) * ∏ i, sameSpin 4 (σ i) i) / √(Slater.count 8 4) * ∏ i, TS.f (φ (k ((Equiv.symm (π * σ)) i))) (x i)
    rw [← Equiv.prod_comp (π * σ) fun i => (φ (k ((π * σ).symm i))).f (x i)]; simp only [symm_apply_apply]
    --> ⊢ … = (↑↑(Perm.sign σ) * ∏ x, sameSpin 4 (σ x) x) / √(Slater.count 8 4) * ∏ x_1, TS.f (φ (k x_1)) (x ((π * σ) x_1))
    simp only [Perm.mul_apply, Function.comp_apply]; /-> ⊢ ↑↑(Perm.sign σ) * ((∏ x, sameSpin 4 (σ x) x) * ∏ x_1, TS.f (φ (k x_1)) (x (π (σ x_1)))) / √(Slater.count 8 4) = … * ∏ x_1, TS.f (φ (k x_1)) (x (π (σ x_1))) -/ ring
  --> this : (pm π) (TS.mk (slater 4 fun i => TS.f (φ (k i))) ⋯) = ∑ σ, ((↑↑(Perm.sign σ) * ∏ i, sameSpin 4 (σ i) i) / √(Slater.count 8 4)) • pr (Equiv.symm (π * σ))
  rw [this, LinearMap.map_sum₂]; /-> ⊢ ∑ i, (ov (((↑↑(Perm.sign i) * ∏ i_1, sameSpin 4 (i i_1) i_1) / √(Slater.count 8 4)) • pr (Equiv.symm (π * i)))) f = 0 -/ exact sum_eq_zero fun σ _ => by rw [LinearMap.map_smul₂, z, smul_zero]
end HN
end
end

-- Module Up
def Up.Facts : Prop :=
  (∀ «k» : ℕ, «k» < Numerics.«nD» → ((∀ «i» : ℕ, «i» < (8 : ℕ) → (((Numerics.«od» «k» «i») < ((2 : ℕ) * Numerics.«u_nB»)) ∧ (∀ «j» : ℕ, «j» < «i» → ((Numerics.«od» «k» «j») < (Numerics.«od» «k» «i»))))) ∧ (((∑ «i» ∈ Finset.range (8 : ℕ), (if (((Numerics.«od» «k» «i») % (2 : ℕ)) = (0 : ℕ)) then (1 : ℕ) else (0 : ℕ))) = (4 : ℕ)) ∧ ((∑ «i» ∈ Finset.range (8 : ℕ), (if (((Numerics.«od» «k» «i») % (2 : ℕ)) = (1 : ℕ)) then (1 : ℕ) else (0 : ℕ))) = (4 : ℕ))))) ∧
  ((0 : ℝ) < Numerics.«uN») ∧
  (((0 : ℕ) < Numerics.«nD») ∧ (∀ «i» : ℕ, «i» < (8 : ℕ) → ((Numerics.«od» (0 : ℕ) «i») < (8 : ℕ)))) ∧
  True
section
noncomputable section
namespace HN
open QM Finset Numerics QM.CI

def mis (B : Finset ℕ) (p : ℕ) : ℕ := if p ∈ B then 0 else 1
theorem mis_zero (A B : Finset ℕ) : ∑ p ∈ A, mis B p = 0 ↔ A ⊆ B := by simp [mis, sum_eq_zero_iff, subset_iff]
theorem mis_le (B p) : mis B p ≤ 1 := by unfold mis; /-> ⊢ (if p ∈ B then 0 else 1) ≤ 1 -/ split_ifs <;> simp
theorem mis_one (B p) : mis B p = 1 ↔ p ∉ B := by simp [mis]
variable {M : ℕ} {A B : Finset ℕ}
theorem dot_bb (h : A ⊆ range M) : dot M (basis A) (basis B) = if A = B then 1 else 0 := by
  rw [dot_basis h]; simp [basis, Pi.single_apply]
theorem phase_erase {p : ℕ} (h : p ∈ A) (r) : phase r (A.erase p) = phase r A * if p < r then -1 else 1 := by
  rw [phase, phase, ← prod_erase_mul _ _ h]; split_ifs <;> ring
theorem sum_ann (h : A ⊆ range M) (F : ℕ → CI.Vec → ℝ) (z : ∀ p, F p 0 = 0) :
    ∑ p ∈ range M, F p (ann p (basis A)) = ∑ p ∈ A, F p (phase p A • basis (A.erase p)) := by
  rw [← sum_subset h fun p _ n => by rw [ann_basis, if_neg n, z]]; /-> ⊢ ∑ x ∈ A, F x ((ann x) (basis A)) = ∑ p ∈ A, F p (phase p A • basis (A.erase p)) -/ exact sum_congr rfl fun p hp => by rw [ann_basis, if_pos hp]
theorem slater1 (hA : A ⊆ range M) (hB : B ⊆ range M) (c : #A = #B) (h : M2) :
    ∑ p ∈ range M, ∑ q ∈ range M, h p q * dot M (ann p (basis A)) (ann q (basis B)) =
      ∑ p ∈ A, if ∑ t ∈ A, mis B t = mis B p then ∑ q ∈ B, if mis A q = 1 ∨ q = p then h p q * (phase p A * phase q B) else 0 else 0 := by
  rw [sum_ann hA (fun p v => ∑ q ∈ range M, h p q * dot M v (ann q (basis B))) (by simp)]
  --> ⊢ ∑ p ∈ A, ∑ q ∈ range M, h p q * ((dot M) (phase p A • basis (A.erase p))) ((ann q) (basis B)) = …
  refine sum_congr rfl fun p hp => ?_
  --> p : ℕ;  hp : p ∈ A
  --> ⊢ ∑ q ∈ range M, h p q * ((dot M) (phase p A • basis (A.erase p))) ((ann q) (basis B)) = if ∑ t ∈ A, mis B t = mis B p then ∑ q ∈ B, if mis A q = 1 ∨ q = p then h p q * (phase p A * phase q B) else 0 else 0
  rw [sum_ann hB (fun q v => h p q * dot M _ v) (by simp), ite_sum_zero]
  --> ⊢ ∑ p_1 ∈ B, h p p_1 * … (phase p_1 B • basis (B.erase p_1)) = ∑ x ∈ B, if ∑ t ∈ A, mis B t = mis B p then if mis A x = 1 ∨ x = p then h p x * (phase p A * phase x B) else 0 else 0
  refine sum_congr rfl fun q hq => ?_
  --> q : ℕ;  hq : q ∈ B
  --> ⊢ h p q * … (phase q B • basis (B.erase q)) = if ∑ t ∈ A, mis B t = mis B p then if mis A q = 1 ∨ q = p then h p q * (phase p A * phase q B) else 0 else 0
  have : A.erase p = B.erase q ↔ ∑ t ∈ A, mis B t = mis B p ∧ (mis A q = 1 ∨ q = p) := by
    rw [← sum_erase_add _ _ hp, Nat.add_eq_right, mis_zero, mis_one, ← subset_iff_eq_of_card_le (by simp [hp, hq, c]), subset_erase, mem_erase]; /-> ⊢ A.erase p ⊆ B ∧ ¬(q ≠ p ∧ q ∈ A) ↔ A.erase p ⊆ B ∧ (q ∉ A ∨ q = p) -/ tauto
  simp only [map_smul, LinearMap.smul_apply, smul_eq_mul, dot_bb ((erase_subset _ _).trans hA), this, ← ite_and]
  --> ⊢ h p q * (phase q B * (phase p A * if ∑ t ∈ A, mis B t = mis B p ∧ (mis A q = 1 ∨ q = p) then 1 else 0)) = if ∑ t ∈ A, mis B t = mis B p ∧ (mis A q = 1 ∨ q = p) then h p q * (phase p A * phase q B) else 0
  split_ifs <;> ring
theorem slater2 (hA : A ⊆ range M) (hB : B ⊆ range M) (c : #A = #B) (g : M4) :
    ∑ p ∈ range M, ∑ q ∈ range M, ∑ r ∈ range M, ∑ s ∈ range M, g p q r s * dot M (ann r (ann p (basis A))) (ann s (ann q (basis B))) =
      ∑ p ∈ A, if ∑ t ∈ A, mis B t ≤ mis B p + 1 then ∑ r ∈ A, if r ≠ p ∧ ∑ t ∈ A, mis B t = mis B p + mis B r then
        phase p A * (phase r A * if p < r then -1 else 1) * ∑ q ∈ B, if mis A q = 1 ∨ q = p ∨ q = r then ∑ s ∈ B,
          if s ≠ q ∧ (mis A s = 1 ∨ s = p ∨ s = r) then g p q r s * (phase q B * (phase s B * if q < s then -1 else 1)) else 0 else 0 else 0 else 0 := by
  have two {A} (h : A ⊆ range M) (F : ℕ → ℕ → CI.Vec → ℝ) (z : ∀ p r, F p r 0 = 0) : ∑ p ∈ range M, ∑ r ∈ range M, F p r (ann r (ann p (basis A))) =
      ∑ p ∈ A, ∑ r ∈ A, if r ≠ p then F p r ((phase p A * (phase r A * if p < r then -1 else 1)) • basis ((A.erase p).erase r)) else 0 := by
    rw [sum_ann h (fun p v => ∑ r ∈ range M, F p r (ann r v)) (by simp [z])]
    --> ⊢ ∑ p ∈ A, ∑ r ∈ range M, F p r ((ann r) (phase p A • basis (A.erase p))) = …
    refine sum_congr rfl fun p hp => ?_
    --> p : ℕ;  hp : p ∈ A
    --> ⊢ ∑ r ∈ range M, F p r ((ann r) (phase p A • basis (A.erase p))) = ∑ r ∈ A, if r ≠ p then F p r ((phase p A * (phase r A * if p < r then -1 else 1)) • basis ((A.erase p).erase r)) else 0
    rw [← sum_subset h fun r _ n => by simp [ann_basis, n, z]]
    --> ⊢ ∑ x ∈ A, F p x ((ann x) (phase p A • basis (A.erase p))) = …
    refine sum_congr rfl fun r hr => ?_
    --> r : ℕ;  hr : r ∈ A  ⊢ F p r ((ann r) (phase p A • basis (A.erase p))) = …
    rw [map_smul, ann_basis, phase_erase hp]; by_cases e : r = p; /-> e : r = p  ⊢ F p r (phase p A • if r ∈ A.erase p then … • basis ((A.erase p).erase r) else 0) = if r ≠ p then F p r ((phase p A * (phase r A * if p < r then -1 else 1)) • basis ((A.erase p).erase r)) else 0 -/ simp [e, z]
    --> e : ¬r = p
    --> ⊢ F p r (phase p A • if r ∈ A.erase p then … • basis ((A.erase p).erase r) else 0) = if r ≠ p then F p r ((phase p A * (phase r A * if p < r then -1 else 1)) • basis ((A.erase p).erase r)) else 0
    rw [if_pos (mem_erase.2 ⟨e, hr⟩), if_pos e, smul_smul]
  rw [sc fun p _ => sum_comm, two hA (fun p r v => ∑ q ∈ range M, ∑ s ∈ range M, g p q r s * dot M v (ann s (ann q (basis B)))) (by simp)]
  --> ⊢ (∑ p ∈ A, ∑ r ∈ A, if r ≠ p then ∑ q ∈ range M, ∑ s ∈ range M, g p q r s * ((dot M) ((phase p A * …) • basis ((A.erase p).erase r))) ((ann s) ((ann q) (basis B))) else 0) = ∑ p ∈ A, if ∑ t ∈ A, mis B t ≤ mis B p + 1 then ∑ r ∈ A, if r ≠ p ∧ ∑ t ∈ A, mis B t = mis B p + mis B r then phase p A * (phase r A * if p < r then -1 else 1) * … else 0 else 0
  refine sum_congr rfl fun p hp => ?_
  --> p : ℕ;  hp : p ∈ A  ⊢ (∑ r ∈ A, …) = …
  rw [ite_sum_zero]; refine sum_congr rfl fun r hr => ?_
  --> r : ℕ;  hr : r ∈ A  ⊢ (if r ≠ p then … else 0) = if ∑ t ∈ A, mis B t ≤ mis B p + 1 then … else 0
  by_cases e : r = p; /-> e : r = p -/ simp [e]
  --> e : ¬r = p
  rw [if_pos e, two hB (fun q s v => g p q r s * dot M _ v) (by simp), ← ite_and, mul_sum, ite_sum_zero]
  --> ⊢ (∑ p_1 ∈ B, ∑ r_1 ∈ B, if r_1 ≠ p_1 then g p p_1 r r_1 * … ((phase p_1 B * (phase r_1 B * if p_1 < r_1 then -1 else 1)) • basis ((B.erase p_1).erase r_1)) else 0) = ∑ x ∈ B, if ∑ t ∈ A, mis B t ≤ mis B p + 1 ∧ … then … * if mis A x = 1 ∨ x = p ∨ x = r then ∑ s ∈ B, if s ≠ x ∧ (mis A s = 1 ∨ s = p ∨ s = r) then g p x r s * (phase x B * (phase s B * if x < s then -1 else 1)) else 0 else 0 else 0
  refine sum_congr rfl fun q hq => ?_
  --> q : ℕ;  hq : q ∈ B
  --> ⊢ (∑ r_1 ∈ B, if r_1 ≠ q then g p q r r_1 * … ((phase q B * (phase r_1 B * if q < r_1 then -1 else 1)) • basis ((B.erase q).erase r_1)) else 0) = if … then … * if mis A q = 1 ∨ q = p ∨ q = r then ∑ s ∈ B, if s ≠ q ∧ (mis A s = 1 ∨ s = p ∨ s = r) then g p q r s * (phase q B * (phase s B * if q < s then -1 else 1)) else 0 else 0 else 0
  rw [ite_sum_zero, mul_sum, ite_sum_zero]; refine sum_congr rfl fun s hs => ?_
  --> s : ℕ;  hs : s ∈ B
  --> ⊢ (if s ≠ q then g p q r s * … (… • basis ((B.erase q).erase s)) else 0) = if ∑ t ∈ A, mis B t ≤ mis B p + 1 ∧ r ≠ p ∧ ∑ t ∈ A, mis B t = mis B p + mis B r then phase p A * (phase r A * if p < r then -1 else 1) * if mis A q = 1 ∨ q = p ∨ q = r then if s ≠ q ∧ (mis A s = 1 ∨ s = p ∨ s = r) then g p q r s * (phase q B * (phase s B * if q < s then -1 else 1)) else 0 else 0 else 0
  by_cases e' : s = q; /-> e' : s = q -/ simp [e']
  --> e' : ¬s = q
  have k : (∑ t ∈ A, mis B t ≤ mis B p + 1 ∧ r ≠ p ∧ ∑ t ∈ A, mis B t = mis B p + mis B r) ↔ (A.erase p).erase r ⊆ B := by
    rw [← sum_erase_add _ _ hp, ← sum_erase_add _ _ (mem_erase.2 ⟨e, hr⟩), ← mis_zero]; have := mis_le B r; /-> this : mis B r ≤ 1  ⊢ ∑ x ∈ (A.erase p).erase r, mis B x + mis B r + mis B p ≤ mis B p + 1 ∧ r ≠ p ∧ ∑ x ∈ (A.erase p).erase r, mis B x + mis B r + mis B p = mis B p + mis B r ↔ ∑ p ∈ (A.erase p).erase r, mis B p = 0 -/ omega
  have : (A.erase p).erase r = (B.erase q).erase s ↔ (A.erase p).erase r ⊆ B ∧ (mis A q = 1 ∨ q = p ∨ q = r) ∧ (mis A s = 1 ∨ s = p ∨ s = r) := by
    rw [mis_one, mis_one, ← subset_iff_eq_of_card_le (by simp [hp, hq, hr, hs, e, e', c]), subset_erase, subset_erase]
    --> ⊢ ((A.erase p).erase r ⊆ B ∧ q ∉ (A.erase p).erase r) ∧ s ∉ (A.erase p).erase r ↔ (A.erase p).erase r ⊆ B ∧ (q ∉ A ∨ q = p ∨ q = r) ∧ (s ∉ A ∨ s = p ∨ s = r)
    simp only [mem_erase]; clear k two; /-> ⊢ ((A.erase p).erase r ⊆ B ∧ ¬(q ≠ r ∧ q ≠ p ∧ q ∈ A)) ∧ ¬(s ≠ r ∧ s ≠ p ∧ s ∈ A) ↔ … -/ tauto
  generalize (if p < r then -1 else 1 : ℝ) = x; generalize (if q < s then -1 else 1 : ℝ) = y
  --> x y : ℝ
  --> ⊢ (if s ≠ q then g p q r s * ((dot M) ((phase p A * (phase r A * x)) • basis ((A.erase p).erase r))) ((phase q B * (phase s B * y)) • basis ((B.erase q).erase s)) else 0) = if … then phase p A * (phase r A * x) * if mis A q = 1 ∨ q = p ∨ q = r then if … then g p q r s * (phase q B * (phase s B * y)) else 0 else 0 else 0
  simp only [k]
  --> ⊢ … = if (A.erase p).erase r ⊆ B then … else 0
  simp only [map_smul, LinearMap.smul_apply, smul_eq_mul, dot_bb ((erase_subset _ _).trans ((erase_subset _ _).trans hA)), this, ite_and, ne_eq, e', not_false_eq_true, if_true]
  --> ⊢ g p q r s * (phase q B * (phase s B * y) * (phase p A * (phase r A * x) * if (A.erase p).erase r ⊆ B then if mis A q = 1 ∨ q = p ∨ q = r then if mis A s = 1 ∨ s = p ∨ s = r then 1 else 0 else 0 else 0)) = if (A.erase p).erase r ⊆ B then phase p A * (phase r A * x) * if mis A q = 1 ∨ q = p ∨ q = r then if mis A s = 1 ∨ s = p ∨ s = r then … else 0 else 0 else 0
  split_ifs <;> ring

def dset (k : ℕ) : Finset ℕ := (range 8).image (od k)
theorem dmis_eq (k p) : dmis k p = mis (dset k) p := by
  rw [dmis, mis, ← ite_not (p ∈ _)]; /-> ⊢ (if (∑ i ∈ range 8, if od k i = p then 1 else 0) = 0 then 1 else 0) = if p ∉ dset k then 1 else 0 -/ exact if_congr (by simp [dset]) rfl rfl

theorem exists_wf {g : Config 8 → ℝ} (t : Trial g) : ∃ f : Wf 8, f.f = g := ⟨.mk g t, rfl⟩
theorem low_wave (φ : ℕ → Orb) (M : ℕ) (D : Finset ℕ) (hD : ∀ p ∈ D, p < 8) (h : Wf 8)
    (eh : h.f = wave 8 4 M (· % 2) (fun p => (φ (p / 2)).f) (basis D)) : Low 4 h := fun π f p => by
  --> ⊢ (ov ((pm π) h)) f = 0
  have : h = ∑ A : Listed 8 4 M (· % 2), (basis D A.1 * ket A.2.choose A.1) •
      TS.mk (slater 4 fun i => (φ (A.2.choose i / 2)).f) (trial_slater fun _ => TS.trial _) := by
    ext x; /-> x : Config 8  ⊢ TS.f h x = (∑ A, (basis D ↑A * ket ⋯.choose ↑A) • TS.mk (slater 4 fun i => TS.f (φ (⋯.choose i / 2))) ⋯).f x -/ simp only [eh, f_mk, f_sum, f_smul, wave]
  --> this : h = ∑ A, (basis D ↑A * ket ⋯.choose ↑A) • TS.mk (slater 4 fun i => TS.f (φ (⋯.choose i / 2))) ⋯
  rw [this, map_sum, LinearMap.map_sum₂]; refine sum_eq_zero fun A _ => ?_
  --> A : Listed 8 4 M fun x => x % 2;  x✝ : A ∈ univ
  --> ⊢ (ov ((pm π) ((basis D ↑A * ket ⋯.choose ↑A) • TS.mk (slater 4 fun i => TS.f (φ (⋯.choose i / 2))) ⋯))) f = 0
  by_cases e : A.1 = D
  --> e : ↑A = D
  · rw [map_smul, LinearMap.map_smul₂, low_slater φ (fun i => A.2.choose i / 2) (fun i => by
      --> i : Fin 8  ⊢ ⋯.choose i / 2 < 4
      have := hD _ ((A.2.choose_spec.2.2.trans e).subset (mem_image_of_mem _ (mem_univ i))); omega) π f p, smul_zero]
  --> e : ¬↑A = D
  · rw [show basis D A.1 = 0 from Pi.single_eq_of_ne e _, zero_mul, zero_smul, map_zero, LinearMap.map_zero₂]
theorem approx_trial {S : Particles 8} (w : Weight S.potential) (al : ∀ ψ : Config 8 → ℝ, Test ψ → (molecule 8 4 nuclei).energy ψ ≤ LAM * S.energy ψ)
    (f h : Wf 8) (pf : Pauli 4 f.f) (ph : Pauli 4 h.f) (lo : Low 4 h) (e1 : ov f f = uN) (e2 : ov h h = 1) (e3 : ov h f = u0) (e4 : form S f.f f.f = uH) :
    ∃ h : Wf 8, Pauli 4 h.f ∧ Low 4 h ∧
    ∀ E t : ℝ, LAM * uH - E * uN + t * uR < 0 → ∃ ψ : Wf 8, Test ψ.f ∧ Pauli 4 ψ.f ∧ QN nuclei 8 E ψ ψ + t * ov (ψ - h) (ψ - h) < 0 := by
  refine ⟨u0 • h, fun i j a b x => by simp [ph i j a b x], fun π g p => by rw [map_smul, LinearMap.map_smul₂, lo π g p, smul_zero], fun E t n => ?_⟩
  --> E t : ℝ;  n : LAM * uH - E * uN + t * uR < 0
  --> ⊢ ∃ ψ, Test (TS.f ψ) ∧ Pauli 4 (TS.f ψ) ∧ ((QN nuclei 8 E) ψ) ψ + t * (ov (ψ - u0 • h)) (ψ - u0 • h) < 0
  obtain ⟨G, ap, pa⟩ := (smoothable_pauli 4).admits f.trial pf
  --> G : ℕ → Config 8 → ℝ;  ap : Approximates G (TS.f f);  pa : ∀ (n : ℕ), Pauli 4 (G n)
  have lim := (((ap.tendsto_form ap w).const_mul LAM).add ((ap.value.mul ap.value).integral.const_mul (t - E))).sub
    ((h.trial.rapid.converges.mul ap.value).integral.const_mul (2 * t * u0))
  --> lim : Filter.Tendsto (fun x => (LAM * form S (G x) (G x) + (t - E) * ∫ (x_1 : Config 8), G x x_1 * G x x_1) - 2 * t * u0 * ∫ (x_1 : Config 8), TS.f h x_1 * G x x_1) Filter.atTop (nhds ((LAM * form S (TS.f f) (TS.f f) + (t - E) * ∫ (x : Config 8), TS.f f x * TS.f f x) - 2 * t * u0 * ∫ (x : Config 8), TS.f h x * TS.f f x))
  rw [← ov_eq, ← ov_eq, e1, e3, e4] at lim
  --> lim : Filter.Tendsto … Filter.atTop (nhds (LAM * uH + (t - E) * uN - 2 * t * u0 * u0))
  obtain ⟨k, hk⟩ := (lim.eventually (gt_mem_nhds (a := -(t * (u0 * u0))) (by rw [uR] at n; linarith))).exists
  --> k : ℕ
  --> hk : (LAM * form S (G k) (G k) + (t - E) * ∫ (x : Config 8), G k x * G k x) - 2 * t * u0 * ∫ (x : Config 8), TS.f h x * G k x < -(t * (u0 * u0))
  refine ⟨.mk _ (ap.test k).trial, ap.test k, pa k, ?_⟩
  --> ⊢ ((QN nuclei 8 E) (TS.mk (G k) ⋯)) (TS.mk (G k) ⋯) + t * (ov (TS.mk (G k) ⋯ - u0 • h)) (TS.mk (G k) ⋯ - u0 • h) < 0
  simp only [QN_eq, EN_self nuclei 4, map_sub, map_smul, LinearMap.sub_apply, LinearMap.smul_apply, smul_eq_mul, e2, ov_comm (TS.mk _ _) h]
  --> ⊢ (molecule 8 4 nuclei).energy (TS.mk (G k) ⋯).f - E * (ov (TS.mk (G k) ⋯)) (TS.mk (G k) ⋯) + t * ((ov (TS.mk (G k) ⋯)) (TS.mk (G k) ⋯) - u0 * (ov h) (TS.mk (G k) ⋯) - u0 * ((ov h) (TS.mk (G k) ⋯) - u0 * 1)) < 0
  simp only [ov_eq, f_mk]; rw [form_self] at hk; /-> hk : (LAM * S.energy (G k) + …) - … < -(t * (u0 * u0))  ⊢ ((molecule 8 4 nuclei).energy (G k) - E * ∫ (x : Config 8), G k x * G k x) + t * (((∫ (x : Config 8), G k x * G k x) - u0 * ∫ (x : Config 8), TS.f h x * G k x) - u0 * ((∫ (x : Config 8), TS.f h x * G k x) - u0 * 1)) < 0 -/ linarith [al _ (ap.test k)]

theorem upper (F0 : Pot.Facts) (FE : ERIu.Facts) (F : Up.Facts) : ∃ h : Wf 8, Pauli 4 h.f ∧ Low 4 h ∧
    ∀ E t : ℝ, LAM * uH - E * uN + t * uR < 0 → ∃ ψ : Wf 8, Test ψ.f ∧ Pauli 4 ψ.f ∧ QN nuclei 8 E ψ ψ + t * ov (ψ - h) (ψ - h) < 0 := by
  have eu := F0.1.2.2.2.2.2.1
  --> eu : 0 < EU
  have lam : 0 < LAM := by unfold LAM; /-> ⊢ 0 < 1 + 64 * EU -/ positivity
  have K : KOK 4 := F0.2.1 4 (by simp)
  have hv (k) (hk : k < 3 * nK 5) : 0 ≤ vb 5 (k % nK 5) := F0.2.1 5 (by simp) _ (Nat.mod_lt _ (by omega))
  let v := gpot (3 * nK 5) (fun k => -ZN (k / nK 5) * vc 5 (k % nK 5) / LAM) (fun k => vb 5 (k % nK 5)) (fun k => Numerics.NX (k / nK 5)) fun k => NY (k / nK 5)
  have ve (y) : v y = -(∑ A ∈ range 3, ZN A * gs 5 ‖y - NP A‖) / LAM := by
    simp only [gs, mul_sum, ← sum_neg_distrib, sum_div]; rw [← sum_range_div_mod]
    --> ⊢ v y = ∑ p ∈ range (3 * nK 5), -(ZN (p / nK 5) * (vc 5 (p % nK 5) * Real.exp (-vb 5 (p % nK 5) * ‖y - NP (p / nK 5)‖ ^ 2))) / LAM
    exact sc fun k _ => by simp only [den_eq, NP]; /-> k : ℕ;  x✝ : k < 3 * nK 5  ⊢ -ZN (k / nK 5) * vc 5 (k % nK 5) / LAM * (y.ofLp 2 ^ 0 * Real.exp (-vb 5 (k % nK 5) * ‖y - !₂[Numerics.NX (k / nK 5), NY (k / nK 5), 0]‖ ^ 2)) = -(ZN (k / nK 5) * (vc 5 (k % nK 5) * Real.exp (-vb 5 (k % nK 5) * ‖y - !₂[Numerics.NX (k / nK 5), NY (k / nK 5), 0]‖ ^ 2))) / LAM -/ ring
  have wv : Weight v := gpot_weight hv
  have ww (n) (i j : Fin n) : Weight fun x : Config n => gs 4 ‖x i - x j‖ / LAM :=
    (fun (g : Config n → ℝ) (hg : Weight g) => (by fun_prop : Weight fun x => g x / LAM)) _ (gs_weight K (by fun_prop))
  let S : Particles 8 := ⟨fun _ => 1, fun x => ENUC / LAM + ∑ i, v (x i) + ∑ i, ∑ j ∈ Iio i, gs 4 ‖x i - x j‖ / LAM, Pauli 4⟩
  have wS : Weight S.potential := .add (.add (.const _) (.sum _ fun i _ => by clear_value v; fun_prop)) (.sum _ fun i _ => .sum _ fun j _ => ww _ i j)
  have al (ψ : Config 8 → ℝ) (t : Test ψ) : (molecule 8 4 nuclei).energy ψ ≤ LAM * S.energy ψ := by
    have ih (i j : Fin 8) : Integrable fun x => 1 / ‖x i - x j‖ ^ 2 * ψ x ^ 2 := by fun_prop
    have iS : Integrable fun x => S.potential x * ψ x ^ 2 := by simpa only [sq, f_mk] using wint wS (.mk ψ t.trial) (.mk ψ t.trial)
    have i2 := integrable_finsetSum univ fun i _ => integrable_finsetSum (Iio i) fun j _ => ih i j
    --> i2 : Integrable (fun a => ∑ i, ∑ i_1 < i, 1 / ‖a i - a i_1‖ ^ 2 * ψ a ^ 2) volume
    have pt : ∫ x, (molecule 8 4 nuclei).potential x * ψ x ^ 2 ≤ ∫ x, (LAM * (S.potential x * ψ x ^ 2) + EU * ∑ i, ∑ j ∈ Iio i, 1 / ‖x i - x j‖ ^ 2 * ψ x ^ 2) := by
      refine integral_mono_ae (by fun_prop) ((iS.const_mul _).add (i2.const_mul _)) ?_
      --> ⊢ (fun x => …) ≤ᵐ[volume] fun x => …
      filter_upwards [ae_all_iff.2 fun i : Fin 8 => ae_particle (ae_all_iff.2 fun A => volume.ae_ne (NP A)) i, ae_distinct] with x hx hd
      --> x : Fin 8 → Space;  hx : ∀ (i : Fin 8) (i_1 : ℕ), x i ≠ NP i_1
      --> hd : ∀ (i j : Fin 8), i ≠ j → x i ≠ x j
      --> ⊢ (molecule 8 4 nuclei).potential x * ψ x ^ 2 ≤ LAM * (S.potential x * ψ x ^ 2) + EU * ∑ i, ∑ j < i, 1 / ‖x i - x j‖ ^ 2 * ψ x ^ 2
      have a := sum_le_sum (s := univ) fun i _ => sum_le_sum (s := Iio i) fun j hj => (boundU F0 (norm_sub_pos_iff.2 (hd i j (mem_Iio.1 hj).ne'))).1
      --> a : ∑ i, ∑ i_1 < i, 1 / ‖x i - x i_1‖ ≤ ∑ i, ∑ i_1 < i, (gs 4 ‖x i - x i_1‖ + EU * (1 / ‖x i - x i_1‖ ^ 2))
      have b := sum_le_sum (s := univ) fun i _ => sle (n := 3) fun A _ => mul_le_mul_of_nonneg_left (boundU F0 (norm_sub_pos_iff.2 (hx i A))).2 (ZN_pos A).le
      --> b : ∑ i, ∑ i_1 ∈ range 3, ZN i_1 * gs 5 ‖x i - NP i_1‖ ≤ ∑ i, ∑ i_1 ∈ range 3, ZN i_1 * (1 / ‖x i - NP i_1‖)
      simp only [sum_add_distrib, ← mul_sum] at a; simp only [mul_one_div] at b
      --> a : ∑ i, ∑ i_1 < i, 1 / ‖x i - x i_1‖ ≤ ∑ x_1, ∑ x_2 < x_1, gs 4 ‖x x_1 - x x_2‖ + EU * ∑ i, ∑ i_1 < i, 1 / ‖x i - x i_1‖ ^ 2
      --> b : ∑ i, ∑ i_1 ∈ range 3, ZN i_1 * gs 5 ‖x i - NP i_1‖ ≤ ∑ x_1, ∑ x_2 ∈ range 3, ZN x_2 / ‖x x_1 - NP x_2‖
      simp only [← sum_mul, ← mul_assoc, ← add_mul]; refine mul_le_mul_of_nonneg_right ?_ (sq_nonneg _)
      --> ⊢ (molecule 8 4 nuclei).potential x ≤ LAM * S.potential x + EU * ∑ i, ∑ i_1 < i, 1 / ‖x i - x i_1‖ ^ 2
      simp only [S, ve, ← sum_div, ← add_div, mul_div_cancel₀ _ lam.ne', molecule, coulomb, nuc_sum, nuc_rep, sum_sub_distrib, sum_neg_distrib]
      --> ⊢ ∑ x_1, ∑ j < x_1, 1 / ‖x x_1 - x j‖ - ∑ x_1, ∑ A ∈ range 3, ZN A / ‖x x_1 - NP A‖ + ENUC ≤ ENUC + -∑ x_1, ∑ A ∈ range 3, ZN A * gs 5 ‖x x_1 - NP A‖ + ∑ i, ∑ i_1 < i, gs 4 ‖x i - x i_1‖ + …
      linarith
    rw [integral_add (iS.const_mul _) (i2.const_mul _), integral_const_mul, integral_const_mul] at pt
    --> pt : … ≤ (LAM * ∫ (a : Fin 8 → Space), S.potential a * ψ a ^ 2) + EU * ∫ (a : Fin 8 → Space), ∑ i, ∑ i_1 < i, 1 / ‖a i - a i_1‖ ^ 2 * ψ a ^ 2
    have hd : ∫ x, ∑ i, ∑ j ∈ Iio i, 1 / ‖x i - x j‖ ^ 2 * ψ x ^ 2 ≤ 32 * ∑ i, ∫ x, gradSqOf i ψ x := by
      rw [integral_finsetSum _ fun i _ => integrable_finsetSum _ fun j _ => ih i j, mul_sum]
      --> ⊢ ∑ i, ∫ (a : Config 8), ∑ i_1 < i, 1 / ‖a i - a i_1‖ ^ 2 * ψ a ^ 2 ≤ ∑ i, 32 * ∫ (x : Config 8), gradSqOf i ψ x
      refine sum_le_sum fun i _ => ?_
      --> i : Fin 8;  x✝ : i ∈ univ
      --> ⊢ ∫ (a : Config 8), ∑ i_1 < i, 1 / ‖a i - a i_1‖ ^ 2 * ψ a ^ 2 ≤ 32 * ∫ (x : Config 8), gradSqOf i ψ x
      have : 0 ≤ ∫ x, gradSqOf i ψ x := integral_nonneg fun x => by unfold gradSqOf; /-> x : Config 8  ⊢ 0 x ≤ ∑ k, pd (unitOf i k) ψ x ^ 2 -/ positivity
      rw [integral_finsetSum _ fun j _ => ih i j]
      --> ⊢ ∑ i_1 < i, ∫ (a : Config 8), 1 / ‖a i - a i_1‖ ^ 2 * ψ a ^ 2 ≤ 32 * ∫ (x : Config 8), gradSqOf i ψ x
      refine (sum_le_sum fun j hj => hardy_pair t (mem_Iio.1 hj).ne').trans ((sum_le_univ_sum_of_nonneg fun _ => by positivity).trans_eq ?_)
      --> ⊢ ∑ x, 4 * ∫ (x : Config 8), gradSqOf i ψ x = 32 * ∫ (x : Config 8), gradSqOf i ψ x
      simp; /-> ⊢ 8 * (4 * ∫ (x : Config 8), gradSqOf i ψ x) = 32 * ∫ (x : Config 8), gradSqOf i ψ x -/ ring
    rw [energy_eq (Weight.molecule ..) t.trial, energy_eq wS t.trial, mul_add]
    --> ⊢ ∑ i, (∫ (x : Config 8), gradSqOf i ψ x) / (2 * (molecule 8 4 nuclei).mass i) + ∫ (x : Fin 8 → Space), (molecule 8 4 nuclei).potential x * ψ x ^ 2 ≤ LAM * ∑ i, (∫ (x : Config 8), gradSqOf i ψ x) / (2 * S.mass i) + LAM * ∫ (x : Fin 8 → Space), S.potential x * ψ x ^ 2
    simp only [show ∀ i, (molecule 8 4 nuclei).mass i = 1 from fun _ => rfl, show ∀ i, S.mass i = 1 from fun _ => rfl, ← sum_div]
    --> ⊢ (∑ i, ∫ (x : Config 8), gradSqOf i ψ x) / (2 * 1) + … ≤ LAM * ((∑ i, ∫ (x : Config 8), gradSqOf i ψ x) / (2 * 1)) + …
    nth_rw 1 [LAM]; /-> ⊢ … ≤ (1 + 64 * EU) * … + … -/ linarith [mul_le_mul_of_nonneg_left hd eu.le]
  have inj (k) (hk : k < nD) : Set.InjOn (od k) (range 8) :=
    StrictMonoOn.injOn fun i _ j hj l => ((F.1 k hk).1 j (mem_range.1 hj)).2 i l
  have sec (k) (hk : k < nD) : dset k ⊆ range (2 * u_nB) ∧ #(dset k) = 4 + 4 ∧ #{p ∈ dset k | p % 2 = 0} = 4 ∧ #{p ∈ dset k | p % 2 = 1} = 4 := by
    refine ⟨image_subset_iff.2 fun i hi => mem_range.2 ((F.1 k hk).1 i (mem_range.1 hi)).1, card_image_of_injOn (inj k hk), ?_⟩
    --> ⊢ #({p ∈ dset k | p % 2 = 0}) = 4 ∧ #({p ∈ dset k | p % 2 = 1}) = 4
    rw [card_filter, card_filter, dset, sum_image (inj k hk), sum_image (inj k hk)]; /-> ⊢ (∑ x ∈ range 8, if od k x % 2 = 0 then 1 else 0) = 4 ∧ (∑ x ∈ range 8, if od k x % 2 = 1 then 1 else 0) = 4 -/ exact (F.1 k hk).2
  have so := SpinOrbitals.interleave (φ := fun _ b => (u_ph b).f) fun _ _ => u_orbs FE
  --> so : CI.SpinOrbitals (2 * u_nB) (fun x => x % 2) fun p => TS.f (u_ph (p / 2))
  have mem : ∑ k ∈ range nD, cf k • basis (dset k) ∈ sector (2 * u_nB) (· % 2) 4 4 :=
    Submodule.sum_mem _ fun k hk => Submodule.smul_mem _ _ (basis_mem (sec k (mem_range.1 hk)))
  have d8 (k) (hk : k < nD) (l) : ∑ t ∈ dset k, mis (dset l) t = dist8 k l := by rw [dset, sum_image (inj k hk)]; /-> ⊢ ∑ x ∈ range 8, mis (dset l) (od k x) = dist8 k l -/ simp only [dist8, dmis_eq]
  have dt (k) (hk : k < nD) (l) (hl : l < nD) : dot (2 * u_nB) (basis (dset k)) (basis (dset l)) = if dist8 k l = 0 then 1 else 0 := by
    simp only [dot_bb (sec k hk).1, ← d8 k hk, mis_zero, subset_iff_eq_of_card_le ((sec l hl).2.1.trans (sec k hk).2.1.symm).le]
  have h1 (i j) : form₁ v (u_ph i).f (u_ph j).f = huo i j := by
    rw [form₁_eq wv (TS.trial _) (TS.trial _), ← kin_eq, ← pot_eq _ _ wv]
    --> ⊢ (kin (u_ph i)) (u_ph j) + ((pot v) (u_ph i)) (u_ph j) = huo i j
    refine (cl (B := kin + pot v) (g := u_ph j) fun p hp => cr fun q hq => ?_).symm
    --> p : ℕ;  hp : p < u_n;  q : ℕ;  hq : q < u_n  ⊢ hup p q = ((kin + pot v) (u_ch p)) (u_ch q)
    exact (congrArg₂ (· + ·) (prim_kin (u_ok FE hp) (u_ok FE hq)) (prim_pot hv (u_ok FE hp) (u_ok FE hq))).symm
  have en : dot (2 * u_nB) (∑ k ∈ range nD, cf k • basis (dset k)) (∑ k ∈ range nD, cf k • basis (dset k)) = uN := by
    rw [LinearMap.map_sum₂, uN]; refine sc fun k hk => ?_
    --> k : ℕ;  hk : k < nD
    --> ⊢ ((dot (2 * u_nB)) (cf k • basis (dset k))) … = cf k * ∑ l ∈ range nD, if dist8 k l = 0 then cf l else 0
    rw [LinearMap.map_smul₂, map_sum, smul_eq_mul]
    --> ⊢ cf k * ∑ x ∈ range nD, ((dot (2 * u_nB)) (basis (dset k))) (cf x • basis (dset x)) = …
    exact congrArg (cf k * ·) (sc fun l hl => by rw [map_smul, dt k hk l hl]; /-> l : ℕ;  hl : l < nD  ⊢ (cf l • if dist8 k l = 0 then 1 else 0) = if dist8 k l = 0 then cf l else 0 -/ simp)
  have d0 := F.2.2.1.1
  --> d0 : 0 < nD
  have m0 := basis_mem (sec 0 d0)
  --> m0 : basis (dset 0) ∈ sector (2 * u_nB) (fun p => p % 2) 4 4
  obtain ⟨f, ef⟩ : ∃ f : Wf 8, f.f = wave 8 4 (2 * u_nB) (· % 2) (fun p => (u_ph (p / 2)).f) (∑ k ∈ range nD, cf k • basis (dset k)) :=
    exists_wf (trial_wave so)
  obtain ⟨h, eh⟩ : ∃ f : Wf 8, f.f = wave 8 4 (2 * u_nB) (· % 2) (fun p => (u_ph (p / 2)).f) (basis (dset 0)) := exists_wf (trial_wave so)
  have lo := low_wave u_ph (2 * u_nB) (dset 0) (fun p hp => by
    --> p : ℕ;  hp : p ∈ dset 0  ⊢ p < 8
    rw [dset, mem_image] at hp; obtain ⟨i, hi, rfl⟩ := hp; exact F.2.2.1.2 i (mem_range.1 hi)) h eh
  --> lo : Low 4 h
  refine approx_trial wS al f h (by rw [ef]; exact pauli_wave) (by rw [eh]; exact pauli_wave) lo ?_ ?_ ?_ ?_
  --> ⊢ (ov f) f = uN
  · rw [ov_eq, ef, overlap_wave so rfl mem mem, en]
  --> ⊢ (ov h) h = 1
  · rw [ov_eq, eh, overlap_wave so rfl m0 m0, dot_bb (sec 0 d0).1, if_pos rfl]
  --> ⊢ (ov h) f = u0
  · rw [ov_eq, ef, eh, overlap_wave so rfl m0 mem, map_sum, u0]
    --> ⊢ ∑ x ∈ range nD, ((dot (2 * u_nB)) (basis (dset 0))) (cf x • basis (dset x)) = ∑ l ∈ range nD, if dist8 0 l = 0 then cf l else 0
    exact sc fun l hl => by rw [map_smul, dt 0 d0 l hl]; /-> l : ℕ;  hl : l < nD  ⊢ (cf l • if dist8 0 l = 0 then 1 else 0) = if dist8 0 l = 0 then cf l else 0 -/ simp
  --> ⊢ form S (TS.f f) (TS.f f) = uH
  rw [ef, element_wave (elements_form (S := S) (c := ENUC / LAM) (v := v) (w := fun y z => gs 4 ‖y - z‖ / LAM) (fun _ => rfl)
    ⟨fun _ => rfl, fun y z => by rw [norm_sub_rev], wv, ww⟩) so rfl mem mem, element_sum]
  --> ⊢ ∑ i ∈ range nD, ∑ j ∈ range nD, cf i * element (2 * u_nB) (fun x => x % 2) (ENUC / LAM) (fun p q => form₁ v (TS.f (u_ph (p / 2))) (TS.f (u_ph (q / 2)))) (fun p q r s => ∫ (y : Space) (z : Space), (TS.f (u_ph (p / 2)) * TS.f (u_ph (q / 2))) y * (TS.f (u_ph (r / 2)) * TS.f (u_ph (s / 2))) z * (gs 4 ‖y - z‖ / LAM)) (basis (dset i)) (basis (dset j)) * cf j = uH
  clear en
  rw [uH]; refine sc fun k hk => ?_
  --> k : ℕ;  hk : k < nD
  --> ⊢ ∑ j ∈ range nD, cf k * element (2 * u_nB) (fun x => x % 2) (ENUC / LAM) … … (basis (dset k)) (basis (dset j)) * cf j = cf k * ∑ l ∈ range nD, hel k l
  rw [mul_sum]; refine sc fun l hl => ?_
  --> l : ℕ;  hl : l < nD
  --> ⊢ cf k * element (2 * u_nB) (fun x => x % 2) (ENUC / LAM) … … (basis (dset k)) (basis (dset l)) * cf l = cf k * hel k l
  rw [mul_assoc]; refine congrArg (cf k * ·) ?_
  --> ⊢ … * cf l = hel k l
  have c := (sec k hk).2.1.trans (sec l hl).2.1.symm
  --> c : #(dset k) = #(dset l)
  have sm (k) (hk : k < nD) (f : ℕ → ℝ) : ∑ p ∈ dset k, f p = ∑ i ∈ range 8, f (od k i) := sum_image (inj k hk)
  have ph (k) (hk : k < nD) (i) : phase (od k i) (dset k) = dph k i := prod_image (inj k hk)
  have a1 := slater1 (sec k hk).1 (sec l hl).1 c fun p q => if p % 2 = q % 2 then huo (p / 2) (q / 2) else 0
  --> a1 : ∑ p ∈ range (2 * u_nB), ∑ q ∈ range (2 * u_nB), (if p % 2 = q % 2 then huo (p / 2) (q / 2) else 0) * ((dot (2 * u_nB)) ((ann p) (basis (dset k)))) ((ann q) (basis (dset l))) = ∑ p ∈ dset k, if ∑ t ∈ dset k, mis (dset l) t = mis (dset l) p then ∑ q ∈ dset l, if mis (dset k) q = 1 ∨ q = p then (if p % 2 = q % 2 then huo (p / 2) (q / 2) else 0) * (phase p (dset k) * phase q (dset l)) else 0 else 0
  have a2 := slater2 (sec k hk).1 (sec l hl).1 c fun p q r s => if p % 2 = q % 2 ∧ r % 2 = s % 2 then guo (p / 2) (q / 2) (r / 2) (s / 2) else 0
  simp only [d8 k hk] at a1 a2
  --> a1 : … = ∑ x ∈ dset k, if dist8 k l = mis (dset l) x then ∑ q ∈ dset l, if mis (dset k) q = 1 ∨ q = x then (if x % 2 = q % 2 then huo (x / 2) (q / 2) else 0) * (phase x (dset k) * phase q (dset l)) else 0 else 0
  simp only [sm k hk, sm l hl, ph k hk, ph l hl, ← dmis_eq] at a1 a2
  --> a1 : … = ∑ x ∈ range 8, if dist8 k l = dmis l (od k x) then ∑ x_1 ∈ range 8, if dmis k (od l x_1) = 1 ∨ od l x_1 = od k x then (if od k x % 2 = od l x_1 % 2 then huo (od k x / 2) (od l x_1 / 2) else 0) * (dph k x * dph l x_1) else 0 else 0
  trans ((if dist8 k l = 0 then ENUC / LAM else 0) + hel1 k l (dist8 k l) + hel2 k l (dist8 k l) / 2) * cf l
  --> ⊢ … = ((if dist8 k l = 0 then ENUC / LAM else 0) + hel1 k l (dist8 k l) + hel2 k l (dist8 k l) / 2) * cf l
  · rw [element, dt k hk l hl]; simp only [h1]
    refine congrArg (· * cf l) (congrArg₂ (· + ·) (congrArg₂ (· + ·) (by simp) (a1.trans (by rw [hel1]))) (congrArg (· / (2 : ℝ)) (Eq.trans ?_ (a2.trans (by simp only [hel2, hel3])))))
    refine sc fun p hp => sc fun q hq => sc fun r hr => sc fun s hs => ?_
    --> p : ℕ;  hp : p < 2 * u_nB;  q : ℕ;  hq : q < 2 * u_nB;  r : ℕ;  hr : r < 2 * u_nB;  s : ℕ
    --> hs : s < 2 * u_nB
    --> ⊢ (if p % 2 = q % 2 ∧ r % 2 = s % 2 then … else 0) * ((dot (2 * u_nB)) ((ann r) ((ann p) (basis (dset k))))) ((ann s) ((ann q) (basis (dset l)))) = (if p % 2 = q % 2 ∧ r % 2 = s % 2 then guo (p / 2) (q / 2) (r / 2) (s / 2) else 0) * ((dot (2 * u_nB)) ((ann r) ((ann p) (basis (dset k))))) ((ann s) ((ann q) (basis (dset l))))
    rw [guo, u_E4_eq K FE (by omega) (by omega) (by omega) (by omega), er_eq K]
    --> ⊢ … = (if p % 2 = q % 2 ∧ r % 2 = s % 2 then (∫ (x : Space) (y : Space), TS.f (u_ph (p / 2)) x * TS.f (u_ph (q / 2)) x * (TS.f (u_ph (r / 2)) y * TS.f (u_ph (s / 2)) y) * gs 4 ‖x - y‖) / LAM else 0) * …
    simp only [← mul_div_assoc, integral_div, Pi.mul_apply]
  --> ⊢ ((if dist8 k l = 0 then ENUC / LAM else 0) + hel1 k l (dist8 k l) + hel2 k l (dist8 k l) / 2) * cf l = hel k l
  simp only [hel]; by_cases e : dist8 k l ≤ 2; /-> e : dist8 k l ≤ 2  ⊢ … = if dist8 k l ≤ 2 then ((if dist8 k l = 0 then ENUC / LAM else 0) + hel1 k l (dist8 k l) + hel2 k l (dist8 k l) / 2) * cf l else 0 -/ rw [if_pos e]
  --> e : ¬dist8 k l ≤ 2
  --> ⊢ … = if dist8 k l ≤ 2 then ((if dist8 k l = 0 then ENUC / LAM else 0) + hel1 k l (dist8 k l) + hel2 k l (dist8 k l) / 2) * cf l else 0
  have le (p) : dmis l p ≤ 1 := dmis_eq l p ▸ mis_le ..
  rw [if_neg e, if_neg (by omega), hel1, hel2, sum_eq_zero fun i _ => if_neg (by have := le (od k i); /-> i : ℕ;  x✝ : i ∈ range 8;  this : dmis l (od k i) ≤ 1  ⊢ ¬dist8 k l = dmis l (od k i) -/ omega),
    sum_eq_zero fun i _ => if_neg (by have := le (od k i); omega)]; /-> ⊢ (0 + 0 + 0 / 2) * cf l = 0 -/ simp
end HN
end
end

-- Module Count
def Count.Facts : Prop :=
  (((7 : ℕ) ≤ Numerics.«nBB») ∧ (∀ «p» : ℕ, «p» < Numerics.«nBB» → (((Numerics.«grp» «p») < (11 : ℕ)) ∧ ((((«p» < (7 : ℕ)) ∧ ((Numerics.«grp» «p») = «p»)) ∨ (((7 : ℕ) ≤ «p») ∧ ((7 : ℕ) ≤ (Numerics.«grp» «p»)))) ∧ ((«p» < (16 : ℕ)) ∨ ((Numerics.«grp» «p») = (10 : ℕ))))))) … (the rest restates the numerics in Lean)
section
noncomputable section
namespace HN
open QM Finset Numerics
variable {n : ℕ} {φ : ℕ → Orb} {Ψ x : Fock} {ν : ℕ → ℕ → ℕ}

def anL (φ : ℕ → Orb) : List (ℕ × ℕ) → Op
  | [] => 1
  | a :: L => an a.1 (φ a.2) ∘ₗ anL φ L
theorem anL_ip (on : ON n φ) (L : List (ℕ × ℕ)) (nd : L.Nodup) (h : ∀ a ∈ L, a.2 < n ∧ nn φ a.1 a.2 x = x) :
    ip (anL φ L Ψ) (anL φ L x) = ip Ψ x ∧ ∀ a ∉ L, a.2 < n → nn φ a.1 a.2 (anL φ L x) = anL φ L (nn φ a.1 a.2 x) := by
  induction L with
  --> nd : [].Nodup;  h : ∀ a ∈ [], a.2 < n ∧ (nn φ a.1 a.2) x = x
  --> ⊢ (ip ((anL φ []) Ψ)) ((anL φ []) x) = (ip Ψ) x ∧ ∀ a ∉ [], a.2 < n → (nn φ a.1 a.2) ((anL φ []) x) = (anL φ []) ((nn φ a.1 a.2) x)
  | nil => exact ⟨rfl, fun _ _ _ => rfl⟩
  | cons a L ih =>
    --> a : ℕ × ℕ
    --> ih : L.Nodup → (∀ a ∈ L, a.2 < n ∧ (nn φ a.1 a.2) x = x) → (ip ((anL φ L) Ψ)) ((anL φ L) x) = (ip Ψ) x ∧ ∀ a ∉ L, a.2 < n → (nn φ a.1 a.2) ((anL φ L) x) = (anL φ L) ((nn φ a.1 a.2) x)
    --> nd : (a :: L).Nodup;  h : ∀ a_1 ∈ a :: L, a_1.2 < n ∧ (nn φ a_1.1 a_1.2) x = x
    --> ⊢ (ip ((anL φ (a :: L)) Ψ)) ((anL φ (a :: L)) x) = (ip Ψ) x ∧ ∀ a_1 ∉ a :: L, a_1.2 < n → (nn φ a_1.1 a_1.2) ((anL φ (a :: L)) x) = (anL φ (a :: L)) ((nn φ a_1.1 a_1.2) x)
    rw [List.nodup_cons] at nd; rw [List.forall_mem_cons] at h
    --> nd : a ∉ L ∧ L.Nodup
    --> h : (a.2 < n ∧ (nn φ a.1 a.2) x = x) ∧ ∀ x_1 ∈ L, x_1.2 < n ∧ (nn φ x_1.1 x_1.2) x = x
    obtain ⟨i1, i2⟩ := ih nd.2 h.2
    --> i1 : (ip ((anL φ L) Ψ)) ((anL φ L) x) = (ip Ψ) x
    --> i2 : ∀ a ∉ L, a.2 < n → (nn φ a.1 a.2) ((anL φ L) x) = (anL φ L) ((nn φ a.1 a.2) x)
    simp only [anL, LinearMap.comp_apply]
    --> ⊢ (ip (((an a.1) (φ a.2)) ((anL φ L) Ψ))) (((an a.1) (φ a.2)) ((anL φ L) x)) = (ip Ψ) x ∧ ∀ a_1 ∉ a :: L, a_1.2 < n → (nn φ a_1.1 a_1.2) (((an a.1) (φ a.2)) ((anL φ L) x)) = ((an a.1) (φ a.2)) ((anL φ L) ((nn φ a_1.1 a_1.2) x))
    refine ⟨by rw [← ip_an, ← nn_eq, i2 a nd.1 h.1.1, h.1.2, i1], fun b hb l => ?_⟩
    --> b : ℕ × ℕ;  hb : b ∉ a :: L;  l : b.2 < n
    --> ⊢ (nn φ b.1 b.2) (((an a.1) (φ a.2)) ((anL φ L) x)) = ((an a.1) (φ a.2)) ((anL φ L) ((nn φ b.1 b.2) x))
    rw [List.mem_cons, not_or] at hb
    --> hb : ¬b = a ∧ b ∉ L
    rw [on.nn_an l h.1.1, i2 b hb.2 l, ← ite_and, if_neg fun e => hb.1 (Prod.ext e.1 e.2), sub_zero]
open FockSpace in
theorem anL_part {N up : ℕ} {ψ : Config N → ℝ} (hψ : Test ψ) (L : List (ℕ × ℕ)) :
    ∀ k, k + L.length ≠ N → (anL φ L (Fock.embed up ψ)).part k = 0 := by
  induction L with
  --> ⊢ ∀ (k : ℕ), k + [].length ≠ N → Vec.part ((anL φ []) (Fock.embed up ψ)) k = 0
  | nil => intro k hk; ext z; /-> k : ℕ;  hk : k + [].length ≠ N;  z : Fin k → Label × Space  ⊢ Vec.part ((anL φ []) (Fock.embed up ψ)) k z = 0 z -/ simp [anL, Fock.embed, part_place (tame hψ.rapid), show k ≠ N from hk]
  | cons a L ih =>
    --> a : ℕ × ℕ;  ih : ∀ (k : ℕ), k + L.length ≠ N → Vec.part ((anL φ L) (Fock.embed up ψ)) k = 0
    --> ⊢ ∀ (k : ℕ), k + (a :: L).length ≠ N → Vec.part ((anL φ (a :: L)) (Fock.embed up ψ)) k = 0
    intro k hk; ext z
    --> k : ℕ;  hk : k + (a :: L).length ≠ N;  z : Fin k → Label × Space
    --> ⊢ Vec.part ((anL φ (a :: L)) (Fock.embed up ψ)) k z = 0 z
    rw [anL, LinearMap.comp_apply, an_eq, Fock.destroy, part_remove _ (tame_orbital _ (φ a.2).trial.rapid), ih _ (by simp at hk; /-> hk : ¬k + (L.length + 1) = N  ⊢ k + 1 + L.length ≠ N -/ omega)]
    --> ⊢ lower (tag { spin := a.1, copy := 0 } (TS.f (φ a.2))) 0 z = 0 z
    simp [lower]
open FockSpace in
theorem embed_lin {N up : ℕ} {f g : Config N → ℝ} (t : ℝ) (hf : Test f) (hg : Test g) :
    Fock.embed up (t • f + g) = t • Fock.embed up f + Fock.embed up g := by
  have : Test (t • f + g) := show Test fun x => t * f x + g x by fun_prop
  rw [Fock.embed, Fock.embed, Fock.embed, smul_comm t, ← smul_add]
  --> ⊢ (√(symmetries N up))⁻¹ • place up (t • f + g) = (√(symmetries N up))⁻¹ • (t • place up f + place up g)
  congr 1; ext k z
  --> k : ℕ;  z : Fin k → Label × Space
  --> ⊢ (place up (t • f + g)).part k z = Vec.part (t • place up f + place up g) k z
  rw [part_add, part_smul, part_place (tame hf.rapid), part_place (tame hg.rapid), part_place (tame this.rapid)]
  --> ⊢ Pi.single N (alt (withSpin up (t • f + g))) k z = t * Pi.single N (alt (withSpin up f)) k z + Pi.single N (alt (withSpin up g)) k z
  rcases ne_or_eq k N with h | rfl
  --> h : k ≠ N
  · simp [h]
  --> f g : Config k → ℝ
  --> ⊢ Pi.single k (alt (withSpin up (t • f + g))) k z = t * Pi.single k (alt (withSpin up f)) k z + Pi.single k (alt (withSpin up g)) k z
  · simp only [Pi.single_eq_same, alt, withSpin, tag, mul_sum, ← sum_add_distrib]
    --> ⊢ ∑ σ, parity σ * ((if Prod.fst ∘ z ∘ ⇑σ = labels up then 1 else 0) * (t • f + g) (Prod.snd ∘ z ∘ ⇑σ)) = ∑ x, (t * (parity x * ((if Prod.fst ∘ z ∘ ⇑x = labels up then 1 else 0) * f (Prod.snd ∘ z ∘ ⇑x))) + parity x * ((if Prod.fst ∘ z ∘ ⇑x = labels up then 1 else 0) * g (Prod.snd ∘ z ∘ ⇑x)))
    exact sum_congr rfl fun _ _ => by simp only [Pi.add_apply, Pi.smul_apply, smul_eq_mul]; /-> x✝¹ : Equiv.Perm (Fin k);  x✝ : x✝¹ ∈ univ  ⊢ parity x✝¹ * ((if Prod.fst ∘ z ∘ ⇑x✝¹ = labels up then 1 else 0) * (t * f (Prod.snd ∘ z ∘ ⇑x✝¹) + g (Prod.snd ∘ z ∘ ⇑x✝¹))) = t * (parity x✝¹ * ((if Prod.fst ∘ z ∘ ⇑x✝¹ = labels up then 1 else 0) * f (Prod.snd ∘ z ∘ ⇑x✝¹))) + parity x✝¹ * ((if Prod.fst ∘ z ∘ ⇑x✝¹ = labels up then 1 else 0) * g (Prod.snd ∘ z ∘ ⇑x✝¹)) -/ ring
def detS (a b : ℕ) : Finset (ℕ × ℕ) := {c ∈ range 2 ×ˢ range nBB | bit (if c.1 = 0 then a else b) c.2 = 1}
theorem exists_mask (ν : ℕ → ℕ) (h : ∀ p < n, ν p ≤ 1 ∧ (p < 16 ∨ ν p = 0)) : ∃ a < 65536, ∀ p < n, bit a p = ν p := by
  let f (i : Fin 16) : Fin 2 := ⟨ν i % 2, by omega⟩
  refine ⟨finFunctionFinEquiv f, (finFunctionFinEquiv f).2, fun p hp => ?_⟩
  --> p : ℕ;  hp : p < n  ⊢ bit (↑(finFunctionFinEquiv f)) p = ν p
  have := h p hp
  --> this : ν p ≤ 1 ∧ (p < 16 ∨ ν p = 0)
  rw [bit]; split_ifs with l
  --> l : p < 16  ⊢ ↑(finFunctionFinEquiv f) / 2 ^ p % 2 = ν p
  · rw [← finFunctionFinEquiv_symm_apply_val (finFunctionFinEquiv f) ⟨p, l⟩, Equiv.symm_apply_apply]; simp only [f]; /-> ⊢ ν p % 2 = ν p -/ omega
  --> l : ¬p < 16  ⊢ 0 = ν p
  · omega

theorem kval_use (F : Count.Facts) (o : ℕ → ℕ) (h2 : ∀ p < nBB, o p ≤ 2) (h9 : ∑ p ∈ range nBB, o p ≤ 9) :
    ((∀ p < nBB, p < 16 ∨ o p = 0) ∧ ∑ p ∈ range nBB, o p = 9 ∧ 0 < alw (∑ p ∈ range nBB, 10 ^ grp p * o p)) ∨
    0 ≤ kg1 11 + ∑ p ∈ range nBB, kg1 (grp p) * o p + ∑ p ∈ range nBB, ∑ q ∈ range nBB, (kg2 (grp p) (grp q) +
      if ∑ r ∈ range 7, (o r : ℝ) - msk 7 p - msk 7 q = 7 then kg3 (grp p) (grp q) else 0) * (o p * (o q - dl p q)) := by
  obtain ⟨c, hc⟩ : ∃ c : ℕ → ℕ, ∀ g, c g = ∑ p ∈ range nBB, if grp p = g then o p else 0 := ⟨_, fun _ => rfl⟩
  have gs {R : Type} [CommSemiring R] (f : ℕ → R) : ∑ g ∈ range 11, f g * c g = ∑ p ∈ range nBB, f (grp p) * o p := by
    simp only [hc, Nat.cast_sum, mul_sum]; rw [sum_comm]; /-> ⊢ ∑ y ∈ range nBB, ∑ x ∈ range 11, f x * ↑(if grp y = x then o y else 0) = ∑ p ∈ range nBB, f (grp p) * ↑(o p) -/ exact sc fun p hp => by simp [(F.1.2 p hp).1]
  have tot : ∑ g ∈ range 11, c g ≤ 9 := by have := gs (R := ℕ) 1; simp at this; /-> this : ∑ x ∈ range 11, c x = ∑ x ∈ range nBB, o x -/ omega
  have l (g s) (h : s + c g ≤ 9) : c g < Numerics.lim g s := by
    have : c g ≤ gsz g := by rw [hc]; /-> ⊢ (∑ p ∈ range nBB, if grp p = g then o p else 0) ≤ gsz g -/ exact sum_le_sum fun p hp => by split_ifs; exact h2 p (mem_range.1 hp); /-> p : ℕ;  hp : p ∈ range nBB;  h✝ : ¬grp p = g  ⊢ 0 ≤ 0 -/ rfl
    unfold Numerics.lim; /-> ⊢ c g < min (gsz g) (9 - s) + 1 -/ omega
  simp only [sum_range_succ, sum_range_zero] at tot
  --> tot : 0 + c 0 + c 1 + c 2 + c 3 + c 4 + c 5 + c 6 + c 7 + c 8 + c 9 + c 10 ≤ 9
  have k := F.2.1 (c 0) (l _ _ (by omega)) (c 1) (l _ _ (by omega)) (c 2) (l _ _ (by omega)) (c 3) (l _ _ (by omega)) (c 4) (l _ _ (by omega))
    (c 5) (l _ _ (by omega)) (c 6) (l _ _ (by omega)) (c 7) (l _ _ (by omega)) (c 8) (l _ _ (by omega)) (c 9) (l _ _ (by omega)) (c 10) (l _ _ (by omega))
  --> k : 0 ≤ kval (c 0) (c 1) (c 2) (c 3) (c 4) (c 5) (c 6) (c 7) (c 8) (c 9) (c 10)
  have hv : ∀ g < 11, cvec (c 0) (c 1) (c 2) (c 3) (c 4) (c 5) (c 6) (c 7) (c 8) (c 9) (c 10) g = c g := fun g hg => by interval_cases g <;> rfl
  unfold kval at k; dsimp only at k
  generalize cvec (c 0) (c 1) (c 2) (c 3) (c 4) (c 5) (c 6) (c 7) (c 8) (c 9) (c 10) = v at k hv
  --> v : ℕ → ℕ;  hv : ∀ g < 11, v g = c g
  have gr (f : ℕ → ℝ) : ∑ g ∈ range 11, f g * v g = ∑ p ∈ range nBB, f (grp p) * o p := (sc fun g hg => by rw [hv g hg]).trans (gs f)
  have gn (f : ℕ → ℕ) : ∑ g ∈ range 11, f g * v g = ∑ p ∈ range nBB, f (grp p) * o p := (sc fun g hg => by rw [hv g hg]; rfl).trans (gs f)
  by_cases e : v 10 = 0 ∧ ∑ g ∈ range 11, v g = 9 ∧ 0 < alw (∑ g ∈ range 11, 10 ^ g * v g)
  --> e : v 10 = 0 ∧ ∑ g ∈ range 11, v g = 9 ∧ 0 < alw (∑ g ∈ range 11, 10 ^ g * v g)
  · refine .inl ⟨fun p hp => (F.1.2 p hp).2.2.imp_right fun z => ?_, by simpa [e.2.1] using (gn 1).symm, gn _ ▸ e.2.2⟩
    --> p : ℕ;  hp : p < nBB;  z : grp p = 10  ⊢ o p = 0
    have := e.1; rw [hv 10 (by simp), hc, sum_eq_zero_iff] at this
    --> this : ∀ i ∈ range nBB, (if grp i = 10 then o i else 0) = 0
    simpa [z] using this p (mem_range.2 hp)
  --> e : ¬(v 10 = 0 ∧ ∑ g ∈ range 11, v g = 9 ∧ 0 < alw (∑ g ∈ range 11, 10 ^ g * v g))
  rw [if_neg e] at k; simp only [gr, gn] at k
  refine .inr (k.trans_eq ?_)
  have m (p) (hp : p < nBB) : msk 7 p = ((if grp p < 7 then 1 else 0 : ℕ) : ℝ) := by
    have := (F.1.2 p hp).2.1; unfold msk; /-> this : p < 7 ∧ grp p = p ∨ 7 ≤ p ∧ 7 ≤ grp p  ⊢ (if p < 7 then 1 else 0) = ↑(if grp p < 7 then 1 else 0) -/ split_ifs <;> first | omega | simp
  have t : ∑ r ∈ range 7, (o r : ℝ) = ((∑ p ∈ range nBB, (if grp p < 7 then 1 else 0) * o p : ℕ) : ℝ) := by
    rw [← sum_msk F.1.1, Nat.cast_sum]; /-> ⊢ ∑ p ∈ range nBB, msk 7 p * ↑(o p) = ∑ x ∈ range nBB, ↑((if grp x < 7 then 1 else 0) * o x) -/ exact sc fun p hp => by rw [m p hp, Nat.cast_mul]
  generalize ∑ p ∈ range nBB, (if grp p < 7 then 1 else 0) * o p = T at *
  --> T : ℕ
  --> k : 0 ≤ kg1 11 + ∑ p ∈ range nBB, (kg1 (grp p) - (kg2 (grp p) (grp p) + if T = (7 + if grp p < 7 then 1 else 0) + if grp p < 7 then 1 else 0 then kg3 (grp p) (grp p) else 0) + ∑ p_1 ∈ range nBB, (kg2 (grp p) (grp p_1) + if T = (7 + if grp p < 7 then 1 else 0) + if grp p_1 < 7 then 1 else 0 then kg3 (grp p) (grp p_1) else 0) * ↑(o p_1)) * ↑(o p)
  --> t : ∑ r ∈ range 7, ↑(o r) = ↑T
  --> ⊢ kg1 11 + ∑ p ∈ range nBB, (kg1 (grp p) - (kg2 (grp p) (grp p) + if T = (7 + if grp p < 7 then 1 else 0) + if grp p < 7 then 1 else 0 then kg3 (grp p) (grp p) else 0) + ∑ p_1 ∈ range nBB, (kg2 (grp p) (grp p_1) + if T = (7 + if grp p < 7 then 1 else 0) + if grp p_1 < 7 then 1 else 0 then kg3 (grp p) (grp p_1) else 0) * ↑(o p_1)) * ↑(o p) = …
  have i (p) (hp : p < nBB) (q) (hq : q < nBB) : ((T : ℝ) - msk 7 p - msk 7 q = 7) = (T = 7 + (if grp p < 7 then 1 else 0) + if grp q < 7 then 1 else 0) := by
    rw [m p hp, m q hq, sub_sub, sub_eq_iff_eq_add, ← add_assoc]; /-> ⊢ (↑T = 7 + ↑(if grp p < 7 then 1 else 0) + ↑(if grp q < 7 then 1 else 0)) = … -/ norm_cast
  rw [add_assoc, ← sum_add_distrib, t]; congr 1; refine sc fun p hp => ?_
  --> p : ℕ;  hp : p < nBB
  --> ⊢ … = kg1 (grp p) * ↑(o p) + ∑ q ∈ range nBB, (kg2 (grp p) (grp q) + if ↑T - msk 7 p - msk 7 q = 7 then kg3 (grp p) (grp q) else 0) * (↑(o p) * (↑(o q) - dl p q))
  conv_rhs => rw [sc fun q hq => by rw [if_congr (i p hp q hq).to_iff rfl rfl, mul_left_comm, mul_sub]]
  --> ⊢ … = kg1 (grp p) * ↑(o p) + ∑ i ∈ range nBB, ↑(o p) * ((kg2 (grp p) (grp i) + if T = (7 + if grp p < 7 then 1 else 0) + if grp i < 7 then 1 else 0 then kg3 (grp p) (grp i) else 0) * ↑(o i) - (kg2 (grp p) (grp i) + if T = (7 + if grp p < 7 then 1 else 0) + if grp i < 7 then 1 else 0 then kg3 (grp p) (grp i) else 0) * dl p i)
  rw [← mul_sum, sum_sub_distrib]; simp only [dl, mul_ite, mul_one, mul_zero, sum_ite_eq, mem_range, hp, if_true]; /-> ⊢ … = kg1 (grp p) * ↑(o p) + ↑(o p) * (∑ x ∈ range nBB, (kg2 (grp p) (grp x) + if T = (7 + if grp p < 7 then 1 else 0) + if grp x < 7 then 1 else 0 then kg3 (grp p) (grp x) else 0) * ↑(o x) - (kg2 (grp p) (grp p) + if T = (7 + if grp p < 7 then 1 else 0) + if grp p < 7 then 1 else 0 then kg3 (grp p) (grp p) else 0)) -/ ring

def KV (φ : ℕ → Orb) (P : Op) (Ψ : Fock) : ℝ := kg1 11 + ∑ p ∈ range nBB, kg1 (grp p) * r1 1 Ψ φ p p +
  d2 nBB (fun p q => kg2 (grp p) (grp q)) (fun p q => r2 1 Ψ φ p q p q) + d2 nBB (fun p q => kg3 (grp p) (grp q)) fun p q => r2 P Ψ φ p q p q

theorem count_K (F : Count.Facts) (on : ON nBB φ) {P} (hP : Proj nBB φ 7 P) (one : ip Ψ Ψ = 1) (n0 : Ns 0 Ψ = (5 : ℝ) • Ψ) (n1 : Ns 1 Ψ = (4 : ℝ) • Ψ)
    (z : ∀ a < 65536, ∀ b < 65536, pc a = 5 → pc b = 4 → 0 < alw (cd a + cd b) → (detS a b).card = 9 → anL φ (detS a b).toList Ψ = 0) :
    0 ≤ KV φ (P 7) Ψ := by
  let L (x : Fock) : ℝ := kg1 11 * ip Ψ x + ∑ p ∈ range nBB, kg1 (grp p) * ∑ σ ∈ range 2, ip (an σ (φ p) Ψ) (an σ (φ p) x) +
    ∑ p ∈ range nBB, ∑ q ∈ range nBB, (kg2 (grp p) (grp q) * ∑ σ ∈ range 2, ∑ τ ∈ range 2, ip (an τ (φ q) (an σ (φ p) Ψ)) (an τ (φ q) (an σ (φ p) x)) +
      kg3 (grp p) (grp q) * ∑ σ ∈ range 2, ∑ τ ∈ range 2, ip (P 7 (an τ (φ q) (an σ (φ p) Ψ))) (an τ (φ q) (an σ (φ p) x)))
  suffices 0 ≤ L Ψ by simpa only [L, KV, d2, r1, r2, g1_eq, g2, one_ap, one, mul_one, sum_add_distrib, add_assoc] using this
  refine on.ind (P := fun x => Ns 0 x = (5 : ℝ) • x → Ns 1 x = (4 : ℝ) • x → (∀ ν y, Eig nBB φ ν y → ip x y = 0 ∨ ip x y = ip Ψ y) → 0 ≤ L x)
    (fun ν x e a0 a1 h => ?_) (fun x σ hσ p hp i1 i2 a0 a1 h => ?_) Ψ n0 n1 fun _ _ _ => .inr rfl
  swap
  --> x : Fock;  σ : ℕ;  hσ : σ < 2;  p : ℕ;  hp : p < nBB
  --> i1 : (Ns 0) ((nn φ σ p) x) = 5 • (nn φ σ p) x → (Ns 1) ((nn φ σ p) x) = 4 • (nn φ σ p) x → (∀ (ν : ℕ → ℕ → ℕ) (y : Fock), Eig nBB φ ν y → (ip ((nn φ σ p) x)) y = 0 ∨ (ip ((nn φ σ p) x)) y = (ip Ψ) y) → 0 ≤ L ((nn φ σ p) x)
  --> i2 : (Ns 0) (x - (nn φ σ p) x) = 5 • (x - (nn φ σ p) x) → (Ns 1) (x - (nn φ σ p) x) = 4 • (x - (nn φ σ p) x) → (∀ (ν : ℕ → ℕ → ℕ) (y : Fock), Eig nBB φ ν y → (ip (x - (nn φ σ p) x)) y = 0 ∨ (ip (x - (nn φ σ p) x)) y = (ip Ψ) y) → 0 ≤ L (x - (nn φ σ p) x)
  --> a0 : (Ns 0) x = 5 • x;  a1 : (Ns 1) x = 4 • x
  --> h : ∀ (ν : ℕ → ℕ → ℕ) (y : Fock), Eig nBB φ ν y → (ip x) y = 0 ∨ (ip x) y = (ip Ψ) y  ⊢ 0 ≤ L x
  · have k (ν y) (e : Eig nBB φ ν y) : ip (nn φ σ p x) y = 0 ∨ ip (nn φ σ p x) y = ip x y := by
      obtain ⟨a, b⟩ := e σ hσ p hp; rw [nn_symm, b]; /-> a : ν σ p ≤ 1;  b : (nn φ σ p) y = ↑(ν σ p) • y  ⊢ (ip x) (↑(ν σ p) • y) = 0 ∨ (ip x) (↑(ν σ p) • y) = (ip x) y -/ interval_cases ν σ p <;> simp
    refine (add_nonneg (i1 (by rw [Ns_nn, a0, map_smul]) (by rw [Ns_nn, a1, map_smul]) fun ν y e => ?_)
      (i2 (by rw [map_sub, Ns_nn, a0, map_smul, smul_sub]) (by rw [map_sub, Ns_nn, a1, map_smul, smul_sub]) fun ν y e => ?_)).trans_eq ?_
    --> ν : ℕ → ℕ → ℕ;  y : Fock;  e : Eig nBB φ ν y
    --> ⊢ (ip ((nn φ σ p) x)) y = 0 ∨ (ip ((nn φ σ p) x)) y = (ip Ψ) y
    · rcases k ν y e with k | k <;> simp [k, h ν y e]
    --> ν : ℕ → ℕ → ℕ;  y : Fock;  e : Eig nBB φ ν y
    --> ⊢ (ip (x - (nn φ σ p) x)) y = 0 ∨ (ip (x - (nn φ σ p) x)) y = (ip Ψ) y
    · rcases k ν y e with k | k <;> simp [k, h ν y e]
    --> ⊢ L ((nn φ σ p) x) + L (x - (nn φ σ p) x) = L x
    · simp only [L, map_sub, mul_sub, sum_sub_distrib, sum_add_distrib]; ring
  --> ν : ℕ → ℕ → ℕ;  x : Fock;  e : Eig nBB φ ν x;  a0 : (Ns 0) x = 5 • x;  a1 : (Ns 1) x = 4 • x
  --> h : ∀ (ν : ℕ → ℕ → ℕ) (y : Fock), Eig nBB φ ν y → (ip x) y = 0 ∨ (ip x) y = (ip Ψ) y  ⊢ 0 ≤ L x
  have e1 (σ) (hσ : σ < 2) (p) (hp : p < nBB) : ip (an σ (φ p) Ψ) (an σ (φ p) x) = ν σ p * ip Ψ x := by
    rw [← ip_an, ← nn_eq, (e σ hσ p hp).2, map_smul]; /-> ⊢ ↑(ν σ p) • (ip Ψ) x = ↑(ν σ p) * (ip Ψ) x -/ rfl
  have e2 (σ) (hσ : σ < 2) (p) (hp : p < nBB) (τ) (hτ : τ < 2) (q) (hq : q < nBB) :
      ip (an τ (φ q) (an σ (φ p) Ψ)) (an τ (φ q) (an σ (φ p) x)) = (ν τ q - if τ = σ then dl p q else 0) * (ν σ p * ip Ψ x) := by
    rw [← ip_an, ← nn_eq, on.nn_an hq hp, (e τ hτ q hq).2, ← e1 σ hσ p hp, dl]; simp only [eq_comm (a := q)]
    --> ⊢ (ip (((an σ) (φ p)) Ψ)) (((an σ) (φ p)) (↑(ν τ q) • x) - if τ = σ then if p = q then ((an σ) (φ p)) x else 0 else 0) = (↑(ν τ q) - if τ = σ then if p = q then 1 else 0 else 0) * (ip (((an σ) (φ p)) Ψ)) (((an σ) (φ p)) x)
    split_ifs <;> simp [sub_mul]
  have e3 (σ) (hσ : σ < 2) (p) (hp : p < nBB) (τ) (hτ : τ < 2) (q) (hq : q < nBB) (y) :
      ip (P 7 y) (an τ (φ q) (an σ (φ p) x)) = if ∑ r ∈ range 7, ((ν 0 r + ν 1 r : ℕ) : ℝ) - msk 7 p - msk 7 q = 7 then ip y (an τ (φ q) (an σ (φ p) x)) else 0 := by
    have : HN.NX φ 7 x = (∑ r ∈ range 7, ((ν 0 r + ν 1 r : ℕ) : ℝ)) • x := by
      simp only [HN.NX, LinearMap.sum_apply, sum_smul]; rw [sum_comm]
      --> ⊢ ∑ y ∈ range 7, ∑ x_1 ∈ range 2, (nn φ x_1 y) x = ∑ i ∈ range 7, ↑(ν 0 i + ν 1 i) • x
      exact sc fun r hr => by rw [sum2, (e 0 (by simp) r (hr.trans_le F.1.1)).2, (e 1 (by simp) r (hr.trans_le F.1.1)).2, Nat.cast_add, add_smul]
    refine hP.val _ _ _ _ ?_
    --> ⊢ (NX φ 7) (((an τ) (φ q)) (((an σ) (φ p)) x)) = (… - msk 7 q) • ((an τ) (φ q)) (((an σ) (φ p)) x)
    rw [on.NX_an F.1.1 hτ hq, on.NX_an F.1.1 hσ hp, this]; /-> ⊢ ((an τ) (φ q)) (((an σ) (φ p)) ((∑ r ∈ range 7, ↑(ν 0 r + ν 1 r)) • x) - msk 7 p • ((an σ) (φ p)) x) - msk 7 q • ((an τ) (φ q)) (((an σ) (φ p)) x) = … -/ simp only [map_sub, map_smul, sub_smul]
  have val : L x = (kg1 11 + ∑ p ∈ range nBB, kg1 (grp p) * (ν 0 p + ν 1 p : ℕ) + ∑ p ∈ range nBB, ∑ q ∈ range nBB, (kg2 (grp p) (grp q) +
      if ∑ r ∈ range 7, ((ν 0 r + ν 1 r : ℕ) : ℝ) - msk 7 p - msk 7 q = 7 then kg3 (grp p) (grp q) else 0) *
        ((ν 0 p + ν 1 p : ℕ) * ((ν 0 q + ν 1 q : ℕ) - dl p q))) * ip Ψ x := by
    rw [add_mul, add_mul, sum_mul, sum_mul]; refine congrArg₂ _ (congrArg _ (sc fun p hp => ?_)) (sc fun p hp => ?_)
    --> p : ℕ;  hp : p < nBB
    --> ⊢ kg1 (grp p) * ∑ σ ∈ range 2, (ip (((an σ) (φ p)) Ψ)) (((an σ) (φ p)) x) = kg1 (grp p) * ↑(ν 0 p + ν 1 p) * (ip Ψ) x
    · simp (disch := omega) only [sum2, e1]; push_cast; /-> ⊢ kg1 (grp p) * (↑(ν 0 p) * (ip Ψ) x + ↑(ν 1 p) * (ip Ψ) x) = kg1 (grp p) * (↑(ν 0 p) + ↑(ν 1 p)) * (ip Ψ) x -/ ring
    --> p : ℕ;  hp : p < nBB
    --> ⊢ ∑ q ∈ range nBB, (kg2 (grp p) (grp q) * ∑ σ ∈ range 2, ∑ τ ∈ range 2, (ip (((an τ) (φ q)) (((an σ) (φ p)) Ψ))) (((an τ) (φ q)) (((an σ) (φ p)) x)) + kg3 (grp p) (grp q) * ∑ σ ∈ range 2, ∑ τ ∈ range 2, (ip ((P 7) (((an τ) (φ q)) (((an σ) (φ p)) Ψ)))) (((an τ) (φ q)) (((an σ) (φ p)) x))) = (∑ q ∈ range nBB, …) * (ip Ψ) x
    · rw [sum_mul]; refine sc fun q hq => ?_
      --> q : ℕ;  hq : q < nBB  ⊢ … + … = … * (ip Ψ) x
      simp (disch := omega) only [sum2, e3, e2, if_true, zero_ne_one, one_ne_zero, if_false]; split_ifs <;> push_cast <;> ring
  rw [val]
  --> ⊢ 0 ≤ (kg1 11 + ∑ p ∈ range nBB, kg1 (grp p) * ↑(ν 0 p + ν 1 p) + ∑ p ∈ range nBB, ∑ q ∈ range nBB, (kg2 (grp p) (grp q) + if ∑ r ∈ range 7, ↑(ν 0 r + ν 1 r) - msk 7 p - msk 7 q = 7 then kg3 (grp p) (grp q) else 0) * (↑(ν 0 p + ν 1 p) * (↑(ν 0 q + ν 1 q) - dl p q))) * (ip Ψ) x
  by_cases w : ip Ψ x = 0; /-> w : (ip Ψ) x = 0 -/ simp [w]
  --> w : ¬(ip Ψ) x = 0
  have eq : ip x x = ip Ψ x := (h ν x e).resolve_left fun k => w (by rw [ip_comm]; /-> k : (ip x) x = 0  ⊢ (ip x) Ψ = 0 -/ exact ip_null _ _ k)
  have pos : 0 < ip x x := (ip_nonneg x).lt_of_ne (by rw [eq]; /-> ⊢ 0 ≠ (ip Ψ) x -/ exact Ne.symm w)
  have bd (σ) (hσ : σ < 2) (k : ℕ) (a : Ns σ x = (k : ℝ) • x) : ∑ p ∈ range nBB, ν σ p ≤ k := by
    have := on.le_Ns σ x
    --> this : ∑ p ∈ range nBB, (ip (((an σ) (φ p)) x)) (((an σ) (φ p)) x) ≤ (ip x) ((Ns σ) x)
    rw [sc fun p hp => by rw [← ip_an, ← nn_eq, (e σ hσ p hp).2, map_smul, smul_eq_mul], ← sum_mul, a, map_smul] at this
    --> this : (∑ i ∈ range nBB, ↑(ν σ i)) * (ip x) x ≤ ↑k • (ip x) x
    exact_mod_cast le_of_mul_le_mul_right this pos
  have b0 := bd 0 (by simp) 5 a0; have b1 := bd 1 (by simp) 4 a1
  --> b0 : ∑ p ∈ range nBB, ν 0 p ≤ 5;  b1 : ∑ p ∈ range nBB, ν 1 p ≤ 4
  rcases kval_use F (fun p => ν 0 p + ν 1 p) (fun p hp => by linarith [(e 0 (by simp) p hp).1, (e 1 (by simp) p hp).1])
    (by rw [sum_add_distrib]; omega) with ⟨k1, k2, k3⟩ | k
  swap; /-> k : 0 ≤ kg1 11 + ∑ p ∈ range nBB, kg1 (grp p) * ↑(ν 0 p + ν 1 p) + ∑ p ∈ range nBB, ∑ q ∈ range nBB, (kg2 (grp p) (grp q) + if ∑ r ∈ range 7, ↑(ν 0 r + ν 1 r) - msk 7 p - msk 7 q = 7 then kg3 (grp p) (grp q) else 0) * (↑(ν 0 p + ν 1 p) * (↑(ν 0 q + ν 1 q) - dl p q)) -/ exact mul_nonneg k (eq ▸ pos.le)
  --> k1 : ∀ p < nBB, p < 16 ∨ ν 0 p + ν 1 p = 0;  k2 : ∑ p ∈ range nBB, (ν 0 p + ν 1 p) = 9
  --> k3 : 0 < alw (∑ p ∈ range nBB, 10 ^ grp p * (ν 0 p + ν 1 p))
  obtain ⟨a, la, ha⟩ := exists_mask (n := nBB) (ν 0) fun p hp => ⟨(e 0 (by simp) p hp).1, by have := k1 p hp; /-> p : ℕ;  hp : p < nBB;  this : p < 16 ∨ ν 0 p + ν 1 p = 0  ⊢ p < 16 ∨ ν 0 p = 0 -/ omega⟩
  --> a : ℕ;  la : a < 65536;  ha : ∀ p < nBB, bit a p = ν 0 p
  obtain ⟨b, lb, hb⟩ := exists_mask (n := nBB) (ν 1) fun p hp => ⟨(e 1 (by simp) p hp).1, by have := k1 p hp; /-> p : ℕ;  hp : p < nBB;  this : p < 16 ∨ ν 0 p + ν 1 p = 0  ⊢ p < 16 ∨ ν 1 p = 0 -/ omega⟩
  --> b : ℕ;  lb : b < 65536;  hb : ∀ p < nBB, bit b p = ν 1 p
  have hab (σ) (hσ : σ < 2) (p) (hp : p < nBB) : bit (if σ = 0 then a else b) p = ν σ p := by interval_cases σ <;> simp [ha p hp, hb p hp]
  rw [sum_add_distrib] at k2; simp only [mul_add, sum_add_distrib] at k3
  --> k2 : ∑ x ∈ range nBB, ν 0 x + ∑ x ∈ range nBB, ν 1 x = 9
  --> k3 : 0 < alw (∑ x ∈ range nBB, 10 ^ grp x * ν 0 x + ∑ x ∈ range nBB, 10 ^ grp x * ν 1 x)
  have := z a la b lb ((sc ha).trans (by omega)) ((sc hb).trans (by omega))
    (by rwa [cd, cd, sc fun p hp => by rw [ha p hp], sc (f := fun p => _ * bit b p) fun p hp => by rw [hb p hp]]) (by
      --> ⊢ #(detS a b) = 9
      rw [detS, card_filter, sum_product, ← k2, ← sum2 fun σ => ∑ p ∈ range nBB, ν σ p]
      --> ⊢ (∑ x ∈ range 2, ∑ y ∈ range nBB, if bit (if (x, y).1 = 0 then a else b) (x, y).2 = 1 then 1 else 0) = ∑ i ∈ range 2, ∑ p ∈ range nBB, ν i p
      exact sc fun σ hσ => sc fun p hp => by have := (e σ hσ p hp).1; dsimp only; rw [hab σ hσ p hp]; /-> σ : ℕ;  hσ : σ < 2;  p : ℕ;  hp : p < nBB;  this : ν σ p ≤ 1  ⊢ (if ν σ p = 1 then 1 else 0) = ν σ p -/ split_ifs <;> omega)
  --> this : (anL φ (detS a b).toList) Ψ = 0
  refine absurd ?_ w
  --> ⊢ (ip Ψ) x = 0
  rw [← (anL_ip (Ψ := Ψ) (x := x) on (detS a b).toList (nodup_toList _) fun c hc => ?_).1, this]; /-> ⊢ (ip 0) ((anL φ (detS a b).toList) x) = 0 -/ simp
  --> c : ℕ × ℕ;  hc : c ∈ (detS a b).toList  ⊢ c.2 < nBB ∧ (nn φ c.1 c.2) x = x
  simp only [mem_toList, detS, mem_filter, mem_product, mem_range] at hc
  --> hc : (c.1 < 2 ∧ c.2 < nBB) ∧ bit (if c.1 = 0 then a else b) c.2 = 1
  exact ⟨hc.1.2, by rw [(e _ hc.1.1 _ hc.1.2).2, ← hab _ hc.1.1 _ hc.1.2, hc.2]; /-> ⊢ ↑1 • x = x -/ simp⟩

theorem count_level (F : Count.Facts) (on : ON nBB φ) {P} (hP : Proj nBB φ 7 P) {E : ℝ} (neg : E ≤ 0)
    (h : ∀ ψ : Config 9 → ℝ, Test ψ → Pauli 5 ψ → ∫ x, ψ x ^ 2 = 1 → E + KV φ (P 7) (Fock.embed 5 ψ) ≤ (molecule 9 5 nuclei).energy ψ) :
    E ≤ states.level 99 := by
  have cnt := F.2.2.1
  --> cnt : (∑ a ∈ range 65536, if pc a = 5 then ∑ b ∈ range 65536, if pc b = 4 ∧ 0 < alw (cd a + cd b) then 1 else 0 else 0) ≤ 99
  have cK := @count_K φ
  --> cK : ∀ {Ψ : Fock}, Count.Facts → ON nBB φ → ∀ {P : ℝ → Op}, Proj nBB φ 7 P → (ip Ψ) Ψ = 1 → (Ns 0) Ψ = 5 • Ψ → (Ns 1) Ψ = 4 • Ψ → (∀ a < 65536, ∀ b < 65536, pc a = 5 → pc b = 4 → 0 < alw (cd a + cd b) → #(detS a b) = 9 → (anL φ (detS a b).toList) Ψ = 0) → 0 ≤ KV φ (P 7) Ψ
  generalize 65536 = M at cnt cK
  --> M : ℕ
  --> cnt : (∑ a ∈ range M, if pc a = 5 then ∑ b ∈ range M, if pc b = 4 ∧ 0 < alw (cd a + cd b) then 1 else 0 else 0) ≤ 99
  --> cK : ∀ {Ψ : Fock}, Count.Facts → ON nBB φ → ∀ {P : ℝ → Op}, Proj nBB φ 7 P → (ip Ψ) Ψ = 1 → (Ns 0) Ψ = 5 • Ψ → (Ns 1) Ψ = 4 • Ψ → (∀ a < M, ∀ b < M, …) → 0 ≤ KV φ (P 7) Ψ
  refine le_level (D := fun ψ => Test ψ ∧ Pauli 5 ψ) (.of_conditions (sector_pauli 5).subspace
    {c ∈ range M ×ˢ range M | pc c.1 = 5 ∧ pc c.2 = 4 ∧ 0 < alw (cd c.1 + cd c.2)}
    (fun c ψ => (anL φ (detS c.1 c.2).toList (Fock.embed 5 ψ)).part 0 default)
    (fun c _ t f g hf hg => by simp [embed_lin t hf.1 hg.1]) (le_of_eq_of_le ?_ cnt) fun ψ ⟨t, p⟩ z => ?_) (fun ψ t a => ⟨t, a.1⟩) (.inl neg)
  --> ⊢ #({c ∈ range M ×ˢ range M | pc c.1 = 5 ∧ pc c.2 = 4 ∧ 0 < alw (cd c.1 + cd c.2)}) = ∑ a ∈ range M, if pc a = 5 then ∑ b ∈ range M, if pc b = 4 ∧ 0 < alw (cd a + cd b) then 1 else 0 else 0
  · rw [card_filter, sum_product]; /-> ⊢ (∑ x ∈ range M, ∑ y ∈ range M, if pc (x, y).1 = 5 ∧ pc (x, y).2 = 4 ∧ 0 < alw (cd (x, y).1 + cd (x, y).2) then 1 else 0) = … -/ exact sc fun a _ => by by_cases e : pc a = 5 <;> simp only [e, true_and, false_and, if_true, if_false, sum_const_zero]
  --> ψ : Config 9 → ℝ;  x✝ : Test ψ ∧ Pauli 5 ψ
  --> z : ∀ a ∈ {c ∈ range M ×ˢ range M | pc c.1 = 5 ∧ pc c.2 = 4 ∧ 0 < alw (cd c.1 + cd c.2)}, FockSpace.Vec.part ((anL φ (detS a.1 a.2).toList) (Fock.embed 5 ψ)) 0 default = 0
  --> t : Test ψ;  p : Pauli 5 ψ  ⊢ 0 ≤ form states ψ ψ - E * ∫ (x : Config 9), ψ x ^ 2
  rw [sub_nonneg]; change _ ≤ form (molecule 9 5 nuclei) ψ ψ
  --> ⊢ E * ∫ (x : Config 9), ψ x ^ 2 ≤ form (molecule 9 5 nuclei) ψ ψ
  rcases (integral_nonneg fun x => sq_nonneg (ψ x) : 0 ≤ ∫ x, ψ x ^ 2).eq_or_lt with e | pos
  --> e : 0 = ∫ (x : Config 9), ψ x ^ 2
  · obtain ⟨E', b⟩ := (regular_molecule 9 5 nuclei).bounded
    --> E' : ℝ;  b : AtLeast (molecule 9 5 nuclei) E'
    simpa [← e, form_self] using b ψ t p
  --> pos : 0 < ∫ (x : Config 9), ψ x ^ 2
  obtain ⟨c, hc⟩ : ∃ c : ℝ, c ^ 2 * ∫ x, ψ x ^ 2 = 1 := ⟨√(∫ x, ψ x ^ 2)⁻¹, by rw [Real.sq_sqrt (by positivity), inv_mul_cancel₀ pos.ne']⟩
  have t' : Test fun x => c * ψ x := by fun_prop
  have p' : Pauli 5 fun x => c * ψ x := fun i j a b x => by simp [p i j a b x]
  have o : ∫ x, (c * ψ x) ^ 2 = 1 := by simp only [mul_pow, integral_const_mul, hc]
  have a := h _ t' p' o
  --> a : E + KV φ (P 7) (Fock.embed 5 fun x => c * ψ x) ≤ (molecule 9 5 nuclei).energy fun x => c * ψ x
  have b := cK (Ψ := Fock.embed 5 fun x => c * ψ x) F on hP (by simpa only [ip_eq, Fock.inner_embed p' t'.rapid t'.rapid, sq] using o)
    (by simp [Ns_embed (by simp : 5 ≤ 9) t', spinCount]) (by simp [Ns_embed (by simp : 5 ≤ 9) t', spinCount]) fun a la b lb pa pb al card => by
      --> a : ℕ;  la : a < M;  b : ℕ;  lb : b < M;  pa : pc a = 5;  pb : pc b = 4;  al : 0 < alw (cd a + cd b)
      --> card : #(detS a b) = 9  ⊢ (anL φ (detS a b).toList) (Fock.embed 5 fun x => c * ψ x) = 0
      rw [Fock.embed_smul t.rapid, map_smul]; refine smul_eq_zero_of_right _ ?_
      --> ⊢ (anL φ (detS a b).toList) (Fock.embed 5 ψ) = 0
      ext k y; rcases k with _ | k
      --> y : Fin 0 → FockSpace.Label × Space
      --> ⊢ FockSpace.Vec.part ((anL φ (detS a b).toList) (Fock.embed 5 ψ)) 0 y = FockSpace.Vec.part 0 0 y
      · exact Subsingleton.elim default y ▸ z (a, b) (by simp [*])
      --> k : ℕ;  y : Fin (k + 1) → FockSpace.Label × Space
      --> ⊢ FockSpace.Vec.part ((anL φ (detS a b).toList) (Fock.embed 5 ψ)) (k + 1) y = FockSpace.Vec.part 0 (k + 1) y
      · rw [anL_part t _ _ (by simp [card])]; /-> ⊢ 0 y = FockSpace.Vec.part 0 (k + 1) y -/ rfl
  --> b : 0 ≤ KV φ (P 7) (Fock.embed 5 fun x => c * ψ x)
  rw [← form_self, form_const_mul, form_comm, form_const_mul] at a
  --> a : E + KV φ (P 7) (Fock.embed 5 fun x => c * ψ x) ≤ c * (c * form (molecule 9 5 nuclei) ψ ψ)
  have := mul_le_mul_of_nonneg_right ((le_add_of_nonneg_right b).trans a) pos.le
  --> this : E * ∫ (x : Config 9), ψ x ^ 2 ≤ c * (c * form (molecule 9 5 nuclei) ψ ψ) * ∫ (x : Config 9), ψ x ^ 2
  linear_combination this + form (molecule 9 5 nuclei) ψ ψ * hc

theorem spin_ineq (on : ON n φ) (n0 : Ns 0 Ψ = (6 : ℝ) • Ψ) (n1 : Ns 1 Ψ = (2 : ℝ) • Ψ) :
    ∑ p ∈ range n, ∑ q ∈ range n, (r2 1 Ψ φ p q p q + r2 1 Ψ φ p q q p) ≤ 7 / 2 * ∑ p ∈ range n, r1 1 Ψ φ p p := by
  have a := sle (n := n) fun p _ => on.le_Ns 1 (an 0 (φ p) Ψ)
  --> a : ∑ i ∈ range n, ∑ p ∈ range n, (ip (((an 1) (φ p)) (((an 0) (φ i)) Ψ))) (((an 1) (φ p)) (((an 0) (φ i)) Ψ)) ≤ ∑ i ∈ range n, (ip (((an 0) (φ i)) Ψ)) ((Ns 1) (((an 0) (φ i)) Ψ))
  have b := sle (n := n) fun p _ => on.le_Ns 0 (an 1 (φ p) Ψ)
  --> b : ∑ i ∈ range n, ∑ p ∈ range n, (ip (((an 0) (φ p)) (((an 1) (φ i)) Ψ))) (((an 0) (φ p)) (((an 1) (φ i)) Ψ)) ≤ ∑ i ∈ range n, (ip (((an 1) (φ i)) Ψ)) ((Ns 0) (((an 1) (φ i)) Ψ))
  simp only [Ns_an, n0, n1, zero_ne_one, one_ne_zero, if_false, zero_smul, sub_zero, map_smul, smul_eq_mul, ← mul_sum] at a b
  --> a : … ≤ 2 * ∑ i ∈ range n, (ip (((an 0) (φ i)) Ψ)) (((an 0) (φ i)) Ψ)
  --> b : … ≤ 6 * ∑ i ∈ range n, (ip (((an 1) (φ i)) Ψ)) (((an 1) (φ i)) Ψ)
  have c := ip_nonneg (∑ p ∈ range n, ad 0 (φ p) (an 1 (φ p) Ψ))
  --> c : 0 ≤ (ip (∑ p ∈ range n, ((ad 0) (φ p)) (((an 1) (φ p)) Ψ))) (∑ p ∈ range n, ((ad 0) (φ p)) (((an 1) (φ p)) Ψ))
  rw [LinearMap.map_sum₂, sc (g := fun p => ip (an 1 (φ p) Ψ) (an 1 (φ p) Ψ) - ∑ q ∈ range n, ip (an 0 (φ q) (an 1 (φ p) Ψ)) (an 0 (φ p) (an 1 (φ q) Ψ))) fun p hp => by
    --> c : 0 ≤ ∑ i ∈ range n, (ip (((ad 0) (φ i)) (((an 1) (φ i)) Ψ))) (∑ p ∈ range n, ((ad 0) (φ p)) (((an 1) (φ p)) Ψ))
    --> p : ℕ;  hp : p < n
    --> ⊢ (ip (((ad 0) (φ p)) (((an 1) (φ p)) Ψ))) (∑ p ∈ range n, ((ad 0) (φ p)) (((an 1) (φ p)) Ψ)) = (ip (((an 1) (φ p)) Ψ)) (((an 1) (φ p)) Ψ) - ∑ q ∈ range n, (ip (((an 0) (φ q)) (((an 1) (φ p)) Ψ))) (((an 0) (φ p)) (((an 1) (φ q)) Ψ))
    rw [map_sum, sc fun q hq => by rw [ip_ad, an_ad, map_sub, ip_an, if_pos rfl, on p hp q hq, map_smul], sum_sub_distrib]; simp [hp], sum_sub_distrib] at c
  --> c : 0 ≤ ∑ x ∈ range n, (ip (((an 1) (φ x)) Ψ)) (((an 1) (φ x)) Ψ) - ∑ x ∈ range n, ∑ q ∈ range n, (ip (((an 0) (φ q)) (((an 1) (φ x)) Ψ))) (((an 0) (φ x)) (((an 1) (φ q)) Ψ))
  have s (σ p q) : ip (an σ (φ q) (an σ (φ p) Ψ)) (an σ (φ p) (an σ (φ q) Ψ)) = -ip (an σ (φ q) (an σ (φ p) Ψ)) (an σ (φ q) (an σ (φ p) Ψ)) := by
    rw [an_an _ _ (φ p) (φ q), map_neg]
  have d := sum_comm (s := range n) (t := range n) (f := fun p q => ip (an 0 (φ q) (an 1 (φ p) Ψ)) (an 0 (φ q) (an 1 (φ p) Ψ)))
  --> d : ∑ x ∈ range n, ∑ y ∈ range n, (ip (((an 0) (φ y)) (((an 1) (φ x)) Ψ))) (((an 0) (φ y)) (((an 1) (φ x)) Ψ)) = ∑ y ∈ range n, ∑ x ∈ range n, (ip (((an 0) (φ y)) (((an 1) (φ x)) Ψ))) (((an 0) (φ y)) (((an 1) (φ x)) Ψ))
  have e := sum_comm (s := range n) (t := range n) (f := fun p q => ip (an 0 (φ q) (an 1 (φ p) Ψ)) (an 0 (φ p) (an 1 (φ q) Ψ)))
  --> e : ∑ x ∈ range n, ∑ y ∈ range n, (ip (((an 0) (φ y)) (((an 1) (φ x)) Ψ))) (((an 0) (φ x)) (((an 1) (φ y)) Ψ)) = ∑ y ∈ range n, ∑ x ∈ range n, (ip (((an 0) (φ y)) (((an 1) (φ x)) Ψ))) (((an 0) (φ x)) (((an 1) (φ y)) Ψ))
  simp only [r1, r2, g1_eq, g2, sum2, one_ap, s, an_an 1 0, map_neg, LinearMap.neg_apply, neg_neg, sum_add_distrib, sum_neg_distrib] at a ⊢
  --> a : ∑ x ∈ range n, ∑ x_1 ∈ range n, (ip (((an 0) (φ x)) (((an 1) (φ x_1)) Ψ))) (((an 0) (φ x)) (((an 1) (φ x_1)) Ψ)) ≤ …
  --> ⊢ (long)
  linarith
end HN
end
end

-- Module Count2
def Count2.Facts : Prop :=
  (∀ «a» : ℕ, «a» < (Numerics.«lim8» (0 : ℕ) (0 : ℕ)) → (∀ «b» : ℕ, «b» < (Numerics.«lim8» (1 : ℕ) «a») → (∀ «c» : ℕ, «c» < (Numerics.«lim8» (2 : ℕ) («a» + «b»)) → (∀ «d» : ℕ, «d» < (Numerics.«lim8» (3 : ℕ) ((«a» + «b») + «c»)) → (∀ «e» : ℕ, «e» < (Numerics.«lim8» (4 : ℕ) … (the rest restates the numerics in Lean)
section
noncomputable section
namespace HN
open QM Finset Numerics
variable {n : ℕ} {φ : ℕ → Orb} {Ψ x : Fock} {ν : ℕ → ℕ → ℕ}

theorem jval_use (F : Count.Facts) (F2 : Count2.Facts) (o : ℕ → ℕ) (h2 : ∀ p < nBB, o p ≤ 2) (h9 : ∑ p ∈ range nBB, o p ≤ 8) (hd : ∑ p ∈ range 7, (o p - 1) ≤ 2) :
    0 ≤ jg1 11 + ∑ p ∈ range nBB, jg1 (grp p) * o p + ∑ p ∈ range nBB, ∑ q ∈ range nBB, (jg2 (grp p) (grp q) +
      if ∑ r ∈ range 7, (o r : ℝ) - msk 7 p - msk 7 q = 6 then jg3 (grp p) (grp q) else 0) * (o p * (o q - dl p q)) := by
  obtain ⟨c, hc⟩ : ∃ c : ℕ → ℕ, ∀ g, c g = ∑ p ∈ range nBB, if grp p = g then o p else 0 := ⟨_, fun _ => rfl⟩
  have gs {R : Type} [CommSemiring R] (f : ℕ → R) : ∑ g ∈ range 11, f g * c g = ∑ p ∈ range nBB, f (grp p) * o p := by
    simp only [hc, Nat.cast_sum, mul_sum]; rw [sum_comm]; exact sc fun p hp => by simp [(F.1.2 p hp).1]
  have tot : ∑ g ∈ range 11, c g ≤ 8 := by have := gs (R := ℕ) 1; simp at this; omega
  have l (g s) (h : s + c g ≤ 8) : c g < Numerics.lim8 g s := by
    have : c g ≤ gsz g := by rw [hc]; exact sum_le_sum fun p hp => by split_ifs; exact h2 p (mem_range.1 hp); rfl
    unfold Numerics.lim8; /-> ⊢ c g < min (gsz g) (8 - s) + 1 -/ omega
  simp only [sum_range_succ, sum_range_zero] at tot
  --> tot : 0 + c 0 + c 1 + c 2 + c 3 + c 4 + c 5 + c 6 + c 7 + c 8 + c 9 + c 10 ≤ 8
  have k := F2.1 (c 0) (l _ _ (by omega)) (c 1) (l _ _ (by omega)) (c 2) (l _ _ (by omega)) (c 3) (l _ _ (by omega)) (c 4) (l _ _ (by omega))
    (c 5) (l _ _ (by omega)) (c 6) (l _ _ (by omega)) (c 7) (l _ _ (by omega)) (c 8) (l _ _ (by omega)) (c 9) (l _ _ (by omega)) (c 10) (l _ _ (by omega))
  --> k : 0 ≤ jval (c 0) (c 1) (c 2) (c 3) (c 4) (c 5) (c 6) (c 7) (c 8) (c 9) (c 10)
  have hv : ∀ g < 11, cvec (c 0) (c 1) (c 2) (c 3) (c 4) (c 5) (c 6) (c 7) (c 8) (c 9) (c 10) g = c g := fun g hg => by interval_cases g <;> rfl
  unfold jval at k; dsimp only at k
  generalize cvec (c 0) (c 1) (c 2) (c 3) (c 4) (c 5) (c 6) (c 7) (c 8) (c 9) (c 10) = v at k hv
  --> v : ℕ → ℕ
  --> k : 0 ≤ if 2 < ∑ g ∈ range 7, (v g - 1) then 1 else jg1 11 + ∑ g ∈ range 11, (jg1 g - (jg2 g g + if ∑ g ∈ range 11, (if g < 7 then 1 else 0) * v g = (6 + if g < 7 then 1 else 0) + if g < 7 then 1 else 0 then jg3 g g else 0) + ∑ h ∈ range 11, (jg2 g h + if ∑ g ∈ range 11, (if g < 7 then 1 else 0) * v g = (6 + if g < 7 then 1 else 0) + if h < 7 then 1 else 0 then jg3 g h else 0) * ↑(v h)) * ↑(v g)
  --> hv : ∀ g < 11, v g = c g
  have gr (f : ℕ → ℝ) : ∑ g ∈ range 11, f g * v g = ∑ p ∈ range nBB, f (grp p) * o p := (sc fun g hg => by rw [hv g hg]).trans (gs f)
  have gn (f : ℕ → ℕ) : ∑ g ∈ range 11, f g * v g = ∑ p ∈ range nBB, f (grp p) * o p := (sc fun g hg => by rw [hv g hg]; rfl).trans (gs f)
  have e : ¬2 < ∑ g ∈ range 7, (v g - 1) := by
    refine not_lt.2 (le_of_eq_of_le (sc fun g hg => ?_) hd)
    --> g : ℕ;  hg : g < 7  ⊢ v g - 1 = o g - 1
    rw [hv g (by omega), hc, sc (g := fun p => if p = g then o p else 0) fun p hp => if_congr (by have := (F.1.2 p hp).2.1; omega) rfl rfl]
    --> ⊢ (∑ i ∈ range nBB, if i = g then o i else 0) - 1 = o g - 1
    simp [hg.trans_le F.1.1]
  rw [if_neg e] at k; simp only [gr, gn] at k
  refine k.trans_eq ?_
  have m (p) (hp : p < nBB) : msk 7 p = ((if grp p < 7 then 1 else 0 : ℕ) : ℝ) := by
    have := (F.1.2 p hp).2.1; unfold msk; split_ifs <;> first | omega | simp
  have t : ∑ r ∈ range 7, (o r : ℝ) = ((∑ p ∈ range nBB, (if grp p < 7 then 1 else 0) * o p : ℕ) : ℝ) := by
    rw [← sum_msk F.1.1, Nat.cast_sum]; exact sc fun p hp => by rw [m p hp, Nat.cast_mul]
  generalize ∑ p ∈ range nBB, (if grp p < 7 then 1 else 0) * o p = T at *
  --> T : ℕ
  --> k : 0 ≤ jg1 11 + ∑ p ∈ range nBB, (jg1 (grp p) - (jg2 (grp p) (grp p) + if T = (6 + if grp p < 7 then 1 else 0) + if grp p < 7 then 1 else 0 then jg3 (grp p) (grp p) else 0) + ∑ p_1 ∈ range nBB, (jg2 (grp p) (grp p_1) + if T = (6 + if grp p < 7 then 1 else 0) + if grp p_1 < 7 then 1 else 0 then jg3 (grp p) (grp p_1) else 0) * ↑(o p_1)) * ↑(o p)
  --> t : ∑ r ∈ range 7, ↑(o r) = ↑T
  --> ⊢ jg1 11 + ∑ p ∈ range nBB, (jg1 (grp p) - (jg2 (grp p) (grp p) + if T = (6 + if grp p < 7 then 1 else 0) + if grp p < 7 then 1 else 0 then jg3 (grp p) (grp p) else 0) + ∑ p_1 ∈ range nBB, (jg2 (grp p) (grp p_1) + if T = (6 + if grp p < 7 then 1 else 0) + if grp p_1 < 7 then 1 else 0 then jg3 (grp p) (grp p_1) else 0) * ↑(o p_1)) * ↑(o p) = …
  have i (p) (hp : p < nBB) (q) (hq : q < nBB) : ((T : ℝ) - msk 7 p - msk 7 q = 6) = (T = 6 + (if grp p < 7 then 1 else 0) + if grp q < 7 then 1 else 0) := by
    rw [m p hp, m q hq, sub_sub, sub_eq_iff_eq_add, ← add_assoc]; /-> ⊢ (↑T = 6 + ↑(if grp p < 7 then 1 else 0) + ↑(if grp q < 7 then 1 else 0)) = … -/ norm_cast
  rw [add_assoc, ← sum_add_distrib, t]; congr 1; refine sc fun p hp => ?_
  --> p : ℕ;  hp : p < nBB
  --> ⊢ … = jg1 (grp p) * ↑(o p) + ∑ q ∈ range nBB, (jg2 (grp p) (grp q) + if ↑T - msk 7 p - msk 7 q = 6 then jg3 (grp p) (grp q) else 0) * (↑(o p) * (↑(o q) - dl p q))
  conv_rhs => rw [sc fun q hq => by rw [if_congr (i p hp q hq).to_iff rfl rfl, mul_left_comm, mul_sub]]
  --> ⊢ … = jg1 (grp p) * ↑(o p) + ∑ i ∈ range nBB, ↑(o p) * ((jg2 (grp p) (grp i) + if T = (6 + if grp p < 7 then 1 else 0) + if grp i < 7 then 1 else 0 then jg3 (grp p) (grp i) else 0) * ↑(o i) - (jg2 (grp p) (grp i) + if T = (6 + if grp p < 7 then 1 else 0) + if grp i < 7 then 1 else 0 then jg3 (grp p) (grp i) else 0) * dl p i)
  rw [← mul_sum, sum_sub_distrib]; simp only [dl, mul_ite, mul_one, mul_zero, sum_ite_eq, mem_range, hp, if_true]; /-> ⊢ … = jg1 (grp p) * ↑(o p) + ↑(o p) * (∑ x ∈ range nBB, (jg2 (grp p) (grp x) + if T = (6 + if grp p < 7 then 1 else 0) + if grp x < 7 then 1 else 0 then jg3 (grp p) (grp x) else 0) * ↑(o x) - (jg2 (grp p) (grp p) + if T = (6 + if grp p < 7 then 1 else 0) + if grp p < 7 then 1 else 0 then jg3 (grp p) (grp p) else 0)) -/ ring

def JV (φ : ℕ → Orb) (P : Op) (Ψ : Fock) : ℝ := jg1 11 + ∑ p ∈ range nBB, jg1 (grp p) * r1 1 Ψ φ p p +
  d2 nBB (fun p q => jg2 (grp p) (grp q)) (fun p q => r2 1 Ψ φ p q p q) + d2 nBB (fun p q => jg3 (grp p) (grp q)) fun p q => r2 P Ψ φ p q p q

theorem count_J (F : Count.Facts) (F2 : Count2.Facts) (on : ON nBB φ) {P} (hP : Proj nBB φ 7 P) (one : ip Ψ Ψ = 1) (n0 : Ns 0 Ψ = (6 : ℝ) • Ψ) (n1 : Ns 1 Ψ = (2 : ℝ) • Ψ) :
    0 ≤ JV φ (P 6) Ψ := …  -- left out, as it's much like another proof
end HN
end
end

-- Module DUx
def DUx.Facts : Prop :=
  (∀ «b» : ℕ, «b» < (10 : ℕ) → (((0 : ℕ) < (Numerics.«x_bd» «b» (0 : ℕ))) ∧ ((∀ «p» : ℕ, «p» < Numerics.«l_nB» → (∀ «q» : ℕ, «q» < Numerics.«l_nB» → ((Numerics.«x_ix» «b» «p» «q») < (Numerics.«x_bd» «b» (0 : ℕ))))) ∧ ((«b» < (2 : ℕ)) ∨ (((Numerics.«x_bd» «b» (1 : ℕ)) ≤ (7 : … (the rest restates the numerics in Lean)
section
noncomputable section
namespace HN
open QM Finset Numerics
def x_DV (g : M2) (G G0 : M4) : ℝ := x_d0 0 + ∑ p ∈ range l_nB, x_d1 p * g p p + d2 l_nB x_dd (fun p q => G p q p q) +
  d2 l_nB x_dx (fun p q => G p q q p) + d2 l_nB x_dz fun p q => G0 p q p q
theorem x_sup (F : DUx.Facts) (p) (hp : p < l_nB) (q) (hq : q < l_nB) (r) (hr : r < l_nB) (s) (hs : s < l_nB) (h : inp p q = 0 ∨ inp r s = 0) :
    x_Y2 p q r s = 0 ∧ x_Yz p q r s = 0 := by
  have z0 (b) : x_Z b p q r s = 0 := if_pos (h.imp (fun h => by simp [x_ok, h]) fun h => by simp [x_ok, h])
  have c1 : q = s → x_Cq q p r = 0 ∧ x_Cz q p r = 0 := by
    rintro rfl; have := F.2.2.2.1 q hq p hp r hr; /-> hs : q < l_nB;  h : inp p q = 0 ∨ inp r q = 0;  z0 : ∀ (b : ℕ), x_Z b p q r q = 0;  this : inp p q ≠ 0 ∧ inp r q ≠ 0 ∨ x_Cq q p r = 0 ∧ x_Ce q p r = 0 ∧ x_Cz q p r = 0 -/ tauto
  have c2 : q = r → x_Ce q p s = 0 := by
    rintro rfl; have := F.2.2.2.1 q hq p hp s hs; rw [inp_comm s] at this; /-> hr : q < l_nB;  h : inp p q = 0 ∨ inp q s = 0;  z0 : ∀ (b : ℕ), x_Z b p q q s = 0;  c1 : q = s → x_Cq q p q = 0 ∧ x_Cz q p q = 0;  this : inp p q ≠ 0 ∧ inp q s ≠ 0 ∨ x_Cq q p s = 0 ∧ x_Ce q p s = 0 ∧ x_Cz q p s = 0 -/ tauto
  have h' : ¬(p < 7 ∨ q < 7 ∨ p < l_nC ∧ q < l_nC) ∨ ¬(r < 7 ∨ s < 7 ∨ r < l_nC ∧ s < l_nC) := by simpa only [inp, ite_eq_right_iff, one_ne_zero, imp_false] using h
  have z1 (b) (b1 : 2 ≤ b) (b2 : b < 10) : x_Z b p r s q = 0 ∧ x_Z b p s r q = 0 := by
    have := (F.1 b b2).2.2
    --> this : b < 2 ∨ x_bd b 1 ≤ 7 ∨ x_bd b 2 ≤ 7 ∨ x_bd b 1 ≤ l_nC ∧ x_bd b 2 ≤ l_nC
    have k (p q r s) (h : ¬(p < x_bd b 1 ∧ q < x_bd b 2) ∨ ¬(r < x_bd b 1 ∧ s < x_bd b 2)) : x_Z b p q r s = 0 :=
      if_pos (h.imp (fun h => if_neg h) fun h => if_neg h)
    constructor <;> apply k <;> omega
  have t : YT p q r s = 0 := by
    have : (if r < 7 ∧ s < 7 then ysy r s p q else 0) = 0 := ite_eq_right_iff.2 fun e => if_pos (if_neg (by omega))
    rw [YT, this, ← ite_and, if_neg (by omega), if_neg (by omega), if_neg (by omega)]; /-> ⊢ 0 - 0 + 0 - 0 = 0 -/ simp
  simp (disch := omega) only [x_Yz, x_Y2, x_Az, x_Bz, x_Q, x_A, x_B, z0, z1, t, ite_eq_right_iff.2 c2, ite_eq_right_iff.2 fun e => (c1 e).1,
    ite_eq_right_iff.2 fun e => (c1 e).2]
  --> ⊢ 0 + 0 + (0 + 0 + 0 - (0 + 0 + 0) / 2 - (0 + 0 + 0)) + 0 + 0 + 0 = 0 ∧ 0 + 0 + (0 + 0 + 0 - (0 + 0 + 0) / 2 - (0 + 0 + 0)) + 0 + 0 + 0 + ((if r < 7 ∧ q < 7 then 0 - (0 + 0 + 0) else 0) - (if r < 7 ∧ q < 7 then 0 - (0 + 0 + 0) else 0) / 2 - if s < 7 ∧ q < 7 then 0 - (0 + 0 + 0) else 0) + 0 = 0
  simp
theorem x_two (F0 : Pot.Facts) (FE : ERIl.Facts) (FL : LW.Facts) (FM : MD.Facts) (F : DUx.Facts) {H1 W2 : ℝ} {Ψ GG} (env : Env 9 Ψ GG H1 W2)
    {P} (hP : Proj l_nB l_ph 7 P) :
    x_DV (r1 1 Ψ l_ph) (r2 1 Ψ l_ph) (r2 (P (9 - 1 - 1)) Ψ l_ph) ≤ W2 / 2 + x_Y0 + d2 nF x_Mt (r1 1 Ψ md) := by
  have on := l_on FE
  --> on : ON l_nB l_ph
  have ez (b) : x_Z b = fun p q r s => (if x_ok b p q = 0 then 0 else x_w b p q) * (if x_ok b r s = 0 then 0 else x_w b r s) *
      x_M b (x_ix b p q) (x_ix b r s) := by
    funext p q r s; unfold x_Z; /-> p q r s : ℕ  ⊢ (if x_ok b p q = 0 ∨ x_ok b r s = 0 then 0 else x_w b p q * x_w b r s * x_M b (x_ix b p q) (x_ix b r s)) = … -/ by_cases a : x_ok b p q = 0 <;> by_cases c : x_ok b r s = 0 <;> simp [a, c]
  have p4 (b) (hb : b < 10 := by decide) : PD4 l_nB (x_Z b) := ez b ▸ pd4_of (F.2.1 b hb) (F.1 b hb).2.1
  have pc (b) (hb : b < 10 := by decide) : PDc l_nB (x_Z b) (x_zl b) (x_M b 0 0) := by
    rw [ez b]; /-> ⊢ PDc l_nB (fun p q r s => ((if x_ok b p q = 0 then 0 else x_w b p q) * if x_ok b r s = 0 then 0 else x_w b r s) * x_M b (x_ix b p q) (x_ix b r s)) (x_zl b) (x_M b 0 0) -/ exact pdc_of (F.2.1 b hb) (F.1 b hb).1 (F.1 b hb).2.1
  have i0 := model F0 FE FL FM env (by norm_num) hP
  --> i0 : WG (r2 1 Ψ l_ph) + d2 l_nB (stB 1) (r1 (P (9 - 1)) Ψ l_ph) ≤ W2 / 2 + d4 l_nB YT (r2 1 Ψ l_ph) + d2 l_nB MB (r1 1 Ψ l_ph) + d2 nF MF (r1 1 Ψ md)
  have i1 := Q_ineq (Z := x_Q) on env.one ((p4 0).add (p4 1))
  --> i1 : 0 ≤ ∑ p ∈ range l_nB, ∑ q ∈ range l_nB, (4 * x_Q p q p q - 2 * x_Q p q q p) + d2 l_nB (fun p r => ∑ q ∈ range l_nB, (x_Q q p r q + x_Q p q q r - 2 * x_Q q p q r - 2 * x_Q p q r q)) (r1 1 Ψ l_ph) + d4 l_nB x_Q (r2 1 Ψ l_ph)
  have i2 := G_ineq (A := x_A) (B := x_B) on env.one env.num hP FM.1 (by norm_num) (((pc 2).add (pc 3)).add (pc 4)) (((p4 5).add (p4 6)).add (p4 7))
    (p4 8) (p4 9) x_Az x_Bz (fun _ _ _ _ => rfl) fun _ _ _ _ => rfl
  have i3 := sum_nonneg fun j hj => C_ineq (ZN := x_ZN j) (ZM := x_ZN (j + 3)) on env.one env.num (F.2.2.1 j (mem_range.1 hj)).1 (psd_gram l_nB (range l_nB) (x_LN j)) (psd_gram l_nB (range l_nB) (x_LN (j + 3)))
    (F.2.2.1 j (mem_range.1 hj)).2.2.2 (F.2.2.1 j (mem_range.1 hj)).2.1
  --> i3 : 0 ≤ ∑ i ∈ range 3, ((x_mu i + 2 * ∑ p ∈ range l_nB, x_ZN (i + 3) p p) * (9 - ∑ q ∈ range l_nB, msk (x_bb i) q * r1 1 Ψ l_ph q q) + (9 - 1) * d2 l_nB (fun p r => x_ZN i p r - x_ZN (i + 3) p r) (r1 1 Ψ l_ph) - ∑ q ∈ range l_nB, msk (x_bb i) q * d2 l_nB (fun p r => x_ZN i p r - x_ZN (i + 3) p r) fun p r => r2 1 Ψ l_ph p q r q)
  have i4 := E_eq (Ψ := Ψ) (N := 9) hP FM.1 x_ZE
  --> i4 : (9 - 1) * d2 l_nB x_ZE (r1 (P (9 - 1)) Ψ l_ph) = ∑ q ∈ range l_nB, msk 7 q * d2 l_nB x_ZE fun p r => r2 (P (9 - 1 - 1)) Ψ l_ph p q r q
  have i5 := pat_le (G := r2 (1 - P (9 - 1 - 1)) Ψ l_ph) FL (fun _ _ _ _ => g2_swap ..) ((hP.pos' _).g2 ..)
    (fun p a q b r c s d h => (x_sup F p a q b r c s d h).1) F.2.2.2.2.1
  --> i5 : d4 l_nB x_Y2 (r2 (1 - P (9 - 1 - 1)) Ψ l_ph) ≤ WG (r2 (1 - P (9 - 1 - 1)) Ψ l_ph)
  have i6 := pat_le (G := r2 (P (9 - 1 - 1)) Ψ l_ph) FL (fun _ _ _ _ => g2_swap ..) ((hP.pos _).g2 ..)
    (fun p a q b r c s d h => (x_sup F p a q b r c s d h).2) F.2.2.2.2.2.1
  --> i6 : d4 l_nB x_Yz (r2 (P (9 - 1 - 1)) Ψ l_ph) ≤ WG (r2 (P (9 - 1 - 1)) Ψ l_ph)
  have e0 (P : Op) : r2 (1 - P) Ψ l_ph = fun p q r s => r2 1 Ψ l_ph p q r s - r2 P Ψ l_ph p q r s := by
    funext p q r s; /-> p q r s : ℕ  ⊢ r2 (1 - P) Ψ l_ph p q r s = r2 1 Ψ l_ph p q r s - r2 P Ψ l_ph p q r s -/ simp only [r2, g2, LinearMap.sub_apply, map_sub, sum_sub_distrib]
  have e1 : d2 nF x_Mt (r1 1 Ψ md) = d2 nF MF (r1 1 Ψ md) + d2 l_nB x_Y1 (r1 1 Ψ l_ph) := by
    unfold x_Mt; rw [d2_add, d2_guard (by unfold nF; omega)]; congr 1; /-> ⊢ d2 l_nB x_Y1 (r1 1 Ψ md) = d2 l_nB x_Y1 (r1 1 Ψ l_ph) -/ exact d2_cg fun p hp q hq => by simp [r1, md, hp, hq]
  rw [e0, d4_sub'] at i5; rw [e1]; clear e0 e1 p4 pc ez
  --> i5 : d4 l_nB x_Y2 (r2 1 Ψ l_ph) - d4 l_nB x_Y2 (r2 (P (9 - 1 - 1)) Ψ l_ph) ≤ WG fun p q r s => r2 1 Ψ l_ph p q r s - r2 (P (9 - 1 - 1)) Ψ l_ph p q r s
  --> ⊢ … ≤ W2 / 2 + x_Y0 + (d2 nF MF (r1 1 Ψ md) + d2 l_nB x_Y1 (r1 1 Ψ l_ph))
  generalize r1 1 Ψ l_ph = g at *; generalize r2 1 Ψ l_ph = G at *
  --> g : M2;  G : M4
  --> i5 : d4 l_nB x_Y2 G - … ≤ WG fun p q r s => G p q r s - r2 (P (9 - 1 - 1)) Ψ l_ph p q r s
  --> i0 : WG G + d2 l_nB (stB 1) (r1 (P (9 - 1)) Ψ l_ph) ≤ W2 / 2 + d4 l_nB YT G + d2 l_nB MB g + d2 nF MF (r1 1 Ψ md)
  --> i1 : 0 ≤ … + d2 l_nB … g + d4 l_nB x_Q G
  --> i3 : 0 ≤ ∑ i ∈ range 3, (… * (9 - ∑ q ∈ range l_nB, msk (x_bb i) q * g q q) + (9 - 1) * d2 l_nB … g - ∑ q ∈ range l_nB, msk (x_bb i) q * d2 l_nB … fun p r => G p q r q)
  --> ⊢ x_DV g G (r2 (P (9 - 1 - 1)) Ψ l_ph) ≤ W2 / 2 + x_Y0 + (d2 nF MF (r1 1 Ψ md) + d2 l_nB x_Y1 g)
  generalize r1 (P _) Ψ l_ph = g0 at *; generalize r2 (P _) Ψ l_ph = G0 at *
  --> g0 : M2;  i0 : WG G + d2 l_nB (stB 1) g0 ≤ W2 / 2 + d4 l_nB YT G + d2 l_nB MB g + d2 nF MF (r1 1 Ψ md)
  --> G0 : M4;  i6 : d4 l_nB x_Yz G0 ≤ WG G0
  --> i5 : d4 l_nB x_Y2 G - d4 l_nB x_Y2 G0 ≤ WG fun p q r s => G p q r s - G0 p q r s
  --> i4 : (9 - 1) * d2 l_nB x_ZE g0 = ∑ q ∈ range l_nB, msk 7 q * d2 l_nB x_ZE fun p r => G0 p q r q
  --> ⊢ x_DV g G G0 ≤ W2 / 2 + x_Y0 + (d2 nF MF (r1 1 Ψ md) + d2 l_nB x_Y1 g)
  have e2 : (WG fun p q r s => G p q r s - G0 p q r s) = WG G - WG G0 := by
    simp only [WG, d2, ← sum_sub_distrib]; exact sc fun _ _ => sc fun _ _ => sc fun _ _ => by ring
  have mk : x_mk = msk := rfl
  have sw (A B : M2) : ∑ q ∈ range l_nB, ∑ p ∈ range l_nB, A p q * B p q = d2 l_nB A B := sum_comm
  have e3 : d4 l_nB x_Yz G0 = d4 l_nB x_Y2 G0 + d4 l_nB (fun p q r s => x_Az p r s q - x_Bz p r s q / 2 - x_Bz p s r q) G0 +
      ((d2 l_nB x_dz fun p q => G0 p q p q) + d2 l_nB x_ZE g0) := by
    unfold x_Yz; rw [d4_add, d4_add, d4_ctr]; unfold x_Cz
    --> ⊢ (… + ∑ q ∈ range l_nB, d2 l_nB (fun p r => (if p = r then x_dz p q else 0) + 1 / (9 - 1) * (x_mk 7 q * x_ZE p r)) fun p r => G0 p q r q) = d4 l_nB x_Y2 G0 + d4 l_nB (fun p q r s => x_Az p r s q - x_Bz p r s q / 2 - x_Bz p s r q) G0 + …
    simp only [d2_add, d2_diag, d2_mul, sum_add_distrib, ← mul_sum, mk, ← i4, sw]; norm_num; /-> ⊢ 1 / 8 * (8 * d2 l_nB x_ZE g0) = d2 l_nB x_ZE g0 -/ ring
  have e4 : d4 l_nB (fun p q r s => if q = r then x_Ce q p s else 0) G = d2 l_nB x_dx fun p q => G p q q p := by
    rw [d4_34, d4_ctr]; unfold x_Ce; /-> ⊢ (∑ q ∈ range l_nB, d2 l_nB (fun p r => if p = r then x_dx p q else 0) fun p r => G p q q r) = d2 l_nB x_dx fun p q => G p q q p -/ simp only [d2_diag, sw]
  have e5 : d4 l_nB (fun p q r s => if q = s then x_Cq q p r else 0) G = (d2 l_nB x_dd fun p q => G p q p q) -
      ∑ j ∈ range 3, ∑ q ∈ range l_nB, msk (x_bb j) q * d2 l_nB (fun p r => x_ZN j p r - x_ZN (j + 3) p r) fun p r => G p q r q := by
    rw [d4_ctr, sum_comm]; unfold x_Cq; /-> ⊢ (∑ q ∈ range l_nB, d2 l_nB (fun p r => (if p = r then x_dd p q else 0) - ∑ j ∈ range 3, x_mk (x_bb j) q * (x_ZN j p r - x_ZN (j + 3) p r)) fun p r => G p q r q) = (d2 l_nB x_dd fun p q => G p q p q) - ∑ y ∈ range l_nB, ∑ x ∈ range 3, msk (x_bb x) y * d2 l_nB (fun p r => x_ZN x p r - x_ZN (x + 3) p r) fun p r => G p y r y -/ simp only [d2_sub, d2_diag, d2_sum, d2_mul, sum_sub_distrib, mk, sw]
  have e6 := (rfl : d4 l_nB x_Y2 G = _)
  --> e6 : d4 l_nB x_Y2 G = d4 l_nB x_Y2 G
  conv_rhs at e6 => unfold x_Y2; rw [d4_add, d4_add, d4_add, d4_add, e4, e5]
  --> e6 : d4 l_nB x_Y2 G = (d4 l_nB x_Q G + d4 l_nB (fun p q r s => x_A p r s q - x_B p r s q / 2 - x_B p s r q) G + ((d2 l_nB x_dd fun p q => G p q p q) - ∑ j ∈ range 3, ∑ q ∈ range l_nB, msk (x_bb j) q * d2 l_nB (fun p r => x_ZN j p r - x_ZN (j + 3) p r) fun p r => G p q r q) + d2 l_nB x_dx fun p q => G p q q p) + d4 l_nB YT G
  have e7 := (rfl : d2 l_nB x_ZE g0 = _)
  --> e7 : d2 l_nB x_ZE g0 = d2 l_nB x_ZE g0
  conv_rhs at e7 => unfold x_ZE; rw [d2_sub, d2_sub, mk]
  --> e7 : d2 l_nB x_ZE g0 = d2 l_nB (fun p r => ∑ q ∈ range l_nB, (x_Az p q r q + 3 / 2 * x_Bz p q r q)) g0 - d2 l_nB (fun p r => msk 7 r * (x_zl 2 p r + x_zl 3 p r + x_zl 4 p r + (if p = r then 1 else 0) * ((x_M 2 0 0 + x_M 3 0 0 + x_M 4 0 0) / 9))) g0 - d2 l_nB (stB 1) g0
  have e8 := (rfl : d2 l_nB x_Y1 g = _)
  --> e8 : d2 l_nB x_Y1 g = d2 l_nB x_Y1 g
  conv_rhs at e8 => unfold x_Y1; rw [d2_add, d2_add, d2_add, d2_add, d2_add, d2_diag]; arg 2; rw [d2_sum]; enter [2, j]; rw [d2_sub, d2_mul, d2_mul, d2_diag, mk]
  simp only [← x_tj.eq_1, mul_sub (x_tj _)] at i3
  --> i3 : 0 ≤ ∑ x ∈ range 3, (x_tj x * 9 - x_tj x * ∑ q ∈ range l_nB, msk (x_bb x) q * g q q + (9 - 1) * d2 l_nB (fun p r => x_ZN x p r - x_ZN (x + 3) p r) g - ∑ q ∈ range l_nB, msk (x_bb x) q * d2 l_nB (fun p r => x_ZN x p r - x_ZN (x + 3) p r) fun p r => G p q r q)
  rw [sum_sub_distrib, sum_add_distrib, sum_sub_distrib] at i3
  --> i3 : 0 ≤ ∑ x ∈ range 3, x_tj x * 9 - ∑ x ∈ range 3, … + ∑ x ∈ range 3, … - ∑ x ∈ range 3, …
  rw [sum_sub_distrib] at e8; unfold dl at i2
  rw [x_DV, x_Y0]; /-> ⊢ (((x_d0 0 + ∑ p ∈ range l_nB, x_d1 p * g p p + d2 l_nB x_dd fun p q => G p q p q) + d2 l_nB x_dx fun p q => G p q q p) + d2 l_nB x_dz fun p q => G0 p q p q) ≤ W2 / 2 + (∑ p ∈ range l_nB, ∑ q ∈ range l_nB, (4 * x_Q p q p q - 2 * x_Q p q q p) + (x_M 2 0 0 + x_M 3 0 0 + x_M 4 0 0) + ∑ j ∈ range 3, x_tj j * 9 + x_d0 0) + … -/ linear_combination (norm := (apply le_of_eq; ring_nf)) i0 + i1 + i2 + i3 + i5 + i6 + e2 - e3 - e6 - e7 - e8
end HN
end
end

-- Module FBxa
def FBxa.Facts : Prop :=
  ((0 : ℝ) < (Numerics.«cst» (16 : ℕ))) ∧
  (Numerics.psd Numerics.«ma_mm» fun «i» «j» : ℕ => (((Numerics.«ma_Gs» «i» «j») - (if («i» = «j») then (Numerics.«cst» (16 : ℕ)) else (0 : ℝ))) - (∑ «k» ∈ Finset.range Numerics.«ma_mm», ((Numerics.«ma_Gs» «i» «k») * (Numerics.«xa_GW» «j» «k»))))) ∧
  True
section
noncomputable section
namespace HN
open QM Finset Numerics
def xa_hole (h : ℕ) : Orb := comb ma_n (xa_hv h) ma_el
theorem xa_norm (F : HMa.Facts) {Ψ : Fock} (one : ip Ψ Ψ = 1) : ∑ h ∈ range (xa_nh 0), g1 1 Ψ (xa_hole h) (xa_hole h) ≤ 2 * xa_hn := by
  rw [xa_hn, mul_sum]; refine sle fun h _ => ?_
  --> h : ℕ;  x✝ : h < xa_nh 0
  --> ⊢ ((g1 1 Ψ) (xa_hole h)) (xa_hole h) ≤ 2 * ∑ p ∈ range ma_n, xa_hv h p * ∑ q ∈ range ma_n, xa_hv h q * ma_S p q
  rw [cl (B := ov) (u := ma_el) (g := xa_hole h) (d := fun p => ∑ q ∈ range ma_n, xa_hv h q * ma_S p q) fun p hp => cr fun q hq => ma_S_eq F hp hq, ← xa_hole]
  --> ⊢ ((g1 1 Ψ) (xa_hole h)) (xa_hole h) ≤ 2 * (ov (xa_hole h)) (xa_hole h)
  have k (σ) := ip_nonneg (ad σ (xa_hole h) Ψ)
  --> k : ∀ (σ : ℕ), 0 ≤ (ip (((ad σ) (xa_hole h)) Ψ)) (((ad σ) (xa_hole h)) Ψ)
  simp only [ip_ad, an_ad, map_sub, map_smul] at k
  --> k : ∀ (σ : ℕ), 0 ≤ (if True then (ov (xa_hole h)) (xa_hole h) else 0) • (ip Ψ) Ψ - (ip Ψ) (((ad σ) (xa_hole h)) (((an σ) (xa_hole h)) Ψ))
  simp only [ip_an, if_true, one, smul_eq_mul] at k
  --> k : ∀ (σ : ℕ), 0 ≤ (ov (xa_hole h)) (xa_hole h) * 1 - (ip (((an σ) (xa_hole h)) Ψ)) (((an σ) (xa_hole h)) Ψ)
  simp only [g1_eq, sum2, one_ap]; /-> ⊢ (ip (((an 0) (xa_hole h)) Ψ)) (((an 0) (xa_hole h)) Ψ) + (ip (((an 1) (xa_hole h)) Ψ)) (((an 1) (xa_hole h)) Ψ) ≤ 2 * (ov (xa_hole h)) (xa_hole h) -/ linarith [k 0, k 1]
theorem xa_bound (F0 : Pot.Facts) (Fa : HCa.Facts ∧ CRa.Facts) (Fb : HCb.Facts ∧ CRb.Facts) (FE : ERIl.Facts) (F : HMa.Facts ∧ OBa.Facts ∧ LKa.Facts)
    (F3 : FBxa.Facts) (f : Orb) :
    quad nF xa_Wb (fun a => ov (md a) f) ≤ R1 (prj 0 f) + ∑ h ∈ range (xa_nh 0), ov (xa_hole h) f * ov (xa_hole h) f := by
  obtain ⟨y, hy⟩ := dual_quad (G := ma_Gs) (W := xa_W) F3.1 F3.2.1 fun j => ov (ma_Nf j) f
  --> y : ℕ → ℝ
  --> hy : (quad ma_mm xa_W fun j => (ov (ma_Nf j)) f) ≤ 2 * ∑ i ∈ range ma_mm, y i * (ov (ma_Nf i)) f - quad ma_mm ma_Gs y
  have h := ma_dual F0 Fa Fb F.1 F.2.1 F.2.2 (par_prj f 0) y
  --> h : 2 * ∑ j ∈ range ma_mm, y j * (ov (ma_Nf j)) ((prj 0) f) - quad ma_mm ma_Gs y ≤ R1 ((prj 0) f) + ∑ j ∈ range ma_mm, (if j < ma_m1 then 0 else if j - ma_m1 < ma_nG then ma_w (j - ma_m1) else 0) * (ov (ma_Nf j)) ((prj 0) f) ^ 2
  simp only [fun j => ov_inv.right (f := ma_Nf j) (Par.comb ma_par) f] at h
  --> h : 2 * ∑ x ∈ range ma_mm, y x * (ov (ma_Nf x)) f - quad ma_mm ma_Gs y ≤ R1 ((prj 0) f) + ∑ x ∈ range ma_mm, (if x < ma_m1 then 0 else if x - ma_m1 < ma_nG then ma_w (x - ma_m1) else 0) * (ov (ma_Nf x)) f ^ 2
  have dq (n M) (x : ℕ → ℝ) : (d2 n M fun i j => x i * x j) = quad n M x := sc fun _ _ => sc fun _ _ => by ring
  have e1 (h) : ∑ j ∈ range ma_mm, xa_Hc h j * ov (ma_Nf j) f = ov (xa_hole h) f := by
    unfold xa_hole xa_hv; rw [comb_comb, comb_l]; /-> ⊢ … = ∑ i ∈ range ma_mm, xa_Hc h i * (ov (comb ma_n (ma_Nc i) ma_el)) f -/ rfl
  have e2 : quad nF xa_Wb (fun a => ov (md a) f) = d2 ma_m1 xa_Wd fun j k => ov (ma_Nf j) f * ov (ma_Nf k) f := by
    rw [← dq]
    --> ⊢ (d2 nF xa_Wb fun i j => (ov (md i)) f * (ov (md j)) f) = …
    refine (d2_bf ((LinearMap.mul ℝ ℝ).compl₁₂ (ov.flip f) (ov.flip f)) md xa_Wd ma_Pm ma_Pm).symm.trans (d2_cg fun j hj k hk => ?_)
    --> j : ℕ;  hj : j < ma_m1;  k : ℕ;  hk : k < ma_m1
    --> ⊢ (((LinearMap.mul ℝ ℝ).compl₁₂ ((LinearMap.flip ov) f) ((LinearMap.flip ov) f)) (comb nF (ma_Pm j) md)) (comb nF (ma_Pm k) md) = (ov (ma_Nf j)) f * (ov (ma_Nf k)) f
    rw [ma_link FE F.1 F.2.2 hj, ma_link FE F.1 F.2.2 hk]; /-> ⊢ (… (ma_Nf j)) (ma_Nf k) = (ov (ma_Nf j)) f * (ov (ma_Nf k)) f -/ rfl
  unfold xa_W at hy; rw [quad_sub, quad_add, quad_diagonal, quad_sum, ← dq, d2_guard (by rw [F.2.2.1.1]; omega)] at hy
  --> hy : ((d2 ma_m1 xa_Wd fun i j => (ov (ma_Nf i)) f * (ov (ma_Nf j)) f) + ∑ i ∈ range ma_mm, (if i < ma_m1 then 0 else if i - ma_m1 < ma_nG then ma_w (i - ma_m1) else 0) * (ov (ma_Nf i)) f ^ 2 - ∑ a ∈ range (xa_nh 0), quad ma_mm (fun j k => xa_Hc a j * xa_Hc a k) fun j => (ov (ma_Nf j)) f) ≤ …
  simp only [quad_outer, e1] at hy
  --> hy : … - ∑ x ∈ range (xa_nh 0), (ov (xa_hole x)) f * (ov (xa_hole x)) f ≤ …
  linarith
end HN
end
end

-- Module FBxb
def FBxb.Facts : Prop :=
  ((0 : ℝ) < (Numerics.«cst» (16 : ℕ))) ∧
  (Numerics.psd Numerics.«mb_mm» fun «i» «j» : ℕ => (((Numerics.«mb_Gs» «i» «j») - (if («i» = «j») then (Numerics.«cst» (16 : ℕ)) else (0 : ℝ))) - (∑ «k» ∈ Finset.range Numerics.«mb_mm», ((Numerics.«mb_Gs» «i» «k») * (Numerics.«xb_GW» «j» «k»))))) ∧
  True
section
noncomputable section
namespace HN
open QM Finset Numerics
def xb_hole (h : ℕ) : Orb := comb mb_n (xb_hv h) mb_el
theorem xb_norm (F : HMb.Facts) {Ψ : Fock} (one : ip Ψ Ψ = 1) : ∑ h ∈ range (xb_nh 0), g1 1 Ψ (xb_hole h) (xb_hole h) ≤ 2 * xb_hn := by
  rw [xb_hn, mul_sum]; refine sle fun h _ => ?_
  --> h : ℕ;  x✝ : h < xb_nh 0
  --> ⊢ ((g1 1 Ψ) (xb_hole h)) (xb_hole h) ≤ 2 * ∑ p ∈ range mb_n, xb_hv h p * ∑ q ∈ range mb_n, xb_hv h q * mb_S p q
  rw [cl (B := ov) (u := mb_el) (g := xb_hole h) (d := fun p => ∑ q ∈ range mb_n, xb_hv h q * mb_S p q) fun p hp => cr fun q hq => mb_S_eq F hp hq, ← xb_hole]
  --> ⊢ ((g1 1 Ψ) (xb_hole h)) (xb_hole h) ≤ 2 * (ov (xb_hole h)) (xb_hole h)
  have k (σ) := ip_nonneg (ad σ (xb_hole h) Ψ)
  --> k : ∀ (σ : ℕ), 0 ≤ (ip (((ad σ) (xb_hole h)) Ψ)) (((ad σ) (xb_hole h)) Ψ)
  simp only [ip_ad, an_ad, map_sub, map_smul] at k
  --> k : ∀ (σ : ℕ), 0 ≤ (if True then (ov (xb_hole h)) (xb_hole h) else 0) • (ip Ψ) Ψ - (ip Ψ) (((ad σ) (xb_hole h)) (((an σ) (xb_hole h)) Ψ))
  simp only [ip_an, if_true, one, smul_eq_mul] at k
  --> k : ∀ (σ : ℕ), 0 ≤ (ov (xb_hole h)) (xb_hole h) * 1 - (ip (((an σ) (xb_hole h)) Ψ)) (((an σ) (xb_hole h)) Ψ)
  simp only [g1_eq, sum2, one_ap]; /-> ⊢ (ip (((an 0) (xb_hole h)) Ψ)) (((an 0) (xb_hole h)) Ψ) + (ip (((an 1) (xb_hole h)) Ψ)) (((an 1) (xb_hole h)) Ψ) ≤ 2 * (ov (xb_hole h)) (xb_hole h) -/ linarith [k 0, k 1]
theorem xb_bound (F0 : Pot.Facts) (Fa : HCa.Facts ∧ CRa.Facts) (Fb : HCb.Facts ∧ CRb.Facts) (FE : ERIl.Facts) (F : HMb.Facts ∧ OBb.Facts ∧ LKb.Facts)
    (F3 : FBxb.Facts) (f : Orb) :
    quad nF xb_Wb (fun a => ov (md a) f) ≤ R1 (prj 1 f) + ∑ h ∈ range (xb_nh 0), ov (xb_hole h) f * ov (xb_hole h) f := by
  obtain ⟨y, hy⟩ := dual_quad (G := mb_Gs) (W := xb_W) F3.1 F3.2.1 fun j => ov (mb_Nf j) f
  --> y : ℕ → ℝ
  --> hy : (quad mb_mm xb_W fun j => (ov (mb_Nf j)) f) ≤ 2 * ∑ i ∈ range mb_mm, y i * (ov (mb_Nf i)) f - quad mb_mm mb_Gs y
  have h := mb_dual F0 Fa Fb F.1 F.2.1 F.2.2 (par_prj f 1) y
  --> h : 2 * ∑ j ∈ range mb_mm, y j * (ov (mb_Nf j)) ((prj 1) f) - quad mb_mm mb_Gs y ≤ R1 ((prj 1) f) + ∑ j ∈ range mb_mm, (if j < mb_m1 then 0 else if j - mb_m1 < mb_nG then mb_w (j - mb_m1) else 0) * (ov (mb_Nf j)) ((prj 1) f) ^ 2
  simp only [fun j => ov_inv.right (f := mb_Nf j) (Par.comb mb_par) f] at h
  --> h : 2 * ∑ x ∈ range mb_mm, y x * (ov (mb_Nf x)) f - quad mb_mm mb_Gs y ≤ R1 ((prj 1) f) + ∑ x ∈ range mb_mm, (if x < mb_m1 then 0 else if x - mb_m1 < mb_nG then mb_w (x - mb_m1) else 0) * (ov (mb_Nf x)) f ^ 2
  have dq (n M) (x : ℕ → ℝ) : (d2 n M fun i j => x i * x j) = quad n M x := sc fun _ _ => sc fun _ _ => by ring
  have e1 (h) : ∑ j ∈ range mb_mm, xb_Hc h j * ov (mb_Nf j) f = ov (xb_hole h) f := by
    unfold xb_hole xb_hv; rw [comb_comb, comb_l]; /-> ⊢ … = ∑ i ∈ range mb_mm, xb_Hc h i * (ov (comb mb_n (mb_Nc i) mb_el)) f -/ rfl
  have e2 : quad nF xb_Wb (fun a => ov (md a) f) = d2 mb_m1 xb_Wd fun j k => ov (mb_Nf j) f * ov (mb_Nf k) f := by
    rw [← dq]
    --> ⊢ (d2 nF xb_Wb fun i j => (ov (md i)) f * (ov (md j)) f) = …
    refine (d2_bf ((LinearMap.mul ℝ ℝ).compl₁₂ (ov.flip f) (ov.flip f)) md xb_Wd mb_Pm mb_Pm).symm.trans (d2_cg fun j hj k hk => ?_)
    --> j : ℕ;  hj : j < mb_m1;  k : ℕ;  hk : k < mb_m1
    --> ⊢ (((LinearMap.mul ℝ ℝ).compl₁₂ ((LinearMap.flip ov) f) ((LinearMap.flip ov) f)) (comb nF (mb_Pm j) md)) (comb nF (mb_Pm k) md) = (ov (mb_Nf j)) f * (ov (mb_Nf k)) f
    rw [mb_link FE F.1 F.2.2 hj, mb_link FE F.1 F.2.2 hk]; /-> ⊢ (… (mb_Nf j)) (mb_Nf k) = (ov (mb_Nf j)) f * (ov (mb_Nf k)) f -/ rfl
  unfold xb_W at hy; rw [quad_sub, quad_add, quad_diagonal, quad_sum, ← dq, d2_guard (by rw [F.2.2.1.1]; omega)] at hy
  --> hy : ((d2 mb_m1 xb_Wd fun i j => (ov (mb_Nf i)) f * (ov (mb_Nf j)) f) + ∑ i ∈ range mb_mm, (if i < mb_m1 then 0 else if i - mb_m1 < mb_nG then mb_w (i - mb_m1) else 0) * (ov (mb_Nf i)) f ^ 2 - ∑ a ∈ range (xb_nh 0), quad mb_mm (fun j k => xb_Hc a j * xb_Hc a k) fun j => (ov (mb_Nf j)) f) ≤ …
  simp only [quad_outer, e1] at hy
  --> hy : … - ∑ x ∈ range (xb_nh 0), (ov (xb_hole x)) f * (ov (xb_hole x)) f ≤ …
  linarith
end HN
end
end

-- Module CTx
def CTx.Facts : Prop :=
  (Numerics.psd Numerics.«nF» fun «a» «b» : ℕ => (((Numerics.«xa_Wb» «a» «b») + (Numerics.«xb_Wb» «a» «b»)) - (Numerics.«x_Mt» «a» «b»))) ∧
  True
section
noncomputable section
namespace HN
open QM Finset Numerics
theorem x_energy (F0 : Pot.Facts) (Fa : HCa.Facts ∧ CRa.Facts) (Fb : HCb.Facts ∧ CRb.Facts) (FE : ERIl.Facts) (FL : LW.Facts) (FM : MD.Facts)
    (Ma : HMa.Facts ∧ OBa.Facts ∧ LKa.Facts) (Mb : HMb.Facts ∧ OBb.Facts ∧ LKb.Facts) (FD : DUx.Facts) (Ba : FBxa.Facts) (Bb : FBxb.Facts) (F : CTx.Facts)
    {P} (hP : Proj l_nB l_ph 7 P) {up : ℕ} (hu : up ≤ 9) {ψ : Config 9 → ℝ} (t : Test ψ) (p : Pauli up ψ) (o : ∫ x, ψ x ^ 2 = 1) :
    x_E + x_DV (r1 1 (Fock.embed up ψ) l_ph) (r2 1 (Fock.embed up ψ) l_ph) (r2 (P (9 - 1 - 1)) (Fock.embed up ψ) l_ph) ≤
      (molecule 9 up nuclei).energy ψ := by
  obtain ⟨GG, H1, W2, env, le⟩ := exists_env F0 hu t p o
  --> GG : BF Pair;  H1 W2 : ℝ;  env : Env (↑9) (Fock.embed up ψ) GG H1 W2
  --> le : Econst ↑9 + H1 + W2 / 2 ≤ (molecule 9 up nuclei).energy ψ
  rw [Nat.cast_ofNat] at env le
  --> env : Env 9 (Fock.embed up ψ) GG H1 W2;  le : Econst 9 + H1 + W2 / 2 ≤ (molecule 9 up nuclei).energy ψ
  have a := x_two F0 FE FL FM FD env hP
  --> a : x_DV (r1 1 (Fock.embed up ψ) l_ph) (r2 1 (Fock.embed up ψ) l_ph) (r2 (P (9 - 1 - 1)) (Fock.embed up ψ) l_ph) ≤ W2 / 2 + x_Y0 + d2 nF x_Mt (r1 1 (Fock.embed up ψ) md)
  have b := env.l1 _ ((IsLin.d2 nF x_Mt md md).add (.mul (-1) ((IsLin.sum (xa_nh 0) fun h => .ev (xa_hole h) (xa_hole h)).add
    (.sum (xb_nh 0) fun h => .ev (xb_hole h) (xb_hole h))))) fun f => by
      --> f : TS Space
      --> ⊢ (d2 nF x_Mt fun i j => (fun f_1 g => (ov f_1) f * (ov g) f) (md i) (md j)) + -1 * (∑ i ∈ range (xa_nh 0), (fun f_1 g => (ov f_1) f * (ov g) f) (xa_hole i) (xa_hole i) + ∑ i ∈ range (xb_nh 0), (fun f_1 g => (ov f_1) f * (ov g) f) (xb_hole i) (xb_hole i)) ≤ R1 f
      have dq (n M) (x : ℕ → ℝ) : (d2 n M fun i j => x i * x j) = quad n M x := sc fun _ _ => sc fun _ _ => by ring
      have h := quad_le F.1 fun a => ov (md a) f
      --> h : (quad nF x_Mt fun a => (ov (md a)) f) ≤ quad nF (fun i j => xa_Wb i j + xb_Wb i j) fun a => (ov (md a)) f
      have s1 := ov_inv.split (par_prj f 0) (par_prj f 1)
      --> s1 : (ov ((prj 0) f + (prj 1) f)) ((prj 0) f + (prj 1) f) = (ov ((prj 0) f)) ((prj 0) f) + (ov ((prj 1) f)) ((prj 1) f)
      have s2 := (show RInv (hf AL1 mV) from hf_inv _ (gpot_weight (mvb_ok F0)) gpot_rz).split (par_prj f 0) (par_prj f 1)
      --> s2 : ((hf AL1 mV) ((prj 0) f + (prj 1) f)) ((prj 0) f + (prj 1) f) = ((hf AL1 mV) ((prj 0) f)) ((prj 0) f) + ((hf AL1 mV) ((prj 1) f)) ((prj 1) f)
      have h0 := xa_bound F0 Fa Fb FE Ma Ba f
      --> h0 : (quad nF xa_Wb fun a => (ov (md a)) f) ≤ R1 ((prj 0) f) + ∑ h ∈ range (xa_nh 0), (ov (xa_hole h)) f * (ov (xa_hole h)) f
      have h1 := xb_bound F0 Fa Fb FE Mb Bb f
      --> h1 : (quad nF xb_Wb fun a => (ov (md a)) f) ≤ R1 ((prj 1) f) + ∑ h ∈ range (xb_nh 0), (ov (xb_hole h)) f * (ov (xb_hole h)) f
      rw [prj_add] at s1 s2; rw [quad_add] at h; rw [R1] at h0 h1
      --> h : … ≤ (quad nF xa_Wb fun a => (ov (md a)) f) + quad nF xb_Wb fun a => (ov (md a)) f
      --> s1 : (ov f) f = (ov ((prj 0) f)) ((prj 0) f) + (ov ((prj 1) f)) ((prj 1) f)
      --> s2 : ((hf AL1 mV) f) f = ((hf AL1 mV) ((prj 0) f)) ((prj 0) f) + ((hf AL1 mV) ((prj 1) f)) ((prj 1) f)
      --> h0 : … ≤ ((hf AL1 mV) ((prj 0) f)) ((prj 0) f) + KAP * (ov ((prj 0) f)) ((prj 0) f) + …
      --> h1 : … ≤ ((hf AL1 mV) ((prj 1) f)) ((prj 1) f) + KAP * (ov ((prj 1) f)) ((prj 1) f) + …
      rw [dq, R1, s1, s2]; /-> ⊢ (quad nF x_Mt fun i => (ov (md i)) f) + … ≤ ((hf AL1 mV) ((prj 0) f)) ((prj 0) f) + ((hf AL1 mV) ((prj 1) f)) ((prj 1) f) + KAP * ((ov ((prj 0) f)) ((prj 0) f) + (ov ((prj 1) f)) ((prj 1) f)) -/ linarith
  --> b : (d2 nF x_Mt fun i j => (fun f g => ((g1 1 (Fock.embed up ψ)) f) g) (md i) (md j)) + -1 * (∑ i ∈ range (xa_nh 0), (fun f g => ((g1 1 (Fock.embed up ψ)) f) g) (xa_hole i) (xa_hole i) + ∑ i ∈ range (xb_nh 0), (fun f g => ((g1 1 (Fock.embed up ψ)) f) g) (xb_hole i) (xb_hole i)) ≤ H1
  have c := xa_norm Ma.1 env.one
  --> c : ∑ h ∈ range (xa_nh 0), ((g1 1 (Fock.embed up ψ)) (xa_hole h)) (xa_hole h) ≤ 2 * xa_hn
  have d := xb_norm Mb.1 env.one
  --> d : ∑ h ∈ range (xb_nh 0), ((g1 1 (Fock.embed up ψ)) (xb_hole h)) (xb_hole h) ≤ 2 * xb_hn
  change d2 nF x_Mt (r1 1 (Fock.embed up ψ) md) + _ ≤ _ at b
  --> b : d2 nF x_Mt (r1 1 (Fock.embed up ψ) md) + … ≤ H1
  beta_reduce at b
  --> b : … + -1 * (∑ i ∈ range (xa_nh 0), ((g1 1 (Fock.embed up ψ)) (xa_hole i)) (xa_hole i) + ∑ i ∈ range (xb_nh 0), ((g1 1 (Fock.embed up ψ)) (xb_hole i)) (xb_hole i)) ≤ H1
  rw [x_E]; /-> ⊢ Econst 9 - x_Y0 - 2 * xa_hn - 2 * xb_hn + … ≤ (molecule 9 up nuclei).energy ψ -/ linear_combination (norm := (apply le_of_eq; ring_nf)) a + b + c + d + le
end HN
end
end

-- Module DUy
def DUy.Facts : Prop :=
  (∀ «b» : ℕ, «b» < (10 : ℕ) → (((0 : ℕ) < (Numerics.«y_bd» «b» (0 : ℕ))) ∧ ((∀ «p» : ℕ, «p» < Numerics.«l_nB» → (∀ «q» : ℕ, «q» < Numerics.«l_nB» → ((Numerics.«y_ix» «b» «p» «q») < (Numerics.«y_bd» «b» (0 : ℕ))))) ∧ ((«b» < (2 : ℕ)) ∨ (((Numerics.«y_bd» «b» (1 : ℕ)) ≤ (7 : … (the rest restates the numerics in Lean)
section
noncomputable section
namespace HN
open QM Finset Numerics
def y_DV (g : M2) (G G0 : M4) : ℝ := y_d0 0 + ∑ p ∈ range l_nB, y_d1 p * g p p + d2 l_nB y_dd (fun p q => G p q p q) +
  d2 l_nB y_dx (fun p q => G p q q p) + d2 l_nB y_dz fun p q => G0 p q p q
theorem y_sup (F : DUy.Facts) (p) (hp : p < l_nB) (q) (hq : q < l_nB) (r) (hr : r < l_nB) (s) (hs : s < l_nB) (h : inp p q = 0 ∨ inp r s = 0) :
    y_Y2 p q r s = 0 ∧ y_Yz p q r s = 0 := by
  have z0 (b) : y_Z b p q r s = 0 := if_pos (h.imp (fun h => by simp [y_ok, h]) fun h => by simp [y_ok, h])
  have c1 : q = s → y_Cq q p r = 0 ∧ y_Cz q p r = 0 := by
    rintro rfl; have := F.2.2.2.1 q hq p hp r hr; /-> hs : q < l_nB;  h : inp p q = 0 ∨ inp r q = 0;  z0 : ∀ (b : ℕ), y_Z b p q r q = 0;  this : inp p q ≠ 0 ∧ inp r q ≠ 0 ∨ y_Cq q p r = 0 ∧ y_Ce q p r = 0 ∧ y_Cz q p r = 0 -/ tauto
  have c2 : q = r → y_Ce q p s = 0 := by
    rintro rfl; have := F.2.2.2.1 q hq p hp s hs; rw [inp_comm s] at this; /-> hr : q < l_nB;  h : inp p q = 0 ∨ inp q s = 0;  z0 : ∀ (b : ℕ), y_Z b p q q s = 0;  c1 : q = s → y_Cq q p q = 0 ∧ y_Cz q p q = 0;  this : inp p q ≠ 0 ∧ inp q s ≠ 0 ∨ y_Cq q p s = 0 ∧ y_Ce q p s = 0 ∧ y_Cz q p s = 0 -/ tauto
  have h' : ¬(p < 7 ∨ q < 7 ∨ p < l_nC ∧ q < l_nC) ∨ ¬(r < 7 ∨ s < 7 ∨ r < l_nC ∧ s < l_nC) := by simpa only [inp, ite_eq_right_iff, one_ne_zero, imp_false] using h
  have z1 (b) (b1 : 2 ≤ b) (b2 : b < 10) : y_Z b p r s q = 0 ∧ y_Z b p s r q = 0 := by
    have := (F.1 b b2).2.2
    --> this : b < 2 ∨ y_bd b 1 ≤ 7 ∨ y_bd b 2 ≤ 7 ∨ y_bd b 1 ≤ l_nC ∧ y_bd b 2 ≤ l_nC
    have k (p q r s) (h : ¬(p < y_bd b 1 ∧ q < y_bd b 2) ∨ ¬(r < y_bd b 1 ∧ s < y_bd b 2)) : y_Z b p q r s = 0 :=
      if_pos (h.imp (fun h => if_neg h) fun h => if_neg h)
    constructor <;> apply k <;> omega
  have t : YT p q r s = 0 := by
    have : (if r < 7 ∧ s < 7 then ysy r s p q else 0) = 0 := ite_eq_right_iff.2 fun e => if_pos (if_neg (by omega))
    rw [YT, this, ← ite_and, if_neg (by omega), if_neg (by omega), if_neg (by omega)]; simp
  simp (disch := omega) only [y_Yz, y_Y2, y_Az, y_Bz, y_Q, y_A, y_B, z0, z1, t, ite_eq_right_iff.2 c2, ite_eq_right_iff.2 fun e => (c1 e).1,
    ite_eq_right_iff.2 fun e => (c1 e).2]
  --> ⊢ 0 + 0 + (0 + 0 + 0 - (0 + 0 + 0) / 2 - (0 + 0 + 0)) + 0 + 0 + 0 = 0 ∧ 0 + 0 + (0 + 0 + 0 - (0 + 0 + 0) / 2 - (0 + 0 + 0)) + 0 + 0 + 0 + ((if r < 7 ∧ q < 7 then 0 - (0 + 0 + 0) else 0) - (if r < 7 ∧ q < 7 then 0 - (0 + 0 + 0) else 0) / 2 - if s < 7 ∧ q < 7 then 0 - (0 + 0 + 0) else 0) + 0 = 0
  simp
theorem y_two (F0 : Pot.Facts) (FE : ERIl.Facts) (FL : LW.Facts) (FM : MD.Facts) (F : DUy.Facts) {H1 W2 : ℝ} {Ψ GG} (env : Env 8 Ψ GG H1 W2)
    {P} (hP : Proj l_nB l_ph 7 P) :
    y_DV (r1 1 Ψ l_ph) (r2 1 Ψ l_ph) (r2 (P (8 - 1 - 1)) Ψ l_ph) ≤ W2 / 2 + y_Y0 + d2 nF y_Mt (r1 1 Ψ md) := by
  have on := l_on FE
  --> on : ON l_nB l_ph
  have ez (b) : y_Z b = fun p q r s => (if y_ok b p q = 0 then 0 else y_w b p q) * (if y_ok b r s = 0 then 0 else y_w b r s) *
      y_M b (y_ix b p q) (y_ix b r s) := by
    funext p q r s; unfold y_Z; /-> p q r s : ℕ  ⊢ (if y_ok b p q = 0 ∨ y_ok b r s = 0 then 0 else y_w b p q * y_w b r s * y_M b (y_ix b p q) (y_ix b r s)) = … -/ by_cases a : y_ok b p q = 0 <;> by_cases c : y_ok b r s = 0 <;> simp [a, c]
  have p4 (b) (hb : b < 10 := by decide) : PD4 l_nB (y_Z b) := ez b ▸ pd4_of (F.2.1 b hb) (F.1 b hb).2.1
  have pc (b) (hb : b < 10 := by decide) : PDc l_nB (y_Z b) (y_zl b) (y_M b 0 0) := by
    rw [ez b]; /-> ⊢ PDc l_nB (fun p q r s => ((if y_ok b p q = 0 then 0 else y_w b p q) * if y_ok b r s = 0 then 0 else y_w b r s) * y_M b (y_ix b p q) (y_ix b r s)) (y_zl b) (y_M b 0 0) -/ exact pdc_of (F.2.1 b hb) (F.1 b hb).1 (F.1 b hb).2.1
  have i0 := model F0 FE FL FM env (by norm_num) hP
  --> i0 : WG (r2 1 Ψ l_ph) + d2 l_nB (stB 1) (r1 (P (8 - 1)) Ψ l_ph) ≤ W2 / 2 + d4 l_nB YT (r2 1 Ψ l_ph) + d2 l_nB MB (r1 1 Ψ l_ph) + d2 nF MF (r1 1 Ψ md)
  have i1 := Q_ineq (Z := y_Q) on env.one ((p4 0).add (p4 1))
  --> i1 : 0 ≤ ∑ p ∈ range l_nB, ∑ q ∈ range l_nB, (4 * y_Q p q p q - 2 * y_Q p q q p) + d2 l_nB (fun p r => ∑ q ∈ range l_nB, (y_Q q p r q + y_Q p q q r - 2 * y_Q q p q r - 2 * y_Q p q r q)) (r1 1 Ψ l_ph) + d4 l_nB y_Q (r2 1 Ψ l_ph)
  have i2 := G_ineq (A := y_A) (B := y_B) on env.one env.num hP FM.1 (by norm_num) (((pc 2).add (pc 3)).add (pc 4)) (((p4 5).add (p4 6)).add (p4 7))
    (p4 8) (p4 9) y_Az y_Bz (fun _ _ _ _ => rfl) fun _ _ _ _ => rfl
  have i3 := sum_nonneg fun j hj => C_ineq (ZN := y_ZN j) (ZM := y_ZN (j + 3)) on env.one env.num (F.2.2.1 j (mem_range.1 hj)).1 (psd_gram l_nB (range l_nB) (y_LN j)) (psd_gram l_nB (range l_nB) (y_LN (j + 3)))
    (F.2.2.1 j (mem_range.1 hj)).2.2.2 (F.2.2.1 j (mem_range.1 hj)).2.1
  --> i3 : 0 ≤ ∑ i ∈ range 3, ((y_mu i + 2 * ∑ p ∈ range l_nB, y_ZN (i + 3) p p) * (8 - ∑ q ∈ range l_nB, msk (y_bb i) q * r1 1 Ψ l_ph q q) + (8 - 1) * d2 l_nB (fun p r => y_ZN i p r - y_ZN (i + 3) p r) (r1 1 Ψ l_ph) - ∑ q ∈ range l_nB, msk (y_bb i) q * d2 l_nB (fun p r => y_ZN i p r - y_ZN (i + 3) p r) fun p r => r2 1 Ψ l_ph p q r q)
  have i4 := E_eq (Ψ := Ψ) (N := 8) hP FM.1 y_ZE
  --> i4 : (8 - 1) * d2 l_nB y_ZE (r1 (P (8 - 1)) Ψ l_ph) = ∑ q ∈ range l_nB, msk 7 q * d2 l_nB y_ZE fun p r => r2 (P (8 - 1 - 1)) Ψ l_ph p q r q
  have i5 := pat_le (G := r2 (1 - P (8 - 1 - 1)) Ψ l_ph) FL (fun _ _ _ _ => g2_swap ..) ((hP.pos' _).g2 ..)
    (fun p a q b r c s d h => (y_sup F p a q b r c s d h).1) F.2.2.2.2.1
  --> i5 : d4 l_nB y_Y2 (r2 (1 - P (8 - 1 - 1)) Ψ l_ph) ≤ WG (r2 (1 - P (8 - 1 - 1)) Ψ l_ph)
  have i6 := pat_le (G := r2 (P (8 - 1 - 1)) Ψ l_ph) FL (fun _ _ _ _ => g2_swap ..) ((hP.pos _).g2 ..)
    (fun p a q b r c s d h => (y_sup F p a q b r c s d h).2) F.2.2.2.2.2.1
  --> i6 : d4 l_nB y_Yz (r2 (P (8 - 1 - 1)) Ψ l_ph) ≤ WG (r2 (P (8 - 1 - 1)) Ψ l_ph)
  have e0 (P : Op) : r2 (1 - P) Ψ l_ph = fun p q r s => r2 1 Ψ l_ph p q r s - r2 P Ψ l_ph p q r s := by
    funext p q r s; simp only [r2, g2, LinearMap.sub_apply, map_sub, sum_sub_distrib]
  have e1 : d2 nF y_Mt (r1 1 Ψ md) = d2 nF MF (r1 1 Ψ md) + d2 l_nB y_Y1 (r1 1 Ψ l_ph) := by
    unfold y_Mt; rw [d2_add, d2_guard (by unfold nF; omega)]; congr 1; /-> ⊢ d2 l_nB y_Y1 (r1 1 Ψ md) = d2 l_nB y_Y1 (r1 1 Ψ l_ph) -/ exact d2_cg fun p hp q hq => by simp [r1, md, hp, hq]
  rw [e0, d4_sub'] at i5; rw [e1]; clear e0 e1 p4 pc ez
  --> i5 : d4 l_nB y_Y2 (r2 1 Ψ l_ph) - d4 l_nB y_Y2 (r2 (P (8 - 1 - 1)) Ψ l_ph) ≤ WG fun p q r s => r2 1 Ψ l_ph p q r s - r2 (P (8 - 1 - 1)) Ψ l_ph p q r s
  --> ⊢ … ≤ W2 / 2 + y_Y0 + (d2 nF MF (r1 1 Ψ md) + d2 l_nB y_Y1 (r1 1 Ψ l_ph))
  generalize r1 1 Ψ l_ph = g at *; generalize r2 1 Ψ l_ph = G at *
  --> g : M2;  G : M4
  --> i5 : d4 l_nB y_Y2 G - … ≤ WG fun p q r s => G p q r s - r2 (P (8 - 1 - 1)) Ψ l_ph p q r s
  --> i0 : WG G + d2 l_nB (stB 1) (r1 (P (8 - 1)) Ψ l_ph) ≤ W2 / 2 + d4 l_nB YT G + d2 l_nB MB g + d2 nF MF (r1 1 Ψ md)
  --> i1 : 0 ≤ … + d2 l_nB … g + d4 l_nB y_Q G
  --> i3 : 0 ≤ ∑ i ∈ range 3, (… * (8 - ∑ q ∈ range l_nB, msk (y_bb i) q * g q q) + (8 - 1) * d2 l_nB … g - ∑ q ∈ range l_nB, msk (y_bb i) q * d2 l_nB … fun p r => G p q r q)
  --> ⊢ y_DV g G (r2 (P (8 - 1 - 1)) Ψ l_ph) ≤ W2 / 2 + y_Y0 + (d2 nF MF (r1 1 Ψ md) + d2 l_nB y_Y1 g)
  generalize r1 (P _) Ψ l_ph = g0 at *; generalize r2 (P _) Ψ l_ph = G0 at *
  --> g0 : M2;  i0 : WG G + d2 l_nB (stB 1) g0 ≤ W2 / 2 + d4 l_nB YT G + d2 l_nB MB g + d2 nF MF (r1 1 Ψ md)
  --> G0 : M4;  i6 : d4 l_nB y_Yz G0 ≤ WG G0
  --> i5 : d4 l_nB y_Y2 G - d4 l_nB y_Y2 G0 ≤ WG fun p q r s => G p q r s - G0 p q r s
  --> i4 : (8 - 1) * d2 l_nB y_ZE g0 = ∑ q ∈ range l_nB, msk 7 q * d2 l_nB y_ZE fun p r => G0 p q r q
  --> ⊢ y_DV g G G0 ≤ W2 / 2 + y_Y0 + (d2 nF MF (r1 1 Ψ md) + d2 l_nB y_Y1 g)
  have e2 : (WG fun p q r s => G p q r s - G0 p q r s) = WG G - WG G0 := by
    simp only [WG, d2, ← sum_sub_distrib]; exact sc fun _ _ => sc fun _ _ => sc fun _ _ => by ring
  have mk : y_mk = msk := rfl
  have sw (A B : M2) : ∑ q ∈ range l_nB, ∑ p ∈ range l_nB, A p q * B p q = d2 l_nB A B := sum_comm
  have e3 : d4 l_nB y_Yz G0 = d4 l_nB y_Y2 G0 + d4 l_nB (fun p q r s => y_Az p r s q - y_Bz p r s q / 2 - y_Bz p s r q) G0 +
      ((d2 l_nB y_dz fun p q => G0 p q p q) + d2 l_nB y_ZE g0) := by
    unfold y_Yz; rw [d4_add, d4_add, d4_ctr]; unfold y_Cz
    --> ⊢ (… + ∑ q ∈ range l_nB, d2 l_nB (fun p r => (if p = r then y_dz p q else 0) + 1 / (8 - 1) * (y_mk 7 q * y_ZE p r)) fun p r => G0 p q r q) = d4 l_nB y_Y2 G0 + d4 l_nB (fun p q r s => y_Az p r s q - y_Bz p r s q / 2 - y_Bz p s r q) G0 + …
    simp only [d2_add, d2_diag, d2_mul, sum_add_distrib, ← mul_sum, mk, ← i4, sw]; norm_num; /-> ⊢ 1 / 7 * (7 * d2 l_nB y_ZE g0) = d2 l_nB y_ZE g0 -/ ring
  have e4 : d4 l_nB (fun p q r s => if q = r then y_Ce q p s else 0) G = d2 l_nB y_dx fun p q => G p q q p := by
    rw [d4_34, d4_ctr]; unfold y_Ce; /-> ⊢ (∑ q ∈ range l_nB, d2 l_nB (fun p r => if p = r then y_dx p q else 0) fun p r => G p q q r) = d2 l_nB y_dx fun p q => G p q q p -/ simp only [d2_diag, sw]
  have e5 : d4 l_nB (fun p q r s => if q = s then y_Cq q p r else 0) G = (d2 l_nB y_dd fun p q => G p q p q) -
      ∑ j ∈ range 3, ∑ q ∈ range l_nB, msk (y_bb j) q * d2 l_nB (fun p r => y_ZN j p r - y_ZN (j + 3) p r) fun p r => G p q r q := by
    rw [d4_ctr, sum_comm]; unfold y_Cq; /-> ⊢ (∑ q ∈ range l_nB, d2 l_nB (fun p r => (if p = r then y_dd p q else 0) - ∑ j ∈ range 3, y_mk (y_bb j) q * (y_ZN j p r - y_ZN (j + 3) p r)) fun p r => G p q r q) = (d2 l_nB y_dd fun p q => G p q p q) - ∑ y ∈ range l_nB, ∑ x ∈ range 3, msk (y_bb x) y * d2 l_nB (fun p r => y_ZN x p r - y_ZN (x + 3) p r) fun p r => G p y r y -/ simp only [d2_sub, d2_diag, d2_sum, d2_mul, sum_sub_distrib, mk, sw]
  have e6 := (rfl : d4 l_nB y_Y2 G = _)
  --> e6 : d4 l_nB y_Y2 G = d4 l_nB y_Y2 G
  conv_rhs at e6 => unfold y_Y2; rw [d4_add, d4_add, d4_add, d4_add, e4, e5]
  --> e6 : d4 l_nB y_Y2 G = (d4 l_nB y_Q G + d4 l_nB (fun p q r s => y_A p r s q - y_B p r s q / 2 - y_B p s r q) G + ((d2 l_nB y_dd fun p q => G p q p q) - ∑ j ∈ range 3, ∑ q ∈ range l_nB, msk (y_bb j) q * d2 l_nB (fun p r => y_ZN j p r - y_ZN (j + 3) p r) fun p r => G p q r q) + d2 l_nB y_dx fun p q => G p q q p) + d4 l_nB YT G
  have e7 := (rfl : d2 l_nB y_ZE g0 = _)
  --> e7 : d2 l_nB y_ZE g0 = d2 l_nB y_ZE g0
  conv_rhs at e7 => unfold y_ZE; rw [d2_sub, d2_sub, mk]
  --> e7 : d2 l_nB y_ZE g0 = d2 l_nB (fun p r => ∑ q ∈ range l_nB, (y_Az p q r q + 3 / 2 * y_Bz p q r q)) g0 - d2 l_nB (fun p r => msk 7 r * (y_zl 2 p r + y_zl 3 p r + y_zl 4 p r + (if p = r then 1 else 0) * ((y_M 2 0 0 + y_M 3 0 0 + y_M 4 0 0) / 8))) g0 - d2 l_nB (stB 1) g0
  have e8 := (rfl : d2 l_nB y_Y1 g = _)
  --> e8 : d2 l_nB y_Y1 g = d2 l_nB y_Y1 g
  conv_rhs at e8 => unfold y_Y1; rw [d2_add, d2_add, d2_add, d2_add, d2_add, d2_diag]; arg 2; rw [d2_sum]; enter [2, j]; rw [d2_sub, d2_mul, d2_mul, d2_diag, mk]
  simp only [← y_tj.eq_1, mul_sub (y_tj _)] at i3
  --> i3 : 0 ≤ ∑ x ∈ range 3, (y_tj x * 8 - y_tj x * ∑ q ∈ range l_nB, msk (y_bb x) q * g q q + (8 - 1) * d2 l_nB (fun p r => y_ZN x p r - y_ZN (x + 3) p r) g - ∑ q ∈ range l_nB, msk (y_bb x) q * d2 l_nB (fun p r => y_ZN x p r - y_ZN (x + 3) p r) fun p r => G p q r q)
  rw [sum_sub_distrib, sum_add_distrib, sum_sub_distrib] at i3
  --> i3 : 0 ≤ ∑ x ∈ range 3, y_tj x * 8 - ∑ x ∈ range 3, … + ∑ x ∈ range 3, … - ∑ x ∈ range 3, …
  rw [sum_sub_distrib] at e8; unfold dl at i2
  rw [y_DV, y_Y0]; /-> ⊢ (((y_d0 0 + ∑ p ∈ range l_nB, y_d1 p * g p p + d2 l_nB y_dd fun p q => G p q p q) + d2 l_nB y_dx fun p q => G p q q p) + d2 l_nB y_dz fun p q => G0 p q p q) ≤ W2 / 2 + (∑ p ∈ range l_nB, ∑ q ∈ range l_nB, (4 * y_Q p q p q - 2 * y_Q p q q p) + (y_M 2 0 0 + y_M 3 0 0 + y_M 4 0 0) + ∑ j ∈ range 3, y_tj j * 8 + y_d0 0) + … -/ linear_combination (norm := (apply le_of_eq; ring_nf)) i0 + i1 + i2 + i3 + i5 + i6 + e2 - e3 - e6 - e7 - e8
end HN
end
end

-- Module FBya
def FBya.Facts : Prop :=
  ((0 : ℝ) < (Numerics.«cst» (16 : ℕ))) ∧
  (Numerics.psd Numerics.«ma_mm» fun «i» «j» : ℕ => (((Numerics.«ma_Gs» «i» «j») - (if («i» = «j») then (Numerics.«cst» (16 : ℕ)) else (0 : ℝ))) - (∑ «k» ∈ Finset.range Numerics.«ma_mm», ((Numerics.«ma_Gs» «i» «k») * (Numerics.«ya_GW» «j» «k»))))) ∧
  True
section
noncomputable section
namespace HN
open QM Finset Numerics
def ya_hole (h : ℕ) : Orb := comb ma_n (ya_hv h) ma_el
theorem ya_norm (F : HMa.Facts) {Ψ : Fock} (one : ip Ψ Ψ = 1) : ∑ h ∈ range (ya_nh 0), g1 1 Ψ (ya_hole h) (ya_hole h) ≤ 2 * ya_hn := by
  rw [ya_hn, mul_sum]; refine sle fun h _ => ?_
  --> h : ℕ;  x✝ : h < ya_nh 0
  --> ⊢ ((g1 1 Ψ) (ya_hole h)) (ya_hole h) ≤ 2 * ∑ p ∈ range ma_n, ya_hv h p * ∑ q ∈ range ma_n, ya_hv h q * ma_S p q
  rw [cl (B := ov) (u := ma_el) (g := ya_hole h) (d := fun p => ∑ q ∈ range ma_n, ya_hv h q * ma_S p q) fun p hp => cr fun q hq => ma_S_eq F hp hq, ← ya_hole]
  --> ⊢ ((g1 1 Ψ) (ya_hole h)) (ya_hole h) ≤ 2 * (ov (ya_hole h)) (ya_hole h)
  have k (σ) := ip_nonneg (ad σ (ya_hole h) Ψ)
  --> k : ∀ (σ : ℕ), 0 ≤ (ip (((ad σ) (ya_hole h)) Ψ)) (((ad σ) (ya_hole h)) Ψ)
  simp only [ip_ad, an_ad, map_sub, map_smul] at k
  --> k : ∀ (σ : ℕ), 0 ≤ (if True then (ov (ya_hole h)) (ya_hole h) else 0) • (ip Ψ) Ψ - (ip Ψ) (((ad σ) (ya_hole h)) (((an σ) (ya_hole h)) Ψ))
  simp only [ip_an, if_true, one, smul_eq_mul] at k
  --> k : ∀ (σ : ℕ), 0 ≤ (ov (ya_hole h)) (ya_hole h) * 1 - (ip (((an σ) (ya_hole h)) Ψ)) (((an σ) (ya_hole h)) Ψ)
  simp only [g1_eq, sum2, one_ap]; /-> ⊢ (ip (((an 0) (ya_hole h)) Ψ)) (((an 0) (ya_hole h)) Ψ) + (ip (((an 1) (ya_hole h)) Ψ)) (((an 1) (ya_hole h)) Ψ) ≤ 2 * (ov (ya_hole h)) (ya_hole h) -/ linarith [k 0, k 1]
theorem ya_bound (F0 : Pot.Facts) (Fa : HCa.Facts ∧ CRa.Facts) (Fb : HCb.Facts ∧ CRb.Facts) (FE : ERIl.Facts) (F : HMa.Facts ∧ OBa.Facts ∧ LKa.Facts)
    (F3 : FBya.Facts) (f : Orb) :
    quad nF ya_Wb (fun a => ov (md a) f) ≤ R1 (prj 0 f) + ∑ h ∈ range (ya_nh 0), ov (ya_hole h) f * ov (ya_hole h) f := by
  obtain ⟨y, hy⟩ := dual_quad (G := ma_Gs) (W := ya_W) F3.1 F3.2.1 fun j => ov (ma_Nf j) f
  --> y : ℕ → ℝ
  --> hy : (quad ma_mm ya_W fun j => (ov (ma_Nf j)) f) ≤ 2 * ∑ i ∈ range ma_mm, y i * (ov (ma_Nf i)) f - quad ma_mm ma_Gs y
  have h := ma_dual F0 Fa Fb F.1 F.2.1 F.2.2 (par_prj f 0) y
  --> h : 2 * ∑ j ∈ range ma_mm, y j * (ov (ma_Nf j)) ((prj 0) f) - quad ma_mm ma_Gs y ≤ R1 ((prj 0) f) + ∑ j ∈ range ma_mm, (if j < ma_m1 then 0 else if j - ma_m1 < ma_nG then ma_w (j - ma_m1) else 0) * (ov (ma_Nf j)) ((prj 0) f) ^ 2
  simp only [fun j => ov_inv.right (f := ma_Nf j) (Par.comb ma_par) f] at h
  --> h : 2 * ∑ x ∈ range ma_mm, y x * (ov (ma_Nf x)) f - quad ma_mm ma_Gs y ≤ R1 ((prj 0) f) + ∑ x ∈ range ma_mm, (if x < ma_m1 then 0 else if x - ma_m1 < ma_nG then ma_w (x - ma_m1) else 0) * (ov (ma_Nf x)) f ^ 2
  have dq (n M) (x : ℕ → ℝ) : (d2 n M fun i j => x i * x j) = quad n M x := sc fun _ _ => sc fun _ _ => by ring
  have e1 (h) : ∑ j ∈ range ma_mm, ya_Hc h j * ov (ma_Nf j) f = ov (ya_hole h) f := by
    unfold ya_hole ya_hv; rw [comb_comb, comb_l]; /-> ⊢ … = ∑ i ∈ range ma_mm, ya_Hc h i * (ov (comb ma_n (ma_Nc i) ma_el)) f -/ rfl
  have e2 : quad nF ya_Wb (fun a => ov (md a) f) = d2 ma_m1 ya_Wd fun j k => ov (ma_Nf j) f * ov (ma_Nf k) f := by
    rw [← dq]
    --> ⊢ (d2 nF ya_Wb fun i j => (ov (md i)) f * (ov (md j)) f) = …
    refine (d2_bf ((LinearMap.mul ℝ ℝ).compl₁₂ (ov.flip f) (ov.flip f)) md ya_Wd ma_Pm ma_Pm).symm.trans (d2_cg fun j hj k hk => ?_)
    --> j : ℕ;  hj : j < ma_m1;  k : ℕ;  hk : k < ma_m1
    --> ⊢ (((LinearMap.mul ℝ ℝ).compl₁₂ ((LinearMap.flip ov) f) ((LinearMap.flip ov) f)) (comb nF (ma_Pm j) md)) (comb nF (ma_Pm k) md) = (ov (ma_Nf j)) f * (ov (ma_Nf k)) f
    rw [ma_link FE F.1 F.2.2 hj, ma_link FE F.1 F.2.2 hk]; rfl
  unfold ya_W at hy; rw [quad_sub, quad_add, quad_diagonal, quad_sum, ← dq, d2_guard (by rw [F.2.2.1.1]; omega)] at hy
  --> hy : ((d2 ma_m1 ya_Wd fun i j => (ov (ma_Nf i)) f * (ov (ma_Nf j)) f) + ∑ i ∈ range ma_mm, (if i < ma_m1 then 0 else if i - ma_m1 < ma_nG then ma_w (i - ma_m1) else 0) * (ov (ma_Nf i)) f ^ 2 - ∑ a ∈ range (ya_nh 0), quad ma_mm (fun j k => ya_Hc a j * ya_Hc a k) fun j => (ov (ma_Nf j)) f) ≤ …
  simp only [quad_outer, e1] at hy
  --> hy : … - ∑ x ∈ range (ya_nh 0), (ov (ya_hole x)) f * (ov (ya_hole x)) f ≤ …
  linarith
end HN
end
end

-- Module FByb
def FByb.Facts : Prop :=
  ((0 : ℝ) < (Numerics.«cst» (16 : ℕ))) ∧
  (Numerics.psd Numerics.«mb_mm» fun «i» «j» : ℕ => (((Numerics.«mb_Gs» «i» «j») - (if («i» = «j») then (Numerics.«cst» (16 : ℕ)) else (0 : ℝ))) - (∑ «k» ∈ Finset.range Numerics.«mb_mm», ((Numerics.«mb_Gs» «i» «k») * (Numerics.«yb_GW» «j» «k»))))) ∧
  True
section
noncomputable section
namespace HN
open QM Finset Numerics
def yb_hole (h : ℕ) : Orb := comb mb_n (yb_hv h) mb_el
theorem yb_norm (F : HMb.Facts) {Ψ : Fock} (one : ip Ψ Ψ = 1) : ∑ h ∈ range (yb_nh 0), g1 1 Ψ (yb_hole h) (yb_hole h) ≤ 2 * yb_hn := by
  rw [yb_hn, mul_sum]; refine sle fun h _ => ?_
  --> h : ℕ;  x✝ : h < yb_nh 0
  --> ⊢ ((g1 1 Ψ) (yb_hole h)) (yb_hole h) ≤ 2 * ∑ p ∈ range mb_n, yb_hv h p * ∑ q ∈ range mb_n, yb_hv h q * mb_S p q
  rw [cl (B := ov) (u := mb_el) (g := yb_hole h) (d := fun p => ∑ q ∈ range mb_n, yb_hv h q * mb_S p q) fun p hp => cr fun q hq => mb_S_eq F hp hq, ← yb_hole]
  --> ⊢ ((g1 1 Ψ) (yb_hole h)) (yb_hole h) ≤ 2 * (ov (yb_hole h)) (yb_hole h)
  have k (σ) := ip_nonneg (ad σ (yb_hole h) Ψ)
  --> k : ∀ (σ : ℕ), 0 ≤ (ip (((ad σ) (yb_hole h)) Ψ)) (((ad σ) (yb_hole h)) Ψ)
  simp only [ip_ad, an_ad, map_sub, map_smul] at k
  --> k : ∀ (σ : ℕ), 0 ≤ (if True then (ov (yb_hole h)) (yb_hole h) else 0) • (ip Ψ) Ψ - (ip Ψ) (((ad σ) (yb_hole h)) (((an σ) (yb_hole h)) Ψ))
  simp only [ip_an, if_true, one, smul_eq_mul] at k
  --> k : ∀ (σ : ℕ), 0 ≤ (ov (yb_hole h)) (yb_hole h) * 1 - (ip (((an σ) (yb_hole h)) Ψ)) (((an σ) (yb_hole h)) Ψ)
  simp only [g1_eq, sum2, one_ap]; /-> ⊢ (ip (((an 0) (yb_hole h)) Ψ)) (((an 0) (yb_hole h)) Ψ) + (ip (((an 1) (yb_hole h)) Ψ)) (((an 1) (yb_hole h)) Ψ) ≤ 2 * (ov (yb_hole h)) (yb_hole h) -/ linarith [k 0, k 1]
theorem yb_bound (F0 : Pot.Facts) (Fa : HCa.Facts ∧ CRa.Facts) (Fb : HCb.Facts ∧ CRb.Facts) (FE : ERIl.Facts) (F : HMb.Facts ∧ OBb.Facts ∧ LKb.Facts)
    (F3 : FByb.Facts) (f : Orb) :
    quad nF yb_Wb (fun a => ov (md a) f) ≤ R1 (prj 1 f) + ∑ h ∈ range (yb_nh 0), ov (yb_hole h) f * ov (yb_hole h) f := by
  obtain ⟨y, hy⟩ := dual_quad (G := mb_Gs) (W := yb_W) F3.1 F3.2.1 fun j => ov (mb_Nf j) f
  --> y : ℕ → ℝ
  --> hy : (quad mb_mm yb_W fun j => (ov (mb_Nf j)) f) ≤ 2 * ∑ i ∈ range mb_mm, y i * (ov (mb_Nf i)) f - quad mb_mm mb_Gs y
  have h := mb_dual F0 Fa Fb F.1 F.2.1 F.2.2 (par_prj f 1) y
  --> h : 2 * ∑ j ∈ range mb_mm, y j * (ov (mb_Nf j)) ((prj 1) f) - quad mb_mm mb_Gs y ≤ R1 ((prj 1) f) + ∑ j ∈ range mb_mm, (if j < mb_m1 then 0 else if j - mb_m1 < mb_nG then mb_w (j - mb_m1) else 0) * (ov (mb_Nf j)) ((prj 1) f) ^ 2
  simp only [fun j => ov_inv.right (f := mb_Nf j) (Par.comb mb_par) f] at h
  --> h : 2 * ∑ x ∈ range mb_mm, y x * (ov (mb_Nf x)) f - quad mb_mm mb_Gs y ≤ R1 ((prj 1) f) + ∑ x ∈ range mb_mm, (if x < mb_m1 then 0 else if x - mb_m1 < mb_nG then mb_w (x - mb_m1) else 0) * (ov (mb_Nf x)) f ^ 2
  have dq (n M) (x : ℕ → ℝ) : (d2 n M fun i j => x i * x j) = quad n M x := sc fun _ _ => sc fun _ _ => by ring
  have e1 (h) : ∑ j ∈ range mb_mm, yb_Hc h j * ov (mb_Nf j) f = ov (yb_hole h) f := by
    unfold yb_hole yb_hv; rw [comb_comb, comb_l]; /-> ⊢ … = ∑ i ∈ range mb_mm, yb_Hc h i * (ov (comb mb_n (mb_Nc i) mb_el)) f -/ rfl
  have e2 : quad nF yb_Wb (fun a => ov (md a) f) = d2 mb_m1 yb_Wd fun j k => ov (mb_Nf j) f * ov (mb_Nf k) f := by
    rw [← dq]
    --> ⊢ (d2 nF yb_Wb fun i j => (ov (md i)) f * (ov (md j)) f) = …
    refine (d2_bf ((LinearMap.mul ℝ ℝ).compl₁₂ (ov.flip f) (ov.flip f)) md yb_Wd mb_Pm mb_Pm).symm.trans (d2_cg fun j hj k hk => ?_)
    --> j : ℕ;  hj : j < mb_m1;  k : ℕ;  hk : k < mb_m1
    --> ⊢ (((LinearMap.mul ℝ ℝ).compl₁₂ ((LinearMap.flip ov) f) ((LinearMap.flip ov) f)) (comb nF (mb_Pm j) md)) (comb nF (mb_Pm k) md) = (ov (mb_Nf j)) f * (ov (mb_Nf k)) f
    rw [mb_link FE F.1 F.2.2 hj, mb_link FE F.1 F.2.2 hk]; rfl
  unfold yb_W at hy; rw [quad_sub, quad_add, quad_diagonal, quad_sum, ← dq, d2_guard (by rw [F.2.2.1.1]; omega)] at hy
  --> hy : ((d2 mb_m1 yb_Wd fun i j => (ov (mb_Nf i)) f * (ov (mb_Nf j)) f) + ∑ i ∈ range mb_mm, (if i < mb_m1 then 0 else if i - mb_m1 < mb_nG then mb_w (i - mb_m1) else 0) * (ov (mb_Nf i)) f ^ 2 - ∑ a ∈ range (yb_nh 0), quad mb_mm (fun j k => yb_Hc a j * yb_Hc a k) fun j => (ov (mb_Nf j)) f) ≤ …
  simp only [quad_outer, e1] at hy
  --> hy : … - ∑ x ∈ range (yb_nh 0), (ov (yb_hole x)) f * (ov (yb_hole x)) f ≤ …
  linarith
end HN
end
end

-- Module CTy
def CTy.Facts : Prop :=
  (Numerics.psd Numerics.«nF» fun «a» «b» : ℕ => (((Numerics.«ya_Wb» «a» «b») + (Numerics.«yb_Wb» «a» «b»)) - (Numerics.«y_Mt» «a» «b»))) ∧
  True
section
noncomputable section
namespace HN
open QM Finset Numerics
theorem y_energy (F0 : Pot.Facts) (Fa : HCa.Facts ∧ CRa.Facts) (Fb : HCb.Facts ∧ CRb.Facts) (FE : ERIl.Facts) (FL : LW.Facts) (FM : MD.Facts)
    (Ma : HMa.Facts ∧ OBa.Facts ∧ LKa.Facts) (Mb : HMb.Facts ∧ OBb.Facts ∧ LKb.Facts) (FD : DUy.Facts) (Ba : FBya.Facts) (Bb : FByb.Facts) (F : CTy.Facts)
    {P} (hP : Proj l_nB l_ph 7 P) {up : ℕ} (hu : up ≤ 8) {ψ : Config 8 → ℝ} (t : Test ψ) (p : Pauli up ψ) (o : ∫ x, ψ x ^ 2 = 1) :
    y_E + y_DV (r1 1 (Fock.embed up ψ) l_ph) (r2 1 (Fock.embed up ψ) l_ph) (r2 (P (8 - 1 - 1)) (Fock.embed up ψ) l_ph) ≤
      (molecule 8 up nuclei).energy ψ := by
  obtain ⟨GG, H1, W2, env, le⟩ := exists_env F0 hu t p o
  --> GG : BF Pair;  H1 W2 : ℝ;  env : Env (↑8) (Fock.embed up ψ) GG H1 W2
  --> le : Econst ↑8 + H1 + W2 / 2 ≤ (molecule 8 up nuclei).energy ψ
  rw [Nat.cast_ofNat] at env le
  --> env : Env 8 (Fock.embed up ψ) GG H1 W2;  le : Econst 8 + H1 + W2 / 2 ≤ (molecule 8 up nuclei).energy ψ
  have a := y_two F0 FE FL FM FD env hP
  --> a : y_DV (r1 1 (Fock.embed up ψ) l_ph) (r2 1 (Fock.embed up ψ) l_ph) (r2 (P (8 - 1 - 1)) (Fock.embed up ψ) l_ph) ≤ W2 / 2 + y_Y0 + d2 nF y_Mt (r1 1 (Fock.embed up ψ) md)
  have b := env.l1 _ ((IsLin.d2 nF y_Mt md md).add (.mul (-1) ((IsLin.sum (ya_nh 0) fun h => .ev (ya_hole h) (ya_hole h)).add
    (.sum (yb_nh 0) fun h => .ev (yb_hole h) (yb_hole h))))) fun f => by
      --> f : TS Space
      --> ⊢ (d2 nF y_Mt fun i j => (fun f_1 g => (ov f_1) f * (ov g) f) (md i) (md j)) + -1 * (∑ i ∈ range (ya_nh 0), (fun f_1 g => (ov f_1) f * (ov g) f) (ya_hole i) (ya_hole i) + ∑ i ∈ range (yb_nh 0), (fun f_1 g => (ov f_1) f * (ov g) f) (yb_hole i) (yb_hole i)) ≤ R1 f
      have dq (n M) (x : ℕ → ℝ) : (d2 n M fun i j => x i * x j) = quad n M x := sc fun _ _ => sc fun _ _ => by ring
      have h := quad_le F.1 fun a => ov (md a) f
      --> h : (quad nF y_Mt fun a => (ov (md a)) f) ≤ quad nF (fun i j => ya_Wb i j + yb_Wb i j) fun a => (ov (md a)) f
      have s1 := ov_inv.split (par_prj f 0) (par_prj f 1)
      --> s1 : (ov ((prj 0) f + (prj 1) f)) ((prj 0) f + (prj 1) f) = (ov ((prj 0) f)) ((prj 0) f) + (ov ((prj 1) f)) ((prj 1) f)
      have s2 := (show RInv (hf AL1 mV) from hf_inv _ (gpot_weight (mvb_ok F0)) gpot_rz).split (par_prj f 0) (par_prj f 1)
      --> s2 : ((hf AL1 mV) ((prj 0) f + (prj 1) f)) ((prj 0) f + (prj 1) f) = ((hf AL1 mV) ((prj 0) f)) ((prj 0) f) + ((hf AL1 mV) ((prj 1) f)) ((prj 1) f)
      have h0 := ya_bound F0 Fa Fb FE Ma Ba f
      --> h0 : (quad nF ya_Wb fun a => (ov (md a)) f) ≤ R1 ((prj 0) f) + ∑ h ∈ range (ya_nh 0), (ov (ya_hole h)) f * (ov (ya_hole h)) f
      have h1 := yb_bound F0 Fa Fb FE Mb Bb f
      --> h1 : (quad nF yb_Wb fun a => (ov (md a)) f) ≤ R1 ((prj 1) f) + ∑ h ∈ range (yb_nh 0), (ov (yb_hole h)) f * (ov (yb_hole h)) f
      rw [prj_add] at s1 s2; rw [quad_add] at h; rw [R1] at h0 h1
      --> h : … ≤ (quad nF ya_Wb fun a => (ov (md a)) f) + quad nF yb_Wb fun a => (ov (md a)) f
      --> s1 : (ov f) f = (ov ((prj 0) f)) ((prj 0) f) + (ov ((prj 1) f)) ((prj 1) f)
      --> s2 : ((hf AL1 mV) f) f = ((hf AL1 mV) ((prj 0) f)) ((prj 0) f) + ((hf AL1 mV) ((prj 1) f)) ((prj 1) f)
      --> h0 : … ≤ ((hf AL1 mV) ((prj 0) f)) ((prj 0) f) + KAP * (ov ((prj 0) f)) ((prj 0) f) + …
      --> h1 : … ≤ ((hf AL1 mV) ((prj 1) f)) ((prj 1) f) + KAP * (ov ((prj 1) f)) ((prj 1) f) + …
      rw [dq, R1, s1, s2]; /-> ⊢ (quad nF y_Mt fun i => (ov (md i)) f) + … ≤ ((hf AL1 mV) ((prj 0) f)) ((prj 0) f) + ((hf AL1 mV) ((prj 1) f)) ((prj 1) f) + KAP * ((ov ((prj 0) f)) ((prj 0) f) + (ov ((prj 1) f)) ((prj 1) f)) -/ linarith
  --> b : (d2 nF y_Mt fun i j => (fun f g => ((g1 1 (Fock.embed up ψ)) f) g) (md i) (md j)) + -1 * (∑ i ∈ range (ya_nh 0), (fun f g => ((g1 1 (Fock.embed up ψ)) f) g) (ya_hole i) (ya_hole i) + ∑ i ∈ range (yb_nh 0), (fun f g => ((g1 1 (Fock.embed up ψ)) f) g) (yb_hole i) (yb_hole i)) ≤ H1
  have c := ya_norm Ma.1 env.one
  --> c : ∑ h ∈ range (ya_nh 0), ((g1 1 (Fock.embed up ψ)) (ya_hole h)) (ya_hole h) ≤ 2 * ya_hn
  have d := yb_norm Mb.1 env.one
  --> d : ∑ h ∈ range (yb_nh 0), ((g1 1 (Fock.embed up ψ)) (yb_hole h)) (yb_hole h) ≤ 2 * yb_hn
  change d2 nF y_Mt (r1 1 (Fock.embed up ψ) md) + _ ≤ _ at b
  --> b : d2 nF y_Mt (r1 1 (Fock.embed up ψ) md) + … ≤ H1
  beta_reduce at b
  --> b : … + -1 * (∑ i ∈ range (ya_nh 0), ((g1 1 (Fock.embed up ψ)) (ya_hole i)) (ya_hole i) + ∑ i ∈ range (yb_nh 0), ((g1 1 (Fock.embed up ψ)) (yb_hole i)) (yb_hole i)) ≤ H1
  rw [y_E]; /-> ⊢ Econst 8 - y_Y0 - 2 * ya_hn - 2 * yb_hn + … ≤ (molecule 8 up nuclei).energy ψ -/ linear_combination (norm := (apply le_of_eq; ring_nf)) a + b + c + d + le
end HN
end
end

-- Module Fin
section
noncomputable section
namespace HN
open QM Finset Numerics
theorem x_DV_eq (FL : LW.Facts) (P : Op) (Ψ) : x_DV (r1 1 Ψ l_ph) (r2 1 Ψ l_ph) (r2 P Ψ l_ph) = KV l_ph P Ψ := by
  simp [x_DV, KV, d2, x_d0, x_d1, x_dd, x_dx, x_dz, FL.1.1]
theorem y_DV_pos (FE : ERIl.Facts) (FL : LW.Facts) (F : DUy.Facts) {Ψ : Fock} (n0 : Ns 0 Ψ = (6 : ℝ) • Ψ) (n1 : Ns 1 Ψ = (2 : ℝ) • Ψ) (P : Op) :
    JV l_ph P Ψ ≤ y_DV (r1 1 Ψ l_ph) (r2 1 Ψ l_ph) (r2 P Ψ l_ph) := by
  unfold y_DV y_d0 y_d1 y_dd y_dx y_dz
  simp only [Nat.reduceEqDiff, if_false, d2_add, add_mul, sum_add_distrib, d2_sum, d2_mul, sum_mul, JV, FL.1.1]
  have key (a b c d x y z : ℝ) (h : 0 ≤ x + y + z) : a + b + c + d ≤ a + (b + x) + (c + y) + z + d := by linarith
  apply key
  --> ⊢ 0 ≤ (∑ x ∈ range l_nB, ∑ i ∈ range 3, y_mu (i + 3) * (7 / 2 * y_mk (y_bb i) x) * r1 1 Ψ l_ph x x + ∑ x ∈ range 3, -y_mu (x + 3) * d2 l_nB (fun p q => if p < y_bb x ∧ q < y_bb x then 1 else 0) fun p q => r2 1 Ψ l_ph p q p q) + ∑ x ∈ range 3, -y_mu (x + 3) * d2 l_nB (fun p q => if p < y_bb x ∧ q < y_bb x then 1 else 0) fun p q => r2 1 Ψ l_ph p q q p
  rw [sum_comm, ← sum_add_distrib, ← sum_add_distrib]
  --> ⊢ 0 ≤ ∑ x ∈ range 3, ((∑ x_1 ∈ range l_nB, y_mu (x + 3) * (7 / 2 * y_mk (y_bb x) x_1) * r1 1 Ψ l_ph x_1 x_1 + …) + …)
  refine sum_nonneg fun j hj => ?_
  --> j : ℕ;  hj : j ∈ range 3
  --> ⊢ 0 ≤ (∑ x ∈ range l_nB, y_mu (j + 3) * (7 / 2 * y_mk (y_bb j) x) * r1 1 Ψ l_ph x x + -y_mu (j + 3) * d2 l_nB (fun p q => if p < y_bb j ∧ q < y_bb j then 1 else 0) fun p q => r2 1 Ψ l_ph p q p q) + -y_mu (j + 3) * d2 l_nB (fun p q => if p < y_bb j ∧ q < y_bb j then 1 else 0) fun p q => r2 1 Ψ l_ph p q q p
  obtain ⟨a, -, b, -⟩ := F.2.2.1 j (mem_range.1 hj)
  --> a : y_bb j ≤ l_nB;  b : 0 ≤ y_mu (j + 3)
  have h := mul_le_mul_of_nonneg_left (spin_ineq ((l_on FE).mono a) n0 n1) b
  --> h : y_mu (j + 3) * ∑ p ∈ range (y_bb j), ∑ q ∈ range (y_bb j), (r2 1 Ψ l_ph p q p q + r2 1 Ψ l_ph p q q p) ≤ y_mu (j + 3) * (7 / 2 * ∑ p ∈ range (y_bb j), r1 1 Ψ l_ph p p)
  simp only [d2_guard a, mul_assoc, ← mul_sum, show y_mk = msk from rfl, sum_msk a]
  --> ⊢ 0 ≤ (y_mu (j + 3) * (7 / 2 * ∑ p ∈ range (y_bb j), r1 1 Ψ l_ph p p) + -y_mu (j + 3) * d2 (y_bb j) (fun p q => 1) fun p q => r2 1 Ψ l_ph p q p q) + -y_mu (j + 3) * d2 (y_bb j) (fun p q => 1) fun p q => r2 1 Ψ l_ph p q q p
  simp only [d2, one_mul, sum_add_distrib] at h ⊢; /-> h : y_mu (j + 3) * (∑ x ∈ range (y_bb j), ∑ x_1 ∈ range (y_bb j), r2 1 Ψ l_ph x x_1 x x_1 + ∑ x ∈ range (y_bb j), ∑ x_1 ∈ range (y_bb j), r2 1 Ψ l_ph x x_1 x_1 x) ≤ …  ⊢ 0 ≤ … + -y_mu (j + 3) * ∑ x ∈ range (y_bb j), ∑ x_1 ∈ range (y_bb j), r2 1 Ψ l_ph x x_1 x x_1 + -y_mu (j + 3) * ∑ x ∈ range (y_bb j), ∑ x_1 ∈ range (y_bb j), r2 1 Ψ l_ph x x_1 x_1 x -/ linarith
theorem final (F0 : Pot.Facts) (Fa : HCa.Facts ∧ CRa.Facts) (Fb : HCb.Facts ∧ CRb.Facts) (FE : ERIl.Facts) (FL : LW.Facts) (FM : MD.Facts)
    (Ma : HMa.Facts ∧ OBa.Facts ∧ LKa.Facts) (Mb : HMb.Facts ∧ OBb.Facts ∧ LKb.Facts)
    (X : DUx.Facts ∧ FBxa.Facts ∧ FBxb.Facts ∧ CTx.Facts) (Y : DUy.Facts ∧ FBya.Facts ∧ FByb.Facts ∧ CTy.Facts)
    (FC : Count.Facts) (FD : Count2.Facts) (U : ERIu.Facts ∧ Up.Facts) {lo hi : ℝ} (l0 : 0 ≤ lo) (neg : x_E ≤ 0)
    (hlo : LAM * uH - (y_E + lo) * uN + lo * uR < 0) (hhi : LAM * uH - (x_E + hi) * uN < 0) : Claim (-lo) ∧ ¬Claim hi := by
  obtain ⟨P, hP⟩ := (l_on FE).proj FM.1
  --> P : ℝ → Op;  hP : Proj l_nB l_ph 7 P
  obtain ⟨h, ph, lh, tr⟩ := upper F0 U.1 U.2
  --> h : Wf 8;  ph : Pauli 4 (TS.f h);  lh : Low 4 h
  --> tr : ∀ (E t : ℝ), LAM * uH - E * uN + t * uR < 0 → ∃ ψ, Test (TS.f ψ) ∧ Pauli 4 (TS.f ψ) ∧ ((QN nuclei 8 E) ψ) ψ + t * (ov (ψ - h)) (ψ - h) < 0
  have u : (molecule 8 4 nuclei).groundEnergy < x_E + hi := by
    obtain ⟨ψ, t, p, n⟩ := tr (x_E + hi) 0 (by linarith)
    --> ψ : Wf 8;  t : Test (TS.f ψ);  p : Pauli 4 (TS.f ψ)
    --> n : ((QN nuclei 8 (x_E + hi)) ψ) ψ + 0 * (ov (ψ - h)) (ψ - h) < 0
    rw [QN_eq, EN_self nuclei 4, ov_eq] at n; simp only [← sq] at n
    --> n : ((molecule 8 4 nuclei).energy (TS.f ψ) - (x_E + hi) * ∫ (x : Config 8), TS.f ψ x ^ 2) + 0 * (ov (ψ - h)) (ψ - h) < 0
    exact (regular_molecule 8 4 nuclei).groundEnergy_lt (t.admits p) (by linarith)
  have a : x_E ≤ states.level 99 := count_level (φ := l_ph) (P := P) FC (FL.1.1 ▸ l_on FE) (FL.1.1 ▸ hP) neg fun ψ t p o => by
    --> ψ : Config 9 → ℝ;  t : Test ψ;  p : Pauli 5 ψ;  o : ∫ (x : Config 9), ψ x ^ 2 = 1
    --> ⊢ x_E + KV l_ph (P 7) (Fock.embed 5 ψ) ≤ (molecule 9 5 nuclei).energy ψ
    have := x_energy F0 Fa Fb FE FL FM Ma Mb X.1 X.2.1 X.2.2.1 X.2.2.2 hP (by simp) t p o
    --> this : x_E + x_DV (r1 1 (Fock.embed 5 ψ) l_ph) (r2 1 (Fock.embed 5 ψ) l_ph) (r2 (P (9 - 1 - 1)) (Fock.embed 5 ψ) l_ph) ≤ (molecule 9 5 nuclei).energy ψ
    rwa [x_DV_eq FL, show (9 : ℝ) - 1 - 1 = 7 by norm_num] at this
  have b : AtLeast (molecule 8 6 nuclei) y_E := (regular_molecule ..).le_groundEnergy_iff.1 ((regular_molecule ..).le_groundEnergy_iff_states.2
    fun ψ ⟨s, c, p, o⟩ => by
      --> ψ : (Fin 8 → Space) → ℝ;  x✝ : (molecule 8 6 nuclei).IsState ψ;  s : ContDiff ℝ (↑⊤) ψ
      --> c : HasCompactSupport ψ;  p : (molecule 8 6 nuclei).Allowed ψ;  o : ∫ (x : Fin 8 → Space), ψ x ^ 2 = 1
      --> ⊢ y_E ≤ (molecule 8 6 nuclei).energy ψ
      have t : Test ψ := ⟨s, c⟩
      have p : Pauli 6 ψ := p
      have n0 : Ns 0 (Fock.embed 6 ψ) = (6 : ℝ) • Fock.embed 6 ψ := by simp [Ns_embed (by simp : 6 ≤ 8) t, spinCount]
      have n1 : Ns 1 (Fock.embed 6 ψ) = (2 : ℝ) • Fock.embed 6 ψ := by simp [Ns_embed (by simp : 6 ≤ 8) t, spinCount]
      have a := y_energy (up := 6) F0 Fa Fb FE FL FM Ma Mb Y.1 Y.2.1 Y.2.2.1 Y.2.2.2 hP (by simp) t p o
      --> a : y_E + y_DV (r1 1 (Fock.embed 6 ψ) l_ph) (r2 1 (Fock.embed 6 ψ) l_ph) (r2 (P (8 - 1 - 1)) (Fock.embed 6 ψ) l_ph) ≤ (molecule 8 6 nuclei).energy ψ
      rw [show (8 : ℝ) - 1 - 1 = 6 by norm_num] at a
      --> a : y_E + y_DV (r1 1 (Fock.embed 6 ψ) l_ph) (r2 1 (Fock.embed 6 ψ) l_ph) (r2 (P 6) (Fock.embed 6 ψ) l_ph) ≤ (molecule 8 6 nuclei).energy ψ
      linarith [y_DV_pos FE FL Y.1 n0 n1 (P 6), count_J (φ := l_ph) (P := P) FC FD (FL.1.1 ▸ l_on FE) (FL.1.1 ▸ hP)
        (by simpa only [ip_eq, Fock.inner_embed p t.rapid t.rapid, sq] using o) n0 n1])
  have hn : ∀ n ∈ nuclei, 0 ≤ n.1 := by simp only [nuclei, List.forall_mem_cons]; /-> ⊢ 0 ≤ 7 ∧ 0 ≤ 1 ∧ 0 ≤ 2 ∧ ∀ x ∈ [], 0 ≤ x.1 -/ simp
  unfold Claim quantity; refine ⟨?_, by linarith⟩
  --> ⊢ -lo ≤ (molecule 8 4 nuclei).groundEnergy - states.level 99
  rcases lt_or_ge (molecule 8 4 nuclei).groundEnergy y_E with lt | ge
  --> lt : (molecule 8 4 nuclei).groundEnergy < y_E
  · have c : states.level 99 ≤ (molecule 8 4 nuclei).groundEnergy := hvz nuclei hn (N := 8) (u := 4) (by decide) (by decide) (by decide) b lt
    linarith
  --> ge : y_E ≤ (molecule 8 4 nuclei).groundEnergy
  · obtain ⟨ψ, t, p, n⟩ := tr _ _ hlo
    --> ψ : Wf 8;  t : Test (TS.f ψ);  p : Pauli 4 (TS.f ψ)
    --> n : ((QN nuclei 8 (y_E + lo)) ψ) ψ + lo * (ov (ψ - h)) (ψ - h) < 0
    have c : states.level 99 ≤ y_E + lo := hvz2 nuclei hn (N := 8) (u := 4) (by decide) (by decide) (by decide) b l0 le_rfl t p ph lh n
    linarith
end HN
end
end

-- Module Main
def Main.Facts : Prop :=
  (Numerics.«x_E» ≤ (0 : ℝ)) ∧
  ((((Numerics.«LAM» * Numerics.«uH») - ((Numerics.«y_E» + (0.2468 : ℝ)) * Numerics.«uN»)) + ((0.2468 : ℝ) * Numerics.«uR»)) < (0 : ℝ)) ∧
  (((Numerics.«LAM» * Numerics.«uH») - ((Numerics.«x_E» + (1.0974 : ℝ)) * Numerics.«uN»)) < (0 : ℝ)) ∧
  True
theorem Facts.Pot (h : _root_.Facts) : Pot.Facts := …  -- left out, as it's much like another proof
theorem Facts.HCa (h : _root_.Facts) : HCa.Facts :=
  ⟨h.2.2.2.2.2.2.2.2.2.2.2.1, trivial⟩
theorem Facts.CRa (h : _root_.Facts) : CRa.Facts :=
  ⟨h.2.2.2.2.2.2.2.2.2.2.2.2.1, trivial⟩
theorem Facts.HCb (h : _root_.Facts) : HCb.Facts :=
  ⟨h.2.2.2.2.2.2.2.2.2.2.2.2.2.1, trivial⟩
theorem Facts.CRb (h : _root_.Facts) : CRb.Facts :=
  ⟨h.2.2.2.2.2.2.2.2.2.2.2.2.2.2.1, trivial⟩
theorem Facts.HMa (h : _root_.Facts) : HMa.Facts :=
  ⟨h.2.2.2.2.2.2.2.2.2.2.2.2.2.2.2.1, trivial⟩
theorem Facts.OBa (h : _root_.Facts) : OBa.Facts :=
  ⟨h.2.2.2.2.2.2.2.2.2.2.2.2.2.2.2.2.1, h.2.2.2.2.2.2.2.2.2.2.2.2.2.2.2.2.2.1, trivial⟩
theorem Facts.HMb (h : _root_.Facts) : HMb.Facts :=
  ⟨h.2.2.2.2.2.2.2.2.2.2.2.2.2.2.2.2.2.2.1, trivial⟩
theorem Facts.OBb (h : _root_.Facts) : OBb.Facts :=
  ⟨h.2.2.2.2.2.2.2.2.2.2.2.2.2.2.2.2.2.2.2.1, h.2.2.2.2.2.2.2.2.2.2.2.2.2.2.2.2.2.2.2.2.1, trivial⟩
theorem Facts.ERIl (h : _root_.Facts) : ERIl.Facts :=
  ⟨h.2.2.2.2.2.2.2.2.2.2.2.2.2.2.2.2.2.2.2.2.2.1, h.2.2.2.2.2.2.2.2.2.2.2.2.2.2.2.2.2.2.2.2.2.2.1, h.2.2.2.2.2.2.2.2.2.2.2.2.2.2.2.2.2.2.2.2.2.2.2.1, h.2.2.2.2.2.2.2.2.2.2.2.2.2.2.2.2.2.2.2.2.2.2.2.2.1, trivial⟩
theorem Facts.LW (h : _root_.Facts) : LW.Facts :=
  ⟨h.2.2.2.2.2.2.2.2.2.2.2.2.2.2.2.2.2.2.2.2.2.2.2.2.2.1, h.2.2.2.2.2.2.2.2.2.2.2.2.2.2.2.2.2.2.2.2.2.2.2.2.2.2.1, h.2.2.2.2.2.2.2.2.2.2.2.2.2.2.2.2.2.2.2.2.2.2.2.2.2.2.2.1, h.2.2.2.2.2.2.2.2.2.2.2.2.2.2.2.2.2.2.2.2.2.2.2.2.2.2.2.2.1, h.2.2.2.2.2.2.2.2.2.2.2.2.2.2.2.2.2.2.2.2.2.2.2.2.2.2.2.2.2.1, h.2.2.2.2.2.2.2.2.2.2.2.2.2.2.2.2.2.2.2.2.2.2.2.2.2.2.2.2.2.2.1, h.2.2.2.2.2.2.2.2.2.2.2.2.2.2.2.2.2.2.2.2.2.2.2.2.2.2.2.2.2.2.2.1, h.2.2.2.2.2.2.2.2.2.2.2.2.2.2.2.2.2.2.2.2.2.2.2.2.2.2.2.2.2.2.2.2.1, trivial⟩
theorem Facts.MD (h : _root_.Facts) : MD.Facts :=
  ⟨h.2.2.2.2.2.2.2.2.2.2.2.2.2.2.2.2.2.2.2.2.2.2.2.2.2.2.2.2.2.2.2.2.2.1, h.2.2.2.2.2.2.2.2.2.2.2.2.2.2.2.2.2.2.2.2.2.2.2.2.2.2.2.2.2.2.2.2.2.2.1, h.2.2.2.2.2.2.2.2.2.2.2.2.2.2.2.2.2.2.2.2.2.2.2.2.2.2.2.2.2.2.2.2.2.2.2.1, h.2.2.2.2.2.2.2.2.2.2.2.2.2.2.2.2.2.2.2.2.2.2.2.2.2.2.2.2.2.2.2.2.2.2.2.2.1, h.2.2.2.2.2.2.2.2.2.2.2.2.2.2.2.2.2.2.2.2.2.2.2.2.2.2.2.2.2.2.2.2.2.2.2.2.2.1, h.2.2.2.2.2.2.2.2.2.2.2.2.2.2.2.2.2.2.2.2.2.2.2.2.2.2.2.2.2.2.2.2.2.2.2.2.2.2.1, trivial⟩
theorem Facts.LKa (h : _root_.Facts) : LKa.Facts :=
  ⟨h.2.2.2.2.2.2.2.2.2.2.2.2.2.2.2.2.2.2.2.2.2.2.2.2.2.2.2.2.2.2.2.2.2.2.2.2.2.2.2.1, h.2.2.2.2.2.2.2.2.2.2.2.2.2.2.2.2.2.2.2.2.2.2.2.2.2.2.2.2.2.2.2.2.2.2.2.2.2.2.2.2.1, h.2.2.2.2.2.2.2.2.2.2.2.2.2.2.2.2.2.2.2.2.2.2.2.2.2.2.2.2.2.2.2.2.2.2.2.2.2.2.2.2.2.1, trivial⟩
theorem Facts.LKb (h : _root_.Facts) : LKb.Facts :=
  ⟨h.2.2.2.2.2.2.2.2.2.2.2.2.2.2.2.2.2.2.2.2.2.2.2.2.2.2.2.2.2.2.2.2.2.2.2.2.2.2.2.2.2.2.1, h.2.2.2.2.2.2.2.2.2.2.2.2.2.2.2.2.2.2.2.2.2.2.2.2.2.2.2.2.2.2.2.2.2.2.2.2.2.2.2.2.2.2.2.1, h.2.2.2.2.2.2.2.2.2.2.2.2.2.2.2.2.2.2.2.2.2.2.2.2.2.2.2.2.2.2.2.2.2.2.2.2.2.2.2.2.2.2.2.2.1, trivial⟩
theorem Facts.ERIu (h : _root_.Facts) : ERIu.Facts :=
  ⟨h.2.2.2.2.2.2.2.2.2.2.2.2.2.2.2.2.2.2.2.2.2.2.2.2.2.2.2.2.2.2.2.2.2.2.2.2.2.2.2.2.2.2.2.2.2.1, h.2.2.2.2.2.2.2.2.2.2.2.2.2.2.2.2.2.2.2.2.2.2.2.2.2.2.2.2.2.2.2.2.2.2.2.2.2.2.2.2.2.2.2.2.2.2.1, h.2.2.2.2.2.2.2.2.2.2.2.2.2.2.2.2.2.2.2.2.2.2.2.2.2.2.2.2.2.2.2.2.2.2.2.2.2.2.2.2.2.2.2.2.2.2.2.1, h.2.2.2.2.2.2.2.2.2.2.2.2.2.2.2.2.2.2.2.2.2.2.2.2.2.2.2.2.2.2.2.2.2.2.2.2.2.2.2.2.2.2.2.2.2.2.2.2.1, trivial⟩
theorem Facts.Up (h : _root_.Facts) : Up.Facts := …  -- left out, as it's much like another proof
theorem Facts.Count (h : _root_.Facts) : Count.Facts := …  -- left out, as it's much like another proof
theorem Facts.Count2 (h : _root_.Facts) : Count2.Facts :=
  ⟨h.2.2.2.2.2.2.2.2.2.2.2.2.2.2.2.2.2.2.2.2.2.2.2.2.2.2.2.2.2.2.2.2.2.2.2.2.2.2.2.2.2.2.2.2.2.2.2.2.2.2.2.2.2.2.2.1, trivial⟩
theorem Facts.DUx (h : _root_.Facts) : DUx.Facts :=
  ⟨h.2.2.2.2.2.2.2.2.2.2.2.2.2.2.2.2.2.2.2.2.2.2.2.2.2.2.2.2.2.2.2.2.2.2.2.2.2.2.2.2.2.2.2.2.2.2.2.2.2.2.2.2.2.2.2.2.1, h.2.2.2.2.2.2.2.2.2.2.2.2.2.2.2.2.2.2.2.2.2.2.2.2.2.2.2.2.2.2.2.2.2.2.2.2.2.2.2.2.2.2.2.2.2.2.2.2.2.2.2.2.2.2.2.2.2.1, h.2.2.2.2.2.2.2.2.2.2.2.2.2.2.2.2.2.2.2.2.2.2.2.2.2.2.2.2.2.2.2.2.2.2.2.2.2.2.2.2.2.2.2.2.2.2.2.2.2.2.2.2.2.2.2.2.2.2.1, h.2.2.2.2.2.2.2.2.2.2.2.2.2.2.2.2.2.2.2.2.2.2.2.2.2.2.2.2.2.2.2.2.2.2.2.2.2.2.2.2.2.2.2.2.2.2.2.2.2.2.2.2.2.2.2.2.2.2.2.1, h.2.2.2.2.2.2.2.2.2.2.2.2.2.2.2.2.2.2.2.2.2.2.2.2.2.2.2.2.2.2.2.2.2.2.2.2.2.2.2.2.2.2.2.2.2.2.2.2.2.2.2.2.2.2.2.2.2.2.2.2.1, h.2.2.2.2.2.2.2.2.2.2.2.2.2.2.2.2.2.2.2.2.2.2.2.2.2.2.2.2.2.2.2.2.2.2.2.2.2.2.2.2.2.2.2.2.2.2.2.2.2.2.2.2.2.2.2.2.2.2.2.2.2.1, trivial⟩
theorem Facts.FBxa (h : _root_.Facts) : FBxa.Facts :=
  ⟨h.2.2.2.2.2.2.2.2.2.2.2.2.2.2.2.2.2.2.2.2.2.2.2.2.2.2.2.2.2.2.2.2.2.2.2.2.2.2.2.2.2.2.2.2.2.2.2.2.2.2.2.2.2.2.2.2.2.2.2.2.2.2.1, h.2.2.2.2.2.2.2.2.2.2.2.2.2.2.2.2.2.2.2.2.2.2.2.2.2.2.2.2.2.2.2.2.2.2.2.2.2.2.2.2.2.2.2.2.2.2.2.2.2.2.2.2.2.2.2.2.2.2.2.2.2.2.2.1, trivial⟩
theorem Facts.FBxb (h : _root_.Facts) : FBxb.Facts :=
  ⟨h.2.2.2.2.2.2.2.2.2.2.2.2.2.2.2.2.2.2.2.2.2.2.2.2.2.2.2.2.2.2.2.2.2.2.2.2.2.2.2.2.2.2.2.2.2.2.2.2.2.2.2.2.2.2.2.2.2.2.2.2.2.2.2.2.1, h.2.2.2.2.2.2.2.2.2.2.2.2.2.2.2.2.2.2.2.2.2.2.2.2.2.2.2.2.2.2.2.2.2.2.2.2.2.2.2.2.2.2.2.2.2.2.2.2.2.2.2.2.2.2.2.2.2.2.2.2.2.2.2.2.2.1, trivial⟩
theorem Facts.CTx (h : _root_.Facts) : CTx.Facts :=
  ⟨h.2.2.2.2.2.2.2.2.2.2.2.2.2.2.2.2.2.2.2.2.2.2.2.2.2.2.2.2.2.2.2.2.2.2.2.2.2.2.2.2.2.2.2.2.2.2.2.2.2.2.2.2.2.2.2.2.2.2.2.2.2.2.2.2.2.2.1, trivial⟩
theorem Facts.DUy (h : _root_.Facts) : DUy.Facts := …  -- left out, as it's much like another proof
theorem Facts.FBya (h : _root_.Facts) : FBya.Facts :=
  ⟨h.2.2.2.2.2.2.2.2.2.2.2.2.2.2.2.2.2.2.2.2.2.2.2.2.2.2.2.2.2.2.2.2.2.2.2.2.2.2.2.2.2.2.2.2.2.2.2.2.2.2.2.2.2.2.2.2.2.2.2.2.2.2.2.2.2.2.2.2.2.2.2.2.2.1, h.2.2.2.2.2.2.2.2.2.2.2.2.2.2.2.2.2.2.2.2.2.2.2.2.2.2.2.2.2.2.2.2.2.2.2.2.2.2.2.2.2.2.2.2.2.2.2.2.2.2.2.2.2.2.2.2.2.2.2.2.2.2.2.2.2.2.2.2.2.2.2.2.2.2.1, trivial⟩
theorem Facts.FByb (h : _root_.Facts) : FByb.Facts :=
  ⟨h.2.2.2.2.2.2.2.2.2.2.2.2.2.2.2.2.2.2.2.2.2.2.2.2.2.2.2.2.2.2.2.2.2.2.2.2.2.2.2.2.2.2.2.2.2.2.2.2.2.2.2.2.2.2.2.2.2.2.2.2.2.2.2.2.2.2.2.2.2.2.2.2.2.2.2.1, h.2.2.2.2.2.2.2.2.2.2.2.2.2.2.2.2.2.2.2.2.2.2.2.2.2.2.2.2.2.2.2.2.2.2.2.2.2.2.2.2.2.2.2.2.2.2.2.2.2.2.2.2.2.2.2.2.2.2.2.2.2.2.2.2.2.2.2.2.2.2.2.2.2.2.2.2.1, trivial⟩
theorem Facts.CTy (h : _root_.Facts) : CTy.Facts := …  -- left out, as it's much like another proof
theorem Facts.Main (h : _root_.Facts) : Main.Facts := …  -- left out, as it's much like another proof
section
theorem main : Facts → Claim (-0.2468) ∧ ¬Claim (1.0974) := fun h =>
  HN.final h.Pot ⟨h.HCa, h.CRa⟩ ⟨h.HCb, h.CRb⟩ h.ERIl h.LW h.MD ⟨h.HMa, h.OBa, h.LKa⟩ ⟨h.HMb, h.OBb, h.LKb⟩
    ⟨h.DUx, h.FBxa, h.FBxb, h.CTx⟩ ⟨h.DUy, h.FBya, h.FByb, h.CTy⟩ h.Count h.Count2 ⟨h.ERIu, h.Up⟩ (by norm_num) h.Main.1 h.Main.2.1 h.Main.2.2.1
end
```
